# Rate-distortion function of a binary Markov source: bounds proved in Lean

## Problem

A source emits bits. The first is uniform, and each later one differs from the one before with probability 1/25, independently. The number is the rate-distortion function at Hamming distortion 1/16: the limit, per source bit, of the least mutual information in bits between a block of the source and a reproduction that is wrong in at most a sixteenth of its places on average.

## Result

The exact value is between 0.0839927566176065 and 0.08399275663619345. The bounds differ by 2.2e-10 of the upper one. This result is probabilistic: some of the numerical facts use random numbers, and the proof shows that the chance of a false bound passing is at most 10⁻⁹.

## The claim in Lean 4

```lean
import Mathlib

namespace Problem

noncomputable section

abbrev Word (n : ℕ) := Fin (n + 1) → Bool

def source {n : ℕ} (x : Word n) : ℝ :=
  1 / 2 * ∏ i : Fin n, if x i.castSucc = x i.succ then 24 / 25 else 1 / 25

/-- `W x y` is the probability that `x` is reproduced as `y`. -/
def Faithful (n : ℕ) (W : Word n → Word n → ℝ) : Prop :=
  (∀ x, W x ∈ stdSimplex ℝ (Word n)) ∧
    ∑ x, ∑ y, source x * W x y * (hammingDist x y : ℝ) ≤ ((n : ℝ) + 1) / 16

def information (n : ℕ) (W : Word n → Word n → ℝ) : ℝ :=
  ∑ x, ∑ y, source x * W x y * Real.logb 2 (W x y / ∑ x', source x' * W x' y)

def blockRate (n : ℕ) : ℝ := sInf (information n '' {W | Faithful n W})

end

end Problem

noncomputable def value : ℝ :=
  Filter.limsup (fun n : ℕ => Problem.blockRate n / ((n : ℝ) + 1)) Filter.atTop

def Lower (b : ℝ) : Prop := b ≤ value

def Upper (b : ℝ) : Prop := value ≤ b
```

## Numerical facts for the lower bound

The proof assumes some finite numerical facts, as the proposition `Facts`, with their definitions in the namespace `Numerics`. They were checked in ball arithmetic by a generated program, which isn't shown.

Some assertions are random. `Passes d` says that those hold for a draw `d` of independent uniform numbers, whose law is `Chance.law`. Of them, `Facts` says only that they hold with probability above 10⁻⁹.

## Proof for the lower bound

Comments that start with `-->` or `/->` are Lean's own output: what is new in the first goal and its hypotheses before the next tactic, apart from very long entries. In them, … is a subterm that hasn't changed since that goal or hypothesis was last shown.

```lean
set_option Elab.async false
section -- Base.Tactic


open Lean Meta Elab Tactic

/-- `rfl`, checked only by the kernel, which shares the work on repeated subterms. It can't unfold the constants listed. -/
elab "kernel_rfl" hide:(colGt ident)* : tactic => liftMetaFinishingTactic fun g => do
  let cs ← hide.mapM fun x => return mkConst (← realizeGlobalConstNoOverload x)
  withLocalDeclsDND (← cs.mapM fun c => return (`f, ← inferType c)) fun xs => do
    let goal := (← instantiateMVars (← g.getType)).consumeMData.replace fun e => (cs.idxOf? e).map (xs[·]!)
    g.assign ((← mkAuxTheorem goal (← mkEqRefl goal.appArg!)).replaceFVars xs cs)

/-- The assertion called `x`, if the assertions of the program are called `names`. -/
def RD.nthFact (names : String) (x : Ident) : MacroM Term := do
  let some i := (names.splitOn " ").idxOf? x.getId.toString | Macro.throwError "no such fact"
  `(And.left $(← i.foldM (fun _ _ t => `(And.right $t)) (← `((Fact.out : $(mkIdent `Facts))))))

/-- Removes the wrappers that fast.py adds, whose names end in an underscore. -/
def RD.unwrap (e : Expr) : CoreM Expr := Core.transform e fun e => do
  match e, e.getAppFn with
  | .letE n _ v b _, _ => return if n.toString.endsWith "_" then .visit (b.instantiate1 v) else .continue
  | .app .., .lam .. => return .visit e.headBeta
  | .const `Numerics.K _, _ => return .done (.app (.const `Numerics.dim []) (mkNatLit 0))
  | .app (.app _ a) _, .const `Numerics.first _ => return .visit a
  | _, .const c _ => if c.toString.endsWith "_" then return .visit ((← getConstInfo c).value!.beta e.getAppArgs) else return .continue
  | _, _ => return .continue

/-- The equation that defines a function of the program. -/
elab "body%" f:ident : term => do
  let some e ← getUnfoldEqnFor? (`Numerics ++ f.getId.eraseMacroScopes) true | throwError "no such function"
  mkAuxTheorem (← RD.unwrap (← inferType (mkConst e))) (mkConst e)

/-- Stops functions of the program from being unfolded. -/
macro "conceal" xs:(colGt ident)* : command =>
  `(set_option allowUnsafeReducibility true in attribute [irreducible] $(xs.map fun x => mkIdent (`Numerics ++ x.getId))*)

end

section -- Lo.Kernel



/-! Exact products of packed digits. -/
noncomputable section
set_option maxHeartbeats 200000
namespace RD
open Finset Numerics

macro "fact%" x:ident : term => nthFact "nil agrees inverse par unit cone reach states goto src ctx mass inner ratio spread lots urns \
  pools demand hulls corner root halved first pots edges dirty claims proxies bound chance" x

notation "P26" => 67108864
notation "P27" => 134217728
notation "P36" => 68719476736
notation "P52" => 4503599627370496
notation "P63" => 9223372036854775808
notation "MID" => 9223372174293729280
notation "LAST" => 31
notation "NIL" => 4611686018494496768

@[push_cast] theorem cast_apart (a b : ℕ) : (apart a b : ℝ) = |(a - b : ℝ)| := by
  simp [apart, Nat.cast_sub min_le_max, max_sub_min_eq_abs']

@[push_cast] theorem cast_sqr (a : ℕ) : (sqr a : ℝ) = a ^ 2 := by simp [sqr, sq]

theorem cast_tsub (a b : ℕ) : ((a - b : ℕ) - (b - a : ℕ) : ℝ) = a - b := by rcases le_total a b with h | h <;> simp [h]

theorem monus (a b : ℕ) : max a b - b = a - b := by omega

theorem cast_quot (x d : ℕ) : (x / d - 1 : ℝ) ≤ (x / d : ℕ) ∧ (x / d : ℕ) ≤ (x / d : ℝ) := by
  rw [← Nat.floor_div_eq_div (K := ℝ)]
  exact ⟨(Nat.sub_one_lt_floor _).le, Nat.floor_le (by positivity)⟩

theorem quot_sub (x y d : ℕ) : |((x / d : ℕ) - (y / d : ℕ) - (x - y) / d : ℝ)| ≤ 1 := by
  rw [sub_div, abs_le]
  --> ⊢ -1 ≤ ↑(x / d) - ↑(y / d) - (↑x / ↑d - ↑y / ↑d) ∧ ↑(x / d) - ↑(y / d) - (↑x / ↑d - ↑y / ↑d) ≤ 1
  constructor <;> linarith [cast_quot x d, cast_quot y d]

theorem sum_blocks {M : Type} [AddCommMonoid M] (f : ℕ → M) (m n : ℕ) :
    ∑ j ∈ range (m * n), f j = ∑ c ∈ range n, ∑ j ∈ range m, f (m * c + j) := by
  induction n <;> simp [mul_add, sum_range_add, *]

theorem halve_lt (w j : ℕ) : halve w j < P27 := by unfold halve; /-> ⊢ (if j % 2 = 0 then w % 134217728 else w / 68719476736 % 134217728) < 134217728 -/ split <;> omega

theorem abs_digit {a : ℕ} (h : a < P27) : |(a - P26 : ℝ)| ≤ P26 := abs_le.2 ⟨by simp, by rify at h; /-> h : ↑a < 134217728  ⊢ ↑a - 67108864 ≤ 67108864 -/ linarith⟩

theorem abs_digits {a b : ℕ} (ha : a < P27) (hb : b < P27) : |((a - P26) * (b - P26) : ℝ)| ≤ P52 :=
  (norm_mul_le_of_le (α := ℝ) (abs_digit ha) (abs_digit hb)).trans (by norm_num)

theorem abs_sum_digits {f g : ℕ → ℕ} {m : ℕ} (hf : ∀ j, f j < P27) (hg : ∀ j, g j < P27) (hm : m ≤ 64) :
    |∑ j ∈ range (28 * m), ((f j - P26) * (g j - P26) : ℝ)| ≤ 1792 * P52 := by
  grw [abs_sum_le_sum_abs, sum_le_sum fun j _ => abs_digits (hf j) (hg j), sum_const, card_range, nsmul_eq_mul, hm]
  --> ⊢ ↑(28 * 64) * 4503599627370496 ≤ 1792 * 4503599627370496
  norm_num

theorem biased_spec {a b : ℕ} (ha : a < P27) (hb : b < P27) : (biased a b : ℝ) = P52 + (a - P26) * (b - P26) := by
  rw [biased, Nat.cast_sub ((Nat.cast_le (α := ℝ)).1 _)] <;> push_cast <;> linarith [abs_le.1 (abs_digits ha hb)]

theorem slow_spec {f g : ℕ → ℕ} {m : ℕ} (hf : ∀ j, f j < P27) (hg : ∀ j, g j < P27) (hm : m ≤ 64) :
    ((P63 + ∑ j ∈ range (28 * m), biased (f j) (g j) - 28 * m * P52 : ℕ) : ℝ) =
      P63 + ∑ j ∈ range (28 * m), ((f j - P26) * (g j - P26) : ℝ) := by
  rw [Nat.cast_sub ((Nat.cast_le (α := ℝ)).1 _)] <;>
    push_cast [biased_spec (hf _) (hg _), sum_add_distrib, sum_const, card_range, nsmul_eq_mul] <;>
    linarith [abs_le.1 (abs_sum_digits hf hg hm)]

def fuse (s : ℕ) : ℕ := s / P36 * (s % 4294967296)

def piece (f : ℕ → ℕ) : ℕ :=
  P63 - (P63 - f 0 - f 13 - f 12 - f 11 - f 10 - f 9 - f 8) + (P63 - (P63 - f 7 - f 6 - f 5 - f 4 - f 3 - f 2 - f 1))

def run (X Y : ℕ → ℕ) (p q m : ℕ) : ℕ := ∑ c ∈ range m, piece fun j =>
  fuse (X (max (p + 895) 895 - (882 - 14 * (c % 64)) - j) + Y (max (q + 895) 895 - (882 - 14 * (c % 64)) - j))

theorem piece_eq {f : ℕ → ℕ} (h : ∑ j ∈ range 14, f j ≤ P63) : piece f = ∑ j ∈ range 14, f j := by
  simp only [piece, sum_range_succ, sum_range_zero, Nat.sub_sub] at *
  --> h : 0 + f 0 + f 1 + f 2 + f 3 + f 4 + f 5 + f 6 + f 7 + f 8 + f 9 + f 10 + f 11 + f 12 + f 13 ≤ 9223372036854775808
  --> ⊢ 9223372036854775808 - (9223372036854775808 - (f 0 + f 13 + f 12 + f 11 + f 10 + f 9 + f 8)) + (9223372036854775808 - (9223372036854775808 - (f 7 + f 6 + f 5 + f 4 + f 3 + f 2 + f 1))) = 0 + f 0 + f 1 + f 2 + f 3 + f 4 + f 5 + f 6 + f 7 + f 8 + f 9 + f 10 + f 11 + f 12 + f 13
  omega

theorem run_eq {X Y : ℕ → ℕ} {p q m : ℕ} (hm : m ≤ 64) (h : ∀ i < 14 * m, fuse (X (p + i) + Y (q + i)) ≤ 2 ^ 28 * 2 ^ 28) :
    run X Y p q m = ∑ i ∈ range (14 * m), fuse (X (p + i) + Y (q + i)) := by
  rw [sum_blocks, run]
  --> ⊢ (∑ c ∈ range m, piece fun j => fuse (X (max (p + 895) 895 - (882 - 14 * (c % 64)) - j) + Y (max (q + 895) 895 - (882 - 14 * (c % 64)) - j))) = ∑ c ∈ range m, ∑ j ∈ range 14, fuse (X (p + (14 * c + j)) + Y (q + (14 * c + j)))
  refine sum_congr rfl fun c hc => ?_
  --> c : ℕ;  hc : c ∈ range m  ⊢ (piece …) = …
  rw [mem_range] at hc
  --> hc : c < m
  suffices e : _ = _ from (piece_eq (e.trans_le ((sum_le_sum fun j hj => h _ (by grind)).trans (by simp)))).trans e
  --> ⊢ ∑ j ∈ range 14, … = ∑ i ∈ range 14, fuse (X (p + (14 * c + i)) + Y (q + (14 * c + i)))
  rw [← sum_range_reflect]
  --> ⊢ ∑ j ∈ range 14, fuse (X (… - (14 - 1 - j)) + Y (… - (14 - 1 - j))) = …
  refine sum_congr rfl fun j hj => ?_
  --> j : ℕ;  hj : j ∈ range 14  ⊢ … = fuse (X (p + (14 * c + j)) + Y (q + (14 * c + j)))
  rw [mem_range] at hj
  --> hj : j < 14
  refine congr(fuse (X $(?_) + Y $(?_))) <;> omega

/-- The digits `f` are at `p` in `X`, in pairs that are swapped if `σ = 1`, and `o` is the sum of their own terms. -/
structure Packs (σ : ℕ) (X : ℕ → ℕ) (p o : ℕ) (f : ℕ → ℕ) (m : ℕ) : Prop where
  lt j : f j < P27
  eq : ∀ i < 14 * m, X (p + i) = f (2 * i + σ) + f (2 * i + (1 - σ)) * P36
  own : o = ∑ i ∈ range (14 * m), own (X (p + i))

theorem own_eq {a : ℕ} (b : ℕ) (h : a < P27) : own (a + b * P36) = (b + P26) * (a + P26) := by rw [own]; /-> ⊢ (a + b * 68719476736 + 4611686018494496768) / 68719476736 * ((a + b * 68719476736 + 4611686018494496768) % 4294967296) = (b + 67108864) * (a + 67108864) -/ apply congrArg₂ <;> omega

theorem own_twist (w j : ℕ) : own (twist w j) ≤ 2 ^ 28 * 2 ^ 28 := by
  grw [twist, own_eq _ (halve_lt ..), halve_lt, halve_lt]
  --> ⊢ (134217728 + 67108864) * (134217728 + 67108864) ≤ 2 ^ 28 * 2 ^ 28
  simp

theorem run_nil {X Y : ℕ → ℕ} {p : ℕ} (hY : ∀ i < 14, Y i = NIL) (hX : ∀ i < 14, ∃ w j, X (p + i) = twist w j) :
    run X Y p 0 1 = ∑ i ∈ range 14, own (X (p + i)) := by
  have e (i) (h : i < 14) : fuse (X (p + i) + Y (0 + i)) = own (X (p + i)) := by rw [zero_add, hY i h, own, fuse]
  refine (run_eq (by simp) fun i h => ?_).trans (sum_congr rfl fun i h => e i (mem_range.1 h))
  --> i : ℕ;  h : i < 14 * 1  ⊢ fuse (X (p + i) + Y (0 + i)) ≤ 2 ^ 28 * 2 ^ 28
  obtain ⟨w, j, k⟩ := hX i h
  --> w j : ℕ;  k : X (p + i) = twist w j
  rw [e i h, k]
  --> ⊢ own (twist w j) ≤ 2 ^ 28 * 2 ^ 28
  exact own_twist w j

conceal own

theorem fuse_spec {a b c d : ℕ} (ha : a < P27) (hb : b < P27) (hc : c < P27) (hd : d < P27) :
    fuse (a + b * P36 + (d + c * P36)) ≤ 2 ^ 28 * 2 ^ 28 ∧ (fuse (a + b * P36 + (d + c * P36)) : ℝ) =
      own (a + b * P36) + own (d + c * P36) - 4 * P52 + ((a - P26) * (c - P26) + (b - P26) * (d - P26)) := by
  rw [own_eq b ha, own_eq c hd, show fuse _ = (b + c) * (a + d) by rw [fuse]; /-> ⊢ … / 68719476736 * ((a + b * 68719476736 + (d + c * 68719476736)) % 4294967296) = (b + c) * (a + d) -/ apply congrArg₂ <;> omega]
  --> ⊢ (b + c) * (a + d) ≤ 2 ^ 28 * 2 ^ 28 ∧ ↑((b + c) * (a + d)) = ↑((b + 67108864) * (a + 67108864)) + ↑((c + 67108864) * (d + 67108864)) - 4 * 4503599627370496 + …
  exact ⟨Nat.mul_le_mul (by omega) (by omega), by push_cast; /-> ⊢ (↑b + ↑c) * (↑a + ↑d) = (↑b + 67108864) * (↑a + 67108864) + (↑c + 67108864) * (↑d + 67108864) - 4 * 4503599627370496 + … -/ ring⟩

theorem settle_spec {X Y f g : ℕ → ℕ} {p q a b m : ℕ} (hm : m ≤ 64) (hX : Packs 0 X p a f m) (hY : Packs 1 Y q b g m) :
    (settle (run X Y p q m) a b m : ℝ) = P63 + ∑ j ∈ range (28 * m), ((f j - P26) * (g j - P26) : ℝ) := by
  have k (i) (h : i < 14 * m) := hX.eq i h ▸ hY.eq i h ▸
    fuse_spec (hX.lt (2 * i + 0)) (hX.lt (2 * i + (1 - 0))) (hY.lt (2 * i + (1 - 1))) (hY.lt (2 * i + 1))
  --> k : ∀ i < 14 * m, fuse (X (p + i) + Y (q + i)) ≤ 2 ^ 28 * 2 ^ 28 ∧ ↑(fuse (X (p + i) + Y (q + i))) = ↑(own (X (p + i))) + ↑(own (Y (q + i))) - 4 * 4503599627370496 + ((↑(f (2 * i + 0)) - 67108864) * (↑(g (2 * i + (1 - 1))) - 67108864) + (↑(f (2 * i + (1 - 0))) - 67108864) * (↑(g (2 * i + 1)) - 67108864))
  have e : (run X Y p q m : ℝ) = a + b - 14 * m * (4 * P52) + ∑ j ∈ range (28 * m), ((f j - P26) * (g j - P26) : ℝ) := by
    rw [run_eq hm fun i h => (k i h).1, Nat.cast_sum, sum_congr rfl fun i h => (k i (mem_range.1 h)).2,
      show 28 * m = 2 * (14 * m) by ring, sum_blocks _ 2]
    --> ⊢ ∑ i ∈ range (14 * m), (↑(own (X (p + i))) + ↑(own (Y (q + i))) - 4 * 4503599627370496 + ((↑(f (2 * i + 0)) - 67108864) * (↑(g (2 * i + (1 - 1))) - 67108864) + (↑(f (2 * i + (1 - 0))) - 67108864) * (↑(g (2 * i + 1)) - 67108864))) = … + ∑ c ∈ range (14 * m), ∑ j ∈ range 2, (↑(f (2 * c + j)) - 67108864) * (↑(g (2 * c + j)) - 67108864)
    simp [hX.own, hY.own, sum_range_succ, sum_add_distrib]
  have := (abs_le.1 (abs_sum_digits hX.lt hY.lt hm)).1
  --> this : -(1792 * 4503599627370496) ≤ ∑ j ∈ range (28 * m), (↑(f j) - 67108864) * (↑(g j) - 67108864)
  have h := cast_tsub (m * 252201579132747776) b
  --> h : ↑(m * 252201579132747776 - b) - ↑(b - m * 252201579132747776) = ↑(m * 252201579132747776) - ↑b
  rw [settle, monus, monus, monus, monus, Nat.cast_sub ((Nat.cast_le (α := ℝ)).1 _)] <;> push_cast at h ⊢ <;> linarith only [e, this, h, cast_tsub (run X Y p q m) a]

theorem twist_eq {w : ℕ → ℕ} {t i a b x y : ℕ} (h : x = i ∧ y = i ∧ a % 2 = t % 2 ∧ b % 2 = (t + 1) % 2) :
    twist (w i) t = halve (w x) a + halve (w y) b * P36 := by
  simp only [twist, halve, h]

theorem running {o F : ℕ → ℕ} {p m : ℕ}
    (h : ∀ c ≤ m, o (p + c) = ∑ t ∈ range 14, F (14 * c + t) + if 0 < p + c ∧ 0 < c then o (p + c - 1) else 0) :
    o (p + m) = ∑ i ∈ range (14 * (m + 1)), F i := by
  induction m with rw [h _ le_rfl]
  --> h : ∀ c ≤ 0, o (p + c) = ∑ t ∈ range 14, F (14 * c + t) + if 0 < p + c ∧ 0 < c then o (p + c - 1) else 0
  --> ⊢ (∑ t ∈ range 14, F (14 * 0 + t) + if 0 < p + 0 ∧ 0 < 0 then o (p + 0 - 1) else 0) = ∑ i ∈ range (14 * (0 + 1)), F i
  | zero => simp
  --> ih : (∀ c ≤ m, o (p + c) = ∑ t ∈ range 14, F (14 * c + t) + if 0 < p + c ∧ 0 < c then o (p + c - 1) else 0) → o (p + m) = ∑ i ∈ range (14 * (m + 1)), F i
  --> h : ∀ c ≤ m + 1, o (p + c) = ∑ t ∈ range 14, F (14 * c + t) + if 0 < p + c ∧ 0 < c then o (p + c - 1) else 0
  --> ⊢ (∑ t ∈ range 14, F (14 * (m + 1) + t) + if 0 < p + (m + 1) ∧ 0 < m + 1 then o (p + (m + 1) - 1) else 0) = ∑ i ∈ range (14 * (m + 1 + 1)), F i
  | succ m ih => rw [mul_add _ (m + 1), sum_range_add _ (14 * _), ← ih fun c k => h c (by omega), if_pos (by omega), add_comm]; /-> ⊢ o (p + (m + 1) - 1) + … = o (p + m) + ∑ x ∈ range (14 * 1), F (14 * (m + 1) + x) -/ rfl

def owns (l p : ℕ) : ℕ := run (word l) (word (hub l)) (14 * p) 0 1 + if 0 < p ∧ 0 < column l p then owns l (p - 1) else 0

theorem owns_eq {o : ℕ → ℕ} {r : ℕ → ℕ → ℕ → ℕ} {l : ℕ} (hr : r = run (word l) (word (hub l)))
    (h : ∀ p, o p = r (14 * p) 0 1 + if 0 < p ∧ 0 < column l p then o (p - 1) else 0) : owns l = o := by
  ext p
  --> p : ℕ  ⊢ owns l p = o p
  induction p <;> rw [h, owns] <;> clear h <;> simp [*]

def times (l x y n : ℕ) : ℕ :=
  letI m := min n (min (x % 128) (y % 128))
  if m = 0 then P63 else
    settle (run (word l) (word (hub l)) (14 * (x / 128)) (14 * (y / 128)) m) (owns l (x / 128 + m - 1)) (owns (hub l) (y / 128 + m - 1)) m

def Tiled (l : ℕ) : Prop :=
  ∀ n, raw l n = times l (info (task l (n / 28) / 4294967296)) (info (task l (n / 28) % 4294967296 + n % 28)) 64

theorem tiled_0 : ∀ l < 0, Tiled l := nofun

open Lean Elab Command in
run_cmd
  let name (s : String) (n : ℕ) := mkIdent (.mkSimple s!"{s}{n}")
  for l in [:LAST + 1] do
    let some h := (← liftTermElabM (Meta.reduce (.app (mkConst ``hub) (mkNatLit l)))).rawNatLit? | throwError "hub"
    elabCommand (← `(theorem $(name "word_" l) : word $(quote l) = $(name "tab" (l + 2)) := by
      ext; simp only [word, Nat.reduceLT, ↓reduceIte]
    theorem $(name "hub_" l) : hub $(quote l) = $(quote h) := by decide
    theorem $(name "run_" l) : $(name "run" l) = run (word $(quote l)) (word (hub $(quote l))) := by
      ext; simp only [body% $(name "run" l), run, piece, fuse, $(name "hub_" l):term, $(name "word_" l):term, $(name "word_" h):term]
    theorem $(name "owns_" l) : owns $(quote l) = $(name "own" l) := owns_eq $(name "run_" l) (body% $(name "own" l))
    theorem $(name "times_" l) (x y n) : $(name "times" l) x y n = times $(quote l) x y n := by
      rw [times, settle]
      simp only [body% $(name "times" l), $(name "run_" l):term, $(name "hub_" l):term, $(name "owns_" l):term, $(name "owns_" h):term]))
    if l < LAST then
      elabCommand (← `(theorem $(name "tiled_" (l + 1)) : ∀ l < $(quote (l + 1)), Tiled l :=
        Nat.forall_lt_succ_right.2 ⟨$(name "tiled_" l), fun n => by
          simp only [raw, Nat.reduceLT, ↓reduceIte, body% $(name "raw" l), $(name "times_" l):term]⟩))

theorem pick_eq (h j : ℕ) : pick h j = if j < 28 * min (h % 128) 64 then halve (fetch (h / 256 + j / 2)) (j + h / 128) else P26 := by
  rw [pick, fetch]

conceal home fetch tag place column word raw task halve twist apart sqr biased settle
attribute [irreducible] run

end RD

end
end

section -- Lo.Norm


/-! Euclidean and operator norms, and the Lorentz cone. -/
noncomputable section
namespace RD
open Finset Matrix

variable {ι : Type} [Fintype ι]

@[irreducible] def nrm : Seminorm ℝ (ι → ℝ) :=
  (normSeminorm ℝ (EuclideanSpace ℝ ι)).comp (WithLp.linearEquiv 2 ℝ (ι → ℝ)).symm.toLinearMap

theorem nrm_eq (x : ι → ℝ) : nrm x = √(∑ i, x i ^ 2) := by simp [nrm, EuclideanSpace.norm_eq]

theorem nrm_sq (x : ι → ℝ) : nrm x ^ 2 = ∑ i, x i ^ 2 := by rw [nrm_eq, Real.sq_sqrt (by positivity)]

theorem dot_self (x : ι → ℝ) : x ⬝ᵥ x = nrm x ^ 2 := by rw [nrm_sq]; /-> ⊢ x ⬝ᵥ x = ∑ i, x i ^ 2 -/ simp only [sq, dotProduct]

theorem nrm_sub_sq (x y : ι → ℝ) : nrm (x - y) ^ 2 = nrm x ^ 2 - 2 * x ⬝ᵥ y + nrm y ^ 2 := by
  simp only [← dot_self, sub_dotProduct, dotProduct_sub, dotProduct_comm y x]
  --> ⊢ x ⬝ᵥ x - x ⬝ᵥ y - (x ⬝ᵥ y - y ⬝ᵥ y) = x ⬝ᵥ x - 2 * x ⬝ᵥ y + y ⬝ᵥ y
  ring

theorem nrm_mono {x y : ι → ℝ} (h : ∀ i, |x i| ≤ y i) : nrm x ≤ nrm y := by
  simp only [nrm_eq, ← sq_abs (x _)]
  gcongr
  exact h _

theorem abs_le_nrm (x : ι → ℝ) (i : ι) : |x i| ≤ nrm x := …  -- left out, as it's much like another proof

theorem nrm_pos {x : ι → ℝ} (h : x ≠ 0) : 0 < nrm x := by
  obtain ⟨i, hi⟩ := Function.ne_iff.1 h
  exact (abs_pos.2 hi).trans_le (abs_le_nrm x i)

theorem abs_dot_le (x y : ι → ℝ) : |x ⬝ᵥ y| ≤ nrm x * nrm y := …  -- left out, as it's much like another proof

theorem dot_le (x y : ι → ℝ) : x ⬝ᵥ y ≤ nrm x * nrm y := (le_abs_self _).trans (abs_dot_le x y)

section
variable {E : Type} [AddCommGroup E] [Module ℝ E] (n : Seminorm ℝ E)

theorem semi_nonneg (x : E) : 0 ≤ n x := apply_nonneg n x

theorem semi_smul (c : ℝ) (x : E) : n (c • x) = |c| * n x := map_smul_eq_mul n c x

theorem semi_sum {α : Type} (s : Finset α) (f : α → E) : n (∑ i ∈ s, f i) ≤ ∑ i ∈ s, n (f i) :=
  le_sum_of_subadditive n (map_zero n).le (map_add_le_add n) s f

variable {n} {x y z : E} {a b : ℝ}

theorem semi_add (ha : n x ≤ a) (hb : n y ≤ b) (e : z = x + y := by module) : n z ≤ a + b :=
  e ▸ (map_add_le_add n x y).trans (add_le_add ha hb)

theorem semi_sub (ha : n x ≤ a) (hb : n y ≤ b) (e : z = x - y := by module) : n z ≤ a + b :=
  e ▸ (map_sub_le_add n x y).trans (add_le_add ha hb)

theorem semi_sum_le {α : Type} {s : Finset α} {f : α → E} {c : α → ℝ} (h : ∀ i ∈ s, n (f i) ≤ c i) :
    n (∑ i ∈ s, f i) ≤ ∑ i ∈ s, c i := (semi_sum ..).trans (sum_le_sum h)

theorem semi_eq (ha : n x ≤ a) (e : z = x := by module) : n z ≤ a := e ▸ ha

theorem semi_pos (hb : 0 ≤ b) (ha : n x ≤ a) : n (b • x) ≤ b * a := by grw [semi_smul, ha, abs_of_nonneg hb]

theorem semi_mul (c : ℝ) (ha : n x ≤ a) : n (c • x) ≤ |c| * a := by grw [semi_smul, ha]

end

theorem nrm_le_const {x : ι → ℝ} {c : ℝ} [Nonempty ι] (r : ℕ) (hr : Fintype.card ι ≤ r ^ 2) (h : ∀ i, |x i| ≤ c) : nrm x ≤ r * c := by
  have := (abs_nonneg _).trans (h Classical.ofNonempty)
  --> this : 0 ≤ c
  refine (nrm_mono h).trans (le_of_sq_le_sq ?_ (by positivity))
  --> ⊢ (nrm fun i => c) ^ 2 ≤ (↑r * c) ^ 2
  grw [nrm_sq, sum_const, card_univ, nsmul_eq_mul, hr, mul_pow, Nat.cast_pow]

def clip (p : ι → Prop) [DecidablePred p] : (ι → ℝ) →ₗ[ℝ] ι → ℝ := .pi fun i => if p i then .proj i else 0

omit [Fintype ι] in
@[simp] theorem clip_apply (p : ι → Prop) [DecidablePred p] (x : ι → ℝ) (i : ι) : clip p x i = if p i then x i else 0 := by
  split <;> simp [clip, *]

theorem nrm_clip (p : ι → Prop) [DecidablePred p] (x : ι → ℝ) : nrm (clip p x) ≤ nrm x := by
  simp only [nrm_eq, clip_apply]
  --> ⊢ √(∑ x_1, (if p x_1 then x x_1 else 0) ^ 2) ≤ √(∑ i, x i ^ 2)
  gcongr √(∑ _, ?_)
  --> x✝ : ι;  a✝ : x✝ ∈ univ  ⊢ (if p x✝ then x x✝ else 0) ^ 2 ≤ x x✝ ^ 2
  split <;> simp [sq_nonneg]

variable [DecidableEq ι] {A A' B B' : Matrix ι ι ℝ} {a b : ℝ}

section
open scoped Matrix.Norms.L2Operator

def op : Seminorm ℝ (Matrix ι ι ℝ) := normSeminorm ℝ _

@[simp] theorem op_transpose (A : Matrix ι ι ℝ) : op Aᵀ = op A := l2_opNorm_conjTranspose A

theorem op_mul (A B : Matrix ι ι ℝ) : op (A * B) ≤ op A * op B := l2_opNorm_mul A B

theorem nrm_mulVec (A : Matrix ι ι ℝ) (x : ι → ℝ) : nrm (A *ᵥ x) ≤ op A * nrm x := by
  unfold nrm
  --> ⊢ ((normSeminorm ℝ (EuclideanSpace ℝ ι)).comp ↑(WithLp.linearEquiv 2 ℝ (ι → ℝ)).symm) (A *ᵥ x) ≤ op A * ((normSeminorm ℝ (EuclideanSpace ℝ ι)).comp ↑(WithLp.linearEquiv 2 ℝ (ι → ℝ)).symm) x
  exact l2_opNorm_mulVec A (.toLp 2 x)

theorem op_le (h0 : 0 ≤ a) (h : ∀ x, nrm (A *ᵥ x) ≤ a * nrm x) : op A ≤ a := by
  unfold nrm at h
  --> h : ∀ (x : ι → ℝ), ((normSeminorm ℝ (EuclideanSpace ℝ ι)).comp ↑(WithLp.linearEquiv 2 ℝ (ι → ℝ)).symm) (A *ᵥ x) ≤ a * ((normSeminorm ℝ (EuclideanSpace ℝ ι)).comp ↑(WithLp.linearEquiv 2 ℝ (ι → ℝ)).symm) x
  exact (toEuclideanCLM (𝕜 := ℝ) A).opNorm_le_bound h0 fun x => h x

attribute [irreducible] op

end

theorem op_rows {y : ι → ℝ} (h : ∀ i, nrm (A i) ≤ y i) : op A ≤ √(∑ i, y i ^ 2) := by
  refine op_le (by positivity) fun x => ?_
  --> x : ι → ℝ  ⊢ nrm (A *ᵥ x) ≤ √(∑ i, y i ^ 2) * nrm x
  grw [← nrm_eq, mul_comm, ← semi_pos (semi_nonneg nrm x) le_rfl]
  --> ⊢ nrm (A *ᵥ x) ≤ nrm (nrm x • y)
  exact nrm_mono fun i => (abs_dot_le (A i) x).trans (by grw [h, mul_comm]; /-> i : ι  ⊢ nrm x * y i ≤ (nrm x • y) i -/ rfl)

theorem op_fro (A : Matrix ι ι ℝ) : op A ≤ √(∑ i, nrm (A i) ^ 2) := op_rows fun _ => le_rfl

theorem op_apply {x : ι → ℝ} (h : op A ≤ a) (hx : nrm x ≤ b) : nrm (A *ᵥ x) ≤ a * b :=
  (nrm_mulVec ..).trans (mul_le_mul_of_nonneg h hx (semi_nonneg ..) ((semi_nonneg ..).trans hx))

theorem op_mul_le (ha : op A ≤ a) (hb : op B ≤ b) : op (A * B) ≤ a * b :=
  (op_mul ..).trans (mul_le_mul_of_nonneg ha hb (semi_nonneg ..) ((semi_nonneg ..).trans hb))

theorem op_flip (h : op (A' - A) ≤ a) : op (A'ᵀ - Aᵀ) ≤ a := by rwa [← transpose_sub, op_transpose]

theorem op_mulVec {x : ι → ℝ} (h : op (A' - A) ≤ a) (hx : nrm x ≤ b) : nrm (A' *ᵥ x - A *ᵥ x) ≤ a * b :=
  sub_mulVec A' A x ▸ op_apply h hx

theorem op_vecMul (h : op (A' - A) ≤ a) (x : ι → ℝ) : nrm (x ᵥ* A' - x ᵥ* A) ≤ a * nrm x := by
  simpa only [mulVec_transpose] using op_mulVec (op_flip h) le_rfl

theorem isUnit_of_near (h : op (A * B - 1) ≤ 0.001) : IsUnit A ∧ IsUnit B := by
  rw [isUnit_iff_isUnit_det, isUnit_iff_isUnit_det, ← IsUnit.mul_iff, ← det_mul, isUnit_iff_ne_zero, Ne, ← exists_mulVec_eq_zero_iff]
  --> ⊢ ¬∃ v, v ≠ 0 ∧ (A * B) *ᵥ v = 0
  rintro ⟨x, hx, e⟩
  --> x : ι → ℝ;  hx : x ≠ 0;  e : (A * B) *ᵥ x = 0  ⊢ False
  have := op_mulVec h (le_refl (nrm x))
  --> this : nrm ((A * B) *ᵥ x - 1 *ᵥ x) ≤ 1e-3 * nrm x
  simp only [e, one_mulVec, zero_sub, map_neg_eq_map] at this
  --> this : nrm x ≤ 1e-3 * nrm x
  linarith [nrm_pos hx]

variable [Zero ι]

abbrev rest : (ι → ℝ) →ₗ[ℝ] ι → ℝ := clip (· ≠ 0)

def side : Seminorm ℝ (ι → ℝ) := nrm.comp rest

theorem rest_dot (x y : ι → ℝ) : rest x ⬝ᵥ rest y = x ⬝ᵥ y - x 0 * y 0 := by
  simp +contextual [dotProduct, sum_ite, filter_ne']

theorem side_sq (x : ι → ℝ) : side x ^ 2 = nrm x ^ 2 - x 0 ^ 2 := by rw [← dot_self, sq (x 0), ← rest_dot, dot_self]; /-> ⊢ side x ^ 2 = nrm (rest x) ^ 2 -/ rfl

theorem side_eq (x : ι → ℝ) : side x = √(∑ i, x i ^ 2 - x 0 ^ 2) := by rw [← nrm_sq, ← side_sq, Real.sqrt_sq (by positivity)]

theorem side_le (x : ι → ℝ) : side x ≤ nrm x := nrm_clip _ x

theorem side_one : side ((1 : Matrix ι ι ℝ) 0) = 0 := by simpa [nrm_sq, one_apply] using side_sq ((1 : Matrix ι ι ℝ) 0)

/-- The dual of the norm whose ball is a cylinder. -/
def cyl : Seminorm ℝ (ι → ℝ) := (normSeminorm ℝ ℝ).comp (LinearMap.proj (0 : ι)) + side

theorem cyl_eq (x : ι → ℝ) : cyl x = |x 0| + side x := rfl

theorem cyl_le {x : ι → ℝ} {c : ℝ} (hx : nrm x ≤ a) (h : 0 ≤ c ∧ 2 ≤ c ^ 2 := by norm_num) : cyl x ≤ c * a := by
  refine (le_of_sq_le_sq ?_ (mul_nonneg h.1 (by positivity))).trans (mul_le_mul_of_nonneg_left hx h.1)
  --> ⊢ cyl x ^ 2 ≤ (c * nrm x) ^ 2
  grw [mul_pow, ← h.2, cyl_eq, eq_add_of_sub_eq (side_sq x).symm, ← sq_abs (x 0)]
  --> ⊢ (|x 0| + side x) ^ 2 ≤ 2 * (side x ^ 2 + |x 0| ^ 2)
  linarith [sq_nonneg (side x - |x 0|)]

theorem lorentz_near {X Y : ι → ℝ} {e c : ℝ} (h : nrm (Y - X) ≤ e) (hY : c * side Y + 1.42 * e ≤ Y 0)
    (hc : 1 ≤ c ∧ c ≤ 1.003 := by norm_num) : c * side X ≤ X 0 := by
  have h1 : cyl (Y - X) ≤ 1.415 * e := cyl_le h
  have h2 : side X ≤ side Y + side (Y - X) := semi_sub le_rfl le_rfl
  rw [cyl_eq, Pi.sub_apply] at h1
  --> h1 : |Y 0 - X 0| + side (Y - X) ≤ 1.415 * e
  nlinarith [le_abs_self (Y 0 - X 0), abs_nonneg (Y 0 - X 0), semi_nonneg side (Y - X)]

theorem lorentz_dot {X Y : ι → ℝ} (hX : side X ≤ X 0) (hY : side Y ≤ Y 0) : 0 ≤ X ⬝ᵥ Y := …  -- left out, as it's much like another proof

def Sharp (y : ι → ℝ) : Prop := 1.003 * side y ≤ y 0

theorem lorentz_dual {T V : Matrix ι ι ℝ} (h : op (T * V - 1) ≤ 0.001) {x r : ι → ℝ}
    (hx : side (x ᵥ* V) ≤ (x ᵥ* V) 0) (hr : Sharp (T *ᵥ r)) : 0 ≤ x ⬝ᵥ r := by
  obtain ⟨Y, rfl⟩ := mulVec_surjective_iff_isUnit.2 (isUnit_of_near h).2 r
  --> Y : ι → ℝ;  hr : Sharp (T *ᵥ V *ᵥ Y)  ⊢ 0 ≤ x ⬝ᵥ V *ᵥ Y
  have h1 := op_mulVec h (le_refl (nrm Y))
  --> h1 : nrm ((T * V) *ᵥ Y - 1 *ᵥ Y) ≤ 1e-3 * nrm Y
  rw [one_mulVec, ← mulVec_mulVec] at h1
  --> h1 : nrm (T *ᵥ V *ᵥ Y - Y) ≤ 1e-3 * nrm Y
  generalize T *ᵥ V *ᵥ Y = Z at *
  --> Z : ι → ℝ;  hr : Sharp Z;  h1 : nrm (Z - Y) ≤ 1e-3 * nrm Y
  rw [Sharp] at hr
  --> hr : 1.003 * side Z ≤ Z 0
  have h2 : nrm Y ≤ nrm Z + _ := semi_sub le_rfl h1
  --> h2 : nrm Y ≤ nrm Z + 1e-3 * nrm Y
  have h0 := semi_nonneg side Z
  --> h0 : 0 ≤ side Z
  have : nrm Z ≤ Z 0 + side Z := le_of_sq_le_sq (by nlinarith [side_sq Z]) (by linarith)
  rw [dotProduct_mulVec]
  --> ⊢ 0 ≤ x ᵥ* V ⬝ᵥ Y
  exact lorentz_dot hx (by simpa using lorentz_near (c := 1) h1 (by linarith))

theorem sq_add_le {a b s : ℝ} (h : 0 < s) : (a + b) ^ 2 ≤ (1 + s) * a ^ 2 + (1 + 1 / s) * b ^ 2 := by
  field_simp
  linarith [sq_nonneg (s * a - b)]

end RD

end
end

section -- Lo.Rows



/-! Stored rows, vectors and matrices, and their exact products. -/
noncomputable section
set_option maxHeartbeats 200000
namespace RD
open Finset Numerics
open scoped Matrix

conceal «where» guess head want depth expo divisor whole

instance (s : ℕ) : NeZero (dim s) := ⟨by unfold dim K; /-> ⊢ (if s = 0 then K0 % 32 + 1 else 2 * (K0 % 32 + 1)) ≠ 0 -/ split <;> omega⟩
instance : NeZero NC := ⟨Nat.succ_ne_zero _⟩

theorem dim_le (s : ℕ) : dim s ≤ 64 := by unfold dim K; /-> ⊢ (if s = 0 then K0 % 32 + 1 else 2 * (K0 % 32 + 1)) ≤ 64 -/ split <;> omega
theorem dim_one : dim 1 = 2 * dim 0 := rfl
theorem dim_zero_le : dim 0 ≤ 32 := by linarith [dim_le 1, dim_one]

abbrev Ix (s : ℕ) := Fin (28 * dim s)
abbrev Vec (s : ℕ) := Ix s → ℝ
abbrev Mat (s : ℕ) := Matrix (Ix s) (Ix s) ℝ

theorem nrm_le_30 {x : Vec 0} {c : ℝ} (h : ∀ i, |x i| ≤ c) : nrm x ≤ 30 * c :=
  nrm_le_const 30 (by grw [Fintype.card_fin, dim_zero_le]; simp) h

def centred (s : ℕ) (f : ℕ → ℕ) : Vec s := fun j => f j - P26

abbrev digs (s a : ℕ) : Vec s := centred s (cell a)

theorem cell_lt (a j : ℕ) : cell a j < P27 := by rw [body% cell, pick_eq]; /-> ⊢ (if j < 28 * min (home a % 128) 64 then halve (fetch (home a / 256 + j / 2)) (j + home a / 128) else 67108864) < 134217728 -/ split <;> simp [halve_lt]
theorem cell_wide {a j : ℕ} (h : 28 * wide a ≤ j) : cell a j = P26 := if_neg h.not_gt
theorem pick_home (a : ℕ) : pick (home a) = cell a := rfl
theorem wide_le (a : ℕ) : wide a ≤ 64 := min_le_right ..
theorem digs_zero {s a : ℕ} (h : wide a = 0) : digs s a = 0 := by ext; /-> x✝ : Ix s  ⊢ digs s a x✝ = 0 x✝ -/ simp [centred, cell_wide, h]
theorem digs_low {s a : ℕ} (h : a < 4) : digs s a = 0 := digs_zero (by simp [wide, home, h])

theorem sum_wide {f : ℕ → ℝ} {s m : ℕ} (h : ∀ j, 28 * m ≤ j → f j = 0) : ∑ j ∈ range (28 * min (dim s) m), f j = ∑ j : Ix s, f j :=
  (sum_subset (by simp) fun j _ _ => h j (by grind)).trans (sum_range f)

theorem centred_dot (s : ℕ) (f g : ℕ → ℕ) : ∑ j ∈ range (28 * dim s), ((f j - P26) * (g j - P26) : ℝ) = centred s f ⬝ᵥ centred s g :=
  sum_range _

theorem digs_dot (s a b : ℕ) :
    ∑ j ∈ range (28 * min (dim s) (min (wide a) (wide b))), ((cell a j - P26) * (cell b j - P26) : ℝ) = digs s a ⬝ᵥ digs s b :=
  sum_wide fun j h => by rcases show 28 * wide a ≤ j ∨ 28 * wide b ≤ j by omega with h | h <;> simp [cell_wide h]

theorem abs_centred {s : ℕ} {f g : ℕ → ℕ} (hf : ∀ j, f j < P27) (hg : ∀ j, g j < P27) : |centred s f ⬝ᵥ centred s g| ≤ 1792 * P52 :=
  centred_dot .. ▸ abs_sum_digits hf hg (dim_le s)

/-- `x` is the handle of a copy of row `a` in layer `l`. -/
def Handle (l σ a x : ℕ) : Prop := x % 128 = wide a ∧
  ∀ m ≤ wide a, m ≠ 0 → Packs σ (word l) (14 * (x / 128)) (owns l (x / 128 + m - 1)) (cell a) m

section
variable {E : Type} [AddCommGroup E] [Module ℝ E] {n : Seminorm ℝ E} {e L : ℕ} {f : ℕ → E} {y : ℕ → ℝ}

def limbs (e : ℕ) (f : ℕ → E) : E := ∑ p ∈ range 4, unit e p • f p
def tops (L c : ℕ) (f : ℕ → E) : E := f L + (P27⁻¹ : ℝ) • if min (c % 2) L = 1 then f (L - 1) else 0

theorem unit_pos (e p : ℕ) : 0 < unit e p := by unfold unit half; /-> ⊢ 0 < 1 / 2 ^ e * 134217728 ^ p -/ positivity

theorem limbs_le (h : ∀ p, n (unit e p • f p) ≤ y p) : n (limbs e f) ≤ ∑ p ∈ range 4, if p ≤ L ∧ L < p + 0 then 0 else y p :=
  semi_sum_le fun p _ => (h p).trans (if_neg (by omega)).ge

theorem limbs_sub (hL : L < 4) (c : ℕ) (h : ∀ p, n (unit e p • f p) ≤ y p) :
    n (limbs e f - unit e L • tops L c f) ≤ ∑ p ∈ range 4, if p ≤ L ∧ L < p + (c % 2 + 1) then 0 else y p := by
  refine semi_eq (semi_sum_le (f := fun p => if p ≤ L ∧ L < p + (c % 2 + 1) then 0 else unit e p • f p) fun p _ => by split <;> simp [h]) ?_
  --> ⊢ limbs e f - unit e L • tops L c f = ∑ i ∈ range 4, if i ≤ L ∧ L < i + (c % 2 + 1) then 0 else unit e i • f i
  rcases c.mod_two_eq_zero_or_one with h | h <;> interval_cases L <;> simp [limbs, tops, h, sum_range_succ, unit] <;> module

end

def seen (s a : ℕ) : Vec s := digs s (a / 2) + (P27⁻¹ : ℝ) • digs s (low a)
def num (s e v : ℕ) : Vec s := fun j => half e * number v j
def vec (s v : ℕ) : Vec s := num s (expo v) v
def mat (s B : ℕ) : Mat s := .of fun i => num s (mexpo s B) (head s B + i)
def sheet (s a : ℕ) : Mat s := .of fun i => digs s (a + 4 * i)
def mview (s B c : ℕ) : Mat s := mscale s B • .of fun i : Ix s => seen s (view (head s B) c + 8 * i)
def topm (s B : ℕ) : Mat s := mscale s B • sheet s (mtop s B)

theorem scale_pos (v : ℕ) : 0 < scale v := unit_pos ..
theorem mscale_pos (s B : ℕ) : 0 < mscale s B := unit_pos ..

theorem num_eq (s e v : ℕ) : num s e v = limbs e fun p => digs s (4 * v + p) := by
  ext j
  --> j : Ix s  ⊢ num s e v j = limbs e (fun p => digs s (4 * v + p)) j
  simp [num, number, limbs, sum_range_succ, unit, centred]
  --> ⊢ half e * ((↑(cell (4 * v + 3) ↑j) * 134217728 + ↑(cell (4 * v + 2) ↑j)) * 18014398509481984 + (↑(cell (4 * v + 1) ↑j) * 134217728 + ↑(cell (4 * v) ↑j)) - 162259278038139192013406506844160) = half e * (↑(cell (4 * v) ↑j) - 67108864) + half e * 134217728 * (↑(cell (4 * v + 1) ↑j) - 67108864) + half e * 134217728 ^ 2 * (↑(cell (4 * v + 2) ↑j) - 67108864) + half e * 134217728 ^ 3 * (↑(cell (4 * v + 3) ↑j) - 67108864)
  ring

theorem num_zero (s e : ℕ) : num s e 0 = 0 := by simp [num_eq, limbs, sum_range_succ, digs_low]

theorem sheet_row (s v q : ℕ) (i : Ix s) : sheet s (4 * v + q) i = digs s (4 * (v + i) + q) := congrArg (digs s) (by ring)

theorem mat_eq (s B : ℕ) : mat s B = limbs (mexpo s B) fun q => sheet s (4 * head s B + q) := by
  ext i j
  --> i j : Ix s  ⊢ mat s B i j = limbs (mexpo s B) (fun q => sheet s (4 * head s B + q)) i j
  simp [mat, num_eq, limbs, Matrix.sum_apply, sheet_row]

theorem seen_eq (s v c j : ℕ) : seen s (view v c + 8 * j) = tops (lead v) c fun p => digs s (4 * (v + j) + p) := by
  rw [seen, tops, low, view, ← digs_low (a := 0) (by simp), ← apply_ite]
  --> ⊢ digs s ((2 * (4 * v + lead v) + min (c % 2) (lead v) + 8 * j) / 2) + 134217728⁻¹ • digs s (if (2 * (4 * v + lead v) + min (c % 2) (lead v) + 8 * j) % 2 = 1 then (2 * (4 * v + lead v) + min (c % 2) (lead v) + 8 * j) / 2 - 1 else 0) = digs s (4 * (v + j) + lead v) + 134217728⁻¹ • digs s (if min (c % 2) (lead v) = 1 then 4 * (v + j) + (lead v - 1) else 0)
  refine congr(digs s $(by omega) + _ • digs s $(by split_ifs <;> omega))

theorem seen_even (s a : ℕ) : seen s (2 * a) = digs s a := by simp [seen, low, digs_low]
theorem seen_top (s v : ℕ) : seen s (view v 0) = digs s (4 * v + lead v) := by simp [view, seen_even]

theorem mview_eq (s B c : ℕ) : mview s B c = mscale s B • tops (lead (head s B)) c fun q => sheet s (4 * head s B + q) := by
  ext i j
  --> i j : Ix s
  --> ⊢ mview s B c i j = (mscale s B • tops (lead (head s B)) c fun q => sheet s (4 * head s B + q)) i j
  simp only [mview, seen_eq, tops]
  --> ⊢ (mscale s B • Matrix.of fun i => digs s (4 * (head s B + ↑i) + lead (head s B)) + 134217728⁻¹ • if min (c % 2) (lead (head s B)) = 1 then digs s (4 * (head s B + ↑i) + (lead (head s B) - 1)) else 0) i j = (mscale s B • (sheet s (4 * head s B + lead (head s B)) + 134217728⁻¹ • if min (c % 2) (lead (head s B)) = 1 then sheet s (4 * head s B + (lead (head s B) - 1)) else 0)) i j
  split <;> simp [sheet_row]

theorem nrm_low {f : ℕ → ℕ} (h : ∀ j, f j < P27) : nrm ((P27⁻¹ : ℝ) • centred 0 f) ≤ 15 :=
  (semi_pos (by simp) (nrm_le_30 fun j => abs_digit (h j))).trans (by norm_num)

theorem nrm_seen (a : ℕ) : nrm (seen 0 a) ≤ 2147483648 :=
  (semi_add (nrm_le_30 fun j => abs_digit (cell_lt _ j)) (nrm_low (cell_lt _)) rfl).trans (by norm_num)

theorem blend_spec {s a b c r : ℕ} {x : Vec s} {f : ℕ → ℕ} (hf : ∀ j, f j < P27) (ha : a = P63 + x ⬝ᵥ digs s (r / 2))
    (hb : b = P63 + x ⬝ᵥ digs s (low r)) (hc : c = P63 + centred s f ⬝ᵥ digs s (r / 2)) :
    |blend a (if r % 2 = 1 then b else P63) c - MID - (x + (P27⁻¹ : ℝ) • centred s f) ⬝ᵥ seen s r| ≤ 450 := by
  replace hb : (if r % 2 = 1 then b else P63 : ℕ) = P63 + x ⬝ᵥ digs s (low r) := by split <;> simp [low, digs_low, *]
  generalize ite (r % 2 = 1) b _ = b at hb
  --> hb : ↑b = 9223372036854775808 + x ⬝ᵥ digs s (low r)
  --> ⊢ |↑(blend a b c) - 9223372174293729280 - (x + 134217728⁻¹ • centred s f) ⬝ᵥ seen s r| ≤ 450
  have := abs_centred (s := s) hf (cell_lt (low r))
  --> this : |centred s f ⬝ᵥ centred s (cell (low r))| ≤ 1792 * 4503599627370496
  have h := And.intro (cast_quot b P27) (cast_quot c P27)
  --> h : (↑b / ↑134217728 - 1 ≤ ↑(b / 134217728) ∧ ↑(b / 134217728) ≤ ↑b / ↑134217728) ∧ ↑c / ↑134217728 - 1 ≤ ↑(c / 134217728) ∧ ↑(c / 134217728) ≤ ↑c / ↑134217728
  simp only [blend, seen, add_dotProduct, dotProduct_add, smul_dotProduct, dotProduct_smul, smul_eq_mul, abs_le] at this ⊢
  --> this : -(1792 * 4503599627370496) ≤ … ∧ centred s f ⬝ᵥ centred s (cell (low r)) ≤ 1792 * 4503599627370496
  --> ⊢ (long)
  push_cast at h ⊢
  --> h : (↑b / 134217728 - 1 ≤ ↑(b / 134217728) ∧ ↑(b / 134217728) ≤ ↑b / 134217728) ∧ ↑c / 134217728 - 1 ≤ ↑(c / 134217728) ∧ ↑(c / 134217728) ≤ ↑c / 134217728
  --> ⊢ (long)
  constructor <;> linarith

variable [Fact Facts]

theorem handle_info {l σ a r : ℕ} (hl : l < 64) (hσ : σ < 2) (h : tag r = 256 * a + 4 * l + (2 + σ)) : Handle l σ a (info r) := by
  have hr : r < NR := by_contra fun k => by rw [tag, if_neg k] at h; /-> h : 0 = 256 * a + 4 * l + (2 + σ);  k : ¬r < NR  ⊢ False -/ omega
  have k := (fact% agrees) r hr
  --> k : agrees (tag r) (place r) = 1
  have := wide_le a
  --> this : wide a ≤ 64
  simp only [body% agrees, info, show tag r / 256 = a ∧ tag r / 4 % 64 = l by omega] at k ⊢
  --> ⊢ Handle l σ a (128 * place r + wide a)
  obtain ⟨k1, k2⟩ := ((Ne.ite_eq_left_iff one_ne_zero).1 k).resolve_left (by omega)
  --> k1 : ∀ c < wide a, column l (place r + c) = c
  clear k
  refine ⟨by omega, fun m hm h0 => ?_⟩
  --> m : ℕ;  hm : m ≤ wide a;  h0 : m ≠ 0
  --> ⊢ Packs σ (word l) (14 * ((128 * place r + wide a) / 128)) (owns l ((128 * place r + wide a) / 128 + m - 1)) (cell a) m
  rw [show (128 * place r + wide a) / 128 = place r by omega]
  --> ⊢ Packs σ (word l) (14 * place r) (owns l (place r + m - 1)) (cell a) m
  refine ⟨cell_lt a, fun i hi => ?_, ?_⟩
  --> i : ℕ;  hi : i < 14 * m
  --> ⊢ word l (14 * place r + i) = cell a (2 * i + σ) + cell a (2 * i + (1 - σ)) * 68719476736
  · have e (j) (h : j < 28 * wide a) : cell a j = _ := ((body% cell) a j).trans ((pick_eq ..).trans (if_pos h))
    --> e : ∀ j < 28 * wide a, cell a j = halve (fetch (home a / 256 + j / 2)) (j + home a / 128)
    rw [k2 i (by omega), ← body% fetch, e (2 * i + σ) (by omega), e (2 * i + (1 - σ)) (by omega)]
    --> ⊢ twist (fetch (home a / 256 + i)) (tag r + home a / 128) = halve (fetch (home a / 256 + (2 * i + σ) / 2)) (2 * i + σ + home a / 128) + halve (fetch (home a / 256 + (2 * i + (1 - σ)) / 2)) (2 * i + (1 - σ) + home a / 128) * 68719476736
    refine twist_eq (w := fun i => fetch (home a / 256 + i)) ?_
    --> ⊢ (2 * i + σ) / 2 = i ∧ (2 * i + (1 - σ)) / 2 = i ∧ (2 * i + σ + home a / 128) % 2 = (tag r + home a / 128) % 2 ∧ (2 * i + (1 - σ) + home a / 128) % 2 = (tag r + home a / 128 + 1) % 2
    omega
  --> ⊢ owns l (place r + m - 1) = ∑ i ∈ range (14 * m), own (word l (14 * place r + i))
  · obtain ⟨m, rfl⟩ := Nat.exists_eq_add_one_of_ne_zero h0
    --> hm : m + 1 ≤ wide a;  h0 : m + 1 ≠ 0
    --> ⊢ owns l (place r + (m + 1) - 1) = ∑ i ∈ range (14 * (m + 1)), own (word l (14 * place r + i))
    refine running (F := fun i => own (word l (14 * place r + i))) (p := place r) fun c hc => ?_
    --> c : ℕ;  hc : c ≤ m
    --> ⊢ owns l (place r + c) = ∑ t ∈ range 14, own (word l (14 * place r + (14 * c + t))) + if 0 < place r + c ∧ 0 < c then owns l (place r + c - 1) else 0
    rw [owns, k1 c (by omega), run_nil (fun i hi => ?_) fun i hi => ⟨_, _, .trans (by rw [mul_add, add_assoc]) (k2 (14 * c + i) (by omega))⟩]
    --> ⊢ (∑ i ∈ range 14, own (word l (14 * (place r + c) + i)) + …) = ∑ t ∈ range 14, own (word l (14 * place r + (14 * c + t))) + if 0 < place r + c ∧ 0 < c then owns l (place r + c - 1) else 0
    · simp only [mul_add, add_assoc]
    --> i : ℕ;  hi : i < 14  ⊢ word (hub l) i = 4611686018494496768
    · have : hub l ≤ LAST := by unfold hub; /-> ⊢ (if l = 31 then l else min l 15) ≤ 31 -/ split <;> omega
      exact .trans (congrArg₂ _ (by omega) (by omega)) ((fact% nil) (14 * hub l + i) (by omega))

theorem handle_spot {σ a : ℕ} (hσ : σ < 2) (h : 0 < spot (2 * a + σ)) : Handle LAST σ a (spot (2 * a + σ)) := by
  rw [spot] at *
  --> h : 0 < if tag (if wide ((2 * a + σ) / 2) = 0 then 0 else «where» (126 + (2 * a + σ) % 2) ((2 * a + σ) / 2)) = 256 * ((2 * a + σ) / 2) + 124 + (2 + (2 * a + σ) % 2) then info (if wide ((2 * a + σ) / 2) = 0 then 0 else «where» (126 + (2 * a + σ) % 2) ((2 * a + σ) / 2)) else 0
  --> ⊢ Handle 31 σ a (if tag (if wide ((2 * a + σ) / 2) = 0 then 0 else «where» (126 + (2 * a + σ) % 2) ((2 * a + σ) / 2)) = 256 * ((2 * a + σ) / 2) + 124 + (2 + (2 * a + σ) % 2) then info (if wide ((2 * a + σ) / 2) = 0 then 0 else «where» (126 + (2 * a + σ) % 2) ((2 * a + σ) / 2)) else 0)
  generalize ite (wide _ = 0) 0 _ = r at *
  --> r : ℕ;  h : 0 < if tag r = 256 * ((2 * a + σ) / 2) + 124 + (2 + (2 * a + σ) % 2) then info r else 0
  --> ⊢ Handle 31 σ a (if tag r = 256 * ((2 * a + σ) / 2) + 124 + (2 + (2 * a + σ) % 2) then info r else 0)
  split_ifs at *
  --> h✝ : tag r = 256 * ((2 * a + σ) / 2) + 124 + (2 + (2 * a + σ) % 2);  h : 0 < info r
  --> ⊢ Handle 31 σ a (info r)
  exacts [handle_info (by simp) hσ (by omega), by omega]

omit [Fact Facts] in
theorem Handle.times {l a b x y : ℕ} (hx : Handle l 0 a x) (hy : Handle (hub l) 1 b y) (n : ℕ) :
    times l x y n = P63 + ∑ j ∈ range (28 * min n (min (wide a) (wide b))), ((cell a j - P26) * (cell b j - P26) : ℝ) := by
  rw [RD.times, hx.1, hy.1]
  --> ⊢ ↑(if min n (min (wide a) (wide b)) = 0 then 9223372036854775808 else settle (run (word l) (word (hub l)) (14 * (x / 128)) (14 * (y / 128)) (min n (min (wide a) (wide b)))) (owns l (x / 128 + min n (min (wide a) (wide b)) - 1)) (owns (hub l) (y / 128 + min n (min (wide a) (wide b)) - 1)) (min n (min (wide a) (wide b)))) = …
  have := wide_le a
  --> this : wide a ≤ 64
  split_ifs with h
  --> h : min n (min (wide a) (wide b)) = 0  ⊢ ↑9223372036854775808 = …
  exacts [by simp [h], settle_spec (by omega) (hx.2 _ (by omega) h) (hy.2 _ (by omega) h)]

theorem cross_spec (s a b : ℕ) : cross s a b = P63 + digs s a ⬝ᵥ digs s b := by
  simp only [body% cross, ← digs_dot, times_31, slowly]
  --> ⊢ ↑(if 0 < spot (2 * a) ∧ 0 < spot (2 * b + 1) then times 31 (spot (2 * a)) (spot (2 * b + 1)) (dim s) else 9223372036854775808 + ∑ j ∈ range (28 * min (dim s) (min (wide a) (wide b))), biased (cell a j) (cell b j) - 28 * min (dim s) (min (wide a) (wide b)) * 4503599627370496) = 9223372036854775808 + ∑ j ∈ range (28 * min (dim s) (min (wide a) (wide b))), (↑(cell a j) - 67108864) * (↑(cell b j) - 67108864)
  split_ifs with h
  --> h : 0 < spot (2 * a) ∧ 0 < spot (2 * b + 1)
  --> ⊢ ↑(times 31 (spot (2 * a)) (spot (2 * b + 1)) (dim s)) = …
  exacts [(handle_spot two_pos h.1).times (handle_spot one_lt_two h.2) _,
    slow_spec (cell_lt a) (cell_lt b) (inf_le_of_left_le (dim_le s))]

theorem plane_spec {s x a b m j : ℕ} (hj : j < m) (h : x < 2 ∨ ∃ y, valid s y a b m = x) :
    plane s x a b j = P63 + digs s a ⬝ᵥ digs s (b + 4 * j) := by
  rw [plane, ← body% raw]
  --> ⊢ ↑(if x < 2 then cross s a (b + 4 * j) else raw (x % 64) (28 * locate x (j / 28) + j % 28)) = …
  split_ifs with k
  --> k : x < 2  ⊢ ↑(cross s a (b + 4 * j)) = 9223372036854775808 + digs s a ⬝ᵥ digs s (b + 4 * j)
  · exact cross_spec ..
  --> k : ¬x < 2
  --> ⊢ ↑(raw (x % 64) (28 * locate x (j / 28) + j % 28)) = 9223372036854775808 + digs s a ⬝ᵥ digs s (b + 4 * j)
  obtain ⟨y, h⟩ := h.resolve_left k
  --> y : ℕ;  h : valid s y a b m = x
  obtain ⟨g, rfl⟩ := (ite_eq_iff.1 h).resolve_right fun h => k (h.2 ▸ two_pos)
  --> g : y < 2 ∨ y % 64 < 31 ∧ wide a ≤ dim s ∧ ∀ c < (m + 27) / 28, «matches» (y % 64) (task (y % 64) (locate y c)) a (b + 112 * c) = 1
  --> h✝ : y < 2 ∨ ∃ y_1, valid s y_1 a b m = y;  k : ¬y < 2;  h : valid s y a b m = y
  --> ⊢ ↑(raw (y % 64) (28 * locate y (j / 28) + j % 28)) = 9223372036854775808 + digs s a ⬝ᵥ digs s (b + 4 * j)
  obtain ⟨hl, hw, h⟩ := g.resolve_left k
  --> hl : y % 64 < 31;  hw : wide a ≤ dim s
  --> h : ∀ c < (m + 27) / 28, «matches» (y % 64) (task (y % 64) (locate y c)) a (b + 112 * c) = 1
  obtain ⟨h1, h2⟩ := (Ne.ite_eq_left_iff one_ne_zero).1 (((body% «matches») _ _ _ _).symm.trans (h (j / 28) (by omega)))
  --> h1 : tag (task (y % 64) (locate y (j / 28)) / 4294967296) = 256 * a + 4 * (y % 64) + 2
  --> h2 : ∀ i < 28, tag (task (y % 64) (locate y (j / 28)) % 4294967296 + i) = 256 * (b + 112 * (j / 28) + 4 * i) + 4 * hub (y % 64) + 3
  have := dim_le s
  --> this : dim s ≤ 64
  rw [tiled_31 _ hl, Nat.mul_add_mod, Nat.mod_mod, show (28 * locate y (j / 28) + j % 28) / 28 = locate y (j / 28) by omega,
    (handle_info (by omega) two_pos h1).times (handle_info (a := b + 4 * j) (l := hub (y % 64)) (by grind [hub]) one_lt_two
      ((h2 _ (by omega)).trans (by omega))), ← digs_dot, show min 64 _ = min (dim s) (min (wide a) (wide (b + 4 * j))) by omega]

theorem gram_spec (s B : ℕ) {i j : Ix s} (h : j ≤ i) :
    plane s (gram s B i) (mtop s B + 4 * i) (mtop s B) j = P63 + sheet s (mtop s B) i ⬝ᵥ sheet s (mtop s B) j :=
  plane_spec (Nat.lt_add_one_of_le h) (by unfold gram; /-> ⊢ (if grams s B = 0 ∨ 28 * dim s ≤ ↑i then 0 else valid s (guess (grams s B + ↑i) (mtop s B + 4 * ↑i) (mtop s B) (↑i + 1) 0) (mtop s B + 4 * ↑i) (mtop s B) (↑i + 1)) < 2 ∨ ∃ y, valid s y (mtop s B + 4 * ↑i) (mtop s B) (↑i + 1) = if grams s B = 0 ∨ 28 * dim s ≤ ↑i then 0 else valid s (guess (grams s B + ↑i) (mtop s B + 4 * ↑i) (mtop s B) (↑i + 1) 0) (mtop s B + 4 * ↑i) (mtop s B) (↑i + 1) -/ split <;> simp)

theorem fine_spec (s a b : ℕ) : |fine s a b - MID - seen s a ⬝ᵥ seen s b| ≤ 450 := by
  rw [fine]
  --> ⊢ |↑(blend (cross s (a / 2) (b / 2)) (if b % 2 = 1 then cross s (a / 2) (low b) else 9223372036854775808) (if a % 2 = 1 then cross s (low a) (b / 2) else 9223372036854775808)) - 9223372174293729280 - seen s a ⬝ᵥ seen s b| ≤ 450
  exact blend_spec (cell_lt _) (cross_spec ..) (cross_spec ..) (by split <;> simp [cross_spec, low, digs_low, *])

omit [Fact Facts]

theorem cached {α : Type} [Zero α] (f : ℕ → α) (w s : ℕ) : (if w = s + 1 then if w = 0 then 0 else f (w - 1) else f s) = f s := by
  split <;> simp [*]

theorem squares_eq (s a : ℕ) : squares s a = nrm (digs s a) ^ 2 := by
  rw [squares, squares_kept, cached (squares_anew · a), nrm_sq]
  --> ⊢ ↑(squares_anew s a) = ∑ i, digs s a i ^ 2
  push_cast [squares_anew, pick_home, sq_abs]
  --> ⊢ ∑ x ∈ range (28 * min (dim s) (wide a)), (↑(cell a x) - 67108864) ^ 2 = ∑ i, digs s a i ^ 2
  exact sum_wide fun j h => by simp [cell_wide h]

theorem sqrt_squares (s a : ℕ) : √(squares s a) = nrm (digs s a) := by simp [squares_eq]

theorem loose_eq (s v c : ℕ) : loose s v c = loose_anew s v c := by rw [loose, loose_kept, cached (loose_anew · v c)]

theorem limb_le (s e v p : ℕ) : nrm (unit e p • digs s (4 * v + p)) ≤ unit e p * √(squares s (4 * v + p)) :=
  semi_pos (unit_pos ..).le (sqrt_squares ..).ge

theorem lead_lt (v : ℕ) : lead v < 4 := Nat.mod_lt _ four_pos

theorem vec_le (s v : ℕ) : nrm (vec s v) ≤ loose s v 0 := by
  rw [loose_eq, vec, num_eq]
  --> ⊢ nrm (limbs (expo v) fun p => digs s (4 * v + p)) ≤ loose_anew s v 0
  exact limbs_le (limb_le _ _ _)

theorem view_le (s v c : ℕ) : nrm (vec s v - scale v • seen s (view v c)) ≤ loose s v (c % 2 + 1) := by
  rw [loose_eq, vec, num_eq, show seen s (view v c) = _ from seen_eq s v c 0]
  --> ⊢ nrm ((limbs (expo v) fun p => digs s (4 * v + p)) - scale v • tops (lead v) c fun p => digs s (4 * (v + 0) + p)) ≤ loose_anew s v (c % 2 + 1)
  exact limbs_sub (lead_lt v) c (limb_le _ _ _)

theorem least_le (s v : ℕ) : least s v ≤ nrm (vec s v) := by
  rw [least, sub_le_iff_le_add, sqrt_squares, ← seen_top, ← abs_of_pos (scale_pos v), ← semi_smul]
  --> ⊢ nrm (scale v • seen s (view v 0)) ≤ nrm (vec s v) + loose s v 1
  exact semi_sub le_rfl (view_le s v 0)

theorem planes_le (s B q : ℕ) : op (unit (mexpo s B) q • sheet s (4 * head s B + q)) ≤ planes s B q :=
  semi_pos (unit_pos ..).le ((op_fro _).trans_eq (by simp only [sum_range, sheet_row, squares_eq]))

theorem mat_le (s B : ℕ) : op (mat s B) ≤ mloose s B 0 := mat_eq s B ▸ limbs_le (planes_le s B)

theorem mview_le (s B c : ℕ) : op (mat s B - mview s B c) ≤ mloose s B (c % 2 + 1) := by
  rw [mat_eq, mview_eq]
  --> ⊢ op ((limbs (mexpo s B) fun q => sheet s (4 * head s B + q)) - mscale s B • tops (lead (head s B)) c fun q => sheet s (4 * head s B + q)) ≤ mloose s B (c % 2 + 1)
  exact limbs_sub (lead_lt _) c (planes_le s B)

theorem topm_le (s B : ℕ) : op (mat s B - topm s B) ≤ mloose s B 1 := by simpa [mview_eq, tops, topm, mtop] using mview_le s B 0

theorem skew_le (s B : ℕ) : op (mat s (other B) - (mat s B)ᵀ) ≤ skew s B := by
  suffices op (mat s (2 * (B / 2)) - (mat s (2 * (B / 2) + 1))ᵀ) ≤ skew s B by
    --> this : op (mat s (2 * (B / 2)) - (mat s (2 * (B / 2) + 1))ᵀ) ≤ skew s B
    rcases show 2 * (B / 2) + 1 = B ∧ 2 * (B / 2) = other B ∨ 2 * (B / 2) + 1 = other B ∧ 2 * (B / 2) = B by unfold other; /-> ⊢ 2 * (B / 2) + 1 = B ∧ 2 * (B / 2) = B + 1 - B % 2 * 2 ∨ 2 * (B / 2) + 1 = B + 1 - B % 2 * 2 ∧ 2 * (B / 2) = B -/ omega
      with h | h <;> rw [h.1, h.2] at this
    --> this : op (mat s (other B) - (mat s B)ᵀ) ≤ skew s B;  h : 2 * (B / 2) + 1 = B ∧ 2 * (B / 2) = other B
    exacts [this, (map_sub_rev ..).trans_le (op_flip this)]
  simp only [mat_eq, limbs, Matrix.transpose_sum, ← sum_sub_distrib]
  --> ⊢ op (∑ x ∈ range 4, (unit (mexpo s (2 * (B / 2))) x • sheet s (4 * head s (2 * (B / 2)) + x) - (unit (mexpo s (2 * (B / 2) + 1)) x • sheet s (4 * head s (2 * (B / 2) + 1) + x))ᵀ)) ≤ skew s B
  refine semi_sum_le fun q _ => ?_
  --> q : ℕ;  x✝ : q ∈ range 4
  --> ⊢ op (unit (mexpo s (2 * (B / 2))) q • sheet s (4 * head s (2 * (B / 2)) + q) - (unit (mexpo s (2 * (B / 2) + 1)) q • sheet s (4 * head s (2 * (B / 2) + 1) + q))ᵀ) ≤ skews s (B / 2) q
  rw [skews]
  --> ⊢ … ≤ if 0 < wide (4 * head s (2 * (B / 2)) + q) ∧ 0 < wide (4 * head s (2 * (B / 2) + 1) + q) ∧ ∀ i < 28 * dim s, ∀ j < 28 * dim s, cell (4 * (head s (2 * (B / 2)) + i) + q) j = cell (4 * (head s (2 * (B / 2) + 1) + j) + q) i then 0 else planes s (2 * (B / 2)) q + planes s (2 * (B / 2) + 1) q
  split_ifs with h
  --> h : 0 < wide (4 * head s (2 * (B / 2)) + q) ∧ 0 < wide (4 * head s (2 * (B / 2) + 1) + q) ∧ ∀ i < 28 * dim s, ∀ j < 28 * dim s, cell (4 * (head s (2 * (B / 2)) + i) + q) j = cell (4 * (head s (2 * (B / 2) + 1) + j) + q) i
  --> ⊢ op (unit (mexpo s (2 * (B / 2))) q • sheet s (4 * head s (2 * (B / 2)) + q) - (unit (mexpo s (2 * (B / 2) + 1)) q • sheet s (4 * head s (2 * (B / 2) + 1) + q))ᵀ) ≤ 0
  · refine semi_eq (map_zero _).le (Matrix.ext fun i j => ?_)
    --> i j : Ix s  ⊢ … i j = 0 i j
    simp [sheet_row, centred, h.2.2 i i.2 j j.2, mexpo, Nat.mul_add_div]
  --> h : ¬(0 < wide (4 * head s (2 * (B / 2)) + q) ∧ 0 < wide (4 * head s (2 * (B / 2) + 1) + q) ∧ ∀ i < 28 * dim s, ∀ j < 28 * dim s, cell (4 * (head s (2 * (B / 2)) + i) + q) j = cell (4 * (head s (2 * (B / 2) + 1) + j) + q) i)
  --> ⊢ op (unit (mexpo s (2 * (B / 2))) q • sheet s (4 * head s (2 * (B / 2)) + q) - (unit (mexpo s (2 * (B / 2) + 1)) q • sheet s (4 * head s (2 * (B / 2) + 1) + q))ᵀ) ≤ planes s (2 * (B / 2)) q + planes s (2 * (B / 2) + 1) q
  · exact semi_sub (planes_le ..) ((op_transpose _).trans_le (planes_le ..)) rfl

conceal cell pick wide spot cross plane valid gram fine squares loose least planes mloose skew lead number

end RD

end
end

section -- Lo.Lmi


/-! A Cholesky factor in whole numbers shows that a quadratic form is nonnegative. -/
noncomputable section
set_option maxHeartbeats 200000
namespace RD
open Finset Numerics Matrix

conceal lmi.chol qstart

theorem form_gram {ι κ : Type} [Fintype ι] [Fintype κ] (A : Matrix ι κ ℝ) (x : ι → ℝ) :
    ∑ i, ∑ j, x i * x j * A i ⬝ᵥ A j = nrm (x ᵥ* A) ^ 2 := by
  rw [nrm_sq]
  --> ⊢ ∑ i, ∑ j, x i * x j * A i ⬝ᵥ A j = ∑ i, (x ᵥ* A) i ^ 2
  simp only [sq, vecMul, dotProduct, sum_mul_sum]
  --> ⊢ ∑ i, ∑ j, x i * x j * ∑ i_1, A i i_1 * A j i_1 = ∑ x_1, ∑ i, ∑ j, x i * A i x_1 * (x j * A j x_1)
  rw [← sum_comm_cycle]
  --> ⊢ ∑ i, ∑ j, x i * x j * ∑ i_1, A i i_1 * A j i_1 = ∑ x_1, ∑ y, ∑ z, x x_1 * A x_1 z * (x y * A y z)
  simp only [mul_sum, mul_mul_mul_comm (x _) (x _)]

theorem form_nonneg {n lo : ℕ} {M : Fin n → Fin n → ℝ} (L : Matrix (Fin n) (Fin n) ℝ) (hM : ∀ i j, M i j = M j i)
    (h : ∀ i j : Fin n, j ≤ i → lo ≤ j → -525 ≤ M i j - L i ⬝ᵥ L j ∧ (i = j ∨ M i j - L i ⬝ᵥ L j ≤ 525))
    {x : Fin n → ℝ} (hx : ∀ i : Fin n, i < lo → x i = 0) : 0 ≤ ∑ i, ∑ j, x i * x j * M i j + 525 * n * nrm x ^ 2 := by
  have this (i j) : x i * x j * L i ⬝ᵥ L j ≤ x i * x j * M i j + 525 / 2 * (x i ^ 2 + x j ^ 2) := by
    wlog k : j ≤ i generalizing i j
    --> this : ∀ (i j : Fin n), j ≤ i → x i * x j * L i ⬝ᵥ L j ≤ x i * x j * M i j + 525 / 2 * (x i ^ 2 + x j ^ 2)
    --> k : ¬j ≤ i
    · rw [hM, dotProduct_comm]; /-> ⊢ x i * x j * L j ⬝ᵥ L i ≤ x i * x j * M j i + 525 / 2 * (x i ^ 2 + x j ^ 2) -/ linarith [this j i (le_of_not_ge k)]
    --> k : j ≤ i
    by_cases! hj : j < lo
    --> hj : ↑j < lo
    · simp [hx j hj, sq_nonneg]
    --> hj : lo ≤ ↑j
    obtain ⟨a, rfl | b⟩ := h i j k hj
    --> k : i ≤ i;  hj : lo ≤ ↑i;  a : -525 ≤ M i i - L i ⬝ᵥ L i
    --> ⊢ x i * x i * L i ⬝ᵥ L i ≤ x i * x i * M i i + 525 / 2 * (x i ^ 2 + x i ^ 2)
    · nlinarith only [a, sq_nonneg (x i)]
    --> a : -525 ≤ M i j - L i ⬝ᵥ L j;  b : M i j - L i ⬝ᵥ L j ≤ 525
    · nlinarith only [a, b, sq_nonneg (x i + x j), sq_nonneg (x i - x j)]
  refine (sq_nonneg _).trans ((form_gram L x).ge.trans ((sum_le_sum fun i _ => sum_le_sum fun j _ => this i j).trans_eq ?_))
  --> ⊢ ∑ i, ∑ i_1, (x i * x i_1 * M i i_1 + 525 / 2 * (x i ^ 2 + x i_1 ^ 2)) = …
  simp [sum_add_distrib, ← mul_sum, nrm_sq]
  --> ⊢ 525 / 2 * (↑n * ∑ x_1, x x_1 ^ 2 + ↑n * ∑ x_1, x x_1 ^ 2) = 525 * ↑n * ∑ x_1, x x_1 ^ 2
  ring

def Triangle (X o : ℕ → ℕ) : Prop :=
  ∃ f : ℕ → ℕ → ℕ, ∀ i < 1792, ∀ m ≤ i / 28, ∀ σ < 2, Packs σ X (i * 1792 + 896 * σ) (o (64 * i + m)) (f i) (m + 1)

theorem words_spec {X o : ℕ → ℕ} (c : ℕ → ℕ → ℕ → ℕ) (h : ∀ i, X i = twist (c (i / 1792) (i % 896 / 14) (i % 14)) (i / 896))
    (ho : ∀ i, o i = (if i % 64 ≤ i / 64 / 28 then ∑ t ∈ range 14, own (X (i / 64 * 1792 + 14 * (i % 64) + t)) else 0) +
      if 0 < i ∧ 0 < i % 64 then o (i - 1) else 0) : Triangle X o := by
  let f (i j) := halve (c i (j / 2 / 14) (j / 2 % 14)) j
  refine ⟨f, fun i hi m hm σ hσ => ?_⟩
  --> i : ℕ;  hi : i < 1792;  m : ℕ;  hm : m ≤ i / 28;  σ : ℕ;  hσ : σ < 2
  --> ⊢ Packs σ X (i * 1792 + 896 * σ) (o (64 * i + m)) (f i) (m + 1)
  have e {σ} (hσ : σ < 2) (t) (ht : t < 14 * (m + 1)) : X (i * 1792 + 896 * σ + t) = f i (2 * t + σ) + f i (2 * t + (1 - σ)) * P36 := by
    generalize e : _ + t = p
    --> p : ℕ;  e : i * 1792 + 896 * σ + t = p  ⊢ X p = f i (2 * t + σ) + f i (2 * t + (1 - σ)) * 68719476736
    simp only [h, show p / 1792 = i ∧ p % 896 = t ∧ p / 896 = 2 * i + σ ∧ p % 14 = t % 14 by omega]
    --> ⊢ twist (c i (t / 14) (t % 14)) (2 * i + σ) = f i (2 * t + σ) + f i (2 * t + (1 - σ)) * 68719476736
    clear e
    exact twist_eq (w := fun t => c i (t / 14) (t % 14)) (by omega)
  refine ⟨fun _ => halve_lt .., e hσ, running fun k hk => ?_⟩
  --> k : ℕ;  hk : k ≤ m
  --> ⊢ o (64 * i + k) = ∑ t ∈ range 14, own (X (i * 1792 + 896 * σ + (14 * k + t))) + if 0 < 64 * i + k ∧ 0 < k then o (64 * i + k - 1) else 0
  rw [ho, show (64 * i + k) % 64 = k by omega, show (64 * i + k) / 64 = i by omega, if_pos (hk.trans hm), add_left_inj]
  --> ⊢ ∑ t ∈ range 14, own (X (i * 1792 + 14 * k + t)) = ∑ t ∈ range 14, own (X (i * 1792 + 896 * σ + (14 * k + t)))
  refine sum_congr rfl fun t ht => ?_
  --> t : ℕ;  ht : t ∈ range 14
  --> ⊢ own (X (i * 1792 + 14 * k + t)) = own (X (i * 1792 + 896 * σ + (14 * k + t)))
  have o (a b) : own (f i a + f i b * P36) = (f i b + P26) * (f i a + P26) := own_eq _ (halve_lt ..)
  rw [e hσ _ (by grind), add_assoc, show i * 1792 = i * 1792 + 896 * 0 by simp, e two_pos _ (by grind), o, o]
  --> ⊢ (f i (2 * (14 * k + t) + (1 - 0)) + 67108864) * (f i (2 * (14 * k + t) + 0) + 67108864) = (f i (2 * (14 * k + t) + (1 - σ)) + 67108864) * (f i (2 * (14 * k + t) + σ) + 67108864)
  interval_cases σ
  --> hσ : 0 < 2
  --> ⊢ … = (f i (2 * (14 * k + t) + (1 - 0)) + 67108864) * (f i (2 * (14 * k + t) + 0) + 67108864)
  exacts [rfl, mul_comm ..]

theorem signed_spec {x : ℕ} {G : ℝ} (h : x = P63 + G) (hG : |G| ≤ 1792 * P52) (d g : ℕ) :
    |signed x d g - signed P63 d g - (if g = 1 then 1 else -1) / (d + 64 : ℕ) * G| ≤ 1 := by
  have this {x : ℕ} (h : (x : ℝ) ≤ 2 * P63) : x / (d + 64) ≤ 288230376151711744 :=
    Nat.div_le_of_le_mul (by rify; /-> h✝ : ↑x✝ = 9223372036854775808 + G;  h : ↑x ≤ 2 * 9223372036854775808  ⊢ ↑x ≤ (↑d + 64) * 288230376151711744 -/ linarith [d.cast_nonneg (α := ℝ)])
  unfold signed
  --> ⊢ |↑(if g = 1 then x / (d + 64) else 288230376151711744 - x / (d + 64)) - ↑(if g = 1 then 9223372036854775808 / (d + 64) else 288230376151711744 - 9223372036854775808 / (d + 64)) - …| ≤ 1
  split
  --> h✝ : g = 1  ⊢ |↑(x / (d + 64)) - ↑(9223372036854775808 / (d + 64)) - 1 / ↑(d + 64) * G| ≤ 1
  · exact abs_cancel' (quot_sub x P63 (d + 64)) (by rw [h]; /-> ⊢ … - (9223372036854775808 + G - ↑9223372036854775808) / ↑(d + 64) = ↑(x / (d + 64)) - ↑(9223372036854775808 / (d + 64)) - 1 / ↑(d + 64) * G -/ ring)
  --> h✝ : ¬g = 1
  --> ⊢ |↑(288230376151711744 - x / (d + 64)) - ↑(288230376151711744 - 9223372036854775808 / (d + 64)) - -1 / ↑(d + 64) * G| ≤ 1
  · rw [Nat.cast_sub (this (by linarith [le_of_abs_le hG])), Nat.cast_sub (this (by norm_num))]
    --> ⊢ |↑288230376151711744 - ↑(x / (d + 64)) - (↑288230376151711744 - ↑(9223372036854775808 / (d + 64))) - -1 / ↑(d + 64) * G| ≤ 1
    exact abs_cancel' (quot_sub P63 x (d + 64)) (by rw [h]; /-> ⊢ ↑(9223372036854775808 / (d + 64)) - ↑(x / (d + 64)) - (↑9223372036854775808 - (9223372036854775808 + G)) / ↑(d + 64) = … -/ ring)
where abs_cancel' {x y : ℝ} (h : |x| ≤ 1) (e : x = y) : |y| ≤ 1 := e ▸ h

theorem corner_spec (s a : ℕ) (i j : Ix s) : (9218868437227405312 + biased (cell (a + 4 * i) 0) (cell (a + 4 * j) 0) : ℕ) =
    P63 + sheet s a i 0 * sheet s a j 0 ∧ |sheet s a i 0 * sheet s a j 0| ≤ 1792 * P52 := by
  refine ⟨?_, (abs_digits (cell_lt ..) (cell_lt ..)).trans (by norm_num)⟩
  --> ⊢ ↑(9218868437227405312 + biased (cell (a + 4 * ↑i) 0) (cell (a + 4 * ↑j) 0)) = 9223372036854775808 + sheet s a i 0 * sheet s a j 0
  norm_num [biased_spec, cell_lt, sheet, centred, ← add_assoc]

variable [Fact Facts]

theorem lmi_spec {s lo W V : ℕ} {a b c d e : ℝ} (h : lmi s lo W a b V c d e = 1) (x : Vec s) (hx : ∀ i : Ix s, i < lo → x i = 0) :
    0 ≤ a * (x ᵥ* topm s W) 0 ^ 2 + b * nrm (x ᵥ* topm s W) ^ 2 + c * (x ᵥ* topm s V) 0 ^ 2 + d * nrm (x ᵥ* topm s V) ^ 2 +
      e * nrm x ^ 2 := by
  rw [body% lmi] at h
  extract_lets -merge n w v rows t0 t1 t2 t3 k0 k1 k2 k3 u d0 d1 d2 d3 g0 g1 g2 g3 nought lif goal X run' product factors at h
  --> n w v : ℕ;  rows : ℕ → ℕ;  t0 t1 t2 t3 : ℕ → ℕ → ℕ;  k0 k1 k2 k3 u : ℝ
  --> d0 d1 d2 d3 g0 g1 g2 g3 nought lif : ℕ;  goal : ℕ → ℕ → ℕ;  X : ℕ → ℕ;  run' : ℕ → ℕ → ℕ → ℕ
  --> product factors : ℕ → ℕ → ℕ
  --> h : (if (if g0 = 1 then 1 else -1) / ↑(d0 + 64) ≤ k0 * u ∧ (if g1 = 1 then 1 else -1) / ↑(d1 + 64) ≤ k1 * u ∧ (if g2 = 1 then 1 else -1) / ↑(d2 + 64) ≤ k2 * u ∧ (if g3 = 1 then 1 else -1) / ↑(d3 + 64) ≤ k3 * u ∧ ↑(lif + 525 * n) ≤ e * u + 1125899906842624 ∧ ∀ i < n, ∀ j < i + 1, factors i j = 1 then 1 else 0) = 1
  obtain ⟨h0, h1, h2, h3, h4, h5⟩ := (Ne.ite_eq_left_iff one_ne_zero).1 h
  --> h0 : (if g0 = 1 then 1 else -1) / ↑(d0 + 64) ≤ k0 * u
  --> h1 : (if g1 = 1 then 1 else -1) / ↑(d1 + 64) ≤ k1 * u
  --> h2 : (if g2 = 1 then 1 else -1) / ↑(d2 + 64) ≤ k2 * u
  --> h3 : (if g3 = 1 then 1 else -1) / ↑(d3 + 64) ≤ k3 * u
  --> h4 : ↑(lif + 525 * n) ≤ e * u + 1125899906842624;  h5 : ∀ i < n, ∀ j < i + 1, factors i j = 1
  obtain ⟨o, hp, f, hf⟩ : ∃ o : ℕ → ℕ, (∀ i j, product i j = settle (run' (i * 1792) (j * 1792 + 896) (j / 28 + 1))
      (o (64 * i + j / 28)) (o (64 * j + j / 28)) (j / 28 + 1)) ∧ Triangle X o := ⟨lmi.owns _, fun _ _ => ((body% settle) _ _ _ _).symm, words_spec
    (fun i c t => if c ≤ i / 28 then lmi.chol nought goal (57 * (qstart i + c) + 28 + t) else 0) (fun _ => rfl) ((body% lmi.owns) _)⟩
  have hr (p q m) : run' p q m = run X X p q m := by simp only [run', run, piece, fuse]
  have u0 : 0 < u := Real.exp_pos _
  clear h
  clear_value run' X u d0 d1 d2 d3 g0 g1 g2 g3 lif
  let σ (d g : ℕ) : ℝ := (if g = 1 then 1 else -1) / (d + 64 : ℕ)
  let L : Mat s := fun i j => if j < 28 * (i.1 / 28 + 1) then f i j - P26 else 0
  have := form_nonneg (M := fun i j => σ d0 g0 * (sheet s w i 0 * sheet s w j 0) + σ d1 g1 * sheet s w i ⬝ᵥ sheet s w j +
    σ d2 g2 * (sheet s v i 0 * sheet s v j 0) + σ d3 g3 * sheet s v i ⬝ᵥ sheet s v j + (lif - 1125899906842624) * (if i = j then 1 else 0 : ℝ)) (fun i => (256⁻¹ : ℝ) • L i)
    (fun i j => by simp only [dotProduct_comm (sheet _ _ j), mul_comm (sheet _ _ j 0), eq_comm]) (fun i j hj hl => ?_) hx
  --> this : 0 ≤ ∑ i, ∑ j, x i * x j * (σ d0 g0 * (sheet s w i 0 * sheet s w j 0) + σ d1 g1 * sheet s w i ⬝ᵥ sheet s w j + σ d2 g2 * (sheet s v i 0 * sheet s v j 0) + σ d3 g3 * sheet s v i ⬝ᵥ sheet s v j + (↑lif - 1125899906842624) * if i = j then 1 else 0) + 525 * ↑(28 * dim s) * nrm x ^ 2
  · have e1 (A : Mat s) : ∑ i, ∑ j, x i * x j * (A i 0 * A j 0) = (x ᵥ* A) 0 ^ 2 := by
      simp only [sq, vecMul, dotProduct, sum_mul_sum, mul_mul_mul_comm (x _) (x _)]
    have e2 : ∑ i, ∑ j, x i * x j * (if i = j then 1 else 0 : ℝ) = nrm x ^ 2 := by simp [← dot_self, dotProduct]
    simp only [mul_add, sum_add_distrib, mul_left_comm (x _ * x _) (σ ..), mul_left_comm (x _ * x _) (_ - _), ← mul_sum, e1, e2,
      form_gram] at this
    --> this : 0 ≤ σ d0 g0 * (x ᵥ* sheet s w) 0 ^ 2 + σ d1 g1 * nrm (x ᵥ* sheet s w) ^ 2 + σ d2 g2 * (x ᵥ* sheet s v) 0 ^ 2 + σ d3 g3 * nrm (x ᵥ* sheet s v) ^ 2 + (↑lif - 1125899906842624) * nrm x ^ 2 + 525 * ↑(28 * dim s) * nrm x ^ 2
    unfold σ at this
    --> this : 0 ≤ (if g0 = 1 then 1 else -1) / ↑(d0 + 64) * (x ᵥ* sheet s w) 0 ^ 2 + (if g1 = 1 then 1 else -1) / ↑(d1 + 64) * nrm (x ᵥ* sheet s w) ^ 2 + (if g2 = 1 then 1 else -1) / ↑(d2 + 64) * (x ᵥ* sheet s v) 0 ^ 2 + (if g3 = 1 then 1 else -1) / ↑(d3 + 64) * nrm (x ᵥ* sheet s v) ^ 2 + … + 525 * ↑(28 * dim s) * nrm x ^ 2
    grw [h0, h1, h2, h3] at this
    --> this : 0 ≤ k0 * u * (x ᵥ* sheet s w) 0 ^ 2 + k1 * u * nrm (x ᵥ* sheet s w) ^ 2 + k2 * u * (x ᵥ* sheet s v) 0 ^ 2 + k3 * u * nrm (x ᵥ* sheet s v) ^ 2 + … + 525 * ↑(28 * dim s) * nrm x ^ 2
    simp only [topm, vecMul_smul, Pi.smul_apply, smul_eq_mul, semi_smul, mul_pow, sq_abs]
    --> ⊢ 0 ≤ a * (mscale s W ^ 2 * (x ᵥ* sheet s (mtop s W)) 0 ^ 2) + b * (mscale s W ^ 2 * nrm (x ᵥ* sheet s (mtop s W)) ^ 2) + c * (mscale s V ^ 2 * (x ᵥ* sheet s (mtop s V)) 0 ^ 2) + d * (mscale s V ^ 2 * nrm (x ᵥ* sheet s (mtop s V)) ^ 2) + e * nrm x ^ 2
    refine nonneg_of_mul_nonneg_left ?_ u0
    --> ⊢ 0 ≤ (… + e * nrm x ^ 2) * u
    simp only [k0, k1, k2, k3, n, w, v] at this h4
    --> h4 : ↑(lif + 525 * (28 * dim s)) ≤ e * u + 1125899906842624
    --> this : 0 ≤ a * mscale s W ^ 2 * u * (x ᵥ* sheet s (mtop s W)) 0 ^ 2 + b * mscale s W ^ 2 * u * nrm (x ᵥ* sheet s (mtop s W)) ^ 2 + c * mscale s V ^ 2 * u * (x ᵥ* sheet s (mtop s V)) 0 ^ 2 + d * mscale s V ^ 2 * u * nrm (x ᵥ* sheet s (mtop s V)) ^ 2 + … + 525 * ↑(28 * dim s) * nrm x ^ 2
    push_cast at this h4
    --> this : 0 ≤ … + 525 * (28 * ↑(dim s)) * nrm x ^ 2
    --> h4 : ↑lif + 525 * (28 * ↑(dim s)) ≤ e * u + 1125899906842624
    linear_combination this + nrm x ^ 2 * h4
  --> i j : Fin (28 * dim s);  hj : j ≤ i;  hl : lo ≤ ↑j  ⊢ (long)
  have := dim_le s
  --> this : dim s ≤ 64  ⊢ (long)
  have k := (Ne.ite_eq_left_iff one_ne_zero).1 (h5 i i.2 j (by omega))
  --> k : product ↑i ↑j / 65536 + nought ≤ goal ↑i ↑j + 140737488355328 + 520 ∧ (↑i = ↑j ∨ goal ↑i ↑j + 140737488355328 ≤ product ↑i ↑j / 65536 + nought + 520)
  --> ⊢ (long)
  have p : product i j = P63 + L i ⬝ᵥ L j := by
    have a := hf i (by omega) (j / 28) (by omega) 0 two_pos
    --> a : Packs 0 X (↑i * 1792 + 896 * 0) (o (64 * ↑i + ↑j / 28)) (f ↑i) (↑j / 28 + 1)
    have b := hf j (by omega) _ le_rfl 1 one_lt_two
    --> b : Packs 1 X (↑j * 1792 + 896 * 1) (o (64 * ↑j + ↑j / 28)) (f ↑j) (↑j / 28 + 1)
    rw [mul_zero, add_zero] at a
    --> a : Packs 0 X (↑i * 1792) (o (64 * ↑i + ↑j / 28)) (f ↑i) (↑j / 28 + 1)
    rw [mul_one] at b
    --> b : Packs 1 X (↑j * 1792 + 896) (o (64 * ↑j + ↑j / 28)) (f ↑j) (↑j / 28 + 1)
    rw [hp, hr]
    --> ⊢ ↑(settle (run X X (↑i * 1792) (↑j * 1792 + 896) (↑j / 28 + 1)) (o (64 * ↑i + ↑j / 28)) (o (64 * ↑j + ↑j / 28)) (↑j / 28 + 1)) = 9223372036854775808 + L i ⬝ᵥ L j
    refine (settle_spec (by omega) a b).trans ?_
    --> ⊢ 9223372036854775808 + ∑ j_1 ∈ range (28 * (↑j / 28 + 1)), (↑(f (↑i) j_1) - 67108864) * (↑(f (↑j) j_1) - 67108864) = 9223372036854775808 + L i ⬝ᵥ L j
    rw [add_right_inj, show range (28 * (j / 28 + 1)) = {c ∈ range n | c < 28 * (j.1 / 28 + 1) ∧ c < 28 * (i.1 / 28 + 1)} by
      ext; simp only [mem_filter, mem_range]; omega, sum_filter, sum_range]
    --> ⊢ (∑ i_1, if ↑i_1 < 28 * (↑j / 28 + 1) ∧ ↑i_1 < 28 * (↑i / 28 + 1) then (↑(f ↑i ↑i_1) - 67108864) * (↑(f ↑j ↑i_1) - 67108864) else 0) = L i ⬝ᵥ L j
    simp only [L, dotProduct, ite_mul, mul_ite, mul_zero, zero_mul, ite_and]
    --> ⊢ (∑ x, if ↑x < 28 * (↑j / 28 + 1) then if ↑x < 28 * (↑i / 28 + 1) then (↑(f ↑i ↑x) - 67108864) * (↑(f ↑j ↑x) - 67108864) else 0 else 0) = ∑ x, if ↑x < 28 * (↑j / 28 + 1) then if ↑x < 28 * (↑i / 28 + 1) then (↑(f ↑i ↑x) - 67108864) * (↑(f ↑j ↑x) - 67108864) else 0 else 0
    rfl
  have r (i) : rows (4 * i) = cell (w + 4 * i) 0 ∧ rows (4 * i + 1) = gram s W i ∧ rows (4 * i + 2) = cell (v + 4 * i) 0 ∧
    rows (4 * i + 3) = gram s V i := by simp [rows, Nat.mul_add_div]
  have s0 := (corner_spec s w i j).elim signed_spec d0 g0
  --> s0 : |↑(signed (9218868437227405312 + biased (cell (w + 4 * ↑i) 0) (cell (w + 4 * ↑j) 0)) d0 g0) - ↑(signed 9223372036854775808 d0 g0) - (if g0 = 1 then 1 else -1) / ↑(d0 + 64) * (sheet s w i 0 * sheet s w j 0)| ≤ 1
  --> ⊢ (long)
  have s1 := signed_spec (gram_spec s W hj) (abs_centred (cell_lt _) (cell_lt _)) d1 g1
  --> s1 : |↑(signed (plane s (Numerics.gram s W ↑i) (mtop s W + 4 * ↑i) (mtop s W) ↑j) d1 g1) - ↑(signed 9223372036854775808 d1 g1) - (if g1 = 1 then 1 else -1) / ↑(d1 + 64) * sheet s (mtop s W) i ⬝ᵥ sheet s (mtop s W) j| ≤ 1
  --> ⊢ (long)
  have s2 := (corner_spec s v i j).elim signed_spec d2 g2
  --> s2 : |↑(signed (9218868437227405312 + biased (cell (v + 4 * ↑i) 0) (cell (v + 4 * ↑j) 0)) d2 g2) - ↑(signed 9223372036854775808 d2 g2) - (if g2 = 1 then 1 else -1) / ↑(d2 + 64) * (sheet s v i 0 * sheet s v j 0)| ≤ 1
  --> ⊢ (long)
  have s3 := signed_spec (gram_spec s V hj) (abs_centred (cell_lt _) (cell_lt _)) d3 g3
  --> s3 : |↑(signed (plane s (Numerics.gram s V ↑i) (mtop s V + 4 * ↑i) (mtop s V) ↑j) d3 g3) - ↑(signed 9223372036854775808 d3 g3) - (if g3 = 1 then 1 else -1) / ↑(d3 + 64) * sheet s (mtop s V) i ⬝ᵥ sheet s (mtop s V) j| ≤ 1
  --> ⊢ (long)
  have s4 : (if i = j.1 then lif else 1125899906842624 : ℕ) = 1125899906842624 + (lif - 1125899906842624) * (if i = j then 1 else 0 : ℝ) := by
    by_cases h : i = j <;> simp [Fin.val_inj, h]
  have s5 := cast_quot (product i j) 65536
  --> s5 : ↑(product ↑i ↑j) / ↑65536 - 1 ≤ ↑(product ↑i ↑j / 65536) ∧ ↑(product ↑i ↑j / 65536) ≤ ↑(product ↑i ↑j) / ↑65536
  --> ⊢ (long)
  simp only [goal, nought, t0, t1, t2, t3, r, if_neg hl.not_gt, ← Nat.cast_le (α := ℝ), Nat.cast_add, s4, Nat.cast_ofNat, p] at k s5
  --> s5 : (9223372036854775808 + L i ⬝ᵥ L j) / 65536 - 1 ≤ ↑(product ↑i ↑j / 65536) ∧ ↑(product ↑i ↑j / 65536) ≤ (9223372036854775808 + L i ⬝ᵥ L j) / 65536
  --> ⊢ (long)
  simp only [abs_le, σ, w, v, Fin.val_inj, smul_dotProduct, dotProduct_smul, smul_eq_mul] at s0 s1 s2 s3 k ⊢
  --> s1 : -1 ≤ … ∧ ↑(signed (plane s (Numerics.gram s W ↑i) (mtop s W + 4 * ↑i) (mtop s W) ↑j) d1 g1) - ↑(signed 9223372036854775808 d1 g1) - (if g1 = 1 then 1 else -1) / ↑(d1 + 64) * sheet s (mtop s W) i ⬝ᵥ sheet s (mtop s W) j ≤ 1
  --> s3 : -1 ≤ … ∧ ↑(signed (plane s (Numerics.gram s V ↑i) (mtop s V + 4 * ↑i) (mtop s V) ↑j) d3 g3) - ↑(signed 9223372036854775808 d3 g3) - (if g3 = 1 then 1 else -1) / ↑(d3 + 64) * sheet s (mtop s V) i ⬝ᵥ sheet s (mtop s V) j ≤ 1
  --> ⊢ (long)
  exact k.imp (fun k => by linarith only [s0, s1, s2, s3, s5, k]) (.imp_right fun k => by linarith only [s0, s1, s2, s3, s5, k])

conceal lmi

end RD

end
end

section -- Lo.Store


/-! Error bounds for the stored matrices. -/
noncomputable section
set_option maxHeartbeats 200000
namespace RD
open Finset Numerics Matrix

abbrev slice (s lo hi : ℕ) : Vec s →ₗ[ℝ] Vec s := clip fun j => lo ≤ j ∧ j < hi

theorem slice_le {s lo hi : ℕ} {x : Vec s} {c : ℝ} {f : ℕ → ℕ} (hc : 0 ≤ c) (h : ∀ j : Ix s, j < hi → |x j| ≤ c * √(f j)) :
    nrm (slice s lo hi x) ≤ c * √(∑ j ∈ range (hi - lo), f (lo + j) : ℕ) := by
  grw [nrm_mono (y := c • slice s lo hi fun j => √(f j)) fun j => by by_cases k : lo ≤ j ∧ j < hi <;> simp [k, h]]
  --> ⊢ nrm (c • (slice s lo hi) fun j => √↑(f ↑j)) ≤ c * √↑(∑ j ∈ range (hi - lo), f (lo + j))
  refine semi_pos hc (Real.le_sqrt_of_sq_le ?_)
  --> ⊢ nrm ((slice s lo hi) fun j => √↑(f ↑j)) ^ 2 ≤ ↑(∑ j ∈ range (hi - lo), f (lo + j))
  simp only [nrm_sq, clip_apply, ite_pow, Real.sq_sqrt (Nat.cast_nonneg _), zero_pow two_ne_zero, ← sum_Ico_eq_sum_range, Nat.cast_sum]
  --> ⊢ (∑ x, if lo ≤ ↑x ∧ ↑x < hi then ↑(f ↑x) else 0) ≤ ∑ x ∈ Ico lo hi, ↑(f x)
  rw [← sum_range fun j => if lo ≤ j ∧ j < hi then (f j : ℝ) else 0, ← sum_filter]
  --> ⊢ ∑ a ∈ range (28 * dim s) with lo ≤ a ∧ a < hi, ↑(f a) ≤ ∑ x ∈ Ico lo hi, ↑(f x)
  exact sum_le_sum_of_subset_of_nonneg (by grind) (by simp)

theorem horner (x : ℕ → ℕ → ℕ) (c : ℕ → ℕ) (r u : ℕ) :
    letI d (a b) := max a b - b
    letI P (t c) := d (x t 0) P63 + d (x t 1) P63 + d (x t 2) P63 + d (x t 3) P63 + d P26 c * r
    letI N (t c) := d P63 (x t 0) + d P63 (x t 1) + d P63 (x t 2) + d P63 (x t 3) + d c P26 * r
    letI P3 := d (P 4 (c 3)) (N 4 (c 3)) * P27 + P 3 (c 2); letI N3 := d (N 4 (c 3)) (P 4 (c 3)) * P27 + N 3 (c 2)
    letI P2 := d P3 N3 * P27 + P 2 (c 1); letI N2 := d N3 P3 * P27 + N 2 (c 1)
    letI P1 := d P2 N2 * P27 + P 1 (c 0); letI N1 := d N2 P2 * P27 + N 1 (c 0)
    |(∑ p ∈ range 4, ∑ t ∈ range 5, (x t p - P63 : ℝ) * (P27 ^ t / P27) - ∑ t ∈ range 4, (c t - P26 : ℝ) * (P27 ^ t * r)) * (u / 4294967296)| ≤
      √(sqr ((apart (P1 + x 0 0 / P27 + x 0 1 / P27 + x 0 2 / P27 + x 0 3 / P27) (N1 + 274877906944) + 4) * u / 4294967296 + 1)) := by
  have e (a b : ℕ) : ((a - b : ℕ) : ℝ) = (a - b + apart a b) / 2 := by
    rcases le_total a b with h | h <;> simp [body% apart, h]
  have f (a b : ℕ) : apart a b = apart b a := by simp only [body% apart, max_comm, min_comm]
  have g (a b p n : ℕ) : (((a - b) * P27 + p : ℕ) - ((b - a) * P27 + n : ℕ) : ℝ) = (a - b) * P27 + (p - n) := by
    push_cast
    --> ⊢ ↑(a - b) * 134217728 + ↑p - (↑(b - a) * 134217728 + ↑n) = (↑a - ↑b) * 134217728 + (↑p - ↑n)
    linarith [cast_tsub a b]
  have h {V : ℝ} {a b : ℕ} (h : V = a - b + ∑ p ∈ range 4, (x 0 p - P63 : ℝ) / P27) :
      |V| ≤ (apart (a + x 0 0 / P27 + x 0 1 / P27 + x 0 2 / P27 + x 0 3 / P27) (b + 274877906944) + 4 : ℕ) := by
    rw [Nat.cast_add, cast_apart]
    --> ⊢ |V| ≤ |↑… - ↑(b + 274877906944)| + ↑4
    refine le_of_eq_of_le (congrArg abs ?_) (norm_sub_le_of_le (E := ℝ) le_rfl
      ((norm_sum_le_of_le (E := ℝ) (range 4) fun p _ => quot_sub (x 0 p) P63 P27).trans (by simp)))
    --> ⊢ V = … - ∑ b ∈ range 4, (↑(x 0 b / 134217728) - ↑(9223372036854775808 / 134217728) - (↑(x 0 b) - ↑9223372036854775808) / ↑134217728)
    simp only [h, sum_range_succ, sum_range_zero]
    push_cast
    ring
  simp only [monus]
  grw [cast_sqr, Real.sqrt_sq (Nat.cast_nonneg _), Nat.cast_succ, ← (cast_quot _ _).1, sub_add_cancel, Nat.cast_mul,
    mul_div_assoc, abs_mul, abs_div, Nat.abs_cast, Nat.abs_ofNat, Nat.cast_ofNat]
  refine mul_le_mul_of_nonneg_right (h ?_) (by positivity)
  rw [g, g, g]
  simp only [sum_range_succ, sum_range_zero, Nat.cast_add, Nat.cast_mul, e, f (x ..), f (c _), Nat.cast_ofNat]
  ring

theorem levels {eA eB eC o d : ℕ} (h : 27 * o + d = eA + eB + 531 - eC ∧ d < 27) (p q : ℕ) (k : o ≤ p + q + 21 ∧ p + q + 16 < o) :
    unit eA p * unit eB q = half (eC + 3) * (P27 ^ (p + q + 21 - o) / P27 * (two (26 - d) / 4294967296)) := by
  simp only [unit, half, two, show (P27 : ℝ) = 2 ^ 27 by norm_num, show (4294967296 : ℝ) = 2 ^ 32 by norm_num, ← pow_mul,
    Nat.cast_pow, Nat.cast_ofNat, one_div_mul_eq_div, div_mul_div_comm]
  --> ⊢ 2 ^ (27 * p) * 2 ^ (27 * q) / (2 ^ eA * 2 ^ eB) = 1 * (2 ^ (27 * (p + q + 21 - o)) * 2 ^ (26 - d)) / (2 ^ (eC + 3) * (2 ^ 27 * 2 ^ 32))
  rw [div_eq_div_iff (by positivity) (by positivity)]
  --> ⊢ 2 ^ (27 * p) * 2 ^ (27 * q) * (2 ^ (eC + 3) * (2 ^ 27 * 2 ^ 32)) = … * (2 ^ eA * 2 ^ eB)
  simp only [← pow_add, one_mul]
  --> ⊢ 2 ^ (27 * p + 27 * q + (eC + 3 + (27 + 32))) = 2 ^ (27 * (p + q + 21 - o) + (26 - d) + (eA + eB))
  exact congrArg _ (by omega)

variable [Fact Facts] {s A B : ℕ} {X Y : Mat s} {a b e : ℝ}

theorem miss_spec (s A eA B C eC lo hi care : ℕ) :
    nrm (slice s lo hi (mat s B *ᵥ num s eA A - num s eC C)) ≤ miss s A eA B C eC lo hi care := by
  rw [body% miss]
  extract_lets -merge +onlyGivenNames H D o r u used slot get _ _ _ _ _ _ _ _ _ _ _ _ _ _ _ _ _ _ _ _ _ _ _ _ one
  --> H D o r u : ℕ;  used slot : ℕ → ℕ → ℕ;  get : ℕ → ℕ → ℕ → ℕ → ℕ;  one : ℕ → ℕ
  --> ⊢ … ≤ half (eC + 3) * √↑(∑ j ∈ range (hi - lo), one (lo + j)) + ∑ p ∈ range 4, if wide (4 * A + p) = 0 then 0 else unit eA p * √↑(squares s (4 * A + p)) * ∑ q ∈ range 4, if used p q = 0 then planes s B q else 0
  let T (p q) := (unit (mexpo s B) q • sheet s (4 * H + q)) *ᵥ unit eA p • digs s (4 * A + p)
  refine semi_add (slice_le (x := (∑ p ∈ range 4, ∑ q ∈ range 4, if used p q = 0 then 0 else T p q) - num s eC C)
    (by unfold half; positivity) fun j hj => ?_) ((nrm_clip _ _).trans
      (semi_sum_le (f := fun p => ∑ q ∈ range 4, if used p q = 0 then T p q else 0) fun p _ => ?_)) (.trans (congrArg _ ?_) (map_add ..))
  rotate_left
  --> p : ℕ;  x✝ : p ∈ range 4  ⊢ nrm (∑ q ∈ range 4, if used p q = 0 then T p q else 0) ≤ …
  · split_ifs with h
    --> h : wide (4 * A + p) = 0  ⊢ nrm (∑ q ∈ range 4, if used p q = 0 then T p q else 0) ≤ 0
    · simp [T, digs_zero h]
    --> h : ¬wide (4 * A + p) = 0
    --> ⊢ nrm (∑ q ∈ range 4, if used p q = 0 then T p q else 0) ≤ unit eA p * √↑(squares s (4 * A + p)) * ∑ q ∈ range 4, if used p q = 0 then planes s B q else 0
    rw [mul_comm (unit .. * _), sum_mul]
    --> ⊢ … ≤ ∑ i ∈ range 4, (if used p i = 0 then planes s B i else 0) * (unit eA p * √↑(squares s (4 * A + p)))
    refine semi_sum_le fun q _ => ?_
    --> q : ℕ;  x✝ : q ∈ range 4
    --> ⊢ nrm (if used p q = 0 then T p q else 0) ≤ (if used p q = 0 then planes s B q else 0) * …
    split
    --> h✝ : used p q = 0  ⊢ nrm (T p q) ≤ planes s B q * (unit eA p * √↑(squares s (4 * A + p)))
    exacts [op_apply (planes_le ..) (limb_le ..), by simp]
  --> ⊢ mat s B *ᵥ num s eA A - num s eC C = (∑ p ∈ range 4, ∑ q ∈ range 4, if used p q = 0 then 0 else T p q) - num s eC C + ∑ i ∈ range 4, ∑ q ∈ range 4, if used i q = 0 then T i q else 0
  · simp only [sub_add_eq_add_sub, ← sum_add_distrib, ite_add_ite, add_zero, zero_add, ite_self, T, ← sum_mulVec, ← mulVec_sum, mat_eq, num_eq]
    --> ⊢ (((limbs (mexpo s B) fun q => sheet s (4 * head s B + q)) *ᵥ limbs eA fun p => digs s (4 * A + p)) - limbs eC fun p => digs s (4 * C + p)) = (∑ i ∈ range 4, unit (mexpo s B) i • sheet s (4 * H + i)) *ᵥ ∑ i ∈ range 4, unit eA i • digs s (4 * A + i) - limbs eC fun p => digs s (4 * C + p)
    rfl
  --> j : Ix s;  hj : ↑j < hi
  --> ⊢ |((∑ p ∈ range 4, ∑ q ∈ range 4, if used p q = 0 then 0 else T p q) - num s eC C) j| ≤ half (eC + 3) * √↑(one ↑j)
  let x (t p) := if slot t p = 0 then P63 else get (slot t p) t p j
  have hu (p q) (h : used p q ≠ 0) : (o ≤ p + q + 21 ∧ p + q + 16 < o) ∧
      plane s (used p q) (4 * A + p) (4 * H + q) j = P63 + digs s (4 * A + p) ⬝ᵥ sheet s (4 * H + q) j :=
    have := (ite_ne_right_iff.1 h).1
    ⟨this.2, plane_spec hj (.inr ⟨_, (if_pos this).symm⟩)⟩
  have hx (t p) : (x t p - P63 : ℝ) = ∑ q ∈ range 4,
      if used p q = 0 then 0 else if p + q + 21 = t + o then digs s (4 * A + p) ⬝ᵥ sheet s (4 * H + q) j else 0 := by
    by_cases h : p + 21 ≤ t + o ∧ t + o < p + 25
    --> h : p + 21 ≤ t + o ∧ t + o < p + 25
    · rw [sum_eq_single_of_mem (t + o - (p + 21)) (mem_range.2 (by omega)) fun q _ k => by simp only [show p + q + 21 ≠ t + o by omega, if_false, ite_self]]
      --> ⊢ ↑(x t p) - 9223372036854775808 = if used p (t + o - (p + 21)) = 0 then 0 else if p + (t + o - (p + 21)) + 21 = t + o then digs s (4 * A + p) ⬝ᵥ sheet s (4 * H + (t + o - (p + 21))) j else 0
      simp only [x, slot, get, if_pos h, show p + (t + o - (p + 21)) + 21 = t + o by omega]
      --> ⊢ ↑(if used p (t + o - (p + 21)) = 0 then 9223372036854775808 else plane s (used p (t + o - (p + 21))) (4 * A + p) (4 * H + (t + o - (p + 21))) ↑j) - 9223372036854775808 = if used p (t + o - (p + 21)) = 0 then 0 else if True then … else 0
      split_ifs with k
      --> k : used p (t + o - (p + 21)) = 0  ⊢ ↑9223372036854775808 - 9223372036854775808 = 0
      exacts [by simp, sub_eq_of_eq_add' (hu _ _ k).2]
    --> h : ¬(p + 21 ≤ t + o ∧ t + o < p + 25)
    · rw [sum_eq_zero fun q k => by rw [mem_range] at k; /-> q : ℕ;  k : q < 4  ⊢ (if used p q = 0 then 0 else …) = 0 -/ simp only [show p + q + 21 ≠ t + o by omega, if_false, ite_self]]
      --> ⊢ ↑(x t p) - 9223372036854775808 = 0
      simp [x, show slot t p = 0 from if_neg h]
  have h : _ ≤ √(one j) := horner x (fun t => pick (home (4 * C + t)) j) r u
  --> h : |(∑ p ∈ range 4, ∑ t ∈ range 5, (↑(x t p) - 9223372036854775808) * (134217728 ^ t / 134217728) - ∑ t ∈ range 4, (↑(pick (home (4 * C + t)) ↑j) - 67108864) * (134217728 ^ t * ↑r)) * (↑u / 4294967296)| ≤ √↑(one ↑j)
  have h0 : 0 < half (eC + 3) := by unfold half; /-> ⊢ 0 < 1 / 2 ^ (eC + 3) -/ positivity
  clear_value x one
  grw [← h, ← abs_of_pos h0, ← abs_mul]
  --> ⊢ … ≤ |half (eC + 3) * ((∑ p ∈ range 4, ∑ t ∈ range 5, (↑(x t p) - 9223372036854775808) * (134217728 ^ t / 134217728) - ∑ t ∈ range 4, (↑(pick (home (4 * C + t)) ↑j) - 67108864) * (134217728 ^ t * ↑r)) * (↑u / 4294967296))|
  refine (congrArg abs ?_).le
  --> ⊢ ((∑ p ∈ range 4, ∑ q ∈ range 4, if used p q = 0 then 0 else T p q) - num s eC C) j = half (eC + 3) * ((∑ p ∈ range 4, ∑ t ∈ range 5, (↑(x t p) - 9223372036854775808) * (134217728 ^ t / 134217728) - ∑ t ∈ range 4, (↑(pick (home (4 * C + t)) ↑j) - 67108864) * (134217728 ^ t * ↑r)) * (↑u / 4294967296))
  rw [sub_mul, mul_sub, num_eq, limbs, Pi.sub_apply]
  --> ⊢ … j - (∑ p ∈ range 4, unit eC p • digs s (4 * C + p)) j = half (eC + 3) * ((∑ p ∈ range 4, …) * (↑u / 4294967296)) - half (eC + 3) * ((∑ t ∈ range 4, …) * (↑u / 4294967296))
  simp only [hx, sum_mul, mul_sum, sum_comm (s := range 5), Finset.sum_apply]
  refine congrArg₂ _ (sum_congr rfl fun p _ => sum_congr rfl fun q _ => ?_) (sum_congr rfl fun t _ => ?_)
  --> p : ℕ;  x✝¹ : p ∈ range 4;  q : ℕ;  x✝ : q ∈ range 4
  --> ⊢ (if used p q = 0 then 0 else T p q) j = ∑ i ∈ range 5, half (eC + 3) * ((if used p q = 0 then 0 else if p + q + 21 = i + o then digs s (4 * A + p) ⬝ᵥ sheet s (4 * H + q) j else 0) * (134217728 ^ i / 134217728) * (↑u / 4294967296))
  · split_ifs with k
    --> k : used p q = 0
    --> ⊢ 0 j = ∑ x ∈ range 5, half (eC + 3) * (0 * (134217728 ^ x / 134217728) * (↑u / 4294967296))
    · simp
    --> k : ¬used p q = 0
    --> ⊢ T p q j = ∑ x ∈ range 5, half (eC + 3) * ((if p + q + 21 = x + o then … else 0) * (134217728 ^ x / 134217728) * (↑u / 4294967296))
    replace k := (hu p q k).1
    --> k : o ≤ p + q + 21 ∧ p + q + 16 < o
    rw [sum_eq_single_of_mem (p + q + 21 - o) (mem_range.2 (by omega)) fun t _ _ => by rw [if_neg (by omega)]; simp, if_pos (by omega),
      mul_assoc, mul_left_comm, ← levels (eA := eA) (eB := mexpo s B) (by omega) p q k, dotProduct_comm]
    --> ⊢ T p q j = sheet s (4 * H + q) j ⬝ᵥ digs s (4 * A + p) * (unit eA p * unit (mexpo s B) q)
    simp only [T, smul_mulVec, mulVec_smul, smul_smul]
    --> ⊢ ((unit eA p * unit (mexpo s B) q) • sheet s (4 * H + q) *ᵥ digs s (4 * A + p)) j = …
    exact mul_comm ..
  --> t : ℕ;  x✝ : t ∈ range 4
  --> ⊢ (unit eC t • digs s (4 * C + t)) j = half (eC + 3) * (… * (↑u / 4294967296))
  · have : r * u = 2 ^ 35 := (pow_add ..).symm.trans (congrArg _ (by omega))
    rify at this
    --> this : ↑r * ↑u = 2 ^ 35
    simp only [unit, half, pick_home, Pi.smul_apply, centred, smul_eq_mul]
    --> ⊢ 1 / 2 ^ eC * 134217728 ^ t * (↑(cell (4 * C + t) ↑j) - 67108864) = 1 / 2 ^ (eC + 3) * ((↑(cell (4 * C + t) ↑j) - 67108864) * (134217728 ^ t * ↑r) * (↑u / 4294967296))
    field_simp
    --> ⊢ (↑(cell (4 * C + t) ↑j) - 67108864) * 2 ^ (eC + 3) * 4294967296 = 2 ^ eC * (↑(cell (4 * C + t) ↑j) - 67108864) * ↑r * ↑u
    linear_combination -(2 ^ eC * (cell (4 * C + t) j - P26 : ℝ)) * this

conceal miss

theorem miss_all (s A eA B C eC : ℕ) : nrm (num s eC C - mat s B *ᵥ num s eA A) ≤ miss s A eA B C eC 0 (28 * dim s) 0 :=
  (map_sub_rev ..).trans_le (semi_eq (miss_spec ..) (by ext; /-> x✝ : Ix s  ⊢ (mat s B *ᵥ num s eA A - num s eC C) x✝ = (slice s 0 (28 * dim s)) (mat s B *ᵥ num s eA A - num s eC C) x✝ -/ simp))

theorem cap_le (s B : ℕ) : op (mat s B) ≤ cap s B := by
  rw [cap]
  --> ⊢ op (mat s B) ≤ if 0 < caps s B ∧ lmi s 0 B 0 (-1) B 0 0 (caps s B ^ 2) = 1 then caps s B + mloose s B 1 else mloose s B 0
  split_ifs with h
  --> h : 0 < caps s B ∧ lmi s 0 B 0 (-1) B 0 0 (caps s B ^ 2) = 1
  --> ⊢ op (mat s B) ≤ caps s B + mloose s B 1
  · refine semi_add ((op_transpose (topm s B)).ge.trans (op_le h.1.le fun x => ?_)) (topm_le s B)
    --> x : Ix s → ℝ  ⊢ nrm ((topm s B)ᵀ *ᵥ x) ≤ caps s B * nrm x
    rw [mulVec_transpose]
    --> ⊢ nrm (x ᵥ* topm s B) ≤ caps s B * nrm x
    exact le_of_sq_le_sq (by linarith [lmi_spec h.2 x nofun]) (mul_nonneg h.1.le (semi_nonneg ..))
  --> h : ¬(0 < caps s B ∧ lmi s 0 B 0 (-1) B 0 0 (caps s B ^ 2) = 1)  ⊢ op (mat s B) ≤ mloose s B 0
  · exact mat_le s B

theorem bound_le (s B : ℕ) : op (mat s B) ≤ bound s B :=
  le_min (cap_le ..) ((op_transpose _).ge.trans (semi_sub (cap_le ..) (skew_le ..)))

def Close (A : ℕ) (X : Mat s) (a : ℝ) : Prop := op (mat s A - X) ≤ a

theorem ident_spec (s C : ℕ) : Close C (1 : Mat s) (ident s C) := by
  refine semi_add (topm_le s C) ((op_fro (topm s C - 1)).trans (Real.sqrt_le_sqrt ((sum_le_sum fun i _ => ?_).trans (sum_range _).ge)))
  --> i : Ix s;  x✝ : i ∈ univ
  --> ⊢ nrm ((topm s C - 1) i) ^ 2 ≤ mscale s C ^ 2 * ↑(squares s (mtop s C + 4 * ↑i)) - 2 * mscale s C * (↑(cell (mtop s C + 4 * ↑i) ↑i) - 67108864) + 1
  refine (nrm_sub_sq (mscale s C • digs s _) ((1 : Mat s) i)).trans_le ?_
  --> ⊢ nrm (mscale s C • digs s (mtop s C + 4 * ↑i)) ^ 2 - 2 * mscale s C • digs s (mtop s C + 4 * ↑i) ⬝ᵥ 1 i + nrm (1 i) ^ 2 ≤ …
  simp [semi_smul, mul_pow, squares_eq, nrm_sq ((1 : Mat s) i), one_apply, dotProduct, centred, mul_assoc]

namespace Close

omit [Fact Facts] in
theorem refl (s A : ℕ) : Close A (mat s A) 0 := by simp [Close]

omit [Fact Facts] in
theorem flip (h : Close A X a) : Close (other A) Xᵀ (skew s A + a) := semi_add (skew_le s A) (op_flip h)

omit [Fact Facts] in
theorem topm (h : Close A X a) : op (topm s A - X) ≤ mloose s A 1 + a := (map_sub_rev ..).trans_le (semi_sub (topm_le s A) h)

theorem size (h : Close A X a) : op X ≤ bound s A + a := semi_sub (bound_le s A) h

theorem gap (h : Close B X e) (A C : ℕ) : nrm (vec s C - X *ᵥ vec s A) ≤ gap s A B e C :=
  semi_add (miss_all ..) (op_mulVec h (vec_le s A)) (sub_add_sub_cancel ..).symm

theorem mult (ha : Close A X a) (hb : Close B Y b) (C : ℕ) : Close C (X * Yᵀ) (mult s A a B b C) := by
  refine semi_add (x := mat s C - mat s A * (mat s B)ᵀ) ?_ (semi_add (op_mul_le (bound_le s A) (op_flip hb))
    (op_mul_le ha ((op_transpose _).trans_le hb.size)) rfl) (by noncomm_ring)
  --> ⊢ op (mat s C - mat s A * (mat s B)ᵀ) ≤ √(∑ i ∈ range (28 * dim s), miss s (head s A + i) (mexpo s A) B (head s C + i) (mexpo s C) 0 (28 * dim s) 0 ^ 2)
  rw [sum_range]
  --> ⊢ op (mat s C - mat s A * (mat s B)ᵀ) ≤ √(∑ i, miss s (head s A + ↑i) (mexpo s A) B (head s C + ↑i) (mexpo s C) 0 (28 * dim s) 0 ^ 2)
  refine op_rows fun i => semi_eq (miss_all ..) ?_
  --> i : Ix s
  --> ⊢ (mat s C - mat s A * (mat s B)ᵀ) i = num s (mexpo s C) (head s C + ↑i) - mat s B *ᵥ num s (mexpo s A) (head s A + ↑i)
  rw [← vecMul_transpose]
  --> ⊢ (mat s C - mat s A * (mat s B)ᵀ) i = num s (mexpo s C) (head s C + ↑i) - num s (mexpo s A) (head s A + ↑i) ᵥ* (mat s B)ᵀ
  rfl

theorem unity (h : Close B Y b) (A C : ℕ) : op (mat s A * Yᵀ - 1) ≤ unity s A B b C :=
  semi_sub (ident_spec s C) ((refl s A).mult h C)

theorem stray (h : Close B X e) {c : ℕ} {x y : Vec s} {k : ℝ} {f : ℕ → ℕ}
    (hf : ∀ j : Ix s, |f j - MID - y ⬝ᵥ seen s (view (head s B) c + 8 * j)| ≤ 450) (hk : 0 < k)
    (ha : nrm (k • y) ≤ a) (hb : nrm (x - k • y) ≤ b) :
    nrm ((k * mscale s B) • (fun j : Ix s => (f j - MID : ℝ)) - X *ᵥ x) ≤ stray s B c e a b k := by
  simp only [dotProduct_comm y] at hf
  --> hf : ∀ (j : Ix s), |↑(f ↑j) - 9223372174293729280 - seen s (view (head s B) c + 8 * ↑j) ⬝ᵥ y| ≤ 450
  have h1 : _ ≤ (20000 : ℝ) := (nrm_le_const 43 (by grw [Fintype.card_fin, dim_le]; simp) hf).trans (by norm_num)
  --> h1 : (nrm fun i => ↑(f ↑i) - 9223372174293729280 - seen s (view (head s B) c + 8 * ↑i) ⬝ᵥ y) ≤ 20000
  rw [map_sub_rev]
  --> ⊢ nrm (X *ᵥ x - (k * mscale s B) • fun j => ↑(f ↑j) - 9223372174293729280) ≤ Numerics.stray s B c e a b k
  refine semi_sub (semi_add (op_apply (semi_sub (mview_le s B c) h rfl) ha) (op_apply h.size hb) rfl)
    (semi_pos (x := (fun j : Ix s => (f j - MID : ℝ)) - of (fun j : Ix s => seen s (view (head s B) c + 8 * j)) *ᵥ y)
      (mul_pos hk (mscale_pos s B)).le h1) ?_
  --> ⊢ … = (mat s B - mview s B c - (mat s B - X)) *ᵥ k • y + X *ᵥ (x - k • y) - (k * mscale s B) • ((fun j => ↑(f ↑j) - 9223372174293729280) - (of fun j => seen s (view (head s B) c + 8 * ↑j)) *ᵥ y)
  simp only [sub_mulVec, mulVec_sub, mview, smul_mulVec, mulVec_smul]
  --> ⊢ … = k • (mat s B *ᵥ y - mscale s B • (of fun i => seen s (view (head s B) c + 8 * ↑i)) *ᵥ y - (mat s B *ᵥ y - X *ᵥ y)) + (X *ᵥ x - k • X *ᵥ y) - (k * mscale s B) • (… - (of fun i => seen s (view (head s B) c + 8 * ↑i)) *ᵥ y)
  module

theorem blur (h : Close B X e) {x : Vec s} (hx : nrm (x - vec s A) ≤ b) :
    nrm ((scale A * mscale s B) • (fun j : Ix s => (fine s (view A 0) (view (head s B) 0 + 8 * j) - MID : ℝ)) - X *ᵥ x) ≤ blur s A B e b :=
  h.stray (f := fun j => fine s _ (_ + 8 * j)) (fun _ => fine_spec ..) (scale_pos A) (semi_sub (vec_le s A) (view_le s A 0))
    (semi_add (view_le s A 0) hx)

end Close

theorem basis_spec {b : ℕ} (h : b < 3) : op (mat (min b 1) (Basis b) * (mat _ (Basis b + 2))ᵀ - 1) ≤ ierr b ∧ ierr b ≤ 0.001 :=
  ⟨(Close.refl ..).unity .., (fact% inverse) b h⟩

theorem basis_unit {b : ℕ} (h : b < 3) : IsUnit (mat (min b 1) (Basis b)).det :=
  (isUnit_iff_isUnit_det _).1 (isUnit_of_near ((basis_spec h).elim le_trans)).1

def turned (b : ℕ) (X : Mat s) : Mat s := mat s (Basis b) * Xᵀ * (mat s (Basis b))⁻¹

theorem turned_mul {b : ℕ} (X : Mat s) (hb : b < 3 := by decide) (hs : s = min b 1 := by rfl) :
    turned b X * mat s (Basis b) = mat s (Basis b) * Xᵀ := by
  subst hs
  --> X : Mat (min b 1)  ⊢ turned b X * mat (min b 1) (Basis b) = mat (min b 1) (Basis b) * Xᵀ
  exact nonsing_inv_mul_cancel_right _ _ (basis_unit hb)

theorem Close.conj (h : Close A X a) (b R : ℕ) (hb : b < 3) (hs : s = min b 1) : Close R (turned b X) (conj s b A a R) := by
  have e := turned_mul X hb hs
  --> e : turned b X * mat s (Basis b) = mat s (Basis b) * Xᵀ
  subst hs
  --> X : Mat (min b 1);  e : turned b X * mat (min b 1) (Basis b) = mat (min b 1) (Basis b) * Xᵀ
  --> ⊢ Close R (turned b X) (Numerics.conj (min b 1) b A a R)
  obtain ⟨p, q⟩ := basis_spec hb
  --> p : op (mat (min b 1) (Basis b) * (mat (min b 1) (Basis b + 2))ᵀ - 1) ≤ ierr b;  q : ierr b ≤ 1e-3
  have : op (mat _ R - turned b X) ≤ _ := semi_sub (semi_add ((((Close.refl _ (Basis b)).mult h (R + 2)).mult (.refl _ (Basis b + 2))) R)
    (op_mul_le (bound_le _ R) p) rfl) (op_mul_le (le_refl (op (mat _ R - turned b X))) (p.trans q)) (by rw [← e]; /-> ⊢ mat (min b 1) R - turned b X = mat (min b 1) R - turned b X * mat (min b 1) (Basis b) * (mat (min b 1) (Basis b + 2))ᵀ + mat (min b 1) R * (mat (min b 1) (Basis b) * (mat (min b 1) (Basis b + 2))ᵀ - 1) - (mat (min b 1) R - turned b X) * (mat (min b 1) (Basis b) * (mat (min b 1) (Basis b + 2))ᵀ - 1) -/ noncomm_ring)
  --> this : op (mat (min b 1) R - turned b X) ≤ Numerics.mult (min b 1) (R + 2) (Numerics.mult (min b 1) (Basis b) 0 A a (R + 2)) (Basis b + 2) 0 R + bound (min b 1) R * ierr b + op (mat (min b 1) R - turned b X) * 1e-3
  rw [Close, Numerics.conj]
  --> ⊢ op (mat (min b 1) R - turned b X) ≤ 1.002 * (Numerics.mult (min b 1) (R + 2) (Numerics.mult (min b 1) (Basis b) 0 A a (R + 2)) (Basis b + 2) 0 R + bound (min b 1) R * ierr b)
  linarith only [this, semi_nonneg op (mat _ R - turned b X)]

-- Left out here: 128 repetitive declarations (W, pb, pb_true, …, within).
end RD
namespace RD
open Finset Matrix Real
variable {ι : Type} {K K' D : Cone ι} {x y z l r e f : ι → ℝ} {m n s t ρ τ : ℝ} {M : Matrix ι ι ℝ}
variable [Fintype ι]

def Cone.dual (K : Cone ι) : Cone ι where
  has r := ∀ x, K.has x → 0 ≤ x ⬝ᵥ r
  lin hr hs ha hb x h := by simpa using add_nonneg (mul_nonneg ha (hr x h)) (mul_nonneg hb (hs x h))

-- Left out here: 20 repetitive declarations (map, log, Inside, …, abs_logRatio_le).
namespace Mixes
variable (h : Mixes K D τ M)
include h
variable (h0 : 0 < l ᵥ* M ⬝ᵥ r) (hx : Near K m x l) (hy : Near D n y r)
include h0 hx hy

theorem quartic_le : Quartic (l ᵥ* M) (x ᵥ* M) r y ≤ (τ / 4 + τ ^ 2 / 2) * width m ^ 2 * width n ^ 2 := by
  obtain ⟨a, b, c⟩ := h.pos h0 hx hy
  --> a : 0 < x ᵥ* M ⬝ᵥ r;  b : 0 < l ᵥ* M ⬝ᵥ y;  c : 0 < x ᵥ* M ⬝ᵥ y
  have k := h.ratio h0 hx hy
  --> k : |x ᵥ* M ⬝ᵥ y * l ᵥ* M ⬝ᵥ r / (x ᵥ* M ⬝ᵥ r * l ᵥ* M ⬝ᵥ y) - 1| ≤ τ * width m * width n ∧ |(x ᵥ* M ⬝ᵥ y * l ᵥ* M ⬝ᵥ r / (x ᵥ* M ⬝ᵥ r * l ᵥ* M ⬝ᵥ y) - 1) * (x ᵥ* M ⬝ᵥ r / l ᵥ* M ⬝ᵥ r - 1) * (l ᵥ* M ⬝ᵥ y / l ᵥ* M ⬝ᵥ r - 1)| ≤ τ / 4 * (width m * width n) ^ 2
  refine (RD.quartic_le a b c h0 (le_of_abs_le k.1)
    (le_of_eq_of_le (by ring) (le_of_abs_le (h.ratio a hx.symm hy).1)) k.2).trans ?_
  --> ⊢ (τ * width m * width n) ^ 2 / 2 + τ / 4 * (width m * width n) ^ 2 ≤ …
  linarith

-- Left out here: 36 repetitive declarations (expand, delta_sum_left, delta_sum_right, …, av_mono).
end Mixes
end RD
namespace RD
open Finset
variable {A : Type} [Fintype A] (p : A → ℝ)
variable {p}
variable (hp : p ∈ stdSimplex ℝ A)

/-- There is a stationary measure between a subsolution and a supersolution, which needn't be such at a root. -/
theorem exists_stationary {U E : Type} [DecidableEq U] {S : Finset U} {T : Finset (U × E)} (go : U × E → U) {p : E → ℝ} {o : U}
    {lo hi : U → ℝ} (hp : ∀ a, 0 ≤ p a) (hT : ∀ P : U → ℝ, ∑ u ∈ S, ∑ e ∈ T with go e = u, P e.1 * p e.2 = ∑ u ∈ S, P u)
    (hS : ∀ e ∈ T, e.1 ∈ S) (h : ∀ u ∈ S, lo u ≤ hi u ∧
      (u = o ∨ lo u ≤ ∑ e ∈ T with go e = u, lo e.1 * p e.2 ∧ ∑ e ∈ T with go e = u, hi e.1 * p e.2 ≤ hi u)) :
    ∃ P : U → ℝ, ∀ u ∈ S, lo u ≤ P u ∧ P u ≤ hi u ∧ ∑ e ∈ T with go e = u, P e.1 * p e.2 = P u := by
  let F (P : U → ℝ) (u) := ∑ e ∈ T with go e = u, P e.1 * p e.2
  have mono {P Q} (h : ∀ u ∈ S, P u ≤ Q u) : F P ≤ F Q := fun u =>
    sum_le_sum fun e he => mul_le_mul_of_nonneg_right (h _ (hS e (mem_filter.1 he).1)) (hp _)
  have := Fact.mk (le_sup_left (a := lo) (b := hi))
  --> this : Fact (lo ≤ lo ⊔ hi)
  let G : Set.Icc lo (lo ⊔ hi) →o Set.Icc lo (lo ⊔ hi) := ⟨fun P => ⟨lo ⊔ hi ⊓ F P, le_sup_left, sup_le_sup_left inf_le_left _⟩,
    fun _ _ h => sup_le_sup_left (inf_le_inf_left hi (mono fun u _ => h u)) lo⟩
  obtain ⟨P, e⟩ : ∃ P, ∀ u, max (lo u) (min (hi u) (F P u)) = P u := ⟨G.lfp.1, fun u => congr($(G.map_lfp).1 u)⟩
  have a (u) (hu : u ∈ S) : lo u ≤ P u := e u ▸ le_max_left ..
  have b (u) (hu : u ∈ S) : P u ≤ hi u := e u ▸ max_le (h u hu).1 (min_le_left ..)
  replace e (u) (hu : u ∈ S) (k : u ≠ o) : F P u = P u := by
    have := (h u hu).2.resolve_left k
    --> this : lo u ≤ ∑ e ∈ T with go e = u, lo e.1 * p e.2 ∧ ∑ e ∈ T with go e = u, hi e.1 * p e.2 ≤ hi u
    rw [← e u, min_eq_right ((mono b u).trans this.2), max_eq_right (this.1.trans (mono a u))]
  refine ⟨P, fun u hu => ⟨a u hu, b u hu, (ne_or_eq u o).elim (e u hu) ?_⟩⟩
  --> u : U;  hu : u ∈ S  ⊢ u = o → ∑ e ∈ T with go e = u, P e.1 * p e.2 = P u
  rintro rfl
  --> h : ∀ u_1 ∈ S, lo u_1 ≤ hi u_1 ∧ (u_1 = u ∨ lo u_1 ≤ ∑ e ∈ T with go e = u_1, lo e.1 * p e.2 ∧ ∑ e ∈ T with go e = u_1, hi e.1 * p e.2 ≤ hi u_1)
  --> e : ∀ u_1 ∈ S, u_1 ≠ u → F P u_1 = P u_1
  rw [← sub_eq_zero, ← sum_eq_single_of_mem u hu fun v h hv => sub_eq_zero.2 (e v h hv), sum_sub_distrib, hT, sub_self]

end RD

end
end

section -- Lo.Link




/-! From a positive matrix product whose smoothing grows slowly to a bound on `value`. -/
noncomputable section
namespace RD
open Finset Matrix Real

def pa (a : Fin 14) : ℝ := 0.96 ^ a.1 * if a.1 = 13 then 1 else 0.04

theorem pa_mem : pa ∈ stdSimplex ℝ (Fin 14) := …  -- left out, as it's much like another proof

variable {ι κ C : Type} [Fintype ι] [DecidableEq ι] [Zero ι] [Fintype κ]

def letterMat (N : Bool → Matrix ι ι ℝ) (a : ℕ) : Matrix ι ι ℝ := if a = 13 then N false ^ a else N false ^ a * N true

@[simp] def future (N : Bool → Matrix κ κ ℝ) (r : κ → ℝ) : W → κ → ℝ
  | [] => r
  | b :: w => N b *ᵥ future N r w

def Stable (F : Bool → Matrix κ κ ℝ) (g : ℝ) : Prop := ∀ r x, ∃ B, ∀ u, x ⬝ᵥ future F r u ≤ B * g ^ u.length

def Smooth (N : Bool → Matrix κ κ ℝ) (t g : ℝ) : Prop :=
  ∀ l r σ, ∃ B, ∀ u : W, ∑ w ∈ words u.length, l ⬝ᵥ future N r w * t ^ mis σ w u ≤ B * g ^ u.length

omit [Zero ι] in
theorem future_conj {N N' : Bool → Matrix ι ι ℝ} {V V' : Matrix ι ι ℝ} (e : V' * V = 1) (h : ∀ c, V * N c = N' c * V) (l r w) :
    l ⬝ᵥ future N r w = l ᵥ* V' ⬝ᵥ future N' (V *ᵥ r) w := by
  have : future N' (V *ᵥ r) w = V *ᵥ future N r w := by induction w <;> simp [*]
  simp [this, dotProduct_mulVec, e]

omit [DecidableEq ι] [Zero ι] in
theorem Stable.smooth {N : Bool → Matrix ι ι ℝ} {F : Bool → Matrix κ κ ℝ} {t g : ℝ} (hF : Stable F g) (e : Bool × ι ≃ κ)
    (he : ∀ c σ σ' i j, F c (e (σ, i)) (e (σ', j)) = t ^ σ.toNat * N (σ ^^ σ' ^^ c) i j) : Smooth N t g := by
  intro l r σ
  --> l r : ι → ℝ;  σ : Bool
  --> ⊢ ∃ B, ∀ (u : W), ∑ w ∈ words (List.length u), l ⬝ᵥ future N r w * t ^ mis σ w u ≤ B * g ^ List.length u
  let R (k) := t ^ (e.symm k).1.toNat * r (e.symm k).2
  have key (u σ i) : future F R u (e (σ, i)) = ∑ w ∈ words u.length, t ^ mis σ w u * future N r w i := by
    induction u generalizing σ i with
    --> ⊢ future F R [] (e (σ, i)) = ∑ w ∈ words [].length, t ^ mis σ w [] * future N r w i
    | nil => simp [R, mis]
    | cons c u ih =>
      --> c : Bool;  u : List Bool
      --> ih : ∀ (σ : Bool) (i : ι), future F R u (e (σ, i)) = ∑ w ∈ words u.length, t ^ mis σ w u * future N r w i
      --> ⊢ future F R (c :: u) (e (σ, i)) = ∑ w ∈ words (c :: u).length, t ^ mis σ w (c :: u) * future N r w i
      simp only [future, mulVec, dotProduct, ← e.sum_comp, Fintype.sum_prod_type, he, ih, List.length_cons,
        sum_words_succ, mis, mul_sum, sum_comm (s := words _), pow_add]
      --> ⊢ ∑ x, ∑ x_1, ∑ x_2 ∈ words u.length, t ^ σ.toNat * N (σ ^^ x ^^ c) i x_1 * (t ^ mis x x_2 u * future N r x_2 x_1) = ∑ x, ∑ y, ∑ x_1 ∈ words u.length, t ^ σ.toNat * t ^ mis (σ ^^ x ^^ c) x_1 u * (N x i y * future N r x_1 y)
      cases σ <;> cases c <;> simp [mul_assoc, mul_left_comm, add_comm]
  refine (hF R fun k => if (e.symm k).1 = σ then l (e.symm k).2 else 0).imp fun B h u => le_trans ?_ (h u)
  --> B : ℝ
  --> h : ∀ (u : W), (fun k => if (e.symm k).1 = σ then l (e.symm k).2 else 0) ⬝ᵥ future F R u ≤ B * g ^ List.length u
  --> u : W  ⊢ … ≤ (fun k => if (e.symm k).1 = σ then l (e.symm k).2 else 0) ⬝ᵥ future F R u
  simp only [dotProduct, ← e.sum_comp, Fintype.sum_prod_type, key]
  --> ⊢ ∑ w ∈ words (List.length u), (∑ i, l i * future N r w i) * t ^ mis σ w u ≤ ∑ x, ∑ x_1, (if (e.symm (e (x, x_1))).1 = σ then l (e.symm (e (x, x_1))).2 else 0) * ∑ x_2 ∈ words (List.length u), t ^ mis x x_2 u * future N r x_2 x_1
  simp [mul_sum, sum_comm (s := words _), mul_comm, mul_assoc]

-- Left out here: 10 repetitive declarations (lower, le_nrm_step, dual_step, …, future_growth).
variable {N : Bool → Matrix ι ι ℝ} {S : Cones ι (Fin 14) C} (hS : ∀ a, S.M a = letterMat N a) {c : C} {l r : ι → ℝ}
  (hl : (S.cone c).has l) (l0 : l ≠ 0) (hr : S.dual.has r ∧ r ≠ 0)
local notation "R" => future N (N true *ᵥ r)
include hl l0 hr
include hS

theorem future_value {t g : ℝ} (hF : Smooth N t g) (hg : 0 < g) (t0 : 0 < t) (t1 : t ≤ 1) :
    rate (fun w => log (nrm (R w))) - (0.04 * log 0.04 + 0.96 * log 0.96) + log t / 16 - log g ≤ value * log 2 := by
  obtain ⟨a, k⟩ := future_dot hS hl l0 hr
  --> a : ∀ (w : W), 0 < l ⬝ᵥ R w;  k : Bdd fun w => log (l ⬝ᵥ R w) - log (nrm (R w))
  rw [← rate_congr k]
  --> ⊢ (rate fun w => log (l ⬝ᵥ R w)) - (4e-2 * log 4e-2 + 0.96 * log 0.96) + log t / 16 - log g ≤ value * log 2
  exact hF.lower hg t0 t1 a fun b =>
    (((k.comp (b :: ·)).sub k).add (future_step hS hl l0 hr b)).congr fun w => by ring

end RD

end
end

section -- Lo.Frames



/-! The stored model, and the cones that it contracts. -/
noncomputable section
set_option maxHeartbeats 200000
namespace RD
open Finset Numerics Matrix

conceal split

/-- The model, and the model smoothed by the test channel. -/
def model (s : ℕ) (c : Bool) : Mat s := if s = 0 then mat s (Site 0 c.toNat) else .of fun i j => block c.toNat i j

/-- A site, as it acts on the column of a left vector's coordinates. -/
def move (s : ℕ) (c : Bool) : Mat s := turned s (model s c)

def moves (s u : ℕ) : Mat s := move s true ^ (u % 2) * move s false ^ (u / 2)

/-- Side 0 has the right vectors, side 1 the left ones, and side 2 merges those of side 1. -/
def act (s a : ℕ) : Mat 0 := if s = 0 then (moves 0 (code s a))ᵀ else moves 0 (code s a)

def chart (s c : ℕ) : Mat 0 := if s = 0 then mat 0 (Dual c) else (topm 0 (Frame c))ᵀ

theorem serr_spec {s : ℕ} (h : s < 2) (c : Bool) : Close (Site s c.toNat) (model s c) (serr s c.toNat) := by
  interval_cases s
  --> h : 0 < 2  ⊢ Close (Site 0 c.toNat) (model 0 c) (serr 0 c.toNat)
  exacts [.refl .., (op_fro _).trans (by simp only [nrm_sq, serr, sum_range]; /-> h : 1 < 2  ⊢ √(∑ x, ∑ i, (mat 1 (Site 1 c.toNat) - model 1 c) x i ^ 2) ≤ if 1 = 0 then 0 else √(∑ i, ∑ i_1, (entry 1 (Site 1 c.toNat) ↑i ↑i_1 - block c.toNat ↑i ↑i_1) ^ 2) -/ rfl)]

theorem cerr_spec (c : ℕ) : ∀ s, Close (Chart s c) (chart s c) (cerr s c)
  | 0 => .refl ..
  | _ + 1 => .flip (topm_le ..)

variable [Fact Facts]

theorem werr_spec {s : ℕ} (h : s < 2) (u : ℕ) : Close (Word s u) (moves s u) (werr s u) := by
  fun_induction werr s u with
  | case1 u k p q =>
    --> k : 0 < cut s u ∧ cut s u < u
    --> p : Close (Word s (u - cut s u)) (moves s (u - cut s u)) (werr s (u - cut s u))
    --> q : Close (Word s (cut s u)) (moves s (cut s u)) (werr s (cut s u))
    --> ⊢ Close (Word s u) (moves s u) (mult s (Word s (u - cut s u)) (werr s (u - cut s u)) (other (Word s (cut s u))) (skew s (Word s (cut s u)) + werr s (cut s u)) (Word s u))
    have : cut s u % 2 = 0 := Nat.mul_mod_right ..
    simpa [moves, mul_assoc, ← pow_add, this, show (u - cut s u) % 2 = u % 2 ∧ (u - cut s u) / 2 + cut s u / 2 = u / 2 by omega]
      using p.mult q.flip (Word s u)
  --> h✝ : ¬(0 < cut s 0 ∧ cut s 0 < 0)  ⊢ Close (Word s 0) (moves s 0) (ident s (Word s 0))
  | case2 => simpa [moves] using ident_spec ..
  | case3 u k =>
    --> k : ¬(0 < cut s u ∧ cut s u < u);  h✝ : ¬u = 0
    --> ⊢ Close (Word s u) (moves s u) (conj s s (Site s (u % 2)) (serr s (u % 2)) (Word s u))
    have this (c) := (serr_spec h c).conj s (Word s u) (by omega) (by omega)
    --> this : ∀ (c : Bool), Close (Word s u) (turned s (model s c)) (conj s s (Site s c.toNat) (serr s c.toNat) (Word s u))
    obtain rfl | rfl : u = 1 ∨ u = 2 := by unfold cut at k; /-> k : ¬(0 < 2 * max 1 (min (split s u) ((u - 1) / 2)) ∧ 2 * max 1 (min (split s u) ((u - 1) / 2)) < u) -/ omega
    --> ⊢ Close (Word s 1) (moves s 1) (conj s s (Site s (1 % 2)) (serr s (1 % 2)) (Word s 1))
    exacts [by simpa [moves, move] using this true, by simpa [moves, move] using this false]

conceal werr

theorem aerr_spec (a : ℕ) : ∀ s, Close (Act s a) (act s a) (aerr s a)
  | 0 => (werr_spec two_pos _).flip
  | _ + 1 => werr_spec two_pos _

theorem eerr_spec (c a : ℕ) : Close (Edge c a) (chart 1 c * act 1 a) (eerr c a) := (cerr_spec c 1).mult (aerr_spec a 0) _

theorem eps_pos : 0 < eps0 := (fact% par).2.2.2

theorem frame_unit (c : Fin NC) : op (mat 0 (Dual c) * topm 0 (Frame c) - 1) ≤ 0.001 :=
  ((cerr_spec c 1).unity ..).trans ((fact% unit) c c.2)

theorem cone_step (c : Fin NC) (a : Fin 14) : 0 < tau c a ∧ tau c a < 1 ∧ eps0 ≤ eps a ∧ ∀ x : Vec 0,
    tau c a * side (x ᵥ* topm 0 (Frame c)) ≤ (x ᵥ* topm 0 (Frame c)) 0 → ∀ e, nrm e ≤ eps a * nrm x →
      (lorentz (topm 0 (Frame (nx c a))) 1 zero_le_one).has (x ᵥ* act 0 a + e) := by
  have := (fact% cone) (c * 14 + a) (by omega)
  --> this : contracts ((↑c * 14 + ↑a) / 14) ((↑c * 14 + ↑a) % 14) = 1
  rw [show (c * 14 + a : ℕ) / 14 = c by omega, show (c * 14 + a : ℕ) % 14 = a by omega] at this
  --> this : contracts ↑c ↑a = 1
  obtain ⟨t0, t1, m0, e0, g0, sg, ps⟩ := (Ne.ite_eq_left_iff one_ne_zero).1 this
  --> t0 : 0 < tau ↑c ↑a;  t1 : tau ↑c ↑a < 1;  m0 : 0 ≤ mu ↑c ↑a;  e0 : eps0 ≤ eps ↑a
  --> g0 : 0 < egap (nx ↑c ↑a) ↑a
  --> sg : 0 < ∑ j ∈ range (28 * K), entry 0 (Dual ↑c) 0 j * (mscale 0 (other (Edge (nx ↑c ↑a) ↑a)) * (↑(cell (mtop 0 (other (Edge (nx ↑c ↑a) ↑a)) + 4 * j) 0) - 67108864))
  --> ps : lmi 0 0 (other (Edge (nx ↑c ↑a) ↑a)) 2.002 (-1.002) (Frame ↑c) (-mu ↑c ↑a * (1 + tau ↑c ↑a ^ 2)) (mu ↑c ↑a * tau ↑c ↑a ^ 2) (-1011 * egap (nx ↑c ↑a) ↑a ^ 2) = 1
  generalize nx c a = j at *
  --> j : ℕ;  g0 : 0 < egap j ↑a
  --> sg : 0 < ∑ j_1 ∈ range (28 * K), entry 0 (Dual ↑c) 0 j_1 * (mscale 0 (other (Edge j ↑a)) * (↑(cell (mtop 0 (other (Edge j ↑a)) + 4 * j_1) 0) - 67108864))
  --> ps : lmi 0 0 (other (Edge j ↑a)) 2.002 (-1.002) (Frame ↑c) (-mu ↑c ↑a * (1 + tau ↑c ↑a ^ 2)) (mu ↑c ↑a * tau ↑c ↑a ^ 2) (-1011 * egap j ↑a ^ 2) = 1
  --> ⊢ 0 < tau ↑c ↑a ∧ tau ↑c ↑a < 1 ∧ eps0 ≤ eps ↑a ∧ ∀ (x : Vec 0), … → ∀ (e : Ix 0 → ℝ), nrm e ≤ eps ↑a * nrm x → (lorentz (topm 0 (Frame j)) 1 ⋯).has (x ᵥ* act 0 ↑a + e)
  let V := topm 0 (Frame c)
  let W := topm 0 (other (Edge j a))
  let C := lorentz V _ t0.le
  have key {x} (hx : C.has x) : side (x ᵥ* W) + 1.42 * (egap j a * nrm x) ≤ |(x ᵥ* W) 0| := by
    have h := lmi_spec ps x nofun
    --> h : 0 ≤ 2.002 * (x ᵥ* topm 0 (other (Edge j ↑a))) 0 ^ 2 + -1.002 * nrm (x ᵥ* topm 0 (other (Edge j ↑a))) ^ 2 + -mu ↑c ↑a * (1 + tau ↑c ↑a ^ 2) * (x ᵥ* topm 0 (Frame ↑c)) 0 ^ 2 + mu ↑c ↑a * tau ↑c ↑a ^ 2 * nrm (x ᵥ* topm 0 (Frame ↑c)) ^ 2 + -1011 * egap j ↑a ^ 2 * nrm x ^ 2
    have := mul_le_mul_of_nonneg_left (pow_le_pow_left₀ (by positivity) hx 2) m0
    --> this : mu ↑c ↑a * (tau ↑c ↑a * side (x ᵥ* V)) ^ 2 ≤ mu ↑c ↑a * (x ᵥ* V) 0 ^ 2
    refine le_of_sq_le_sq ?_ (abs_nonneg _)
    --> ⊢ (side (x ᵥ* W) + 1.42 * (egap j ↑a * nrm x)) ^ 2 ≤ |(x ᵥ* W) 0| ^ 2
    grw [sq_abs, sq_add_le (s := 1 / 500) (by norm_num), side_sq]
    --> ⊢ (1 + 1 / 500) * (nrm (x ᵥ* W) ^ 2 - (x ᵥ* W) 0 ^ 2) + (1 + 1 / (1 / 500)) * (1.42 * (egap j ↑a * nrm x)) ^ 2 ≤ (x ᵥ* W) 0 ^ 2
    rw [mul_pow, side_sq] at this
    --> this : mu ↑c ↑a * (tau ↑c ↑a ^ 2 * (nrm (x ᵥ* V) ^ 2 - (x ᵥ* V) 0 ^ 2)) ≤ mu ↑c ↑a * (x ᵥ* V) 0 ^ 2
    linarith only [h, this, sq_nonneg (egap j a * nrm x)]
  refine ⟨t0, t1, e0, fun x hx e he => lorentz_near (Y := x ᵥ* W) (e := egap j a * nrm x) ?_ ?_⟩
  --> x : Vec 0;  hx : tau ↑c ↑a * side (x ᵥ* topm 0 (Frame ↑c)) ≤ (x ᵥ* topm 0 (Frame ↑c)) 0;  e : Ix 0 → ℝ
  --> he : nrm e ≤ eps ↑a * nrm x
  --> ⊢ nrm (x ᵥ* W - (x ᵥ* act 0 ↑a + e) ᵥ* topm 0 (Frame j)) ≤ egap j ↑a * nrm x
  · refine (semi_sub (op_vecMul (eerr_spec j a).flip.topm x) (op_apply (cerr_spec j 1).size he) ?_).trans_eq (by rw [egap]; /-> ⊢ (mloose 0 (other (Edge j ↑a)) 1 + (skew 0 (Edge j ↑a) + eerr j ↑a)) * nrm x + (bound 0 (Chart 1 j) + cerr 1 j) * (eps ↑a * nrm x) = (mloose 0 (other (Edge j ↑a)) 1 + (skew 0 (Edge j ↑a) + eerr j ↑a) + (bound 0 (Chart 1 j) + cerr 1 j) * eps ↑a) * nrm x -/ ring)
    --> ⊢ x ᵥ* W - … = x ᵥ* topm 0 (other (Edge j ↑a)) - x ᵥ* (chart 1 j * act 1 ↑a)ᵀ - chart 1 j *ᵥ e
    simp [chart, act, code, mulVec_transpose, add_vecMul, sub_sub, W]
  --> x : Vec 0;  hx : tau ↑c ↑a * side (x ᵥ* topm 0 (Frame ↑c)) ≤ (x ᵥ* topm 0 (Frame ↑c)) 0;  e : Ix 0 → ℝ
  --> he : nrm e ≤ eps ↑a * nrm x  ⊢ 1 * side (x ᵥ* W) + 1.42 * (egap j ↑a * nrm x) ≤ (x ᵥ* W) 0
  grw [one_mul, key hx, abs_of_nonneg]
  --> ⊢ 0 ≤ (x ᵥ* W) 0
  let y := mat 0 (Dual c) 0
  replace sg : 0 < (y ᵥ* W) 0 := sg.trans_eq (sum_range _)
  have h1 : nrm (y ᵥ* V - (1 : Mat 0) 0) ≤ 0.001 := by
    have e (M : Mat 0) : (1 : Mat 0) 0 ᵥ* M = M 0 := congrFun (one_mul M) 0
    have := op_vecMul (frame_unit c) ((1 : Mat 0) 0)
    --> this : nrm (1 0 ᵥ* (mat 0 (Dual ↑c) * topm 0 (Frame ↑c)) - 1 0 ᵥ* 1) ≤ 1e-3 * nrm (1 0)
    rw [e, e] at this
    --> this : nrm ((mat 0 (Dual ↑c) * topm 0 (Frame ↑c)) 0 - 1 0) ≤ 1e-3 * nrm (1 0)
    exact this.trans (by simp [nrm_eq, one_apply])
  have h2 := neg_le_of_abs_le ((abs_le_nrm _ 0).trans h1)
  --> h2 : -1e-3 ≤ (y ᵥ* V - 1 0) 0
  have h3 : side (y ᵥ* V) ≤ _ := semi_add ((side_le _).trans h1) (side_one (ι := Ix 0)).le
  --> h3 : side (y ᵥ* V) ≤ 1e-3 + 0
  rw [Pi.sub_apply, one_apply_eq] at h2
  --> h2 : -1e-3 ≤ (y ᵥ* V) 0 - 1
  by_contra! h
  --> h : (x ᵥ* W) 0 < 0  ⊢ False
  have k := key (C.lin (y := y) hx (show _ * _ ≤ (_ : ℝ) by nlinarith only [h2, h3, t0, t1]) sg.le (neg_pos.2 h).le)
  --> k : side (((y ᵥ* W) 0 • x + -(x ᵥ* W) 0 • y) ᵥ* W) + 1.42 * (egap j ↑a * nrm ((y ᵥ* W) 0 • x + -(x ᵥ* W) 0 • y)) ≤ |(((y ᵥ* W) 0 • x + -(x ᵥ* W) 0 • y) ᵥ* W) 0|
  generalize hz : (y ᵥ* W) 0 • x + -(x ᵥ* W) 0 • y = z at k
  --> z : Vec 0;  hz : (y ᵥ* W) 0 • x + -(x ᵥ* W) 0 • y = z
  --> k : side (z ᵥ* W) + 1.42 * (egap j ↑a * nrm z) ≤ |(z ᵥ* W) 0|
  have e (M : Mat 0) : (z ᵥ* M) 0 = (y ᵥ* W) 0 * (x ᵥ* M) 0 - (x ᵥ* W) 0 * (y ᵥ* M) 0 := by
    simp [← hz, add_vecMul, smul_vecMul, neg_vecMul, sub_eq_add_neg]
  rw [e, mul_comm ((y ᵥ* W) 0), sub_self, abs_zero] at k
  --> k : side (z ᵥ* W) + 1.42 * (egap j ↑a * nrm z) ≤ 0
  obtain rfl : z = 0 := by_contra fun h => by linarith only [k, semi_nonneg side (z ᵥ* W), mul_pos g0 (nrm_pos h)]
  have := mul_nonneg sg.le (le_trans (by positivity) hx)
  --> this : 0 ≤ (y ᵥ* W) 0 * (x ᵥ* topm 0 (Frame ↑c)) 0
  specialize e V
  --> e : (0 ᵥ* V) 0 = (y ᵥ* W) 0 * (x ᵥ* V) 0 - (x ᵥ* W) 0 * (y ᵥ* V) 0
  rw [zero_vecMul, Pi.zero_apply] at e
  --> e : 0 = (y ᵥ* W) 0 * (x ᵥ* V) 0 - (x ᵥ* W) 0 * (y ᵥ* V) 0
  nlinarith only [e, this, h, h2]

def cones : Cones (Ix 0) (Fin 14) (Fin NC) where
  M a := act 0 a
  nx c a := ⟨nx c a, Nat.mod_lt _ c.pos⟩
  V c := topm 0 (Frame c)
  τ c a := tau c a
  ε := eps0
  ε_pos := eps_pos
  τ_pos c a := (cone_step c a).1
  τ_lt c a := (cone_step c a).2.1
  unit c := (isUnit_of_near (frame_unit c)).2
  wide c a x h e he := (cone_step c a).2.2.2 x h e (by grw [he, (cone_step c a).2.2.1])

theorem cones_M (a : Fin 14) : cones.M a = letterMat (fun c => (move 0 c)ᵀ) a := by
  by_cases h : a.1 = 13 <;> simp [cones, act, code, moves, letterMat, h, Nat.mul_add_div]

theorem act_one (a : Fin 14) (x : Vec 0) : act 1 a *ᵥ x = x ᵥ* cones.M a := (vecMul_transpose ..).symm

theorem reach_spec (n : ℕ) (c : Fin NC) : upto pa n (cones.decay c) ≤ reach c := by
  induction n generalizing c with
  --> ⊢ upto pa 0 (cones.decay c) ≤ reach ↑c
  | zero => exact ((fact% reach) c c.2).1.le
  | succ n ih =>
    --> ih : ∀ (c : Fin NC), upto pa n (cones.decay c) ≤ reach ↑c
    --> ⊢ upto pa (n + 1) (cones.decay c) ≤ reach ↑c
    grw [upto_succ, ← ((fact% reach) c c.2).2, sum_range]
    --> ⊢ (∑ a, pa a * upto pa n fun w => cones.decay c (a :: w)) + cones.decay c [] ≤ ∑ i, odds ↑i * (tau ↑c ↑i * reach (nx ↑c ↑i)) + 1
    simp only [Cones.decay, upto, av_mul, ← mul_sum, add_le_add_iff_right]
    --> ⊢ ∑ x, pa x * (cones.τ c x * ∑ i ∈ range n, av pa i (cones.decay (cones.nx c x))) ≤ …
    exact sum_le_sum fun a _ => mul_le_mul_of_nonneg_left (mul_le_mul_of_nonneg_left (ih _) (cones.τ_pos ..).le) (pa_mem.1 a)

end RD

end
end

section -- Lo.Pinch


/-! Each edge of a quantiser ends near the centre of its state, in the order of a cone. -/
noncomputable section
set_option maxHeartbeats 200000
namespace RD
open Finset Numerics Matrix

conceal states goto slot fan src share last context centre child cmargin station mass

def cv (s u : ℕ) : Vec 0 := vec 0 (centre s u)
def ev (s u a : ℕ) : Vec 0 := act s a *ᵥ cv (min s 1) u
def cx (s v : ℕ) : Fin NC := ⟨ctx s v, Nat.mod_lt _ (NeZero.pos _)⟩

def sharp : Cone (Ix 0) where
  has := Sharp
  lin := by simpa [lorentz, Sharp] using @(lorentz (1 : Mat 0) 1.003 (by norm_num)).lin

theorem above_spec {X L : Vec 0} {x l m : ℝ} (hl : nrm L < l) (h : above x l (nrm X ^ 2) (X ⬝ᵥ L) (nrm L ^ 2) ≤ m) :
    nrm (X - m • L) ≤ m * l - x := by
  have A : 0 < l ^ 2 - nrm L ^ 2 := by nlinarith [semi_nonneg nrm L]
  rw [above, div_le_iff₀ A, ← le_sub_iff_add_le', Real.sqrt_le_iff] at h
  --> h : 0 ≤ m * (l ^ 2 - nrm L ^ 2) - (x * l - X ⬝ᵥ L) ∧ (x * l - X ⬝ᵥ L) ^ 2 - (x ^ 2 - nrm X ^ 2) * (l ^ 2 - nrm L ^ 2) ≤ (m * (l ^ 2 - nrm L ^ 2) - (x * l - X ⬝ᵥ L)) ^ 2
  have a : nrm (X - m • L) ≤ |m * l - x| := by
    refine le_of_sq_le_sq (le_of_mul_le_mul_left ?_ A) (abs_nonneg _)
    --> ⊢ (l ^ 2 - nrm L ^ 2) * nrm (X - m • L) ^ 2 ≤ (l ^ 2 - nrm L ^ 2) * |m * l - x| ^ 2
    rw [nrm_sub_sq, semi_smul, mul_pow, sq_abs, sq_abs, dotProduct_smul, smul_eq_mul]
    --> ⊢ (l ^ 2 - nrm L ^ 2) * (nrm X ^ 2 - 2 * (m * X ⬝ᵥ L) + m ^ 2 * nrm L ^ 2) ≤ (l ^ 2 - nrm L ^ 2) * (m * l - x) ^ 2
    linarith
  have b := dot_le (X - m • L) L
  --> b : (X - m • L) ⬝ᵥ L ≤ nrm (X - m • L) * nrm L
  grw [a, sub_dotProduct, smul_dotProduct, dot_self, smul_eq_mul] at b
  --> b : X ⬝ᵥ L - m * nrm L ^ 2 ≤ |m * l - x| * nrm L
  rcases abs_cases (m * l - x) with k | k <;> rw [k.1] at a b
  --> a : nrm (X - m • L) ≤ m * l - x;  b : X ⬝ᵥ L - m * nrm L ^ 2 ≤ (m * l - x) * nrm L
  --> k : |m * l - x| = m * l - x ∧ 0 ≤ m * l - x
  exacts [a, by nlinarith only [b, h.1, hl, k.2]]

theorem sharp_above {X L x l : Vec 0} {ex el m : ℝ} (hx : nrm (X - x) ≤ ex) (hl : nrm (L - l) ≤ el) (hm : 0 ≤ m)
    (h0 : √(1.006009 * side L ^ 2) < L 0 - 1.42 * el)
    (h : above (X 0 + 1.42 * ex) (L 0 - 1.42 * el) (1.006009 * side X ^ 2) (1.006009 * rest X ⬝ᵥ rest L) (1.006009 * side L ^ 2) ≤ m) :
    Sharp (m • l - x) := by
  have e (X : Vec 0) : 1.003 * side X = nrm ((1.003 : ℝ) • rest X) := by rw [semi_smul, abs_of_pos (by norm_num)]; /-> ⊢ 1.003 * side X = 1.003 * nrm (rest X) -/ rfl
  simp only [show (1.006009 : ℝ) = 1.003 ^ 2 by norm_num, ← mul_pow, e, Real.sqrt_sq (semi_nonneg ..)] at h h0
  --> h : above (X 0 + 1.42 * ex) (L 0 - 1.42 * el) (nrm (1.003 • rest X) ^ 2) (1.003 ^ 2 * rest X ⬝ᵥ rest L) (nrm (1.003 • rest L) ^ 2) ≤ m
  --> h0 : nrm (1.003 • rest L) < L 0 - 1.42 * el
  have := above_spec (X := (1.003 : ℝ) • rest X) h0 (le_of_eq_of_le (by rw [smul_dotProduct, dotProduct_smul, smul_smul, ← sq]; rfl) h)
  --> this : nrm (1.003 • rest X - m • 1.003 • rest L) ≤ m * (L 0 - 1.42 * el) - (X 0 + 1.42 * ex)
  rw [smul_comm m, ← smul_sub, ← map_smul, ← map_sub, ← e, map_sub_rev] at this
  --> this : 1.003 * side (m • L - X) ≤ m * (L 0 - 1.42 * el) - (X 0 + 1.42 * ex)
  exact lorentz_near (Y := m • L - X) (semi_sub (semi_pos hm hl) hx) (by dsimp; /-> ⊢ 1.003 * side (m • L - X) + 1.42 * (m * el + ex) ≤ m * L 0 - X 0 -/ linarith only [this])

theorem pinch_spec {X L x l : Vec 0} {ex el z m : ℝ} (hx : nrm (X - x) ≤ ex) (hl : nrm (L - l) ≤ el) (hm : 1 < m)
    (h : pinch z (X 0) (L 0) (nrm X ^ 2) (nrm L ^ 2) (nrm (X - L) ^ 2) ex el = m) : Near sharp m (z • x) l := by
  have e : (nrm X ^ 2 + nrm L ^ 2 - nrm (X - L) ^ 2) / 2 = X ⬝ᵥ L := by rw [nrm_sub_sq]; /-> ⊢ (nrm X ^ 2 + nrm L ^ 2 - (nrm X ^ 2 - 2 * X ⬝ᵥ L + nrm L ^ 2)) / 2 = X ⬝ᵥ L -/ ring
  simp only [pinch, e, ← side_sq, ← rest_dot] at h
  --> h : (if 0 < z ∧ √(1.006009 * side X ^ 2) < X 0 - 1.42 * ex ∧ √(1.006009 * side L ^ 2) < L 0 - 1.42 * el then max (z * above (X 0 + 1.42 * ex) (L 0 - 1.42 * el) (1.006009 * side X ^ 2) (1.006009 * rest X ⬝ᵥ rest L) (1.006009 * side L ^ 2)) (above (L 0 + 1.42 * el) (X 0 - 1.42 * ex) (1.006009 * side L ^ 2) (1.006009 * rest X ⬝ᵥ rest L) (1.006009 * side X ^ 2) / z) else 0) = m
  split_ifs at h with k
  swap; /-> k : ¬(0 < z ∧ √(1.006009 * side X ^ 2) < X 0 - 1.42 * ex ∧ √(1.006009 * side L ^ 2) < L 0 - 1.42 * el);  h : 0 = m -/ linarith
  --> k : 0 < z ∧ √(1.006009 * side X ^ 2) < X 0 - 1.42 * ex ∧ √(1.006009 * side L ^ 2) < L 0 - 1.42 * el
  --> h : max (z * above (X 0 + 1.42 * ex) (L 0 - 1.42 * el) (1.006009 * side X ^ 2) (1.006009 * rest X ⬝ᵥ rest L) (1.006009 * side L ^ 2)) (above (L 0 + 1.42 * el) (X 0 - 1.42 * ex) (1.006009 * side L ^ 2) (1.006009 * rest X ⬝ᵥ rest L) (1.006009 * side X ^ 2) / z) = m
  obtain ⟨z0, p, q⟩ := k
  --> z0 : 0 < z;  p : √(1.006009 * side X ^ 2) < X 0 - 1.42 * ex
  --> q : √(1.006009 * side L ^ 2) < L 0 - 1.42 * el
  obtain ⟨a, b⟩ := max_le_iff.1 h.le
  --> a : z * above (X 0 + 1.42 * ex) (L 0 - 1.42 * el) (1.006009 * side X ^ 2) (1.006009 * rest X ⬝ᵥ rest L) (1.006009 * side L ^ 2) ≤ m
  --> b : above (L 0 + 1.42 * el) (X 0 - 1.42 * ex) (1.006009 * side L ^ 2) (1.006009 * rest X ⬝ᵥ rest L) (1.006009 * side X ^ 2) / z ≤ m
  replace a := sharp_above hx hl (by positivity) q ((le_div_iff₀' z0).2 a)
  --> a : Sharp ((m / z) • l - x)
  replace b := sharp_above hl hx (by positivity) p ((div_le_iff₀ z0).1 (dotProduct_comm (rest X) _ ▸ b))
  --> b : Sharp ((m * z) • x - l)
  refine ⟨hm, ?_, by rwa [smul_smul]⟩
  --> ⊢ sharp.has (m • l - z • x)
  simpa [smul_sub, smul_smul, mul_div_cancel₀, z0.ne'] using sharp.smul a z0.le

def squeeze (X L : ℕ → ℕ) (z ex el : ℝ) : ℝ :=
  letI dx := apart (X 0) MID / 1073741824 + 1
  letI dl := apart (L 0) MID / 1073741824 + 1
  letI x (j) := X j / dx + MID / dl
  letI l (j) := L j / dl + MID / dx
  letI o := MID / dx + MID / dl
  pinch (z * dx / dl) (x 0 - o) (l 0 - o) (∑ j ∈ range (28 * dim 0), sqr (apart (x j) o) : ℕ)
    (∑ j ∈ range (28 * dim 0), sqr (apart (l j) o) : ℕ) (∑ j ∈ range (28 * dim 0), sqr (apart (x j) (l j)) : ℕ) (ex / dx + 30) (el / dl + 30)

theorem squeeze_spec {X L : ℕ → ℕ} {x l : Vec 0} {sx sl ex el z m : ℝ} (h : squeeze X L (z * sx / sl) (ex / sx) (el / sl) = m) (hm : 1 < m)
    (hx : nrm (sx • (fun j : Ix 0 => (X j - MID : ℝ)) - x) ≤ ex) (hl : nrm (sl • (fun j : Ix 0 => (L j - MID : ℝ)) - l) ≤ el)
    (x0 : 0 < sx) (l0 : 0 < sl) : Near sharp m (z • x) l := by
  have key {X : ℕ → ℕ} {x : Vec 0} {s e : ℝ} (h : nrm (s • (fun j : Ix 0 => (X j - MID : ℝ)) - x) ≤ e) (h0 : 0 < s) (d : ℕ) :
      nrm ((fun j : Ix 0 => ((X j / d : ℕ) - (MID / d : ℕ) : ℝ)) - (s * d)⁻¹ • x) ≤ e / s / d + 30 := by
    refine (semi_add (semi_pos (b := (s * d)⁻¹) (by positivity) h) (nrm_le_30 fun j => quot_sub (X j) MID d) ?_).trans_eq (by ring)
    --> ⊢ … - (s * ↑d)⁻¹ • x = (s * ↑d)⁻¹ • ((s • fun j => ↑(X ↑j) - 9223372174293729280) - x) + fun j => ↑(X ↑j / d) - ↑(9223372174293729280 / d) - (↑(X ↑j) - ↑9223372174293729280) / ↑d
    ext j
    --> j : Ix 0  ⊢ (… - (s * ↑d)⁻¹ • x) j = (… + …) j
    simp [mul_sub, mul_assoc, h0.ne']
    --> ⊢ … - (↑d)⁻¹ * (s⁻¹ * x j) = (↑d)⁻¹ * ↑(X ↑j) - (↑d)⁻¹ * 9223372174293729280 - (↑d)⁻¹ * (s⁻¹ * x j) + (… - (↑(X ↑j) - 9223372174293729280) / ↑d)
    ring
  rw [squeeze] at h
  generalize apart (X 0) _ / _ = dx, apart (L 0) _ / _ = dl at h
  --> dx dl : ℕ
  convert (pinch_spec (z := z * sx / sl * (dx + 1) / (dl + 1)) (key hx x0 (dx + 1)) (key hl l0 (dl + 1)) hm (.trans ?_ h)).smul
    (s := sl * (dl + 1)) (by positivity) using 1
  --> ⊢ z • x = (sl * (↑dl + 1)) • (z * sx / sl * (↑dx + 1) / (↑dl + 1)) • (sx * ↑(dx + 1))⁻¹ • x
  iterate 2 match_scalars; field
  simp only [nrm_sq, sum_range, Pi.sub_apply]
  push_cast [sq_abs]
  simp only [add_sub_assoc, sub_add_cancel_left, ← sub_eq_add_neg, Fin.val_zero, sub_sub_sub_eq]
  simp only [add_comm (MID / (dx + 1) : ℕ).cast, sub_add_cancel_left, ← sub_eq_add_neg]

variable [Fact Facts] {s u a v : ℕ} {c : Fin NC}

def coneOf (s : ℕ) (c : Fin NC) : Cone (Ix 0) := if s = 0 then (cones.cone c).dual else cones.cone c

theorem near_of_sharp {x l : Vec 0} {z m : ℝ} (h : Near sharp m (z • chart s c *ᵥ x) (chart s c *ᵥ l)) :
    Near (coneOf s c) m (z • x) l := by
  suffices ∀ y, sharp.has (chart s c *ᵥ y) → (coneOf s c).has y by
    --> this : ∀ (y : Ix 0 → ℝ), sharp.has (chart s ↑c *ᵥ y) → (coneOf s c).has y
    refine ⟨h.gt, this _ ?_, this _ ?_⟩ <;> simp only [mulVec_sub, mulVec_smul, h.hi, h.lo]
  intro y h
  --> y : Ix 0 → ℝ;  h : sharp.has (chart s ↑c *ᵥ y)
  cases s
  --> h✝ : Near sharp m (z • chart 0 ↑c *ᵥ x) (chart 0 ↑c *ᵥ l);  h : sharp.has (chart 0 ↑c *ᵥ y)
  --> ⊢ (coneOf 0 c).has y
  · exact fun x hx => lorentz_dual (frame_unit c) ((one_mul _).ge.trans hx) h
  --> h✝ : Near sharp m (z • chart (n✝ + 1) ↑c *ᵥ x) (chart (n✝ + 1) ↑c *ᵥ l)
  --> h : sharp.has (chart (n✝ + 1) ↑c *ᵥ y)  ⊢ (coneOf (n✝ + 1) c).has y
  · rw [chart, if_neg (by simp), mulVec_transpose] at h
    --> h : sharp.has (y ᵥ* topm 0 (Frame ↑c))
    exact le_trans (mul_le_mul_of_nonneg_right (by norm_num) (semi_nonneg ..)) h

theorem framed_spec (hc : s = 0 ∨ c = cx s v) {x : Vec 0} {e : ℝ} (h : nrm (x - cv s v) ≤ e) :
    nrm ((scale (centre s v) * mscale 0 (Chart s c)) • (fun j : Ix 0 => (framed s v c j - MID : ℝ)) - chart s c *ᵥ x) ≤
      blur 0 (centre s v) (Chart s c) (cerr s c) e := by
  have := (cerr_spec c s).blur h
  --> this : nrm (((scale (centre s v) * mscale 0 (Chart s ↑c)) • fun j => ↑(fine 0 (view (centre s v) 0) (view (head 0 (Chart s ↑c)) 0 + 8 * ↑j)) - 9223372174293729280) - chart s ↑c *ᵥ x) ≤ blur 0 (centre s v) (Chart s ↑c) (cerr s ↑c) e
  cases s
  --> hc : 0 = 0 ∨ c = cx 0 v;  h : nrm (x - cv 0 v) ≤ e
  --> this : nrm (((scale (centre 0 v) * mscale 0 (Chart 0 ↑c)) • fun j => ↑(fine 0 (view (centre 0 v) 0) (view (head 0 (Chart 0 ↑c)) 0 + 8 * ↑j)) - 9223372174293729280) - chart 0 ↑c *ᵥ x) ≤ blur 0 (centre 0 v) (Chart 0 ↑c) (cerr 0 ↑c) e
  --> ⊢ nrm (((scale (centre 0 v) * mscale 0 (Chart 0 ↑c)) • fun j => ↑(framed 0 v ↑c ↑j) - 9223372174293729280) - chart 0 ↑c *ᵥ x) ≤ blur 0 (centre 0 v) (Chart 0 ↑c) (cerr 0 ↑c) e
  · exact this
  --> hc : n✝ + 1 = 0 ∨ c = cx (n✝ + 1) v;  h : nrm (x - cv (n✝ + 1) v) ≤ e
  --> this : nrm (((scale (centre (n✝ + 1) v) * mscale 0 (Chart (n✝ + 1) ↑c)) • fun j => ↑(fine 0 (view (centre (n✝ + 1) v) 0) (view (head 0 (Chart (n✝ + 1) ↑c)) 0 + 8 * ↑j)) - 9223372174293729280) - chart (n✝ + 1) ↑c *ᵥ x) ≤ blur 0 (centre (n✝ + 1) v) (Chart (n✝ + 1) ↑c) (cerr (n✝ + 1) ↑c) e
  --> ⊢ nrm (((scale (centre (n✝ + 1) v) * mscale 0 (Chart (n✝ + 1) ↑c)) • fun j => ↑(framed (n✝ + 1) v ↑c ↑j) - 9223372174293729280) - chart (n✝ + 1) ↑c *ᵥ x) ≤ blur 0 (centre (n✝ + 1) v) (Chart (n✝ + 1) ↑c) (cerr (n✝ + 1) ↑c) e
  · obtain rfl := hc.resolve_left (by simp)
    --> hc : n✝ + 1 = 0 ∨ cx (n✝ + 1) v = cx (n✝ + 1) v
    --> this : nrm (((scale (centre (n✝ + 1) v) * mscale 0 (Chart (n✝ + 1) ↑(cx (n✝ + 1) v))) • fun j => ↑(fine 0 (view (centre (n✝ + 1) v) 0) (view (head 0 (Chart (n✝ + 1) ↑(cx (n✝ + 1) v))) 0 + 8 * ↑j)) - 9223372174293729280) - chart (n✝ + 1) ↑(cx (n✝ + 1) v) *ᵥ x) ≤ blur 0 (centre (n✝ + 1) v) (Chart (n✝ + 1) ↑(cx (n✝ + 1) v)) (cerr (n✝ + 1) ↑(cx (n✝ + 1) v)) e
    --> ⊢ nrm (((scale (centre (n✝ + 1) v) * mscale 0 (Chart (n✝ + 1) ↑(cx (n✝ + 1) v))) • fun j => ↑(framed (n✝ + 1) v ↑(cx (n✝ + 1) v) ↑j) - 9223372174293729280) - chart (n✝ + 1) ↑(cx (n✝ + 1) v) *ᵥ x) ≤ blur 0 (centre (n✝ + 1) v) (Chart (n✝ + 1) ↑(cx (n✝ + 1) v)) (cerr (n✝ + 1) ↑(cx (n✝ + 1) v)) e
    exact this

theorem cv_inside (hs : s < 3) (hv : v < states s) (hc : s = 0 ∨ c = cx s v) : Inside (coneOf s c) (cmargin s v) (cv s v) := by
  obtain ⟨h0, -, -, h⟩ := (fact% inner) s hs v hv
  --> h0 : 0 < cmargin s v;  h : ∀ c < NC, 0 < s ∧ c ≠ ctx s v ∨ 1 < Numerics.inner s v c
  refine ⟨h0, fun e he => ?_⟩
  --> e : Ix 0 → ℝ;  he : nrm e ≤ cmargin s v  ⊢ (coneOf s c).has (cv s v + e)
  have k := framed_spec hc (x := cv s v + e) (semi_eq he)
  --> k : nrm (((scale (centre s v) * mscale 0 (Chart s ↑c)) • fun j => ↑(framed s v ↑c ↑j) - 9223372174293729280) - chart s ↑c *ᵥ (cv s v + e)) ≤ blur 0 (centre s v) (Chart s ↑c) (cerr s ↑c) (cmargin s v)
  have p := mul_pos (scale_pos (centre s v)) (mscale_pos 0 (Chart s c))
  --> p : 0 < scale (centre s v) * mscale 0 (Chart s ↑c)
  refine (near_of_sharp (squeeze_spec (X := framed s v c) (L := framed s v c) (z := 1) ?_
    ((h c c.2).resolve_left (by grind [cx])) k k p p)).has
  --> ⊢ squeeze (framed s v ↑c) (framed s v ↑c) (1 * (scale (centre s v) * mscale 0 (Chart s ↑c)) / (scale (centre s v) * mscale 0 (Chart s ↑c))) (blur 0 (centre s v) (Chart s ↑c) (cerr s ↑c) (cmargin s v) / (scale (centre s v) * mscale 0 (Chart s ↑c))) (blur 0 (centre s v) (Chart s ↑c) (cerr s ↑c) (cmargin s v) / (scale (centre s v) * mscale 0 (Chart s ↑c))) = Numerics.inner s v ↑c
  rw [mul_div_cancel_right₀ _ p.ne']
  --> ⊢ squeeze (framed s v ↑c) (framed s v ↑c) 1 … … = Numerics.inner s v ↑c
  rfl

theorem cv_eq (hs : s < 3) (hv : v < states s) : scale (centre s v) • seen 0 (view (centre s v) 1) = cv s v :=
  by_contra fun h => (nrm_pos (sub_ne_zero.2 (Ne.symm h))).not_ge ((view_le 0 _ 1).trans ((fact% inner) s hs v hv).2.2.1)

theorem le_cv (hs : s < 3) (hv : v < states s) : 0.01 ≤ nrm (cv s v) := ((fact% inner) s hs v hv).2.1.trans (least_le ..)

theorem cv_ne (hs : s < 3) (hv : v < states s) : cv s v ≠ 0 := fun h => absurd (le_cv hs hv) (by norm_num [h])

theorem kerr_spec (s u a : ℕ) : nrm (act s a *ᵥ cv (2 * s) u - scale (child (2 * s) u a) • seen 0 (view (child (2 * s) u a) 1)) ≤ kerr s a u :=
  semi_sub (view_le 0 _ 1) ((aerr_spec a s).gap ..) (sub_sub_sub_cancel_left ..).symm

theorem compare_spec (hc : s = 0 ∨ c = cx s v) {A B : ℕ} {X : Mat 0} {x y : Vec 0} {z d e : ℝ} (h : Close B X e)
    (hx : nrm (x - vec 0 A) ≤ d) (hy : X *ᵥ x = chart s c *ᵥ y) (k : 1 < compare s v c z A d B e) :
    Near (coneOf s c) (compare s v c z A d B e) (z • y) (cv s v) :=
  near_of_sharp (squeeze_spec (X := fun j => fine 0 (view A 0) (view (head 0 B) 0 + 8 * j)) (L := framed s v c) (by rfl) k (hy ▸ h.blur hx)
    (framed_spec (e := 0) hc (by simp)) (mul_pos (scale_pos _) (mscale_pos ..)) (mul_pos (scale_pos _) (mscale_pos ..)))

theorem edge_near (hs : s < 3) (h : u < states (min s 1) ∧ a < letters s) (hc : s = 0 ∨ c = cx s (goto s u a)) :
    Near (coneOf s c) (ratio s u a c) (zoom s u a • ev s u a) (cv s (goto s u a)) := by
  have k := ((fact% ratio) s hs u h.1 a h.2).2 c c.2
  --> k : 1 < ratio s u a ↑c
  interval_cases s
  --> hs : 0 < 3;  h : u < states (min 0 1) ∧ a < letters 0;  hc : 0 = 0 ∨ c = cx 0 (goto 0 u a)
  --> k : 1 < ratio 0 u a ↑c
  --> ⊢ Near (coneOf 0 c) (ratio 0 u a ↑c) (zoom 0 u a • ev 0 u a) (cv 0 (goto 0 u a))
  · exact compare_spec hc (cerr_spec c 0) ((map_sub_rev ..).trans_le
      (le_add_of_nonneg_of_le ((semi_nonneg ..).trans (view_le 0 _ 1)) ((aerr_spec a 0).gap ..))) rfl k
  --> hs : 1 < 3;  h : u < states (min 1 1) ∧ a < letters 1;  hc : 1 = 0 ∨ c = cx 1 (goto 1 u a)
  --> k : 1 < ratio 1 u a ↑c
  --> ⊢ Near (coneOf 1 c) (ratio 1 u a ↑c) (zoom 1 u a • ev 1 u a) (cv 1 (goto 1 u a))
  all_goals obtain rfl := hc.resolve_left (by simp)
  --> hc : 1 = 0 ∨ cx 1 (goto 1 u a) = cx 1 (goto 1 u a);  k : 1 < ratio 1 u a ↑(cx 1 (goto 1 u a))
  --> ⊢ Near (coneOf 1 (cx 1 (goto 1 u a))) (ratio 1 u a ↑(cx 1 (goto 1 u a))) (zoom 1 u a • ev 1 u a) (cv 1 (goto 1 u a))
  · exact compare_spec (x := cv 1 u) hc (eerr_spec ..) (by simp [cv]) (mulVec_mulVec ..).symm k
  --> hs : 2 < 3;  h : u < states (min 2 1) ∧ a < letters 2
  --> hc : 2 = 0 ∨ cx 2 (goto 2 u a) = cx 2 (goto 2 u a);  k : 1 < ratio 2 u a ↑(cx 2 (goto 2 u a))
  --> ⊢ Near (coneOf 2 (cx 2 (goto 2 u a))) (ratio 2 u a ↑(cx 2 (goto 2 u a))) (zoom 2 u a • ev 2 u a) (cv 2 (goto 2 u a))
  · exact compare_spec hc (cerr_spec _ 2) (by simp [ev, cv, act, code, moves]) rfl k

conceal pinch ratio0 ratio1 ratio2 kerr

end RD

end
end

section -- Lo.Cores


/-! The stationary weights of the quantisers, for which the centres are nearly centroids. -/
noncomputable section
set_option maxHeartbeats 200000
namespace RD
open Finset Numerics Matrix

def edges (s : ℕ) : Finset (ℕ × ℕ) := range (states (min s 1)) ×ˢ range (letters s)
def into (s v : ℕ) : Finset (ℕ × ℕ) := {e ∈ edges s | goto s e.1 e.2 = v}

variable {s v : ℕ} {e : ℕ × ℕ} {c : Fin NC}

theorem mem_edges : e ∈ edges s ↔ e.1 < states (min s 1) ∧ e.2 < letters s := by simp [edges]
theorem mem_into : e ∈ into s v ↔ (e.1 < states (min s 1) ∧ e.2 < letters s) ∧ goto s e.1 e.2 = v := by simp [into, mem_edges]
theorem odds_pos (s a : ℕ) : 0 < Numerics.prob s a := by unfold Numerics.prob odds; /-> ⊢ 0 < if s < 2 then 0.96 ^ a * if a = 13 then 1 else 4e-2 else 1 -/ positivity

theorem sum_edges (hs : s < 2) (P : ℕ → ℝ) (F : ℕ × ℕ → ℝ) :
    ∑ e ∈ edges s, P e.1 * Numerics.prob s e.2 * F e = ∑ u ∈ range (states s), P u * ∑ a, pa a * F (u, a) := by
  simp only [edges, sum_product, letters, Numerics.prob, if_pos hs, show min s 1 = s by omega, sum_range (n := 14), mul_sum, mul_assoc]
  --> ⊢ ∑ x ∈ range (states s), ∑ i, P x * (odds ↑i * F (x, ↑i)) = ∑ x ∈ range (states s), ∑ i, P x * (pa i * F (x, ↑i))
  rfl

variable [Fact Facts]

theorem goto_lt (hs : s < 3) {u a : ℕ} (h : u < states (min s 1) ∧ a < letters s) : goto s u a < states s :=
  ((fact% goto) s hs _ h.1 _ h.2).1

theorem sum_into (hs : s < 3) (F : ℕ × ℕ → ℕ → ℝ) :
    ∑ v ∈ range (states s), ∑ e ∈ into s v, F e v = ∑ e ∈ edges s, F e (goto s e.1 e.2) := by
  rw [← sum_fiberwise_of_maps_to (s := edges s) fun e h => mem_range.2 (goto_lt hs (mem_edges.1 h))]
  --> ⊢ … = ∑ j ∈ range (states s), ∑ i ∈ edges s with goto s i.1 i.2 = j, F i (goto s i.1 i.2)
  exact sum_congr rfl fun u _ => sum_congr rfl fun e he => by rw [(mem_filter.1 he).2]

theorem sum_fan {E : Type} [AddCommMonoid E] (hs : s < 3) (hv : v < states s) (f : ℕ × ℕ → E) :
    ∑ e ∈ into s v, f e = ∑ m ∈ range (fan s v), f (src s v m, last s v) := by
  have a := (fact% goto) s hs
  --> a : ∀ u < states (min s 1), ∀ a < letters s, goto s u a < states s ∧ last s (goto s u a) = a ∧ slot s u a < fan s (goto s u a) ∧ src s (goto s u a) (slot s u a) = u
  have b := (fact% src) s hs v hv
  --> b : ∀ m < fan s v, src s v m < states (min s 1) ∧ last s v < letters s ∧ goto s (src s v m) (last s v) = v ∧ slot s (src s v m) (last s v) = m
  refine sum_nbij' (fun e => slot s e.1 e.2) (fun m => (src s v m, last s v)) ?_ ?_ ?_ ?_ ?_ <;>
    simp only [mem_into, mem_range, Prod.forall] <;> grind

theorem exists_weights : ∃ P : ℕ → ℕ → ℝ, (∀ s < 2, ∑ u ∈ range (states s), P s u = 1) ∧ ∀ s < 3, ∀ v < states s,
    (mass s v ≤ P s v ∧ P s v ≤ (1 + 1e-18) * mass s v) ∧ ∑ e ∈ into s v, P (min s 1) e.1 * Numerics.prob s e.2 = P s v := by
  choose h0 h1 h2 h3 h4 h5 using fact% mass
  --> h0 : ∀ s < 3, ∀ v < states s, 0 < mass s v;  h1 : ∀ s < 3, ∀ v < states s, 0 < station s 0 v
  --> h2 : ∀ s < 3, ∀ v < states s, station s 0 v ≤ station s 1 v
  --> h3 : ∀ s < 3, ∀ v < states s, mass s v * total (min s 1) 1 ≤ station s 0 v
  --> h4 : ∀ s < 3, ∀ v < states s, station s 1 v ≤ (1 + 1e-18) * mass s v * total (min s 1) 0
  --> h5 : ∀ s < 3, ∀ v < states s, s < 2 ∧ v = 0 ∨ station s 0 v ≤ inflow s 0 v ∧ inflow s 1 v ≤ station s 1 v
  let F (P : ℕ → ℕ → ℝ) (s v) := ∑ e ∈ into s v, P (min s 1) e.1 * Numerics.prob s e.2
  have e {s v} (hs hv b) : inflow s b v = F (station · b) s v := (sum_fan hs hv fun e => station _ b e.1 * Numerics.prob s e.2).symm
  have m {s} (hs : s < 2) : min s 1 = s := by omega
  have this (s) (hs : s < 2) := exists_stationary (S := range (states s)) (T := edges s) (fun e => goto s e.1 e.2) (o := 0)
    (fun a => (odds_pos s a).le) (fun P => (sum_into (by omega) _).trans (by simpa [pa_mem.2] using sum_edges hs P 1))
    (by simp +contextual [mem_edges, m hs]) fun u hu => ⟨h2 s (by omega) u (mem_range.1 hu), (h5 s (by omega) u (mem_range.1 hu)).imp
      And.right (by simp only [e (by omega) (mem_range.1 hu), F, m hs]; /-> s : ℕ;  hs : s < 2;  u : ℕ;  hu : u ∈ range (states s)  ⊢ station s 0 u ≤ ∑ x ∈ into s u, station s 0 x.1 * Numerics.prob s x.2 ∧ ∑ x ∈ into s u, station s 1 x.1 * Numerics.prob s x.2 ≤ station s 1 u → station s 0 u ≤ ∑ x ∈ edges s with goto s x.1 x.2 = u, station s 0 x.1 * Numerics.prob s x.2 ∧ ∑ x ∈ edges s with goto s x.1 x.2 = u, station s 1 x.1 * Numerics.prob s x.2 ≤ station s 1 u -/ exact id)⟩
  --> this : ∀ s < 2, ∃ P, ∀ u ∈ range (states s), station s 0 u ≤ P u ∧ P u ≤ station s 1 u ∧ ∑ e ∈ edges s with goto s e.1 e.2 = u, P e.1 * Numerics.prob s e.2 = P u
  simp only [mem_range] at this
  --> this : ∀ s < 2, ∃ P, ∀ u < states s, …
  choose! P lo hi eq using this
  --> P : ℕ → ℕ → ℝ;  lo : ∀ s < 2, ∀ u < states s, station s 0 u ≤ P s u
  --> hi : ∀ s < 2, ∀ u < states s, P s u ≤ station s 1 u
  --> eq : ∀ s < 2, ∀ u < states s, ∑ e ∈ edges s with goto s e.1 e.2 = u, P s e.1 * Numerics.prob s e.2 = P s u
  replace eq (s) (hs : s < 2) (u) (hu : u < states s) : F P s u = P s u := by simp only [F, m hs]; /-> ⊢ ∑ x ∈ into s u, P s x.1 * Numerics.prob s x.2 = P s u -/ exact eq s hs u hu
  let T (s) := ∑ u ∈ range (states s), P s u
  have t (s) (hs : s < 2) : 0 < T s ∧ total s 0 ≤ T s ∧ T s ≤ total s 1 :=
    ⟨sum_pos (by grind) ⟨0, mem_range.2 ((fact% states) s (by omega))⟩, sum_le_sum (by grind), sum_le_sum (by grind)⟩
  refine ⟨fun s v => F P s v / T (min s 1), fun s hs => ?_, fun s hs v hv => ⟨?_, ?_⟩⟩
  --> s : ℕ;  hs : s < 2  ⊢ ∑ u ∈ range (states s), (fun s v => F P s v / T (min s 1)) s u = 1
  · rw [← sum_div, m hs, sum_congr rfl fun u hu => eq s hs u (mem_range.1 hu), div_self (t s hs).1.ne']
  --> s : ℕ;  hs : s < 3;  v : ℕ;  hv : v < states s
  --> ⊢ mass s v ≤ (fun s v => F P s v / T (min s 1)) s v ∧ (fun s v => F P s v / T (min s 1)) s v ≤ (1 + 1e-18) * mass s v
  · obtain ⟨pos, t0, t1⟩ := t (min s 1) (by omega)
    --> pos : 0 < T (min s 1);  t0 : total (min s 1) 0 ≤ T (min s 1);  t1 : T (min s 1) ≤ total (min s 1) 1
    have k : station s 0 v ≤ F P s v ∧ F P s v ≤ station s 1 v := by
      rcases h5 s hs v hv with h | h
      --> h : s < 2 ∧ v = 0
      · exact eq s h.1 v hv ▸ ⟨lo s h.1 v hv, hi s h.1 v hv⟩
      --> h : station s 0 v ≤ inflow s 0 v ∧ inflow s 1 v ≤ station s 1 v
      simp only [e hs hv] at h
      --> h : station s 0 v ≤ F (fun x => station x 0) s v ∧ F (fun x => station x 1) s v ≤ station s 1 v
      refine ⟨h.1.trans ?_, le_trans ?_ h.2⟩ <;> refine sum_le_sum fun e he => mul_le_mul_of_nonneg_right ?_ (odds_pos ..).le
      --> e : ℕ × ℕ;  he : e ∈ into s v  ⊢ (fun x => station x 0) (min s 1) e.1 ≤ P (min s 1) e.1
      exacts [lo _ (by omega) _ (mem_into.1 he).1.1, hi _ (by omega) _ (mem_into.1 he).1.1]
    have := h0 s hs v hv
    --> this : 0 < mass s v
    rw [le_div_iff₀ pos, div_le_iff₀ pos]
    --> ⊢ mass s v * T (min s 1) ≤ F P s v ∧ F P s v ≤ (1 + 1e-18) * mass s v * T (min s 1)
    exact ⟨by grw [t1, h3 s hs v hv, k.1], by grw [← t0, ← h4 s hs v hv, k.2]⟩
  --> s : ℕ;  hs : s < 3;  v : ℕ;  hv : v < states s
  --> ⊢ ∑ e ∈ into s v, (fun s v => F P s v / T (min s 1)) (min s 1) e.1 * Numerics.prob s e.2 = (fun s v => F P s v / T (min s 1)) s v
  · exact .trans (sum_congr rfl fun e he => by dsimp only; rw [eq _ (by omega) _ (mem_into.1 he).1.1, inf_right_idem]; ring) (sum_div ..).symm

def wt : ℕ → ℕ → ℝ := exists_weights.choose
def flow (s : ℕ) (e : ℕ × ℕ) : ℝ := wt (min s 1) e.1 * Numerics.prob s e.2

theorem sum_wt (hs : s < 2) : ∑ u ∈ range (states s), wt s u = 1 := exists_weights.choose_spec.1 s hs

theorem mass_pos (hv : v < states s) (hs : s < 3 := by omega) : 0 < mass s v := ((fact% mass) s hs v hv).1

theorem wt_mem (hv : v < states s) (hs : s < 3 := by omega) : mass s v ≤ wt s v ∧ wt s v ≤ (1 + 1e-18) * mass s v :=
  (exists_weights.choose_spec.2 s hs v hv).1

theorem balance (hv : v < states s) (hs : s < 3 := by omega) : ∑ e ∈ into s v, flow s e = wt s v :=
  (exists_weights.choose_spec.2 s hs v hv).2

theorem wt_pos (hv : v < states s) (hs : s < 3 := by omega) : 0 < wt s v := (mass_pos hv).trans_le (wt_mem hv).1

theorem flow_nonneg (he : e.1 < states (min s 1)) : 0 ≤ flow s e := (mul_pos (wt_pos he) (odds_pos ..)).le

theorem centroid (hs : s < 3) (hv : v < states s) (hc : s = 0 ∨ c = cx s v) :
    Within (coneOf s c) (offset s v) (∑ e ∈ into s v, flow s e • (zoom s e.1 e.2 • ev s e.1 e.2 - cv s v)) (cv s v) := by
  have b (m) (h : m ∈ range _) := (fact% src) s hs v hv m (mem_range.1 h)
  --> b : ∀ m ∈ range (fan s v), src s v m < states (min s 1) ∧ last s v < letters s ∧ goto s (src s v m) (last s v) = v ∧ slot s (src s v m) (last s v) = m
  have p {s u} (h : u < states s) (hs : s < 3) (x : Vec 0) : nrm ((wt s u / mass s u - 1) • x) ≤ 1e-18 * nrm x := by
    have := mass_pos h
    --> this : 0 < mass s u
    grw [semi_smul, abs_of_nonneg (sub_nonneg.2 ((one_le_div this).2 (wt_mem h).1)), (div_le_iff₀ this).2 (wt_mem h).2, add_sub_cancel_left]
  rw [body% offset]
  extract_lets n a source parts mix bias k off
  --> n a : ℕ;  source parts : ℕ → ℕ;  mix : ℕ → ℕ → ℕ;  bias k off : ℝ
  --> ⊢ Within (coneOf s c) (1e-30 + mass s v * ((bound 0 (Act s a) + aerr s a) * (off + 1e-18 * ∑ m ∈ range n, |portion s v m| * loose 0 (source m) 0) + gap 0 (Pres s + v) (Act s a) (aerr s a) (centre s v) + 1e-18 * loose 0 (centre s v) 0) / cmargin s v) … (cv s v)
  have h1 : nrm (∑ m ∈ range n, portion s v m • cv (min s 1) (src s v m) - vec 0 (Pres s + v)) = off := by
    simp only [nrm_eq, off, sum_range (n := 28 * dim 0), Pi.sub_apply]
    --> ⊢ √(∑ x, ((∑ m ∈ range n, …) x - vec 0 (Pres s + v) x) ^ 2) = √(∑ i, ((↑(mix 1 ↑i) * 134217728 + ↑(mix 2 ↑i) - bias) * k - ent (Pres s + v) ↑i) ^ 2)
    congr! 4 with j
    --> j : Ix 0;  a✝ : j ∈ univ  ⊢ … j = (↑(mix 1 ↑j) * 134217728 + ↑(mix 2 ↑j) - bias) * k
    simp only [mix, bias, Finset.sum_apply]
    --> ⊢ ∑ c ∈ range n, (portion s v c • cv (min s 1) (src s v c)) j = (↑(∑ m ∈ range n, parts (3 * m) * pick (parts (3 * m + 1)) ↑j) * 134217728 + ↑(∑ m ∈ range n, parts (3 * m) * pick (parts (3 * m + 2)) ↑j) - ↑(∑ m ∈ range n, parts (3 * m)) * 9007199321849856) * k
    push_cast [sum_mul, ← sum_add_distrib, ← sum_sub_distrib]
    --> ⊢ … = ∑ i ∈ range n, (↑(parts (3 * i)) * ↑(pick (parts (3 * i + 1)) ↑j) * 134217728 + ↑(parts (3 * i)) * ↑(pick (parts (3 * i + 2)) ↑j) - ↑(parts (3 * i)) * 9007199321849856) * k
    refine sum_congr rfl fun m h => ?_
    --> m : ℕ;  h : m ∈ range n
    --> ⊢ (portion s v m • cv (min s 1) (src s v m)) j = (↑(parts (3 * m)) * ↑(pick (parts (3 * m + 1)) ↑j) * 134217728 + ↑(parts (3 * m)) * ↑(pick (parts (3 * m + 2)) ↑j) - ↑(parts (3 * m)) * 9007199321849856) * k
    simp [← cv_eq (by omega) (b m h).1, parts, Nat.mul_add_div, pick_home, portion, seen, centred, source, k]
    field [(scale_pos _).ne']
  have h2 := semi_sum_le fun m h => (p (b m h).1 (by omega) _).trans
    (mul_le_mul_of_nonneg_left (semi_mul (portion s v m) (vec_le 0 (source m))) (by norm_num))
  --> h2 : nrm (∑ i ∈ range (fan s v), (wt (min s 1) (src s v i) / mass (min s 1) (src s v i) - 1) • portion s v i • vec 0 (source i)) ≤ ∑ i ∈ range (fan s v), 1e-18 * (|portion s v i| * loose 0 (source i) 0)
  rw [← mul_sum] at h2
  --> h2 : … ≤ 1e-18 * ∑ i ∈ range (fan s v), |portion s v i| * loose 0 (source i) 0
  refine (cv_inside hs hv hc).within' (by norm_num) (semi_eq (semi_pos (mass_pos hv).le (semi_sub (semi_sub
    (op_apply (aerr_spec a s).size (semi_add h1.le h2 rfl)) ((aerr_spec a s).gap ..) rfl)
    ((p hv hs _).trans (mul_le_mul_of_nonneg_left (vec_le ..) (by norm_num))) rfl)) ?_)
  --> ⊢ ∑ e ∈ into s v, … = mass s v • (act s a *ᵥ (∑ m ∈ range n, portion s v m • cv (min s 1) (src s v m) - vec 0 (Pres s + v) + ∑ i ∈ range (fan s v), (wt (min s 1) (src s v i) / mass (min s 1) (src s v i) - 1) • portion s v i • vec 0 (source i)) - (vec 0 (centre s v) - act s a *ᵥ vec 0 (Pres s + v)) - (wt s v / mass s v - 1) • vec 0 (centre s v))
  trans mass s v • act s a *ᵥ ∑ m ∈ range n,
    (wt (min s 1) (src s v m) / mass (min s 1) (src s v m)) • portion s v m • cv (min s 1) (src s v m) - wt s v • cv s v
  --> ⊢ … = mass s v • act s a *ᵥ ∑ m ∈ range n, (wt (min s 1) (src s v m) / mass (min s 1) (src s v m)) • … - wt s v • cv s v
  · simp only [smul_sub, sum_sub_distrib, ← sum_smul, balance hv]
    --> ⊢ ∑ x ∈ into s v, flow s x • zoom s x.1 x.2 • ev s x.1 x.2 - wt s v • cv s v = …
    simp only [sum_fan hs hv, mulVec_sum, smul_sum, mulVec_smul, smul_smul, sub_left_inj, zoom, flow]
    refine sum_congr rfl fun m h => congr($(?_) • _)
    --> m : ℕ;  h : m ∈ range n
    --> ⊢ wt (min s 1) (src s v m) * Numerics.prob s (last s v) * (portion s (goto s (src s v m) (last s v)) (slot s (src s v m) (last s v)) * mass s (goto s (src s v m) (last s v)) / (mass (min s 1) (src s v m) * Numerics.prob s (last s v))) = mass s v * (wt (min s 1) (src s v m) / mass (min s 1) (src s v m) * portion s v m)
    rw [(b m h).2.2.1, (b m h).2.2.2]
    --> ⊢ … * (portion s v m * mass s v / …) = …
    field [(mass_pos (b m h).1).ne', (odds_pos _ _).ne']
  --> ⊢ mass s v • act s a *ᵥ ∑ m ∈ range n, (wt (min s 1) (src s v m) / mass (min s 1) (src s v m)) • … - wt s v • cv s v = mass s v • (act s a *ᵥ (∑ m ∈ range n, portion s v m • cv (min s 1) (src s v m) - vec 0 (Pres s + v) + …) - … - …)
  · have := mass_pos hv
    --> this : 0 < mass s v
    simp only [sub_smul, one_smul, sum_sub_distrib, mulVec_add, mulVec_sub, cv, source, n]
    match_scalars <;> field

conceal offset zoom
attribute [irreducible] wt

end RD

end
end

section -- Lo.Engine


/-! A lower bound on the growth rate from the quantisers. -/
noncomputable section
set_option maxHeartbeats 200000
namespace RD
open Finset Numerics Matrix Real

variable [Fact Facts] {s u a v b : ℕ}

def mean (s : ℕ) (f : Vec 0 → ℝ) : ℝ := ∑ u ∈ range (states s), wt s u * f (cv s u)
def drift (l : Vec 0) : ℝ := mean 0 fun r => ∑ a, pa a * log (l ᵥ* cones.M a ⬝ᵥ r) - log (l ⬝ᵥ r)

def remainder (s u a : ℕ) (w : List (Fin 14)) (v b : ℕ) : ℝ :=
  Quartic (cv s (goto s u a) ᵥ* cones.word w) ((zoom s u a • ev s u a) ᵥ* cones.word w) (cv 0 (goto 0 v b)) (zoom 0 v b • ev 0 v b)

def excess (s u a : ℕ) (w : List (Fin 14)) : ℝ := ∑ f ∈ edges 0, flow 0 f * remainder s u a w f.1 f.2

theorem mean_lin (f : Fin 14 → Vec 0 → ℝ) (g : Vec 0 → ℝ) : ∑ a, pa a * mean s (f a) - mean s g = mean s fun v => ∑ a, pa a * f a v - g v := by
  simp only [mean, mul_sub, sum_sub_distrib, mul_sum, mul_left_comm (pa _)]
  --> ⊢ ∑ a, ∑ x ∈ range (states s), wt s x * (pa a * f a (cv s x)) - ∑ u ∈ range (states s), wt s u * g (cv s u) = ∑ x ∈ range (states s), ∑ i, wt s x * (pa i * f i (cv s x)) - ∑ x ∈ range (states s), wt s x * g (cv s x)
  rw [sum_comm]

theorem mean_le (hs : s < 2) {f : Vec 0 → ℝ} {c : ℕ → ℝ} {g : ℝ} (h : ∀ u < states s, f (cv s u) ≤ c u + g) :
    mean s f ≤ ∑ u ∈ range (states s), wt s u * c u + g := by
  refine (sum_le_sum fun u k => mul_le_mul_of_nonneg_left (h u (mem_range.1 k)) (wt_pos (mem_range.1 k)).le).trans ?_
  --> ⊢ ∑ i ∈ range (states s), wt s i * (c i + g) ≤ ∑ u ∈ range (states s), wt s u * c u + g
  simp [mul_add, sum_add_distrib, ← sum_mul, sum_wt hs]

theorem av_mean (n : ℕ) (f : List (Fin 14) → Vec 0 → ℝ) : av pa n (fun w => mean s (f w)) = mean s fun v => av pa n (f · v) := by
  simp only [mean, av_sum, av_mul]

theorem drift_eq (l : Vec 0) : drift l = ∑ f ∈ edges 0, flow 0 f * (log (l ⬝ᵥ ev 0 f.1 f.2) - log (l ⬝ᵥ cv 0 (goto 0 f.1 f.2))) := by
  simp only [drift, mean, mul_sub, sum_sub_distrib, ← dotProduct_mulVec]
  --> ⊢ ∑ x ∈ range (states 0), wt 0 x * ∑ x_1, pa x_1 * log (l ⬝ᵥ cones.M x_1 *ᵥ cv 0 x) - ∑ x ∈ range (states 0), wt 0 x * log (l ⬝ᵥ cv 0 x) = ∑ x ∈ edges 0, flow 0 x * log (l ⬝ᵥ ev 0 x.1 x.2) - ∑ x ∈ edges 0, flow 0 x * log (l ⬝ᵥ cv 0 (goto 0 x.1 x.2))
  rw [← sum_into three_pos fun e u => flow 0 e * log (l ⬝ᵥ cv 0 u)]
  --> ⊢ … = … - ∑ v ∈ range (states 0), ∑ e ∈ into 0 v, flow 0 e * log (l ⬝ᵥ cv 0 v)
  exact congrArg₂ _ (sum_edges two_pos _ fun f => log (l ⬝ᵥ ev 0 f.1 f.2)).symm
    (sum_congr rfl fun u h => by rw [← sum_mul, balance (mem_range.1 h)])

theorem right_inside (hv : v < states 0) : Inside cones.dual (cmargin 0 v) (cv 0 v) :=
  have h (c) := cv_inside (c := c) three_pos hv (.inl rfl)
  ⟨(h 0).1, fun e he c => (h c).2 e he⟩

theorem right_near (h : v < states 0 ∧ b < 14) (c : Fin NC) :
    Near (cones.cone c).dual (ratio 0 v b c) (zoom 0 v b • ev 0 v b) (cv 0 (goto 0 v b)) := edge_near three_pos h (.inl rfl)

theorem left_has (hv : v < states s) (hs : s = 1 ∨ s = 2 := by omega) : (cones.cone (cx s v)).has (cv s v) := by
  rcases hs with rfl | rfl <;> exact (cv_inside (by simp) hv (.inr rfl)).has

theorem offset_pos (hs : s < 3) (hv : v ∈ range (states s)) : 0 < offset s v := (centroid hs (mem_range.1 hv) (.inr rfl)).pos

def linear (s v : ℕ) : ℝ := (offset s v + ∑ e ∈ into s v, flow s e * (ratio s e.1 e.2 0 - 1) ^ 2) * offsets 0 + offset s v * SPREAD

theorem spread_le (s c : ℕ) : ∑ e ∈ edges s, flow s e * (ratio s e.1 e.2 c - 1) ^ 2 * span s (goto s e.1 e.2) ≤ spread s c := by
  refine (sum_product ..).trans_le (sum_le_sum fun u hu => sum_le_sum fun a _ => mul_le_mul_of_nonneg_right ?_ ?_)
  --> u : ℕ;  hu : u ∈ range (states (min s 1));  a : ℕ;  x✝ : a ∈ range (letters s)
  --> ⊢ flow s (u, a) * (ratio s (u, a).1 (u, a).2 c - 1) ^ 2 ≤ (1 + 1e-18) * mass (min s 1) u * Numerics.prob s a * (ratio s u a c - 1) ^ 2
  · exact mul_le_mul_of_nonneg_right (mul_le_mul_of_nonneg_right (wt_mem (mem_range.1 hu)).2 (odds_pos ..).le) (sq_nonneg _)
  --> u : ℕ;  hu : u ∈ range (states (min s 1));  a : ℕ;  x✝ : a ∈ range (letters s)
  --> ⊢ 0 ≤ span s (goto s (u, a).1 (u, a).2)
  · exact ite_nonneg ((fact% reach) _ (cx ..).2).1.le zero_le_one

theorem le_spread (c : Fin NC) : ∑ e ∈ edges 0, flow 0 e * (ratio 0 e.1 e.2 c - 1) ^ 2 ≤ SPREAD := by
  simpa [span] using (spread_le 0 c).trans ((fact% spread) c c.2)

omit [Fact Facts] in
theorem offsets_eq : ∑ v ∈ range (states 0), offset 0 v = offsets 0 := by simp [offsets, span]

section
variable (hs : s = 1 ∨ s = 2)
include hs

theorem left_near (h : u < states (min s 1) ∧ a < letters s) :
    Near (cones.cone (cx s (goto s u a))) (ratio s u a 0) (zoom s u a • ev s u a) (cv s (goto s u a)) := by
  simpa only [coneOf, ratio, if_neg (show s ≠ 0 by omega)] using edge_near (by omega) h (.inr rfl)

theorem core_pos (hu : u < states s) (hv : v < states 0) (w) : 0 < cv s u ᵥ* cones.word w ⬝ᵥ cv 0 v :=
  Cones.dot_pos (left_has hu) (cv_ne (by omega) hu) (right_inside hv) w

theorem linear_le {h : ℕ → ℝ} (hh : ∀ v, h v ≤ span s v) : ∑ v ∈ range (states s), linear s v * h v ≤ linears s := by
  have a : 0 ≤ offsets 0 := offsets_eq ▸ sum_nonneg fun v h => (offset_pos three_pos h).le
  have b : 0 ≤ SPREAD := (sum_nonneg fun e h => mul_nonneg (flow_nonneg (mem_edges.1 h).1) (sq_nonneg _)).trans (le_spread 0)
  refine (sum_le_sum fun v hv => mul_le_mul_of_nonneg_left (hh v) ?_).trans ?_
  --> v : ℕ;  hv : v ∈ range (states s)  ⊢ 0 ≤ linear s v
  · have := (offset_pos (by omega) hv).le
    --> this : 0 ≤ offset s v
    exact add_nonneg (mul_nonneg (add_nonneg this
      (sum_nonneg fun e h => mul_nonneg (flow_nonneg (mem_into.1 h).1.1) (sq_nonneg _))) a) (mul_nonneg this b)
  --> ⊢ ∑ i ∈ range (states s), linear s i * span s i ≤ linears s
  grw [linears, ← spread_le, ← sum_into (by omega) fun e v => flow s e * (ratio s e.1 e.2 0 - 1) ^ 2 * span s v, offsets.eq_1 s]
  --> ⊢ … ≤ offsets 0 * (∑ v ∈ range (states s), offset s v * span s v + ∑ v ∈ range (states s), ∑ e ∈ into s v, flow s e * (ratio s e.1 e.2 0 - 1) ^ 2 * span s v) + SPREAD * ∑ v ∈ range (states s), offset s v * span s v
  simp only [← sum_mul, mul_sum, ← sum_add_distrib, linear]
  --> ⊢ ∑ i ∈ range (states s), ((offset s i + ∑ e ∈ into s i, …) * offsets 0 + offset s i * SPREAD) * span s i ≤ ∑ x ∈ range (states s), (offsets 0 * (offset s x * span s x + (∑ e ∈ into s x, flow s e * (ratio s e.1 e.2 0 - 1) ^ 2) * span s x) + SPREAD * (offset s x * span s x))
  exact sum_le_sum fun _ _ => le_of_eq (by ring)

theorem cluster_le (hu : u < states s) (w) : wt s u * drift (cv s u ᵥ* cones.word w) ≤
    ∑ e ∈ into s u, flow s e * (drift (ev s e.1 e.2 ᵥ* cones.word w) + excess s e.1 e.2 w) + linear s u * cones.decay (cx s u) w := by
  have k := cones.mixes (cx s u) w
  --> k : Mixes (cones.cone (cx s u)) (cones.cone (List.foldl cones.nx (cx s u) w)).dual (cones.decay (cx s u) w) (cones.word w)
  generalize w.foldl _ _ = c at k
  --> c : Fin NC
  --> k : Mixes (cones.cone (cx s u)) (cones.cone c).dual (cones.decay (cx s u) w) (cones.word w)
  have := sum_nonneg fun v hv => k.cluster (core_pos hs hu (mem_range.1 hv) w) (m := fun e => ratio s e.1 e.2 0) (n := fun e => ratio 0 e.1 e.2 c)
    (fun e h => ⟨flow_nonneg (mem_into.1 h).1.1, (mem_into.1 h).2 ▸ left_near hs (mem_into.1 h).1⟩)
    (fun e h => ⟨flow_nonneg (mem_into.1 h).1.1, (mem_into.1 h).2 ▸ right_near (mem_into.1 h).1 c⟩)
    (ite_cond_eq_false _ (cones.cone _) (eq_false (show s ≠ 0 by omega)) ▸ coneOf.eq_1 .. ▸ centroid (by omega) hu (.inr rfl)) (centroid three_pos (mem_range.1 hv) (.inl rfl))
  simp only [sum_add_distrib, ← mul_sum, offsets_eq] at this
  simp only [sum_comm (s := range (states 0)) (t := into s u), sum_into three_pos] at this
  have _ := k.1
  --> x✝ : 0 < cones.decay (cx s u) w
  have _ := offset_pos (by omega) (mem_range.2 hu)
  --> x✝ : 0 < offset s u
  grw [le_spread, mul_comm (cones.decay ..)] at this
  rw [← sub_nonneg, add_sub_right_comm, ← balance hu, sum_mul, ← sum_sub_distrib]
  --> ⊢ 0 ≤ ∑ x ∈ into s u, (flow s x * (drift (ev s x.1 x.2 ᵥ* cones.word w) + excess s x.1 x.2 w) - flow s x * drift (cv s u ᵥ* cones.word w)) + linear s u * cones.decay (cx s u) w
  refine this.trans_eq (congrArg (· + _) (sum_congr rfl fun e h => ?_))
  --> e : ℕ × ℕ;  h : e ∈ into s u  ⊢ (long)
  obtain ⟨he, rfl⟩ := mem_into.1 h
  --> he : e.1 < states (min s 1) ∧ e.2 < letters s;  hu : goto s e.1 e.2 < states s
  --> k : Mixes (cones.cone (cx s (goto s e.1 e.2))) (cones.cone c).dual (cones.decay (cx s (goto s e.1 e.2)) w) (cones.word w)
  --> x✝¹ : 0 < cones.decay (cx s (goto s e.1 e.2)) w;  x✝ : 0 < offset s (goto s e.1 e.2)
  --> h : e ∈ into s (goto s e.1 e.2)  ⊢ (long)
  simp only [drift_eq, excess, ← sum_add_distrib, mul_sum, ← sum_sub_distrib]
  refine sum_congr rfl fun f hf => ?_
  --> f : ℕ × ℕ;  hf : f ∈ edges 0  ⊢ (long)
  rw [mem_edges] at hf
  --> hf : f.1 < states (min 0 1) ∧ f.2 < letters 0  ⊢ (long)
  obtain ⟨a, b, c⟩ := k.pos (core_pos hs hu (goto_lt three_pos hf) w) (left_near hs he) (right_near hf c)
  --> k : Mixes … (cones.cone c✝).dual … (cones.word w)
  --> a : 0 < (zoom s e.1 e.2 • ev s e.1 e.2) ᵥ* cones.word w ⬝ᵥ cv 0 (goto 0 f.1 f.2)
  --> b : 0 < cv s (goto s e.1 e.2) ᵥ* cones.word w ⬝ᵥ zoom 0 f.1 f.2 • ev 0 f.1 f.2
  --> c : 0 < (zoom s e.1 e.2 • ev s e.1 e.2) ᵥ* cones.word w ⬝ᵥ zoom 0 f.1 f.2 • ev 0 f.1 f.2  ⊢ (long)
  have := And.intro a.ne' (And.intro b.ne' c.ne')
  --> this : (zoom s e.1 e.2 • ev s e.1 e.2) ᵥ* cones.word w ⬝ᵥ cv 0 (goto 0 f.1 f.2) ≠ 0 ∧ cv s (goto s e.1 e.2) ᵥ* cones.word w ⬝ᵥ zoom 0 f.1 f.2 • ev 0 f.1 f.2 ≠ 0 ∧ (zoom s e.1 e.2 • ev s e.1 e.2) ᵥ* cones.word w ⬝ᵥ zoom 0 f.1 f.2 • ev 0 f.1 f.2 ≠ 0
  --> ⊢ (long)
  simp only [logRatio, remainder, smul_vecMul, smul_dotProduct, dotProduct_smul, smul_eq_mul, mul_ne_zero_iff] at this ⊢
  --> this : (zoom s e.1 e.2 ≠ 0 ∧ ev s e.1 e.2 ᵥ* cones.word w ⬝ᵥ cv 0 (goto 0 f.1 f.2) ≠ 0) ∧ (zoom 0 f.1 f.2 ≠ 0 ∧ … ⬝ᵥ ev 0 f.1 f.2 ≠ 0) ∧ zoom 0 f.1 f.2 ≠ 0 ∧ zoom s e.1 e.2 ≠ 0 ∧ ev s e.1 e.2 ᵥ* cones.word w ⬝ᵥ ev 0 f.1 f.2 ≠ 0
  --> ⊢ (long)
  simp only [log_mul, Ne, mul_eq_zero, this, or_self, not_false_eq_true]
  ring

theorem merge_le (w) : mean s (fun l => drift (l ᵥ* cones.word w)) ≤ ∑ e ∈ edges s, flow s e * drift (ev s e.1 e.2 ᵥ* cones.word w) +
    ∑ e ∈ edges s, flow s e * excess s e.1 e.2 w + ∑ v ∈ range (states s), linear s v * cones.decay (cx s v) w := by
  refine (sum_le_sum fun u hu => cluster_le hs (mem_range.1 hu) w).trans_eq ?_
  --> ⊢ ∑ i ∈ range (states s), (∑ e ∈ into s i, flow s e * (… + excess s e.1 e.2 w) + linear s i * cones.decay (cx s i) w) = ∑ e ∈ edges s, flow s e * drift (ev s e.1 e.2 ᵥ* cones.word w) + … + …
  simp only [mul_add, sum_add_distrib, sum_into (show s < 3 by omega)]

end

theorem shave_le (hs : s < 3) {f : Vec 0 → ℝ} {x : ℕ → ℝ} (h : ∀ u < states s, x u ≤ f (cv s u)) :
    ∑ u ∈ range (states s), mass s u * shave (x u) ≤ mean s f := by
  refine sum_le_sum fun u k => le_trans ?_ (mul_le_mul_of_nonneg_left (h u (mem_range.1 k)) (wt_pos (mem_range.1 k)).le)
  --> u : ℕ;  k : u ∈ range (states s)  ⊢ mass s u * shave (x u) ≤ wt s u * x u
  obtain ⟨a, b⟩ := wt_mem (mem_range.1 k)
  --> a : mass s u ≤ wt s u;  b : wt s u ≤ (1 + 1e-18) * mass s u
  unfold shave
  --> ⊢ mass s u * (x u - 1e-18 * |x u|) ≤ wt s u * x u
  nlinarith only [a, b, abs_nonneg (x u), neg_abs_le (x u)]

theorem noise_spec {p : ℝ} {x : Vec 0} (s : ℕ) (h : |p - seen 0 (view (child (2 * s) u a) 1) ⬝ᵥ x| ≤ 450) (hx : nrm x ≤ 2147483648) :
    |p - act s a *ᵥ cv (2 * s) u ⬝ᵥ x / scale (child (2 * s) u a)| ≤ noise s u a := by
  have k := (abs_dot_le _ x).trans (mul_le_mul_of_nonneg (kerr_spec s u a) hx (semi_nonneg ..) (by simp))
  --> k : |(act s a *ᵥ cv (2 * s) u - scale (child (2 * s) u a) • seen 0 (view (child (2 * s) u a) 1)) ⬝ᵥ x| ≤ kerr s a u * 2147483648
  have := scale_pos (child (2 * s) u a)
  --> this : 0 < scale (child (2 * s) u a)
  grw [noise, mul_comm _ (kerr ..), ← k, ← h, ← abs_of_pos this, ← abs_div, ← abs_sub, abs_of_pos this]
  --> ⊢ … ≤ |p - seen 0 (view (child (2 * s) u a) 1) ⬝ᵥ x - (act s a *ᵥ cv (2 * s) u - scale (child (2 * s) u a) • seen 0 (view (child (2 * s) u a) 1)) ⬝ᵥ x / scale (child (2 * s) u a)|
  simp [sub_div, this.ne']

theorem principal_le : principal ≤ mean 2 drift := by
  refine shave_le (by simp) fun v hv => shave_le three_pos fun u hu => ?_
  --> v : ℕ;  hv : v < states 2;  u : ℕ;  hu : u < states 0
  --> ⊢ (fun r c => ∑ a ∈ range 14, odds a * log (max ((↑(fine 0 ((fun a => view (child 2 v a) 1) a) r) - (fun a => 9223372174293729280 + noise 1 v a) a) * (fun a => scale (child 2 v a)) a * c) tiny) - log ((↑(fine 0 (view (centre 2 v) 1) r) - 9223372174293728830) * scale (centre 2 v) * c)) (view (centre 0 u) 1) (scale (centre 0 u)) ≤ ∑ a, pa a * log (cv 2 v ᵥ* cones.M a ⬝ᵥ cv 0 u) - log (cv 2 v ⬝ᵥ cv 0 u)
  have := eps_pos
  --> this : 0 < eps0
  have s0 := scale_pos (centre 0 u)
  --> s0 : 0 < scale (centre 0 u)
  have e0 := cv_eq three_pos hu
  --> e0 : scale (centre 0 u) • seen 0 (view (centre 0 u) 1) = cv 0 u
  refine sub_le_sub ((sum_range _).trans_le (sum_le_sum fun a _ => mul_le_mul_of_nonneg_left
    (log_le_log (lt_max_of_lt_right (by unfold tiny; positivity)) (max_le ?_ ?_)) (pa_mem.1 a)))
    (log_le_log (by simpa using core_pos (.inr rfl) hv hu []) ?_)
  --> a : Fin 14;  x✝ : a ∈ univ
  --> ⊢ (↑(fine 0 ((fun a => view (child 2 v a) 1) ↑a) (view (centre 0 u) 1)) - … ↑a) * (fun a => scale (child 2 v a)) ↑a * scale (centre 0 u) ≤ cv 2 v ᵥ* cones.M a ⬝ᵥ cv 0 u
  · have := scale_pos (child 2 v a)
    --> this : 0 < scale (child 2 v ↑a)
    have h := sub_le_comm.1 (le_of_abs_le (noise_spec (u := v) (a := a) 1 (fine_spec ..) (nrm_seen (view (centre 0 u) 1))))
    --> h : ↑(fine 0 (view (child (2 * 1) v ↑a) 1) (view (centre 0 u) 1)) - 9223372174293729280 - noise 1 v ↑a ≤ act 1 ↑a *ᵥ cv (2 * 1) v ⬝ᵥ seen 0 (view (centre 0 u) 1) / scale (child (2 * 1) v ↑a)
    rw [le_div_iff₀ this, act_one] at h
    --> h : (… - noise 1 v ↑a) * scale (child 2 v ↑a) ≤ cv (2 * 1) v ᵥ* cones.M a ⬝ᵥ seen 0 (view (centre 0 u) 1)
    grw [← e0, dotProduct_smul, smul_eq_mul, ← h]
    --> ⊢ … ≤ scale (centre 0 u) * ((↑(fine 0 (view (child (2 * 1) v ↑a) 1) (view (centre 0 u) 1)) - 9223372174293729280 - noise 1 v ↑a) * scale (child 2 v ↑a))
    exact le_of_eq (by ring)
  --> a : Fin 14;  x✝ : a ∈ univ  ⊢ tiny ≤ cv 2 v ᵥ* cones.M a ⬝ᵥ cv 0 u
  · grw [← dotProduct_mulVec, ← Cones.le_dot (left_has hv) (right_inside hu).has a, show cones.ε = eps0 from rfl,
      ← le_cv three_pos hu, ← le_cv (by simp) hv]
    --> ⊢ tiny ≤ eps0 * 1e-2 * 1e-2
    rfl
  --> ⊢ cv 2 v ⬝ᵥ cv 0 u ≤ (↑(fine 0 (view (centre 2 v) 1) (view (centre 0 u) 1)) - 9223372174293728830) * scale (centre 2 v) * scale (centre 0 u)
  · have := scale_pos (centre 2 v)
    --> this : 0 < scale (centre 2 v)
    grw [← e0, ← cv_eq (by simp) hv, dotProduct_smul, smul_dotProduct, smul_eq_mul, smul_eq_mul,
      sub_le_iff_le_add.1 (abs_sub_le_iff.1 (fine_spec ..)).2]
    --> ⊢ scale (centre 0 u) * (scale (centre 2 v) * (450 + (… - 9223372174293729280))) ≤ (↑(fine 0 (view (centre 2 v) 1) (view (centre 0 u) 1)) - 9223372174293728830) * scale (centre 2 v) * scale (centre 0 u)
    exact le_of_eq (by ring)

theorem engine {R γ : ℝ} (hR : ∀ n, ∑ e ∈ edges 2, flow 2 e * excess 2 e.1 e.2 [] + ∑ e ∈ edges 1, flow 1 e * upto pa (100 + n) (excess 1 e.1 e.2) ≤ R)
    (hγ : ∀ c x, (cones.cone c).has x → x ≠ 0 → ∃ B, ∀ n, av pa n (fun w => log (nrm (x ᵥ* cones.word w))) ≤ B + n * γ) :
    principal - linears 1 - linears 2 - R ≤ γ := by
  let S (w) := mean 1 fun l => drift (l ᵥ* cones.word w)
  have e1 (w) : ∑ e ∈ edges 1, flow 1 e * drift (ev 1 e.1 e.2 ᵥ* cones.word w) = ∑ a, pa a * S (a :: w) := by
    refine (sum_edges one_lt_two ..).trans ?_
    --> ⊢ ∑ u ∈ range (states 1), wt (min 1 1) u * ∑ a, pa a * drift (ev 1 (u, ↑a).1 (u, ↑a).2 ᵥ* cones.word w) = ∑ a, pa a * S (a :: w)
    simp only [S, mean, mul_sum, mul_left_comm (pa _), ev, act_one, vecMul_vecMul]
    --> ⊢ ∑ x ∈ range (states 1), ∑ i, wt (min 1 1) x * (pa i * drift (cv (min 1 1) x ᵥ* (cones.M i * cones.word w))) = ∑ x, ∑ x_1 ∈ range (states 1), wt 1 x_1 * (pa x * drift (cv 1 x_1 ᵥ* cones.word (x :: w)))
    exact sum_comm
  have e2 : ∑ e ∈ edges 2, flow 2 e * drift (ev 2 e.1 e.2 ᵥ* cones.word []) = S [] := by
    simp [edges, letters, flow, Numerics.prob, ev, act, code, moves, S, mean]
  have h1 (n) : principal - linears 1 - linears 2 - R ≤ av pa (100 + n) S := by
    have c := hR n
    --> c : ∑ e ∈ edges 2, flow 2 e * excess 2 e.1 e.2 [] + ∑ e ∈ edges 1, flow 1 e * upto pa (100 + n) (excess 1 e.1 e.2) ≤ R
    generalize 100 + n = n at c
    --> c : ∑ e ∈ edges 2, flow 2 e * excess 2 e.1 e.2 [] + ∑ e ∈ edges 1, flow 1 e * upto pa n (excess 1 e.1 e.2) ≤ R
    --> ⊢ principal - linears 1 - linears 2 - R ≤ av pa n S
    have a := sum_le_sum (s := range n) fun m _ => av_mono (f := S) pa_mem m (merge_le (.inl rfl))
    --> a : ∑ i ∈ range n, av pa i S ≤ ∑ i ∈ range n, av pa i fun w => ∑ e ∈ edges 1, flow 1 e * drift (ev 1 e.1 e.2 ᵥ* cones.word w) + ∑ e ∈ edges 1, flow 1 e * excess 1 e.1 e.2 w + ∑ v ∈ range (states 1), linear 1 v * cones.decay (cx 1 v) w
    have b := linear_le (.inl rfl) fun v => reach_spec n (cx 1 v)
    --> b : ∑ v ∈ range (states 1), linear 1 v * upto pa n (cones.decay (cx 1 v)) ≤ linears 1
    have d : _ = _ - S [] := sum_range_sub (av pa · S) n
    --> d : ∑ i ∈ range n, (av pa (i + 1) S - av pa i S) = av pa n S - S []
    have e := merge_le (.inr rfl) []
    --> e : (mean 2 fun l => drift (l ᵥ* cones.word [])) ≤ ∑ e ∈ edges 2, flow 2 e * drift (ev 2 e.1 e.2 ᵥ* cones.word []) + ∑ e ∈ edges 2, flow 2 e * excess 2 e.1 e.2 [] + ∑ v ∈ range (states 2), linear 2 v * cones.decay (cx 2 v) []
    grw [e2, linear_le (h := fun v => cones.decay (cx 2 v) []) (.inr rfl) fun _ => le_rfl] at e
    --> e : … ≤ S [] + … + linears 2
    simp only [e1, upto, av_add, av_cons, Cones.word_nil, vecMul_one] at a b c e
    --> c : … + ∑ e ∈ edges 1, flow 1 e * ∑ m ∈ range n, av pa m (excess 1 e.1 e.2) ≤ R
    --> b : ∑ v ∈ range (states 1), linear 1 v * ∑ m ∈ range n, av pa m (cones.decay (cx 1 v)) ≤ linears 1
    --> a : ∑ i ∈ range n, av pa i S ≤ ∑ x ∈ range n, ((av pa (x + 1) S + av pa x fun w => …) + av pa x fun w => …)
    --> e : (mean 2 fun l => drift l) ≤ S [] + ∑ e ∈ edges 2, flow 2 e * excess 2 e.1 e.2 [] + linears 2
    simp only [av_mul, av_sum, sum_add_distrib, sum_sub_distrib, ← mul_sum, sum_comm (s := range n)] at a d
    --> a : ∑ i ∈ range n, av pa i S ≤ ∑ x ∈ range n, av pa (x + 1) S + ∑ x ∈ edges 1, flow 1 x * ∑ i ∈ range n, av pa i (excess 1 x.1 x.2) + ∑ x ∈ range (states 1), linear 1 x * ∑ i ∈ range n, av pa i (cones.decay (cx 1 x))
    --> d : ∑ x ∈ range n, av pa (x + 1) S - ∑ x ∈ range n, av pa x S = av pa n S - S []
    linarith only [a, b, c, d, e, principal_le]
  generalize principal - _ - _ - R = g at h1
  --> g : ℝ;  h1 : ∀ (n : ℕ), g ≤ av pa (100 + n) S  ⊢ g ≤ γ
  let Ψ (w) := mean 1 fun l => mean 0 fun r => log (l ᵥ* cones.word w ⬝ᵥ r)
  have h2 (n : ℕ) : av pa 100 Ψ + n * g ≤ av pa (100 + n) Ψ := by
    have e : S = fun w => ∑ a, pa a * Ψ (w ++ [a]) - Ψ w := by simp [Ψ, S, drift, mean_lin]
    simp only [e, av_sub, av_snoc] at h1
    --> h1 : ∀ (n : ℕ), g ≤ av pa (100 + n + 1) Ψ - av pa (100 + n) Ψ
    induction n with
    --> ⊢ av pa 100 Ψ + ↑0 * g ≤ av pa (100 + 0) Ψ
    | zero => simp
    --> ih : av pa 100 Ψ + ↑n * g ≤ av pa (100 + n) Ψ  ⊢ av pa 100 Ψ + ↑(n + 1) * g ≤ av pa (100 + (n + 1)) Ψ
    | succ n ih => rw [← add_assoc]; push_cast; /-> ⊢ av pa 100 Ψ + (↑n + 1) * g ≤ av pa (100 + n + 1) Ψ -/ linarith only [h1 n, ih]
  choose! B hB using fun u (h : u < states 1) => hγ _ _ (left_has h) (cv_ne (by simp) h)
  --> B : ℕ → ℝ
  --> hB : ∀ u < states 1, ∀ (n : ℕ), (av pa n fun w => log (nrm (cv 1 u ᵥ* cones.word w))) ≤ B u + ↑n * γ
  obtain ⟨B, h3⟩ : ∃ B, ∀ n : ℕ, av pa n Ψ ≤ B + n * γ := by
    simp only [Ψ, av_mean]
    --> ⊢ ∃ B, ∀ (n : ℕ), (mean 1 fun v => mean 0 fun v_1 => av pa n fun x => log (v ᵥ* cones.word x ⬝ᵥ v_1)) ≤ B + ↑n * γ
    refine ⟨_, fun n => mean_le one_lt_two fun u hu => mean_le two_pos (c := fun v => B u + log (nrm (cv 0 v))) fun v hv => ?_⟩
    --> n u : ℕ;  hu : u < states 1;  v : ℕ;  hv : v < states 0
    --> ⊢ (av pa n fun x => log (cv 1 u ᵥ* cones.word x ⬝ᵥ cv 0 v)) ≤ B u + log (nrm (cv 0 v)) + ↑n * γ
    grw [add_right_comm, ← hB u hu n, ← av_const pa_mem n (log (nrm (cv 0 v))), ← av_add]
    --> ⊢ … ≤ av pa n fun w => log (nrm (cv 1 u ᵥ* cones.word w)) + log (nrm (cv 0 v))
    refine av_mono pa_mem n fun w => ?_
    --> w : List (Fin 14)
    --> ⊢ log (cv 1 u ᵥ* cones.word w ⬝ᵥ cv 0 v) ≤ log (nrm (cv 1 u ᵥ* cones.word w)) + log (nrm (cv 0 v))
    have a := core_pos (.inl rfl) hu hv w
    --> a : 0 < cv 1 u ᵥ* cones.word w ⬝ᵥ cv 0 v
    have b := mul_ne_zero_iff.1 (a.trans_le (dot_le ..)).ne'
    --> b : nrm (cv 1 u ᵥ* cones.word w) ≠ 0 ∧ nrm (cv 0 v) ≠ 0
    exact (log_le_log a (dot_le ..)).trans_eq (log_mul b.1 b.2)
  by_contra! h
  --> h : γ < g  ⊢ False
  obtain ⟨n, hn⟩ := exists_lt_nsmul (sub_pos.2 h) (B + 100 * γ - av pa 100 Ψ)
  --> n : ℕ;  hn : B + 100 * γ - av pa 100 Ψ < n • (g - γ)
  have := (h2 n).trans (h3 _)
  --> this : av pa 100 Ψ + ↑n * g ≤ B + ↑(100 + n) * γ
  push_cast [nsmul_eq_mul] at hn this
  --> hn : B + 100 * γ - av pa 100 Ψ < ↑n * (g - γ);  this : av pa 100 Ψ + ↑n * g ≤ B + (100 + ↑n) * γ
  linarith only [hn, this]

end RD

end
end

section -- Lo.Payoff


/-! A remainder is bounded from approximations of its four products. -/
noncomputable section
set_option maxHeartbeats 200000
namespace RD
open Finset Numerics Matrix Real

theorem damage_spec {a b c d k x y e f : ℝ} (hk : |log (c * d / (a * b)) - log k| ≤ e) (hx : |log (a / d) - log x| ≤ f)
    (hy : |log (b / d) - log y| ≤ f) (_ : 0 < a) (_ : 0 < b) (_ : 0 < c) (_ : 0 < d) (k0 : 0 < k) (x0 : 0 < x) (y0 : 0 < y) :
    quartic d a b c ≤ damage k x y e f := by
  have key {u v e : ℝ} (h : |log u - log v| ≤ e) (hu : 0 < u) (hv : 0 < v) : |u - 1 - (v - 1)| ≤ v * (exp e - 1) := by
    rw [← log_div hu.ne' hv.ne', abs_le, log_le_iff_le_exp (by positivity)] at h
    --> h : -e ≤ log (u / v) ∧ u / v ≤ rexp e
    exact abs_cancel (X := u / v - 1) (Y := exp e - 1) (abs_le.2
      ⟨by linarith only [h, log_le_sub_one_of_pos (div_pos hu hv), add_one_le_exp e], by linarith only [h]⟩)
      v⁻¹ (le_of_eq (by field)) (hx := by field)
  have mul {a b x y e f : ℝ} (h : |a - x| ≤ e) (k : |b - y| ≤ f) : |a * b - x * y| ≤ e * f + |x| * f + e * |y| :=
    le_of_eq_of_le (congrArg abs (by ring)) (norm_add_le_of_le (E := ℝ)
      (norm_add_le_of_le (norm_mul_le_of_le h k) (norm_mul_le_of_le (le_refl |x|) k)) (norm_mul_le_of_le h (le_refl |y|)))
  have K0 : 0 < c * d / (a * b) := by positivity
  unfold quartic
  --> ⊢ (c * d / (a * b) - 1) * (1 - (a / d - 1) * (b / d - 1)) - log (c * d / (a * b)) ≤ damage k x y e f
  generalize c * d / (a * b) = K at *
  --> K : ℝ;  hk : |log K - log k| ≤ e;  K0 : 0 < K
  --> ⊢ (K - 1) * (1 - (a / d - 1) * (b / d - 1)) - log K ≤ damage k x y e f
  have h1 := key hk K0 k0
  --> h1 : |K - 1 - (k - 1)| ≤ k * (rexp e - 1)
  have h2 := neg_le_of_abs_le (mul (mul h1 (key hx (by positivity) x0)) (key hy (by positivity) y0))
  --> h2 : -((k * (rexp e - 1) * (x * (rexp f - 1)) + |k - 1| * (x * (rexp f - 1)) + k * (rexp e - 1) * |x - 1|) * (y * (rexp f - 1)) + |(k - 1) * (x - 1)| * (y * (rexp f - 1)) + (k * (rexp e - 1) * (x * (rexp f - 1)) + |k - 1| * (x * (rexp f - 1)) + k * (rexp e - 1) * |x - 1|) * |y - 1|) ≤ (K - 1) * (a / d - 1) * (b / d - 1) - (k - 1) * (x - 1) * (y - 1)
  have h3 := le_of_abs_le (norm_mul_le_of_le (α := ℝ) (sub_le_iff_le_add.1 ((abs_sub_abs_le_abs_sub ..).trans h1)) hk)
  --> h3 : (K - 1) * (log K - log k) ≤ (k * (rexp e - 1) + |k - 1|) * e
  have h4 := log_le_sub_one_of_pos (div_pos k0 K0)
  --> h4 : log (k / K) ≤ k / K - 1
  rw [log_div k0.ne' K0.ne', div_sub_one K0.ne', le_div_iff₀ K0] at h4
  --> h4 : (log k - log K) * K ≤ k - K
  simp only [damage, abs_mul] at h2 ⊢
  --> h2 : -(… + |k - 1| * |x - 1| * (y * (rexp f - 1)) + …) ≤ …
  --> ⊢ … ≤ (k - 1) * (1 - (x - 1) * (y - 1)) - log k + (|k - 1| + k * (rexp e - 1)) * e + (|k - 1| + k * (rexp e - 1)) * (|x - 1| + x * (rexp f - 1)) * (|y - 1| + y * (rexp f - 1)) - |k - 1| * |x - 1| * |y - 1|
  linarith only [h2, h3, h4]

theorem log_noise {p q n m : ℝ} (h : |p - q| ≤ n) (hn : 8 * n < m) (hm : m ≤ p) : 0 < p ∧ 0 < q ∧ |log p - log q| ≤ 2 * n / m := by
  have := abs_le.1 h
  --> this : -n ≤ p - q ∧ p - q ≤ n
  obtain ⟨p0, q0, m0, n0⟩ : 0 < p ∧ 0 < q ∧ 0 < m ∧ 0 ≤ n := by and_intros <;> linarith
  refine ⟨p0, q0, abs_sub_le_iff.2 ⟨?_, ?_⟩⟩ <;> rw [← log_div (by positivity) (by positivity)] <;>
    refine (log_le_sub_one_of_pos (by positivity)).trans ?_ <;> field_simp <;> nlinarith

variable [Fact Facts] {c : Fin NC}

theorem near_logs {e m : ℝ} {x x' y r : Vec 0} (h : Near (cones.cone c) e x' x) (hy : Near (cones.cone c).dual m y r) (h0 : 0 < x' ⬝ᵥ r) :
    (0 < x ⬝ᵥ r ∧ |log (x ⬝ᵥ r) - log (x' ⬝ᵥ r)| ≤ e - 1) ∧ (0 < x ⬝ᵥ y ∧ |log (x ⬝ᵥ y) - log (x' ⬝ᵥ y)| ≤ e - 1) ∧
      |logRatio x' x r y| ≤ (e - 1) * (m - 1) := by
  have k := cones.mixes c []
  --> k : Mixes (cones.cone c) (cones.cone (List.foldl cones.nx c [])).dual (cones.decay c []) (cones.word [])
  rw [← vecMul_one x'] at h0
  --> h0 : 0 < x' ᵥ* 1 ⬝ᵥ r
  simpa using And.intro (k.left h.symm hy.has h0)
    (And.intro (k.left h.symm hy.symm.has (k.pos h0 h.symm hy).2.1) (k.abs_logRatio_le h0 h.symm hy))

theorem payoff_spec {v b : ℕ} (hv : v < states 0 ∧ b < 14) {om α β m n lr xr ly xy : ℝ} {l x l' x' : Vec 0} (h0 : 0 ≤ om)
    (hl : Near (cones.cone c) m (α • l') l) (hx : Near (cones.cone c) n (β • x') x) (_ : 0 < α) (_ : 0 < β)
    (nl : nrm l' ≤ 2147483648) (nx : nrm x' ≤ 2147483648)
    (h1 : |lr - l' ⬝ᵥ seen 0 (view (centre 0 (goto 0 v b)) 1)| ≤ 450) (h2 : |xr - x' ⬝ᵥ seen 0 (view (centre 0 (goto 0 v b)) 1)| ≤ 450)
    (h3 : |ly - l' ⬝ᵥ seen 0 (view (child 0 v b) 1)| ≤ 450) (h4 : |xy - x' ⬝ᵥ seen 0 (view (child 0 v b) 1)| ≤ 450) :
    payoff om c v b (β / α) (n - 1 + (m - 1)) lr xr ly xy ≤ max 0 (1 - 1e-17 - om * Quartic l x (cv 0 (goto 0 v b)) (zoom 0 v b • ev 0 v b)) := by
  rw [dotProduct_comm] at h3 h4
  --> h3 : |ly - seen 0 (view (child 0 v b) 1) ⬝ᵥ l'| ≤ 450
  --> h4 : |xy - seen 0 (view (child 0 v b) 1) ⬝ᵥ x'| ≤ 450
  have n0 : 450 ≤ noise 0 v b := le_add_of_nonneg_right
    (div_nonneg (mul_nonneg (by simp) ((semi_nonneg ..).trans (kerr_spec ..))) (scale_pos _).le)
  rw [body% payoff]
  --> ⊢ (have m_1 := min (min lr xr) (min ly xy); have n_1 := 8 * noise 0 v b; if n_1 < m_1 then max 0 (1 - 1e-17 - om * damage (xy * lr / (xr * ly)) (β / α * xr / lr) (zoom 0 v b * scale (child 0 v b) / scale (centre 0 (goto 0 v b)) * ly / lr) ((n - 1 + (m - 1)) * (ratio0 (↑c) b v - 1) + n_1 / m_1) (2 * (n - 1 + (m - 1)) + n_1 / m_1)) else 0) ≤ …
  extract_lets M N
  --> M N : ℝ
  --> ⊢ (if N < M then max 0 (1 - 1e-17 - om * damage (xy * lr / (xr * ly)) (β / α * xr / lr) … (… + N / M) (2 * (n - 1 + (m - 1)) + N / M)) else 0) ≤ …
  split_ifs with h
  swap; /-> h : ¬N < M  ⊢ 0 ≤ max 0 (1 - 1e-17 - om * Quartic l x (cv 0 (goto 0 v b)) (zoom 0 v b • ev 0 v b)) -/ simp
  --> h : N < M
  --> ⊢ max 0 (1 - 1e-17 - om * damage (xy * lr / (xr * ly)) (β / α * xr / lr) (zoom 0 v b * scale (child 0 v b) / scale (centre 0 (goto 0 v b)) * ly / lr) ((n - 1 + (m - 1)) * (ratio0 (↑c) b v - 1) + N / M) (2 * (n - 1 + (m - 1)) + N / M)) ≤ max 0 (1 - 1e-17 - om * Quartic l x (cv 0 (goto 0 v b)) (zoom 0 v b • ev 0 v b))
  obtain ⟨_, _, k1⟩ := log_noise (h1.trans n0) h (by simp [M])
  --> left✝¹ : 0 < lr;  left✝ : 0 < l' ⬝ᵥ seen 0 (view (centre 0 (goto 0 v b)) 1)
  --> k1 : |log lr - log (l' ⬝ᵥ seen 0 (view (centre 0 (goto 0 v b)) 1))| ≤ 2 * noise 0 v b / M
  obtain ⟨_, _, k2⟩ := log_noise (h2.trans n0) h (by simp [M])
  --> left✝¹ : 0 < xr;  left✝ : 0 < x' ⬝ᵥ seen 0 (view (centre 0 (goto 0 v b)) 1)
  --> k2 : |log xr - log (x' ⬝ᵥ seen 0 (view (centre 0 (goto 0 v b)) 1))| ≤ 2 * noise 0 v b / M
  obtain ⟨_, p3, k3⟩ := log_noise (noise_spec 0 h3 nl) h (by simp [M])
  --> left✝ : 0 < ly;  p3 : 0 < act 0 b *ᵥ cv (2 * 0) v ⬝ᵥ l' / scale (child (2 * 0) v b)
  --> k3 : |log ly - log (act 0 b *ᵥ cv (2 * 0) v ⬝ᵥ l' / scale (child (2 * 0) v b))| ≤ 2 * noise 0 v b / M
  obtain ⟨_, p4, k4⟩ := log_noise (noise_spec 0 h4 nx) h (by simp [M])
  --> left✝ : 0 < xy;  p4 : 0 < act 0 b *ᵥ cv (2 * 0) v ⬝ᵥ x' / scale (child (2 * 0) v b)
  --> k4 : |log xy - log (act 0 b *ᵥ cv (2 * 0) v ⬝ᵥ x' / scale (child (2 * 0) v b))| ≤ 2 * noise 0 v b / M
  have := ((fact% ratio) 0 three_pos v hv.1 b hv.2).1
  --> this : 0 < zoom 0 v b
  have := scale_pos (centre 0 (goto 0 v b))
  --> this : 0 < scale (centre 0 (goto 0 v b))
  have := scale_pos (child 0 v b)
  --> this : 0 < scale (child 0 v b)
  simp only [show ∀ x, act 0 b *ᵥ cv 0 v ⬝ᵥ x = x ⬝ᵥ ev 0 v b from dotProduct_comm _, mul_zero, div_pos_iff_of_pos_right this] at p3 p4 k3 k4
  --> p3 : 0 < l' ⬝ᵥ ev 0 v b;  p4 : 0 < x' ⬝ᵥ ev 0 v b
  --> k3 : |log ly - log (l' ⬝ᵥ ev 0 v b / scale (child 0 v b))| ≤ 2 * noise 0 v b / M
  --> k4 : |log xy - log (x' ⬝ᵥ ev 0 v b / scale (child 0 v b))| ≤ 2 * noise 0 v b / M
  have hy := right_near hv c
  --> hy : Near (cones.cone c).dual (ratio 0 v b ↑c) (zoom 0 v b • ev 0 v b) (cv 0 (goto 0 v b))
  rw [← cv_eq three_pos (goto_lt three_pos hv)] at hy ⊢
  --> hy : Near (cones.cone c).dual (ratio 0 v b ↑c) (zoom 0 v b • ev 0 v b) (scale (centre 0 (goto 0 v b)) • seen 0 (view (centre 0 (goto 0 v b)) 1))
  --> ⊢ … ≤ max 0 (1 - 1e-17 - om * Quartic l x (scale (centre 0 (goto 0 v b)) • seen 0 (view (centre 0 (goto 0 v b)) 1)) (zoom 0 v b • ev 0 v b))
  replace hl := near_logs hl hy
  replace hx := near_logs hx hy
  simp only [Quartic, smul_dotProduct, dotProduct_smul, smul_eq_mul, ratio, if_true, N] at hl hx ⊢
  --> ⊢ max 0 (1 - 1e-17 - om * damage (xy * lr / (xr * ly)) (β / α * xr / lr) … (… + 8 * noise 0 v b / M) (2 * (n - 1 + (m - 1)) + 8 * noise 0 v b / M)) ≤ max 0 (1 - 1e-17 - om * quartic (scale (centre 0 (goto 0 v b)) * l ⬝ᵥ …) (scale (centre 0 (goto 0 v b)) * x ⬝ᵥ seen 0 (view (centre 0 (goto 0 v b)) 1)) (zoom 0 v b * l ⬝ᵥ ev 0 v b) (zoom 0 v b * x ⬝ᵥ ev 0 v b))
  obtain ⟨⟨_, l1⟩, ⟨_, l2⟩, l3⟩ := hl (by positivity)
  --> left✝¹ : 0 < scale (centre 0 (goto 0 v b)) * l ⬝ᵥ seen 0 (view (centre 0 (goto 0 v b)) 1)
  --> l1 : |log (scale (centre 0 (goto 0 v b)) * l ⬝ᵥ seen 0 (view (centre 0 (goto 0 v b)) 1)) - log (scale (centre 0 (goto 0 v b)) * (α * l' ⬝ᵥ seen 0 (view (centre 0 (goto 0 v b)) 1)))| ≤ m - 1
  --> l3 : |logRatio (α • l') l (scale (centre 0 (goto 0 v b)) • seen 0 (view (centre 0 (goto 0 v b)) 1)) (zoom 0 v b • ev 0 v b)| ≤ (m - 1) * (ratio0 (↑c) b v - 1)
  --> left✝ : 0 < zoom 0 v b * l ⬝ᵥ ev 0 v b
  --> l2 : |log (zoom 0 v b * l ⬝ᵥ ev 0 v b) - log (zoom 0 v b * (α * l' ⬝ᵥ ev 0 v b))| ≤ m - 1
  obtain ⟨⟨_, x1⟩, ⟨_, x2⟩, x3⟩ := hx (by positivity)
  --> left✝¹ : 0 < scale (centre 0 (goto 0 v b)) * x ⬝ᵥ seen 0 (view (centre 0 (goto 0 v b)) 1)
  --> x1 : |log (scale (centre 0 (goto 0 v b)) * x ⬝ᵥ seen 0 (view (centre 0 (goto 0 v b)) 1)) - log (scale (centre 0 (goto 0 v b)) * (β * x' ⬝ᵥ seen 0 (view (centre 0 (goto 0 v b)) 1)))| ≤ n - 1
  --> x3 : |logRatio (β • x') x (scale (centre 0 (goto 0 v b)) • seen 0 (view (centre 0 (goto 0 v b)) 1)) (zoom 0 v b • ev 0 v b)| ≤ (n - 1) * (ratio0 (↑c) b v - 1)
  --> left✝ : 0 < zoom 0 v b * x ⬝ᵥ ev 0 v b
  --> x2 : |log (zoom 0 v b * x ⬝ᵥ ev 0 v b) - log (zoom 0 v b * (β * x' ⬝ᵥ ev 0 v b))| ≤ n - 1
  refine max_le_max le_rfl (sub_le_sub_left (mul_le_mul_of_nonneg_left ?_ h0) _)
  --> ⊢ … ≤ damage (xy * lr / (xr * ly)) (β / α * xr / lr) (zoom 0 v b * scale (child 0 v b) / scale (centre 0 (goto 0 v b)) * ly / lr) ((n - 1 + (m - 1)) * (ratio0 (↑c) b v - 1) + 8 * noise 0 v b / M) (2 * (n - 1 + (m - 1)) + 8 * noise 0 v b / M)
  simp (disch := positivity) only [log_mul, log_div, abs_le] at k1 k2 k3 k4 l1 l2 l3 x1 x2 x3
  --> k1 : -(2 * noise 0 v b / M) ≤ … ∧ log lr - log (l' ⬝ᵥ seen 0 (view (centre 0 (goto 0 v b)) 1)) ≤ 2 * noise 0 v b / M
  --> k2 : -(2 * noise 0 v b / M) ≤ … ∧ log xr - log (x' ⬝ᵥ seen 0 (view (centre 0 (goto 0 v b)) 1)) ≤ 2 * noise 0 v b / M
  --> k3 : -(2 * noise 0 v b / M) ≤ log ly - (log (l' ⬝ᵥ ev 0 v b) - log (scale (child 0 v b))) ∧ log ly - (log (l' ⬝ᵥ ev 0 v b) - log (scale (child 0 v b))) ≤ 2 * noise 0 v b / M
  --> k4 : -(2 * noise 0 v b / M) ≤ log xy - (log (x' ⬝ᵥ ev 0 v b) - log (scale (child 0 v b))) ∧ log xy - (log (x' ⬝ᵥ ev 0 v b) - log (scale (child 0 v b))) ≤ 2 * noise 0 v b / M
  --> l1 : -(m - 1) ≤ … - (log (scale (centre 0 (goto 0 v b))) + (log α + log (l' ⬝ᵥ …))) ∧ log (scale (centre 0 (goto 0 v b)) * l ⬝ᵥ seen 0 (view (centre 0 (goto 0 v b)) 1)) - (log (scale (centre 0 (goto 0 v b))) + (log α + log (l' ⬝ᵥ seen 0 (view (centre 0 (goto 0 v b)) 1)))) ≤ m - 1
  --> l2 : -(m - 1) ≤ log (zoom 0 v b * l ⬝ᵥ ev 0 v b) - (log (zoom 0 v b) + (log α + log (l' ⬝ᵥ ev 0 v b))) ∧ log (zoom 0 v b * l ⬝ᵥ ev 0 v b) - (log (zoom 0 v b) + (log α + log (l' ⬝ᵥ ev 0 v b))) ≤ m - 1
  --> l3 : -((m - 1) * (ratio0 (↑c) b v - 1)) ≤ … ∧ logRatio (α • l') l (scale (centre 0 (goto 0 v b)) • seen 0 (view (centre 0 (goto 0 v b)) 1)) (zoom 0 v b • ev 0 v b) ≤ (m - 1) * (ratio0 (↑c) b v - 1)
  --> x1 : -(n - 1) ≤ … - (log (scale (centre 0 (goto 0 v b))) + (log β + log (x' ⬝ᵥ …))) ∧ log (scale (centre 0 (goto 0 v b)) * x ⬝ᵥ seen 0 (view (centre 0 (goto 0 v b)) 1)) - (log (scale (centre 0 (goto 0 v b))) + (log β + log (x' ⬝ᵥ seen 0 (view (centre 0 (goto 0 v b)) 1)))) ≤ n - 1
  --> x2 : -(n - 1) ≤ log (zoom 0 v b * x ⬝ᵥ ev 0 v b) - (log (zoom 0 v b) + (log β + log (x' ⬝ᵥ ev 0 v b))) ∧ log (zoom 0 v b * x ⬝ᵥ ev 0 v b) - (log (zoom 0 v b) + (log β + log (x' ⬝ᵥ ev 0 v b))) ≤ n - 1
  --> x3 : -((n - 1) * (ratio0 (↑c) b v - 1)) ≤ … ∧ logRatio (β • x') x (scale (centre 0 (goto 0 v b)) • seen 0 (view (centre 0 (goto 0 v b)) 1)) (zoom 0 v b • ev 0 v b) ≤ (n - 1) * (ratio0 (↑c) b v - 1)
  simp (disch := positivity) only [logRatio, smul_dotProduct, dotProduct_smul, smul_eq_mul, log_mul] at l3 x3
  apply damage_spec
  --> ⊢ |log (zoom 0 v b * x ⬝ᵥ ev 0 v b * … / (scale (centre 0 (goto 0 v b)) * … * (zoom 0 v b * l ⬝ᵥ ev 0 v b))) - log (xy * lr / (xr * ly))| ≤ … + 8 * noise 0 v b / M
  iterate 3
    simp (disch := positivity) only [log_mul, log_div, abs_le]
    simp only [mul_div_assoc] at k1 k2 k3 k4 ⊢
    constructor <;> linarith only [k1, k2, k3, k4, l1, l2, l3, x1, x2, x3]
  --> ⊢ 0 < scale (centre 0 (goto 0 v b)) * x ⬝ᵥ seen 0 (view (centre 0 (goto 0 v b)) 1)
  all_goals positivity

theorem direct_spec {u a v b : ℕ} {om : ℝ} (hu : u < states 1 ∧ a < 1) (hv : v < states 0 ∧ b < 14) (h0 : 0 ≤ om) :
    direct u a (cx 2 (goto 2 u a)) v b om ≤ max 0 (1 - 1e-17 - om * remainder 2 u a [] v b) := by
  have k := left_near (.inr rfl) hu
  --> k : Near (cones.cone (cx 2 (goto 2 u a))) (ratio 2 u a 0) (zoom 2 u a • ev 2 u a) (cv 2 (goto 2 u a))
  have e : (zoom 2 u a * scale (centre 1 u)) • seen 0 (view (centre 1 u) 1) = zoom 2 u a • ev 2 u a := by
    simp [mul_smul, cv_eq (by simp) hu.1, ev, act, code, moves]
  have n {x' x} (e : x' = x) (h : (cones.cone (cx 2 (goto 2 u a))).has x) : Near (cones.cone (cx 2 (goto 2 u a))) (1 + 1e-20) x' x :=
    e ▸ .refl (by norm_num) (e ▸ h)
  simp only [remainder, Cones.word_nil, vecMul_one, body% direct]
  rw [show (2e-20 : ℝ) = 1 + 1e-20 - 1 + (1 + 1e-20 - 1) by norm_num]
  exact payoff_spec hv h0 (n (cv_eq (by simp) (goto_lt (s := 2) (by simp) hu)) k.has) (n e k.symm.has) (scale_pos _)
    (mul_pos ((fact% ratio) 2 (by simp) u hu.1 a hu.2).1 (scale_pos _)) (nrm_seen _) (nrm_seen _)
    (fine_spec ..) (fine_spec ..) (fine_spec ..) (fine_spec ..)

end RD

end
end

section -- Lo.Walk


/-! Two left vectors are carried along a word in whole numbers. -/
noncomputable section
set_option maxHeartbeats 200000
namespace RD
open Finset Numerics Matrix

conceal regain

structure Walk where
  full : ℕ
  views : ℕ → ℕ
  facing : ℕ → ℕ → ℕ

namespace Walk
variable (X : Walk) {t p i k m : ℕ}

def tab : ℕ → ℕ := walk.tab X.full X.views X.facing
def earlier (i x : ℕ) : ℕ := if x < i then X.tab (x - 0) else 2
def limb (t p j : ℕ) : ℕ := halve (X.tab (3612 * t + 1806 + 448 * p + j / 2)) j

def guarded (i p q m : ℕ) : ℕ := ∑ c ∈ range m, piece fun j =>
  letI top (p) := max (p + 895) 895 - (882 - 14 * (c % 64))
  fuse ((if top p < i then X.tab (top p - j) else 2) + word LAST (top q - j))

theorem earlier_eq (h : p < i) : X.earlier i p = X.tab p := if_pos h

theorem guarded_eq (q : ℕ) (h : p + 14 * m ≤ i) : X.guarded i p q m = run X.tab (word LAST) p q m := by
  rw [guarded, run]
  --> ⊢ (∑ c ∈ range m, piece fun j => fuse ((if (fun p => max (p + 895) 895 - (882 - 14 * (c % 64))) p < i then X.tab ((fun p => max (p + 895) 895 - (882 - 14 * (c % 64))) p - j) else 2) + word 31 ((fun p => max (p + 895) 895 - (882 - 14 * (c % 64))) q - j))) = ∑ c ∈ range m, piece fun j => fuse (X.tab (max (p + 895) 895 - (882 - 14 * (c % 64)) - j) + word 31 (max (q + 895) 895 - (882 - 14 * (c % 64)) - j))
  refine sum_congr rfl fun c hc => congrArg _ (funext fun j => ?_)
  --> c : ℕ;  hc : c ∈ range m;  j : ℕ
  --> ⊢ fuse ((if (fun p => max (p + 895) 895 - (882 - 14 * (c % 64))) p < i then X.tab ((fun p => max (p + 895) 895 - (882 - 14 * (c % 64))) p - j) else 2) + word 31 ((fun p => max (p + 895) 895 - (882 - 14 * (c % 64))) q - j)) = fuse (X.tab (max (p + 895) 895 - (882 - 14 * (c % 64)) - j) + word 31 (max (q + 895) 895 - (882 - 14 * (c % 64)) - j))
  rw [mem_range] at hc
  --> hc : c < m
  beta_reduce
  --> ⊢ fuse ((if … < i then … else 2) + …) = fuse (X.tab (max (p + 895) 895 - (882 - 14 * (c % 64)) - j) + word 31 (max (q + 895) 895 - (882 - 14 * (c % 64)) - j))
  rw [if_pos (by omega)]

def meet (i t p r : ℕ) : ℕ :=
  letI y := spot (2 * r + 1)
  if y % 128 = dim 0 then settle (X.guarded i (3612 * t + 1806 + 448 * p) (14 * (y / 128)) (dim 0))
    (X.earlier i (3612 * t + 3598 + p)) (owns LAST (y / 128 + dim 0 - 1)) (dim 0)
  else P63 + ∑ j ∈ range (28 * dim 0), biased (halve (X.earlier i (3612 * t + 1806 + 448 * p + j / 2)) j) (cell r j) - 28 * dim 0 * P52

theorem tab_eq (i t o : ℕ) (h : o + 3612 * t = i ∧ o < 3612 := by omega) : ∃ f g, X.tab i =
    letI k := o % 2; letI r := X.facing t (o / 2); letI meet := X.meet i (t - 1)
    if o < 1806 then
      if o < 56 * dim 0 then if t < k then 0 else if t = k then fine 0 (X.views k) r else
        blend (meet k (r / 2)) (if r % 2 = 1 then meet k (low r) else P63) (if X.full = 1 then meet (k + 2) (r / 2) else P63)
      else g
    else if o < 3598 then twist f 0
    else if o < 3602 then ∑ j ∈ range (14 * dim 0), own (X.earlier i (3612 * t + 1806 + 448 * (o - 3598) + j)) else 0 := by
  obtain ⟨rfl, rfl⟩ := (Nat.div_mod_unique (by simp)).2 h
  --> h : i % 3612 + 3612 * (i / 3612) = i ∧ i % 3612 < 3612  ⊢ (long)
  have e := (body% walk.tab) X.full X.views X.facing i
  extract_lets -merge -underBinder run t o meet result digit at e
  --> run : ℕ → ℕ → ℕ → ℕ;  meet result digit : ℕ → ℕ → ℕ  ⊢ (long)
  have a : run = X.guarded i := by ext; /-> ⊢ run x✝² x✝¹ x✝ = X.guarded i x✝² x✝¹ x✝ -/ simp only [run, guarded, word_31, piece, fuse, tab]
  have b : X.meet i (t - 1) = meet := by
    ext
    --> ⊢ X.meet i (t - 1) x✝¹ x✝ = meet x✝¹ x✝
    rw [Walk.meet, settle, ← a, owns_31]
    rfl
  rw [b]
  exact ⟨_, _, e⟩

theorem packs (hp : p < 4) (hi : 3612 * (t + 1) ≤ i) :
    Packs 0 X.tab (3612 * t + 1806 + 448 * p) (X.earlier i (3612 * t + 3598 + p)) (X.limb t p) (dim 0) := by
  have := dim_zero_le
  --> this : dim 0 ≤ 32
  refine ⟨fun _ => halve_lt .., fun j hj => ?_, ?_⟩
  --> j : ℕ;  hj : j < 14 * dim 0
  --> ⊢ X.tab (3612 * t + 1806 + 448 * p + j) = X.limb t p (2 * j + 0) + X.limb t p (2 * j + (1 - 0)) * 68719476736
  · obtain ⟨f, g, e⟩ := X.tab_eq (3612 * t + 1806 + 448 * p + j) t (1806 + 448 * p + j)
    --> f g : ℕ
    rw [if_neg (by omega), if_pos (by omega), body% twist] at e
    --> e : X.tab (3612 * t + 1806 + 448 * p + j) = halve f 0 + halve f (0 + 1) * 68719476736
    rw [limb, limb, halve, halve, if_pos (by omega), if_neg (by omega), show (2 * j + 0) / 2 = j by omega, show (2 * j + (1 - 0)) / 2 = j by omega]
    --> ⊢ … = X.tab (3612 * t + 1806 + 448 * p + j) % 134217728 + X.tab (3612 * t + 1806 + 448 * p + j) / 68719476736 % 134217728 * 68719476736
    have := And.intro (halve_lt f 0) (halve_lt f (0 + 1))
    --> this : halve f 0 < 134217728 ∧ halve f (0 + 1) < 134217728
    omega
  --> ⊢ X.earlier i (3612 * t + 3598 + p) = ∑ i ∈ range (14 * dim 0), own (X.tab (3612 * t + 1806 + 448 * p + i))
  · obtain ⟨f, g, e⟩ := X.tab_eq (3612 * t + 3598 + p) t (3598 + p)
    --> f g : ℕ
    rw [X.earlier_eq (by omega), e, if_neg (by omega), if_neg (by omega), if_pos (by omega), Nat.add_sub_cancel_left]
    --> ⊢ ∑ j ∈ range (14 * dim 0), own (X.earlier (3612 * t + 3598 + p) (3612 * t + 1806 + 448 * p + j)) = …
    exact sum_congr rfl fun j hj => by rw [X.earlier_eq (by rw [mem_range] at hj; /-> j : ℕ;  hj : j < 14 * dim 0  ⊢ 3612 * t + 1806 + 448 * p + j < 3612 * t + 3598 + p -/ omega)]

def lower (t k j : ℕ) : ℕ := if X.full = 1 then X.limb t (k + 2) j else P26

theorem lower_lt (t k j : ℕ) : X.lower t k j < P27 := by unfold lower; /-> ⊢ (if X.full = 1 then X.limb t (k + 2) j else 67108864) < 134217728 -/ split <;> simp [limb, halve_lt]

def state (k : ℕ) : ℕ → Vec 0
  | 0 => seen 0 (X.views k)
  | m + 1 => centred 0 (X.limb (k + m) k) + (P27⁻¹ : ℝ) • centred 0 (X.lower (k + m) k)

theorem state_zero (a b c k) : state ⟨a, b, c⟩ k 0 = seen 0 (b k) := (rfl)

def gain (t k : ℕ) : ℕ := X.tab (3612 * t + 1792 + k) + 1
def tol : ℕ := if X.full = 1 then 1 else 67108865

def sound (t k : ℕ) : ℕ := if ∀ j < 28 * dim 0, apart (X.limb t k j * P27 + X.lower t k j + MID / X.gain t k)
  (X.tab (3612 * t + 2 * j + k) / X.gain t k + 9007199321849856) < X.tol then 1 else 0

def size (m k : ℕ) : ℝ :=
  √(if m = 0 then squares 0 (X.views k / 2) else ∑ j ∈ range (28 * dim 0), sqr (apart (X.limb (k + m - 1) k j) P26) : ℕ)

theorem size_spec (k m : ℕ) : X.size m k ≤ nrm (X.state k m) + 15 ∧ nrm (X.state k m) ≤ X.size m k + 15 := by
  obtain ⟨x, y, e, f, h⟩ : ∃ x y, X.state k m = x + y ∧ nrm x = X.size m k ∧ nrm y ≤ 15 := by
    cases m
    --> ⊢ ∃ x y, X.state k 0 = x + y ∧ nrm x = X.size 0 k ∧ nrm y ≤ 15
    · exact ⟨_, _, rfl, (sqrt_squares ..).symm, nrm_low (cell_lt _)⟩
    --> ⊢ ∃ x y, X.state k (n✝ + 1) = x + y ∧ nrm x = X.size (n✝ + 1) k ∧ nrm y ≤ 15
    · exact ⟨_, _, rfl, by simp [size, nrm_eq, sum_range, cast_sqr, cast_apart, centred], nrm_low (X.lower_lt _ _)⟩
  rw [e, ← f]
  --> ⊢ nrm x ≤ nrm (x + y) + 15 ∧ nrm (x + y) ≤ nrm x + 15
  exact ⟨semi_sub le_rfl h, semi_add le_rfl h⟩

theorem nrm_state (k : ℕ) : ∀ m, nrm (X.state k m) ≤ 2147483648
  | 0 => nrm_seen _
  | _ + 1 => (semi_add (nrm_le_30 fun _ => abs_digit (halve_lt ..)) (nrm_low (X.lower_lt _ _)) rfl).trans (by norm_num)

variable [Fact Facts]

theorem meet_spec (hp : p < 4) (hi : 3612 * (t + 1) ≤ i) (r : ℕ) : X.meet i t p r = P63 + centred 0 (X.limb t p) ⬝ᵥ digs 0 r := by
  rw [meet, ← centred_dot]
  have := And.intro dim_zero_le (NeZero.ne (dim 0))
  --> this : dim 0 ≤ 32 ∧ dim 0 ≠ 0  ⊢ (long)
  split_ifs with h
  --> h : spot (2 * r + 1) % 128 = dim 0
  --> ⊢ ↑(settle (X.guarded i (3612 * t + 1806 + 448 * p) (14 * (spot (2 * r + 1) / 128)) (dim 0)) (X.earlier i (3612 * t + 3598 + p)) (owns 31 (spot (2 * r + 1) / 128 + dim 0 - 1)) (dim 0)) = 9223372036854775808 + ∑ j ∈ range (28 * dim 0), (↑(X.limb t p j) - 67108864) * (↑(cell r j) - 67108864)
  · have k := handle_spot (a := r) one_lt_two (by omega)
    --> k : Handle 31 1 r (spot (2 * r + 1))
    rw [X.guarded_eq _ (by omega)]
    --> ⊢ ↑(settle (run X.tab (word 31) (3612 * t + 1806 + 448 * p) (14 * (spot (2 * r + 1) / 128)) (dim 0)) (X.earlier i (3612 * t + 3598 + p)) … (dim 0)) = …
    exact settle_spec (dim_le 0) (X.packs hp hi) (k.2 _ (h.ge.trans k.1.le) this.2)
  --> h : ¬spot (2 * r + 1) % 128 = dim 0
  --> ⊢ ↑(9223372036854775808 + ∑ j ∈ range (28 * dim 0), biased (halve (X.earlier i (3612 * t + 1806 + 448 * p + j / 2)) j) (cell r j) - 28 * dim 0 * 4503599627370496) = 9223372036854775808 + ∑ j ∈ range (28 * dim 0), (↑(X.limb t p j) - 67108864) * (↑(cell r j) - 67108864)
  · rw [sum_congr rfl fun j hj => by rw [X.earlier_eq (by rw [mem_range] at hj; /-> j : ℕ;  hj : j < 28 * dim 0  ⊢ 3612 * t + 1806 + 448 * p + j / 2 < i -/ omega)]]
    --> ⊢ ↑(9223372036854775808 + ∑ j ∈ range (28 * dim 0), biased (halve (X.tab (3612 * t + 1806 + 448 * p + j / 2)) j) (cell r j) - 28 * dim 0 * 4503599627370496) = …
    exact slow_spec (f := X.limb t p) (fun _ => halve_lt ..) (cell_lt r) (dim_le 0)

theorem tab_spec (hk : k < 2) (m : ℕ) {j : ℕ} (hj : j < 28 * dim 0) (hi : i = 3612 * (k + m) + 2 * j + k) :
    |X.tab i - MID - X.state k m ⬝ᵥ seen 0 (X.facing (k + m) j)| ≤ 450 := by
  have := dim_zero_le
  --> this : dim 0 ≤ 32
  have h : (2 * j + k) % 2 = k ∧ (2 * j + k) / 2 = j ∧ 2 * j + k < 1806 ∧ 2 * j + k < 56 * dim 0 ∧ ¬k + m < k := by omega
  obtain ⟨f, g, e⟩ := X.tab_eq i (k + m) (2 * j + k)
  --> f g : ℕ
  simp only [e, h, reduceIte]
  --> ⊢ |↑(if k + m = k then fine 0 (X.views k) (X.facing (k + m) j) else blend (X.meet i (k + m - 1) k (X.facing (k + m) j / 2)) (if X.facing (k + m) j % 2 = 1 then X.meet i (k + m - 1) k (low (X.facing (k + m) j)) else 9223372036854775808) (if X.full = 1 then X.meet i (k + m - 1) (k + 2) (X.facing (k + m) j / 2) else 9223372036854775808)) - 9223372174293729280 - …| ≤ 450
  clear e
  cases m
  --> hi : i = 3612 * (k + 0) + 2 * j + k
  --> h : (2 * j + k) % 2 = k ∧ (2 * j + k) / 2 = j ∧ 2 * j + k < 1806 ∧ 2 * j + k < 56 * dim 0 ∧ ¬k + 0 < k
  --> ⊢ |↑(if k + 0 = k then fine 0 (X.views k) (X.facing (k + 0) j) else blend (X.meet i (k + 0 - 1) k (X.facing (k + 0) j / 2)) (if X.facing (k + 0) j % 2 = 1 then X.meet i (k + 0 - 1) k (low (X.facing (k + 0) j)) else 9223372036854775808) (if X.full = 1 then X.meet i (k + 0 - 1) (k + 2) (X.facing (k + 0) j / 2) else 9223372036854775808)) - 9223372174293729280 - X.state k 0 ⬝ᵥ seen 0 (X.facing (k + 0) j)| ≤ 450
  · rw [if_pos (add_zero k)]
    --> ⊢ |↑(fine 0 (X.views k) (X.facing (k + 0) j)) - 9223372174293729280 - …| ≤ 450
    exact fine_spec ..
  --> hi : i = 3612 * (k + (n✝ + 1)) + 2 * j + k
  --> h : (2 * j + k) % 2 = k ∧ (2 * j + k) / 2 = j ∧ 2 * j + k < 1806 ∧ 2 * j + k < 56 * dim 0 ∧ ¬k + (n✝ + 1) < k
  --> ⊢ (long)
  rw [if_neg (by omega)]
  --> ⊢ |↑(blend (X.meet i (k + (n✝ + 1) - 1) k (X.facing (k + (n✝ + 1)) j / 2)) (if X.facing (k + (n✝ + 1)) j % 2 = 1 then X.meet i (k + (n✝ + 1) - 1) k (low (X.facing (k + (n✝ + 1)) j)) else 9223372036854775808) (if X.full = 1 then X.meet i (k + (n✝ + 1) - 1) (k + 2) (X.facing (k + (n✝ + 1)) j / 2) else 9223372036854775808)) - 9223372174293729280 - X.state k (n✝ + 1) ⬝ᵥ seen 0 (X.facing (k + (n✝ + 1)) j)| ≤ 450
  refine blend_spec (X.lower_lt _ _) (X.meet_spec (by omega) (by omega) _) (X.meet_spec (by omega) (by omega) _) ?_
  --> ⊢ ↑… = 9223372036854775808 + centred 0 (X.lower (k + n✝) k) ⬝ᵥ digs 0 (X.facing (k + (n✝ + 1)) j / 2)
  unfold lower
  --> ⊢ … = 9223372036854775808 + (centred 0 fun j => if X.full = 1 then X.limb (k + n✝) (k + 2) j else 67108864) ⬝ᵥ …
  split
  --> h✝ : X.full = 1
  --> ⊢ ↑(X.meet i (k + (n✝ + 1) - 1) (k + 2) (X.facing (k + (n✝ + 1)) j / 2)) = 9223372036854775808 + (centred 0 fun j => X.limb (k + n✝) (k + 2) j) ⬝ᵥ …
  exacts [X.meet_spec (by omega) (by omega) _, by simp [centred, dotProduct]]

variable {B : ℕ} {M : Mat 0} {e : ℝ}

theorem look_spec (hk : k < 2) (h : Close B M e) (hf : ∀ j, X.facing (k + m) j = view (head 0 B) X.full + 8 * j) {x : Vec 0} {d : ℝ}
    (hx : nrm (x - X.state k m) ≤ d) :
    nrm (mscale 0 B • (fun j : Ix 0 => (X.tab (3612 * (k + m) + 2 * j + k) - MID : ℝ)) - M *ᵥ x) ≤ stray 0 B X.full e (X.size m k + 15) d 1 := by
  simpa only [one_mul] using h.stray (f := fun j => X.tab (3612 * (k + m) + 2 * j + k)) (fun j => hf j ▸ X.tab_spec hk m j.2 rfl) one_pos
    (semi_eq (X.size_spec k m).2) (semi_eq hx)

theorem step_spec (hk : k < 2) (h : Close B M e) (hf : ∀ j, X.facing (k + m) j = view (head 0 B) X.full + 8 * j) (hs : X.sound (k + m) k = 1) :
    0 < mscale 0 B * X.gain (k + m) k * P27 ∧ nrm ((mscale 0 B * X.gain (k + m) k * P27) • X.state k (m + 1) - M *ᵥ X.state k m) ≤
      stray 0 B X.full e (X.size m k + 15) 0 1 + mscale 0 B * X.gain (k + m) k * (30 * X.tol : ℕ) := by
  replace hs := (Ne.ite_eq_left_iff one_ne_zero).1 hs
  --> hs : ∀ j < 28 * dim 0, apart (X.limb (k + m) k j * 134217728 + X.lower (k + m) k j + 9223372174293729280 / X.gain (k + m) k) (X.tab (3612 * (k + m) + 2 * j + k) / X.gain (k + m) k + 9007199321849856) < X.tol
  have g0 : 0 < X.gain (k + m) k := Nat.succ_pos _
  have := mscale_pos 0 B
  --> this : 0 < mscale 0 B
  generalize X.gain .. = g at *
  --> g : ℕ
  --> hs : ∀ j < 28 * dim 0, apart (… + 9223372174293729280 / g) (X.tab (3612 * (k + m) + 2 * j + k) / g + 9007199321849856) < X.tol
  --> g0 : 0 < g
  --> ⊢ 0 < mscale 0 B * ↑g * 134217728 ∧ nrm ((mscale 0 B * ↑g * 134217728) • X.state k (m + 1) - M *ᵥ X.state k m) ≤ … + mscale 0 B * ↑g * ↑(30 * X.tol)
  refine ⟨by positivity, semi_add (X.look_spec (x := X.state k m) hk h hf (by simp)) (semi_pos (by positivity) ((nrm_le_30 (c := X.tol)
    (x := (P27 : ℝ) • X.state k (m + 1) - (g⁻¹ : ℝ) • fun j : Ix 0 => (X.tab (3612 * (k + m) + 2 * j + k) - MID : ℝ))
    fun j => ?_).trans (by simp))) (by match_scalars <;> field)⟩
  --> j : Ix 0
  --> ⊢ |(134217728 • X.state k (m + 1) - (↑g)⁻¹ • fun j => ↑(X.tab (3612 * (k + m) + 2 * ↑j + k)) - 9223372174293729280) j| ≤ ↑X.tol
  have a := (Nat.cast_le (α := ℝ)).2 (hs j j.2)
  --> a : ↑(apart (X.limb (k + m) k ↑j * 134217728 + X.lower (k + m) k ↑j + 9223372174293729280 / g) (X.tab (3612 * (k + m) + 2 * ↑j + k) / g + 9007199321849856)).succ ≤ ↑X.tol
  have b := quot_sub (X.tab (3612 * (k + m) + 2 * j + k)) MID g
  --> b : |↑(X.tab (3612 * (k + m) + 2 * ↑j + k) / g) - ↑(9223372174293729280 / g) - (↑(X.tab (3612 * (k + m) + 2 * ↑j + k)) - ↑9223372174293729280) / ↑g| ≤ 1
  dsimp [state, centred]
  --> ⊢ |134217728 * (↑(X.limb (k + m) k ↑j) - 67108864 + 134217728⁻¹ * (↑(X.lower (k + m) k ↑j) - 67108864)) - (↑g)⁻¹ * (… - 9223372174293729280)| ≤ ↑X.tol
  push_cast [← le_sub_iff_add_le, abs_le, div_eq_inv_mul] at a b ⊢
  --> a : -(↑X.tol - 1) ≤ ↑(X.limb (k + m) k ↑j) * 134217728 + ↑(X.lower (k + m) k ↑j) + ↑(9223372174293729280 / g) - (↑(X.tab (3612 * (k + m) + 2 * ↑j + k) / g) + 9007199321849856) ∧ ↑(X.limb (k + m) k ↑j) * 134217728 + ↑(X.lower (k + m) k ↑j) + ↑(9223372174293729280 / g) - (↑(X.tab (3612 * (k + m) + 2 * ↑j + k) / g) + 9007199321849856) ≤ ↑X.tol - 1
  --> b : -1 ≤ … - (↑g)⁻¹ * (… - 9223372174293729280) ∧ ↑(X.tab (3612 * (k + m) + 2 * ↑j + k) / g) - ↑(9223372174293729280 / g) - (↑g)⁻¹ * (↑(X.tab (3612 * (k + m) + 2 * ↑j + k)) - 9223372174293729280) ≤ 1
  --> ⊢ -↑X.tol ≤ … ∧ 134217728 * (↑(X.limb (k + m) k ↑j) - 67108864 + 134217728⁻¹ * (↑(X.lower (k + m) k ↑j) - 67108864)) - (↑g)⁻¹ * (↑(X.tab (3612 * (k + m) + 2 * ↑j + k)) - 9223372174293729280) ≤ ↑X.tol
  constructor <;> linarith only [a, b]

end Walk

variable [Fact Facts] {g u a v b : ℕ} {d : Chance.Draw} {om : ℝ}

theorem peek_spec (hu : u < states 1 ∧ a < 14) {c : Fin NC} {m : ℝ} (hm : 1 < m) (h : walk 0 g d 0 u a c v b om = m) :
    Near (cones.cone c) m (zoom 1 u a • act 1 b *ᵥ ev 1 u a) (act 1 b *ᵥ cv 1 (goto 1 u a)) := by
  rw [body% walk] at h
  extract_lets -merge -underBinder step begin views facing gain limb tol sound size factor error scales z peek slack dot at h
  --> step begin views : ℕ → ℕ;  facing gain : ℕ → ℕ → ℕ;  limb : ℕ → ℕ → ℕ → ℕ;  tol : ℕ
  --> sound : ℕ → ℕ → ℕ;  size factor error scales : ℕ → ℕ → ℝ;  z : ℝ;  peek : ℕ → ℝ → ℝ
  --> slack : ℕ → ℕ → ℝ;  dot : ℕ → ℝ
  --> h : (if 0 = 0 then if sound 0 0 = 1 then peek (Edge (↑c) b) (eerr (↑c) b) else 0 else if ∀ k < 2, ∀ m < 0 + 1 - k, sound (k + m) k = 1 ∧ 0 < slack k m ∧ slack k m < 1 then payoff om (↑c) v b z (∑ k ∈ range 2, ((1 + 1e-20) * ∏ m ∈ range (0 + 1 - k), (1 + slack k m) - 1)) (dot 1) (dot 0) (dot 3) (dot 2) else 0) = m
  let X : Walk := ⟨0, views, facing⟩
  obtain ⟨hs, h⟩ := (ite_eq_iff.1 ((if_pos rfl).symm.trans h)).resolve_right fun k => by linarith only [k.2, hm]
  --> hs : sound 0 0 = 1;  h : peek (Edge (↑c) b) (eerr (↑c) b) = m
  obtain ⟨f0, h1⟩ : 0 < factor 0 0 * P27 ∧ nrm ((factor 0 0 * P27) • _ - _) ≤ error 0 0 := X.step_spec (m := 0) two_pos (aerr_spec a 1) (fun _ => rfl) hs
  --> f0 : 0 < factor 0 0 * 134217728
  --> h1 : nrm ((factor 0 0 * 134217728) • X.state 0 (0 + 1) - act 1 a *ᵥ X.state 0 0) ≤ error 0 0
  have n (v) : nrm (seen 0 (view v 1) - seen 0 (view v 0)) ≤ 15 := by
    rw [seen_top, seen, show view v 1 / 2 = 4 * v + lead v by unfold view; omega, add_sub_cancel_left]
    --> ⊢ nrm (134217728⁻¹ • digs 0 (low (view v 1))) ≤ 15
    exact nrm_low (cell_lt _)
  have hx := X.look_spec (m := 1) (x := (factor 0 0 * P27)⁻¹ • act 1 a *ᵥ seen 0 (view (centre 1 u) 1)) two_pos (eerr_spec c b) (fun _ => rfl)
    ((map_sub_rev ..).trans_le (semi_sub (semi_pos (inv_pos.2 f0).le h1) (semi_pos (inv_pos.2 f0).le (op_apply (aerr_spec a 1).size (n (centre 1 u))))
      (by rw [smul_sub, inv_smul_smul₀ f0.ne', mulVec_sub, show X.state 0 0 = seen 0 (view (centre 1 u) 0) from Walk.state_zero 0 views facing 0]; /-> ⊢ X.state 0 1 - (factor 0 0 * 134217728)⁻¹ • act 1 a *ᵥ seen 0 (view (centre 1 u) 1) = X.state 0 (0 + 1) - (factor 0 0 * 134217728)⁻¹ • act 1 a *ᵥ seen 0 (view (centre 1 u) 0) - (factor 0 0 * 134217728)⁻¹ • (act 1 a *ᵥ seen 0 (view (centre 1 u) 1) - act 1 a *ᵥ seen 0 (view (centre 1 u) 0)) -/ module)))
  --> hx : nrm ((mscale 0 (Edge (↑c) b) • fun j => ↑(X.tab (3612 * (0 + 1) + 2 * ↑j + 0)) - 9223372174293729280) - (chart 1 ↑c * act 1 b) *ᵥ (factor 0 0 * 134217728)⁻¹ • act 1 a *ᵥ seen 0 (view (centre 1 u) 1)) ≤ stray 0 (Edge (↑c) b) X.full (eerr (↑c) b) (X.size 1 0 + 15) ((factor 0 0 * 134217728)⁻¹ * error 0 0 + (factor 0 0 * 134217728)⁻¹ * ((bound 0 (Act 1 a) + aerr 1 a) * 15)) 1
  have hl := X.look_spec (m := 0) one_lt_two (eerr_spec c b) (fun _ => rfl)
    (semi_eq (n (centre 1 (goto 1 u a))) (by rw [Walk.state_zero, show views 1 = view (centre 1 (goto 1 u a)) 0 by simp [views, begin]]))
  --> hl : nrm ((mscale 0 (Edge (↑c) b) • fun j => ↑(X.tab (3612 * (1 + 0) + 2 * ↑j + 1)) - 9223372174293729280) - (chart 1 ↑c * act 1 b) *ᵥ seen 0 (view (centre 1 (goto 1 u a)) 1)) ≤ stray 0 (Edge (↑c) b) X.full (eerr (↑c) b) (X.size 0 1 + 15) 15 1
  simp only [inv_mul_eq_div, add_right_comm _ _ 1] at hx hl
  --> hx : … ≤ stray 0 (Edge (↑c) b) X.full (eerr (↑c) b) (X.size 1 0 + 15) (error 0 0 / (factor 0 0 * 134217728) + (bound 0 (Act 1 a) + aerr 1 a) * 15 / (factor 0 0 * 134217728)) 1
  --> hl : nrm ((mscale 0 (Edge (↑c) b) • fun j => ↑(X.tab (3612 * (1 + 0) + 1 + 2 * ↑j)) - 9223372174293729280) - …) ≤ …
  have p := mscale_pos 0 (Edge c b)
  --> p : 0 < mscale 0 (Edge (↑c) b)
  have q := scale_pos (centre 1 (goto 1 u a))
  --> q : 0 < scale (centre 1 (goto 1 u a))
  have := (squeeze_spec (X := fun j => X.tab (3612 + 2 * j)) (L := fun j => X.tab (3613 + 2 * j)) (z := z)
    (by rw [mul_div_cancel_right₀ _ p.ne']; exact h) hm hx hl p p).smul q.le
  --> this : Near sharp m (scale (centre 1 (goto 1 u a)) • z • (chart 1 ↑c * act 1 b) *ᵥ (factor 0 0 * 134217728)⁻¹ • act 1 a *ᵥ seen 0 (view (centre 1 u) 1)) (scale (centre 1 (goto 1 u a)) • (chart 1 ↑c * act 1 b) *ᵥ seen 0 (view (centre 1 (goto 1 u a)) 1))
  refine near_of_sharp (s := 1) ?_
  --> ⊢ Near sharp m (zoom 1 u a • chart 1 ↑c *ᵥ act 1 b *ᵥ ev 1 u a) (chart 1 ↑c *ᵥ act 1 b *ᵥ cv 1 (goto 1 u a))
  rw [ev, ← cv_eq (s := min 1 1) (by simp) hu.1, ← cv_eq (by simp) (goto_lt (s := 1) (by simp) hu)]
  --> ⊢ Near sharp m (zoom 1 u a • chart 1 ↑c *ᵥ act 1 b *ᵥ act 1 a *ᵥ scale (centre (min 1 1) u) • seen 0 (view (centre (min 1 1) u) 1)) (chart 1 ↑c *ᵥ act 1 b *ᵥ scale (centre 1 (goto 1 u a)) • seen 0 (view (centre 1 (goto 1 u a)) 1))
  simp only [mulVec_smul, smul_smul, ← mulVec_mulVec] at this ⊢
  --> this : Near sharp m ((scale (centre 1 (goto 1 u a)) * (z * (factor 0 0 * 134217728)⁻¹)) • chart 1 ↑c *ᵥ act 1 b *ᵥ …) (scale (centre 1 (goto 1 u a)) • chart 1 ↑c *ᵥ act 1 b *ᵥ …)
  --> ⊢ Near sharp m ((zoom 1 u a * scale (centre (min 1 1) u)) • chart 1 ↑c *ᵥ act 1 b *ᵥ act 1 a *ᵥ …) (scale (centre 1 (goto 1 u a)) • chart 1 ↑c *ᵥ act 1 b *ᵥ …)
  convert! this using 2
  --> ⊢ zoom 1 u a * scale (centre (min 1 1) u) = scale (centre 1 (goto 1 u a)) * (z * (factor 0 0 * 134217728)⁻¹)
  have : factor 0 0 ≠ 0 := left_ne_zero_of_mul f0.ne'
  clear_value factor
  simp [z, scales, begin, field]

theorem near_step {c : Fin NC} {a : Fin 14} {x y z : Vec 0} {m α e n : ℝ} (h : Near (cones.cone c) m (α • x) z) (h0 : 0 < α)
    (hy : nrm (y - act 1 a *ᵥ x) ≤ e) (hn : n ≤ nrm x) (hs : 0 < 2 * e / (eps a * n) ∧ 2 * e / (eps a * n) < 1) :
    Near (cones.cone (cones.nx c a)) ((1 + 2 * e / (eps a * n)) * m) (α • y) (z ᵥ* cones.M a) := by
  obtain ⟨-, t1, e0, k⟩ := cone_step c a
  --> t1 : tau ↑c ↑a < 1;  e0 : eps0 ≤ eps ↑a
  --> k : ∀ (x : Vec 0), tau ↑c ↑a * side (x ᵥ* topm 0 (Frame ↑c)) ≤ (x ᵥ* topm 0 (Frame ↑c)) 0 → ∀ (e : Ix 0 → ℝ), nrm e ≤ eps ↑a * nrm x → (lorentz (topm 0 (Frame (nx ↑c ↑a))) 1 ⋯).has (x ᵥ* act 0 ↑a + e)
  replace e0 := eps_pos.trans_le e0
  --> e0 : 0 < eps ↑a
  have := (semi_nonneg ..).trans hy
  --> this : 0 ≤ e
  have p : 0 < eps a * n := inv_pos.1 (pos_of_mul_pos_right hs.1 (by positivity))
  have hx : (cones.cone c).has x := Cone.comb 1 h.symm.has 0 h.has α
  have i : Inside (cones.cone (cones.nx c a)) _ (x ᵥ* cones.M a) := ⟨p, fun e he => k x (by grw [t1.le]; exact hx) e (by grw [he, hn])⟩
  --> i : Inside (cones.cone (cones.nx c a)) (eps ↑a * n) (x ᵥ* cones.M a)
  refine ((i.near (by linarith) ?_).smul h0.le).trans (smul_vecMul α x _ ▸ h.map (Cones.step a))
  --> ⊢ (1 + 2 * e / (eps ↑a * n)) * nrm (y - x ᵥ* cones.M a) ≤ (1 + 2 * e / (eps ↑a * n) - 1) * (eps ↑a * n)
  grw [add_sub_cancel_left, div_mul_cancel₀ _ p.ne', hs.2.le, ← act_one, hy, one_add_one_eq_two]

theorem walk_spec (hu : u < states 1 ∧ a < 14) (hv : v < states 0 ∧ b < 14) (h0 : 0 ≤ om) {w : List (Fin 14)}
    (hw : ∀ i (_ : i < w.length), spell g (ctx 1 (goto 1 u a)) d i = w[i]) :
    walk 1 g d w.length u a (w.foldl cones.nx (cx 1 (goto 1 u a)) : Fin NC) v b om ≤ max 0 (1 - 1e-17 - om * remainder 1 u a w v b) := by
  rw [body% walk]
  extract_lets -merge -underBinder step begin views facing gain limb tol sound size factor error scales z peek slack dot
  --> step begin views : ℕ → ℕ;  facing gain : ℕ → ℕ → ℕ;  limb : ℕ → ℕ → ℕ → ℕ;  tol : ℕ
  --> sound : ℕ → ℕ → ℕ;  size factor error scales : ℕ → ℕ → ℝ;  z : ℝ;  peek : ℕ → ℝ → ℝ
  --> slack : ℕ → ℕ → ℝ;  dot : ℕ → ℝ
  --> ⊢ (if 1 = 0 then if sound 0 0 = 1 then peek (Edge … b) (eerr (↑(List.foldl cones.nx (cx 1 (goto 1 u a)) w)) b) else 0 else if ∀ k < 2, ∀ m < w.length + 1 - k, sound (k + m) k = 1 ∧ 0 < slack k m ∧ slack k m < 1 then payoff om (↑(List.foldl cones.nx (cx 1 (goto 1 u a)) w)) v b z (∑ k ∈ range 2, ((1 + 1e-20) * ∏ m ∈ range (w.length + 1 - k), (1 + slack k m) - 1)) (dot 1) (dot 0) (dot 3) (dot 2) else 0) ≤ …
  let X : Walk := ⟨1, views, facing⟩
  rw [if_neg one_ne_zero]
  --> ⊢ (if … then … else 0) ≤ …
  split_ifs with h
  swap; /-> h : ¬∀ k < 2, ∀ m < w.length + 1 - k, sound (k + m) k = 1 ∧ 0 < slack k m ∧ slack k m < 1  ⊢ 0 ≤ max 0 (1 - 1e-17 - om * remainder 1 u a w v b) -/ exact le_max_left ..
  --> h : ∀ k < 2, ∀ m < w.length + 1 - k, sound (k + m) k = 1 ∧ 0 < slack k m ∧ slack k m < 1
  --> ⊢ payoff om (↑(List.foldl cones.nx (cx 1 (goto 1 u a)) w)) v b z (∑ k ∈ range 2, ((1 + 1e-20) * ∏ m ∈ range (w.length + 1 - k), (1 + slack k m) - 1)) (dot 1) (dot 0) (dot 3) (dot 2) ≤ max 0 (1 - 1e-17 - om * remainder 1 u a w v b)
  have key {k x} (hk : k < 2) (hx : x < states 1) (e : begin k = centre 1 x) (y : List (Fin 14)) (hl : k + y.length ≤ w.length + 1)
      (hy : ∀ i (_ : i < y.length), step (k + i) = y[i]) : 0 < scales y.length k ∧ Near (cones.cone (y.foldl cones.nx (cx 1 x)))
      ((1 + 1e-20) * ∏ m ∈ range y.length, (1 + slack k m)) (scales y.length k • X.state k y.length) (cv 1 x ᵥ* cones.word y) := by
    induction y using List.reverseRecOn with
    --> hl : k + [].length ≤ w.length + 1;  hy : ∀ (i : ℕ) (x : i < [].length), step (k + i) = ↑[][i]
    --> ⊢ 0 < scales [].length k ∧ Near (cones.cone (List.foldl cones.nx (cx 1 x) [])) ((1 + 1e-20) * ∏ m ∈ range [].length, (1 + slack k m)) (scales [].length k • X.state k [].length) (cv 1 x ᵥ* cones.word [])
    | nil => simpa [scales, scale_pos, Walk.state_zero, X, views, Nat.le_of_lt_succ hk, e, cv_eq (by simp) hx] using Near.refl (m := 1 + 1e-20) (by norm_num) (left_has hx (.inl rfl))
    | append_singleton y c ih =>
      --> c : Fin 14
      --> ih : k + y.length ≤ w.length + 1 → (∀ (i : ℕ) (x : i < y.length), step (k + i) = ↑y[i]) → 0 < scales y.length k ∧ Near (cones.cone (List.foldl cones.nx (cx 1 x) y)) ((1 + 1e-20) * ∏ m ∈ range y.length, (1 + slack k m)) (scales y.length k • X.state k y.length) (cv 1 x ᵥ* cones.word y)
      --> hl : k + (y ++ [c]).length ≤ w.length + 1
      --> hy : ∀ (i : ℕ) (x : i < (y ++ [c]).length), step (k + i) = ↑(y ++ [c])[i]
      --> ⊢ 0 < scales (y ++ [c]).length k ∧ Near (cones.cone (List.foldl cones.nx (cx 1 x) (y ++ [c]))) ((1 + 1e-20) * ∏ m ∈ range (y ++ [c]).length, (1 + slack k m)) (scales (y ++ [c]).length k • X.state k (y ++ [c]).length) (cv 1 x ᵥ* cones.word (y ++ [c]))
      rw [List.length_append, List.length_singleton] at hl ⊢
      --> hl : k + (y.length + 1) ≤ w.length + 1
      --> ⊢ 0 < scales (y.length + 1) k ∧ Near … ((1 + 1e-20) * ∏ m ∈ range (y.length + 1), (1 + slack k m)) (scales (y.length + 1) k • X.state k (y.length + 1)) (cv 1 x ᵥ* cones.word (y ++ [c]))
      obtain ⟨p, q⟩ := ih (by omega) fun i hi => by rw [hy i (by simp [hi.le]), List.getElem_append_left]
      --> p : 0 < scales y.length k
      --> q : Near (cones.cone (List.foldl cones.nx (cx 1 x) y)) ((1 + 1e-20) * ∏ m ∈ range y.length, (1 + slack k m)) (scales y.length k • X.state k y.length) (cv 1 x ᵥ* cones.word y)
      obtain ⟨h1, h2⟩ := h k hk y.length (by omega)
      --> h1 : sound (k + y.length) k = 1;  h2 : 0 < slack k y.length ∧ slack k y.length < 1
      have e : step (k + y.length) = c := by simpa using hy y.length
      have l : k + y.length ≤ w.length := by omega
      obtain ⟨r, s⟩ := X.step_spec hk (aerr_spec c 1) (fun j => by simp [X, facing, views, e, (Nat.lt_add_one_of_le l).ne, l]) h1
      --> r : 0 < mscale 0 (Act 1 ↑c) * ↑(X.gain (k + y.length) k) * 134217728
      --> s : nrm ((mscale 0 (Act 1 ↑c) * ↑(X.gain (k + y.length) k) * 134217728) • X.state k (y.length + 1) - act 1 ↑c *ᵥ X.state k y.length) ≤ stray 0 (Act 1 ↑c) X.full (aerr 1 ↑c) (X.size y.length k + 15) 0 1 + mscale 0 (Act 1 ↑c) * ↑(X.gain (k + y.length) k) * ↑(30 * X.tol)
      simp only [scales, prod_range_succ]
      --> ⊢ 0 < scale (begin k) * ((∏ t ∈ range y.length, factor (k + t) k * 134217728) * (factor (k + y.length) k * 134217728)) ∧ Near … ((1 + 1e-20) * ((∏ m ∈ range y.length, (1 + slack k m)) * (1 + slack k y.length))) ((scale (begin k) * ((∏ t ∈ range y.length, factor (k + t) k * 134217728) * (factor (k + y.length) k * 134217728))) • X.state k (y.length + 1)) (cv 1 x ᵥ* cones.word (y ++ [c]))
      simp only [slack, error, factor, e, if_pos l] at h2 ⊢
      --> h2 : 0 < 2 * (stray 0 (Act 1 ↑c) 1 (aerr 1 ↑c) (size y.length k + 15) 0 1 + mscale 0 (Act 1 ↑c) * ↑(gain (k + y.length) k) * ↑(30 * tol)) / (eps ↑c * (size y.length k - 15)) ∧ 2 * (stray 0 (Act 1 ↑c) 1 (aerr 1 ↑c) (size y.length k + 15) 0 1 + mscale 0 (Act 1 ↑c) * ↑(gain (k + y.length) k) * ↑(30 * tol)) / (eps ↑c * (size y.length k - 15)) < 1
      --> ⊢ (long)
      refine ⟨(mul_pos p r).trans_eq (mul_assoc ..), ?_⟩
      convert near_step q p s (sub_le_iff_le_add.2 (X.size_spec ..).1) h2 using 1
      --> ⊢ cones.cone … = cones.cone (cones.nx (List.foldl cones.nx (cx 1 x) y) c)
      exacts [by simp, (mul_rotate' ..).symm, by rw [smul_smul, mul_assoc (scale _)]; rfl, by simp]
  obtain ⟨l0, hl⟩ := key one_lt_two (goto_lt (s := 1) (by simp) hu) rfl w (by omega) (by simpa [step] using hw)
  --> l0 : 0 < scales w.length 1
  --> hl : Near (cones.cone (List.foldl cones.nx (cx 1 (goto 1 u a)) w)) ((1 + 1e-20) * ∏ m ∈ range w.length, (1 + slack 1 m)) (scales w.length 1 • X.state 1 w.length) (cv 1 (goto 1 u a) ᵥ* cones.word w)
  obtain ⟨x0, hx⟩ := key two_pos hu.1 rfl (⟨a, hu.2⟩ :: w) (by simp) (by rintro (_ | i) <;> simp +contextual [step, hw])
  --> x0 : 0 < scales (⟨a, ⋯⟩ :: w).length 0
  --> hx : Near (cones.cone (List.foldl cones.nx (cx 1 u) (⟨a, ⋯⟩ :: w))) ((1 + 1e-20) * ∏ m ∈ range (⟨a, ⋯⟩ :: w).length, (1 + slack 0 m)) (scales (⟨a, ⋯⟩ :: w).length 0 • X.state 0 (⟨a, ⋯⟩ :: w).length) (cv 1 u ᵥ* cones.word (⟨a, ⋯⟩ :: w))
  have z0 := ((fact% ratio) 1 (by simp) u hu.1 a hu.2).1
  --> z0 : 0 < zoom 1 u a
  replace hx := hx.smul z0.le
  --> hx : Near … … (zoom 1 u a • scales (⟨a, ⋯⟩ :: w).length 0 • X.state 0 (⟨a, ⋯⟩ :: w).length) (zoom 1 u a • cv 1 u ᵥ* cones.word (⟨a, ⋯⟩ :: w))
  rw [List.foldl_cons, ← show cx 1 (goto 1 u a) = cones.nx (cx 1 u) ⟨a, hu.2⟩ from Fin.ext ((fact% ctx) u hu.1 a hu.2),
    Cones.word_cons, ← vecMul_vecMul, ← act_one, ← smul_vecMul, smul_smul] at hx
  --> hx : Near (cones.cone (List.foldl cones.nx (cx 1 (goto 1 u a)) w)) … ((zoom 1 u a * scales (⟨a, ⋯⟩ :: w).length 0) • X.state 0 (⟨a, ⋯⟩ :: w).length) ((zoom 1 u a • act 1 ↑⟨a, ⋯⟩ *ᵥ cv 1 u) ᵥ* cones.word w)
  have t (i k m j) {r} (e : (if j = 0 then centre 0 (goto 0 v b) else child 0 v b) = r) (h : k < 2 ∧ j < 2 ∧ k + m = w.length + 1 ∧ i = 2 * j + k) :
      |dot i - X.state k m ⬝ᵥ seen 0 (view r 1)| ≤ 450 := by
    have := NeZero.pos (dim 0)
    --> this : 0 < dim 0
    convert X.tab_spec (i := 3612 * (w.length + 1) + i) (j := j) h.1 m (by omega) (by omega) using 4
    --> ⊢ ↑(walk.tab 1 views facing (3612 * (w.length + 1) + i)) = ↑(X.tab (3612 * (w.length + 1) + i))
    exacts [rfl, by simp +arith [X, facing, views, h, e]]
  convert payoff_spec hv h0 hl hx l0 (mul_pos z0 x0) (X.nrm_state ..) (X.nrm_state ..) (t 1 _ _ 0 (if_pos rfl) (by omega))
    (t 0 _ _ 0 (if_pos rfl) (by simp)) (t 3 _ _ 1 (if_neg one_ne_zero) (by omega)) (t 2 _ _ 1 (if_neg one_ne_zero) (by simp)) using 2
  --> ⊢ z = zoom 1 u a * scales (⟨a, ⋯⟩ :: w).length 0 / scales w.length 1
  exacts [rfl, by rw [sum_range_succ, sum_range_one]; rfl, rfl]

-- Left out here: 11 repetitive declarations (Mean, const, mono, …, chernoff).
end RD
namespace RD
open Finset Chance Real

/-- Every `X` that satisfies `P d (X d)` is nonnegative, with mean at most `c`. -/
def Below (P : Draw → ℝ → Prop) (c : ℝ) : Prop := ∃ G, Mean G c ∧ ∀ d, 0 ≤ G d ∧ ∀ x, P d x → 0 ≤ x ∧ x ≤ G d

theorem Mean.exp_sum {n : ℕ} {f : ℕ → Draw → ℝ} {c : ℕ → ℝ} (h : ∀ i < n, Mean (fun d => exp (f i d)) (exp (c i))) :
    Mean (fun d => exp (∑ i ∈ range n, f i (part d i))) (exp (∑ i ∈ range n, c i)) := by
  simpa only [Real.exp_sum] using Mean.prod (fun _ _ _ => (exp_pos _).le) fun i k => h i (mem_range.1 k)

namespace Below
variable {P Q : Draw → ℝ → Prop} {c e : ℝ} {n : ℕ}

theorem const (h0 : 0 ≤ c) (h : ∀ d x, P d x → 0 ≤ x ∧ x ≤ c) : Below P c := ⟨_, .const h0, fun d => ⟨h0, h d⟩⟩

theorem mono (h : Below P c) (he : c = e) (hQ : ∀ d x, x ≠ 0 → Q d x → P d x) : Below Q e := h.imp fun _ h => by grind

theorem split {a c : ℕ → ℝ} (f : Draw → ℕ) (hf : ∀ d, f d < n ∧ a (f d) ≤ uniform (part d 0) 0 ∧ uniform (part d 0) 0 ≤ a (f d + 1))
    (h : ∀ i < n, a i ≤ a (i + 1) ∧ Below (fun e x => ∃ d, f d = i ∧ part d 1 = e ∧ P d x) (c i)) :
    Below P (∑ i ∈ range n, (a (i + 1) - a i) * c i) := by
  simp only [← mem_range] at h hf
  --> h : ∀ i ∈ range n, a i ≤ a (i + 1) ∧ Below (fun e x => ∃ d, f d = i ∧ part d 1 = e ∧ P d x) (c i)
  --> hf : ∀ (d : Draw), f d ∈ range n ∧ a (f d) ≤ uniform (part d 0) 0 ∧ uniform (part d 0) 0 ≤ a (f d + 1)
  choose! ha G g1 g2 g3 using h
  --> ha : ∀ i ∈ range n, a i ≤ a (i + 1);  G : ℕ → Draw → ℝ;  g1 : ∀ i ∈ range n, Mean (G i) (c i)
  --> g2 : ∀ i ∈ range n, ∀ (d : Draw), 0 ≤ G i d
  --> g3 : ∀ i ∈ range n, ∀ (d : Draw) (x : ℝ), (fun e x => ∃ d, f d = i ∧ part d 1 = e ∧ P d x) d x → 0 ≤ x ∧ x ≤ G i d
  let I (i d) : ℝ := if a i ≤ uniform d 0 ∧ uniform d 0 ≤ a (i + 1) then 1 else 0
  have I0 (i d) : 0 ≤ I i d := by positivity
  refine ⟨fun d => ∑ i ∈ range n, I i (part d 0) * G i (part d 1), .sum fun i h => ?_, fun d => ?_⟩
  --> i : ℕ;  h : i ∈ range n  ⊢ Mean (fun d => I i (part d 0) * G i (part d 1)) ((a (i + 1) - a i) * c i)
  · simpa [prod_range_succ] using Mean.prod (s := range 2) (f := fun j => if j = 0 then I i else G i)
      (c := fun j => if j = 0 then a (i + 1) - a i else c i) (fun j _ => by split; /-> j : ℕ;  x✝ : j ∈ range 2;  h✝ : j = 0  ⊢ ∀ (d : Draw), 0 ≤ I i d -/ exacts [I0 i, g2 i h])
      fun j _ => by split; /-> j : ℕ;  x✝ : j ∈ range 2;  h✝ : j = 0  ⊢ Mean (I i) (a (i + 1) - a i) -/ exacts [.between 0 (ha i h), g1 i h]
  --> d : Draw
  --> ⊢ 0 ≤ (fun d => ∑ i ∈ range n, I i (part d 0) * G i (part d 1)) d ∧ ∀ (x : ℝ), P d x → 0 ≤ x ∧ x ≤ (fun d => ∑ i ∈ range n, I i (part d 0) * G i (part d 1)) d
  have k (i h) := mul_nonneg (I0 i (part d 0)) (g2 i h (part d 1))
  --> k : ∀ i ∈ range n, 0 ≤ I i (part d 0) * G i (part d 1)
  exact ⟨sum_nonneg k, fun x h => (g3 _ (hf d).1 _ x ⟨d, rfl, rfl, h⟩).imp_right fun h =>
    le_trans (by simpa [I, hf]) (single_le_sum k (hf d).1)⟩

theorem roulette {p : ℝ} (h0 : 0 < p) (h1 : p ≤ 1) (h : Below P (1 - c / p))
    (hQ : ∀ d x, Q d x → if uniform (part d 0) 0 ≤ p then P (part d 1) x else x = 1) : Below Q (1 - c) := by
  refine (split (n := 2) (a := fun i => if i = 0 then 0 else if i = 1 then p else 1) (c := fun i => if i = 0 then 1 - c / p else 1)
    (fun d => if uniform (part d 0) 0 ≤ p then 0 else 1) (fun d => by have := uniform_mem (part d 0) 0; /-> d : Draw;  this : uniform (part d 0) 0 ∈ Set.Icc 0 1  ⊢ (if uniform (part d 0) 0 ≤ p then 0 else 1) < 2 ∧ (if (if uniform (part d 0) 0 ≤ p then 0 else 1) = 0 then 0 else if (if uniform (part d 0) 0 ≤ p then 0 else 1) = 1 then p else 1) ≤ uniform (part d 0) 0 ∧ uniform (part d 0) 0 ≤ if (if uniform (part d 0) 0 ≤ p then 0 else 1) + 1 = 0 then 0 else if (if uniform (part d 0) 0 ≤ p then 0 else 1) + 1 = 1 then p else 1 -/ grind)
    fun i _ => ⟨by grind, ?_⟩).mono (by simp [sum_range_succ]; field) fun _ _ _ => id
  --> i : ℕ;  x✝ : i < 2
  --> ⊢ Below (fun e x => ∃ d, (if uniform (part d 0) 0 ≤ p then 0 else 1) = i ∧ part d 1 = e ∧ Q d x) (if i = 0 then 1 - c / p else 1)
  split
  --> h✝ : i = 0
  --> ⊢ Below (fun e x => ∃ d, (if uniform (part d 0) 0 ≤ p then 0 else 1) = i ∧ part d 1 = e ∧ Q d x) (1 - c / p)
  exacts [h.mono rfl (by grind), const zero_le_one (by grind)]

theorem bet {X : ℕ → Draw → ℝ} {N : ℕ → ℕ} {y : ℕ → ℝ} {S : Set Draw} (h : ∀ g < n, Below (X g · = ·) (1 - y g)) (hS : 1 / 10 ^ 9 < law.real S)
    (hT : ∀ d ∈ S, 20.73 - ∑ g ∈ range n, ∑ i ∈ range (N g), log (0.15 + 0.85 * X g (part (part d g) i)) ≤ c) :
    ∑ g ∈ range n, N g * (0.85 * y g) ≤ c := by
  have this (g) (hg : g < n) : Mean (fun d => exp (log (0.15 + 0.85 * X g d))) (exp (-(0.85 * y g))) := by
    obtain ⟨G, a, b⟩ := h g hg
    --> G : Draw → ℝ;  a : Mean G (1 - y g)
    --> b : ∀ (d : Draw), 0 ≤ G d ∧ ∀ (x : ℝ), (fun x1 x2 => X g x1 = x2) d x → 0 ≤ x ∧ x ≤ G d
    refine ((Mean.const (c := 0.15) (by norm_num)).add (a.mul (c := 0.85) (by norm_num))).mono (fun d => ?_) (by linarith [one_sub_le_exp_neg (0.85 * y g)])
    --> d : Draw  ⊢ rexp (log (0.15 + 0.85 * X g d)) ≤ 0.15 + 0.85 * G d
    rw [exp_log] <;> linarith [(b d).2 _ rfl]
  refine Mean.chernoff ?_ hS fun d h => (neg_add_eq_sub ..).trans_le (hT d h)
  --> ⊢ Mean (fun d => rexp (- -∑ g ∈ range n, ∑ i ∈ range (N g), log (0.15 + 0.85 * X g (part (part d g) i)))) (rexp (-…))
  simpa using Mean.exp_sum fun g h => Mean.exp_sum (n := N g) fun _ _ => this g h

end Below

end RD

end
end

section -- Lo.Sample



/-! The samples bound the sum of the remainders. -/
noncomputable section
set_option maxHeartbeats 200000
namespace RD
open Finset Numerics Matrix Chance

conceal cum samples

variable {t n m i g s u a v b : ℕ} {om κ B : ℝ} {w : List (Fin 14)} {c : Fin NC}

theorem bisect_spec {x : ℝ} (h0 : 0 < n) (h1 : cum t m ≤ x) (h2 : x ≤ cum t (m + n)) :
    bisect t x m n < m + n ∧ cum t (bisect t x m n) ≤ x ∧ x ≤ cum t (bisect t x m n + 1) := by
  fun_induction bisect t x m n <;> grind

theorem sum_lot (t n : ℕ) : ∑ i ∈ range n, lot t i = pool t n := sum_range_sub ..

theorem pool_pos (h0 : 0 < n) (h : ∀ i < n, 0 < lot t i) : 0 < pool t n := sum_lot t n ▸ sum_pos (by simpa) (by simpa using h0.ne')

theorem Below.choice {P : Draw → ℝ → Prop} {y : ℕ → ℝ} (h0 : 0 < n) (h1 : ∀ i < n, 0 < lot t i)
    (h : ∀ i < n, Below (fun e x => ∃ d, choice t n d = i ∧ part d 1 = e ∧ P d x) (1 - pool t n / lot t i * y i)) :
    Below P (1 - ∑ i ∈ range n, y i) := by
  have p := pool_pos h0 h1
  --> p : 0 < pool t n
  refine (Below.split (a := fun i => (cum t i - cum t 0) / pool t n) (Numerics.choice t n) (fun d => ?_)
    fun i k => ⟨by grw [sub_pos.1 (h1 i k)], h i k⟩).mono ?_ fun _ _ _ => id
  --> d : Draw
  --> ⊢ Numerics.choice t n d < n ∧ (cum t (Numerics.choice t n d) - cum t 0) / pool t n ≤ uniform (part d 0) 0 ∧ uniform (part d 0) 0 ≤ (cum t (Numerics.choice t n d + 1) - cum t 0) / pool t n
  · obtain ⟨a, b⟩ := uniform_mem (part d 0) 0
    --> a : 0 ≤ uniform (part d 0) 0;  b : uniform (part d 0) 0 ≤ 1
    rw [div_le_iff₀' p, le_div_iff₀' p, sub_le_iff_le_add', le_sub_iff_add_le']
    --> ⊢ Numerics.choice t n d < n ∧ cum t (Numerics.choice t n d) ≤ cum t 0 + pool t n * uniform (part d 0) 0 ∧ cum t 0 + pool t n * uniform (part d 0) 0 ≤ cum t (Numerics.choice t n d + 1)
    exact (bisect_spec h0 (by nlinarith) (by grw [b]; simp [pool])).imp_left (·.trans_eq (zero_add n))
  --> ⊢ ∑ i ∈ range n, ((cum t (i + 1) - cum t 0) / pool t n - (cum t i - cum t 0) / pool t n) * (1 - pool t n / lot t i * y i) = 1 - ∑ i ∈ range n, y i
  · conv_rhs => rw [← div_self p.ne']; enter [1, 1]; rw [← sum_lot]
    --> ⊢ … = (∑ i ∈ range n, lot t i) / pool t n - ∑ i ∈ range n, y i
    rw [sum_div, ← sum_sub_distrib]
    --> ⊢ … = ∑ x ∈ range n, (lot t x / pool t n - y x)
    exact sum_congr rfl fun i k => by have := h1 i (mem_range.1 k); rw [lot] at *; /-> i : ℕ;  k : i ∈ range n;  this : 0 < cum t (i + 1) - cum t i  ⊢ … * (1 - pool t n / (cum t (i + 1) - cum t i) * y i) = (cum t (i + 1) - cum t i) / pool t n - y i -/ field

theorem div_mod_lt (h : i < n * m) : i / m < n ∧ i % m < m := ⟨(Fin.divNat ⟨i, h⟩).2, (Fin.modNat ⟨i, h⟩).2⟩

theorem sum_div_mod (f : ℕ × ℕ → ℝ) : ∑ e ∈ range n ×ˢ range m, f e = ∑ i ∈ range (n * m), f (i / m, i % m) := by
  rw [mul_comm, sum_blocks, sum_product]
  refine sum_congr rfl fun i _ => sum_congr rfl fun j h => ?_
  simp only [(Nat.div_mod_unique (mem_range.1 h).pos).2 ⟨add_comm j (m * i), mem_range.1 h⟩]

theorem payoff_nonneg (om z e p q r s : ℝ) : 0 ≤ payoff om a v b z e p q r s := ite_nonneg (le_max_left ..) le_rfl

theorem finish_nonneg (d e : Draw) : 0 ≤ finish g d n u a m om e := by
  refine ite_nonneg (payoff_nonneg ..) ?_
  --> ⊢ 0 ≤ walk 1 g d n u a m (choice (urn 0 m) (states 0 * 14) e / 14) (choice (urn 0 m) (states 0 * 14) e % 14) (om * (mass 0 (choice (urn 0 m) (states 0 * 14) e / 14) * odds (choice (urn 0 m) (states 0 * 14) e % 14)) * supply 0 m / lot (urn 0 m) (choice (urn 0 m) (states 0 * 14) e))
  rw [body% walk]
  extract_lets
  --> step✝ begin✝ views✝ : ℕ → ℕ;  facing✝ gain✝ : ℕ → ℕ → ℕ;  limb✝ : ℕ → ℕ → ℕ → ℕ;  sound✝ : ℕ → ℕ → ℕ
  --> size✝ factor✝ error✝ scales✝ : ℕ → ℕ → ℝ;  x✝ l✝ : ℕ → ℕ;  peek✝ : ℕ → ℝ → ℝ;  slack✝ : ℕ → ℕ → ℝ
  --> dot✝ : ℕ → ℝ  ⊢ (long)
  rw [if_neg one_ne_zero]
  --> ⊢ 0 ≤ if ∀ k < 2, ∀ m < n + 1 - k, sound✝ (k + m) k = 1 ∧ 0 < slack✝ k m ∧ slack✝ k m < 1 then payoff … m (choice (urn 0 m) (states 0 * 14) e / 14) (choice (urn 0 m) (states 0 * 14) e % 14) z✝ (∑ k ∈ range 2, ((1 + 1e-20) * ∏ m ∈ range (n + 1 - k), (1 + slack✝ k m) - 1)) (dot✝ 1) (dot✝ 0) (dot✝ 3) (dot✝ 2) else 0
  exact ite_nonneg (payoff_nonneg ..) le_rfl

theorem survival_eq (d : Draw) : survival g d u a b = survival g 0 u a b := by
  have this (c) : walk 0 g d 0 u a c 0 b 0 = walk 0 g 0 0 u a c 0 b 0 := by simp -zeta only [body% walk, true_or, if_true]
  simp only [survival, this]

conceal walk direct

theorem quota_pos (g : ℕ) (h : 0 < B) : 0 < quota g B := by unfold quota; /-> ⊢ 0 < if g = 0 then 0.75 else if g = 1 then B / 4 else B ^ 2 / 2 -/ positivity

variable [Fact Facts]

theorem square_pos (hs : s < 3) (h : u < states (min s 1) ∧ a < letters s) (c : Fin NC) : 0 < square (ratio s u a c) :=
  pow_pos (width_pos (((fact% ratio) s hs u h.1 a h.2).2 c c.2)) 2

theorem weight_pos (hs : s < 3) (h : u < states (min s 1) ∧ a < letters s) (c : Fin NC) : 0 < weight s u a c :=
  mul_pos (mul_pos (mass_pos h.1) (odds_pos ..)) (square_pos hs h c)

theorem le_lot (c : Fin NC) (h : i < states 0 * 14) : weight 0 (i / 14) (i % 14) c ≤ lot (urn 0 c) i := by
  simpa only [Nat.div_add_mod'] using (fact% lots) c c.2 _ (div_mod_lt h).1 _ (div_mod_lt h).2

theorem edges_pos (s : ℕ) : 0 < states (min s 1) * letters s := mul_pos ((fact% states) _ (by omega)) (by unfold letters; /-> ⊢ 0 < if s < 2 then 14 else 1 -/ positivity)

theorem lot_pos (c : Fin NC) (i) (h : i < states 0 * 14) : 0 < lot (urn 0 c) i := (weight_pos three_pos (div_mod_lt h) c).trans_le (le_lot c h)

theorem urn_pos (hg : g < 2) (c : Fin NC) : ∀ i < 15, 0 < lot (urn (g + 1) c) i :=
  have k := (fact% urns) g hg c c.2
  Nat.forall_lt_succ_right.2 ⟨fun i h => (k.2 i h).2, (pool_pos (edges_pos 0) (lot_pos c)).trans_le k.1⟩

theorem supply_pos (hg : g < 3) (c : Fin NC) : 0 < supply g c := by
  cases g
  --> hg : 0 < 3  ⊢ 0 < supply 0 ↑c
  exacts [pool_pos (edges_pos 0) (lot_pos c), pool_pos (n := 15) (by simp) (urn_pos (by omega) c)]

def Capped (s u a : ℕ) (w : List (Fin 14)) (B : ℝ) : Prop := 0 < B ∧ ∀ {v b}, v < states 0 ∧ b < 14 →
  remainder s u a w v b ≤ B * square (ratio 0 v b (w.foldl cones.nx (cx s (goto s u a)) : Fin NC))

theorem capped (hs : s = 1 ∨ s = 2) (hu : u < states (min s 1) ∧ a < letters s) (w) :
    Capped s u a w ((quota 1 (cones.decay (cx s (goto s u a)) w) + quota 2 (cones.decay (cx s (goto s u a)) w)) * square (ratio s u a 0)) :=
  have k := cones.mixes (cx s (goto s u a)) w
  ⟨mul_pos (add_pos (quota_pos 1 k.1) (quota_pos 2 k.1)) (square_pos (by omega) hu 0),
    fun h => k.quartic_le (core_pos hs (goto_lt (by omega) hu) (goto_lt three_pos h) w) (left_near hs hu) (right_near h _)⟩

theorem survival_spec (hu : u < states 1 ∧ a < 14) (b : Fin 14) (w) : survival g 0 u a b ≤ 1 ∧
    letI t := cones.decay (cx 1 (goto 1 u a)) (b :: w)
    Capped 1 u a (b :: w) (survival g 0 u a b * ((quota 1 t + quota 2 t) * square (ratio 1 u a 0))) := by
  rw [survival, min_def]
  split_ifs with h k
  --> h : 1 < walk 0 g 0 0 u a (nx (ctx 1 (goto 1 u a)) ↑b) 0 (↑b) 0
  --> k : 1 ≤ square (walk 0 g 0 0 u a (nx (ctx 1 (goto 1 u a)) ↑b) 0 (↑b) 0) / (square (ratio1 a u) * tau (ctx 1 (goto 1 u a)) ↑b ^ 2)
  --> ⊢ 1 ≤ 1 ∧ Capped 1 u a (b :: w) (1 * …)
  any_goals exact ⟨le_rfl, (one_mul (_ : ℝ)).symm ▸ capped (.inl rfl) hu _⟩
  --> h : 1 < walk 0 g 0 0 u a (nx (ctx 1 (goto 1 u a)) ↑b) 0 (↑b) 0
  --> k : ¬1 ≤ square (walk 0 g 0 0 u a (nx (ctx 1 (goto 1 u a)) ↑b) 0 (↑b) 0) / (square (ratio1 a u) * tau (ctx 1 (goto 1 u a)) ↑b ^ 2)
  --> ⊢ square (walk 0 g 0 0 u a (nx (ctx 1 (goto 1 u a)) ↑b) 0 (↑b) 0) / (square (ratio1 a u) * tau (ctx 1 (goto 1 u a)) ↑b ^ 2) ≤ 1 ∧ Capped 1 u a (b :: w) (square (walk 0 g 0 0 u a (nx (ctx 1 (goto 1 u a)) ↑b) 0 (↑b) 0) / (square (ratio1 a u) * tau (ctx 1 (goto 1 u a)) ↑b ^ 2) * …)
  refine ⟨le_of_not_ge k, ?_⟩
  --> ⊢ Capped 1 u a (b :: w) (square (walk 0 g 0 0 u a (nx (ctx 1 (goto 1 u a)) ↑b) 0 (↑b) 0) / (square (ratio1 a u) * tau (ctx 1 (goto 1 u a)) ↑b ^ 2) * ((quota 1 (cones.decay (cx 1 (goto 1 u a)) (b :: w)) + quota 2 (cones.decay (cx 1 (goto 1 u a)) (b :: w))) * square (ratio 1 u a 0)))
  have n := peek_spec (c := cones.nx (cx 1 (goto 1 u a)) b) hu h rfl
  --> n : Near (cones.cone (cones.nx (cx 1 (goto 1 u a)) b)) (walk 0 g 0 0 u a (nx (ctx 1 (goto 1 u a)) ↑b) 0 (↑b) 0) (zoom 1 u a • act 1 ↑b *ᵥ ev 1 u a) (act 1 ↑b *ᵥ cv 1 (goto 1 u a))
  generalize walk .. = m at *
  --> m : ℝ;  h : 1 < m;  k : ¬1 ≤ square m / (square (ratio1 a u) * tau (ctx 1 (goto 1 u a)) ↑b ^ 2)
  --> n : Near … m (zoom 1 u a • act 1 ↑b *ᵥ ev 1 u a) (act 1 ↑b *ᵥ cv 1 (goto 1 u a))
  --> ⊢ Capped 1 u a (b :: w) (square m / … * …)
  have k := cones.mixes (cones.nx (cx 1 (goto 1 u a)) b) w
  --> k : Mixes (cones.cone (cones.nx (cx 1 (goto 1 u a)) b)) (cones.cone (List.foldl cones.nx (cones.nx (cx 1 (goto 1 u a)) b) w)).dual (cones.decay (cones.nx (cx 1 (goto 1 u a)) b) w) (cones.word w)
  have := k.1
  --> this : 0 < cones.decay (cones.nx (cx 1 (goto 1 u a)) b) w
  have := width_pos h
  --> this : 0 < width m
  have : 0 < square (ratio 1 u a 0) := square_pos (by simp) hu 0
  have := cones.τ_pos (cx 1 (goto 1 u a)) b
  --> this : 0 < cones.τ (cx 1 (goto 1 u a)) b
  rw [Cones.decay, show tau (ctx 1 _) b = cones.τ (cx 1 (goto 1 u a)) b from rfl, show ratio1 a u = ratio 1 u a 0 from rfl, show square m = width m ^ 2 from rfl]
  --> ⊢ Capped 1 u a (b :: w) (width m ^ 2 / (square (ratio 1 u a 0) * cones.τ (cx 1 (goto 1 u a)) b ^ 2) * ((quota 1 (cones.τ (cx 1 (goto 1 u a)) b * cones.decay (cones.nx (cx 1 (goto 1 u a)) b) w) + quota 2 (cones.τ (cx 1 (goto 1 u a)) b * cones.decay (cones.nx (cx 1 (goto 1 u a)) b) w)) * square (ratio 1 u a 0)))
  simp only [quota, Nat.reduceEqDiff, reduceIte]
  --> ⊢ Capped 1 u a (b :: w) (… * ((cones.τ (cx 1 (goto 1 u a)) b * … / 4 + … ^ 2 / 2) * square (ratio 1 u a 0)))
  refine ⟨by positivity, fun hv => ?_⟩
  --> hv : v✝ < states 0 ∧ b✝ < 14
  --> ⊢ remainder 1 u a (b :: w) v✝ b✝ ≤ … * … * square (ratio 0 v✝ b✝ ↑(List.foldl cones.nx (cx 1 (goto 1 u a)) (b :: w)))
  have p := core_pos (.inl rfl) (goto_lt (s := 1) (by simp) hu) (goto_lt three_pos hv) (b :: w)
  --> p : 0 < cv 1 (goto 1 u a) ᵥ* cones.word (b :: w) ⬝ᵥ cv 0 (goto 0 v✝ b✝)
  simp only [remainder, Cones.word_cons, ← vecMul_vecMul, ← act_one, mulVec_smul] at p ⊢
  --> p : 0 < (act 1 ↑b *ᵥ cv 1 (goto 1 u a)) ᵥ* cones.word w ⬝ᵥ cv 0 (goto 0 v✝ b✝)
  --> ⊢ Quartic ((act 1 ↑b *ᵥ cv 1 (goto 1 u a)) ᵥ* cones.word w) ((zoom 1 u a • act 1 ↑b *ᵥ ev 1 u a) ᵥ* cones.word w) (cv 0 (goto 0 v✝ b✝)) (zoom 0 v✝ b✝ • ev 0 v✝ b✝) ≤ …
  refine (k.quartic_le p n (right_near hv _)).trans (mul_le_mul_of_nonneg_right ?_ (sq_nonneg _))
  --> ⊢ (… / 4 + … ^ 2 / 2) * width m ^ 2 ≤ width m ^ 2 / (square (ratio 1 u a 0) * cones.τ (cx 1 (goto 1 u a)) b ^ 2) * ((cones.τ (cx 1 (goto 1 u a)) b * cones.decay (cones.nx (cx 1 (goto 1 u a)) b) w / 4 + (cones.τ (cx 1 (goto 1 u a)) b * cones.decay (cones.nx (cx 1 (goto 1 u a)) b) w) ^ 2 / 2) * square (ratio 1 u a 0))
  field_simp
  --> ⊢ (2 + … * 4) * cones.τ (cx 1 (goto 1 u a)) b ≤ 2 + … * 4 * cones.τ (cx 1 (goto 1 u a)) b
  linarith [cones.τ_lt (cx 1 (goto 1 u a)) b]

theorem wt_div (hv : v < states s) (hs : s < 3 := by omega) : ∃ κ ∈ Set.Icc 1 (1 + 1e-18), wt s v = κ * mass s v :=
  have := mass_pos hv
  ⟨wt s v / mass s v, (wt_mem hv).imp (one_le_div this).2 (div_le_iff₀ this).2, by field⟩

variable (hκ : κ ∈ Set.Icc 1 (1 + 1e-18))
include hκ

theorem finish_spec (hu : u < states 1 ∧ a < letters (layer g)) (hw : g = 0 → w = []) (hB : Capped (layer g) u a w B)
    (hc : w.foldl cones.nx (cx (layer g) (goto (layer g) u a)) = c) (h0 : 0 < om) (h1 : 1.001 * om * B * supply 0 c ≤ 1) :
    Below (fun d x => ∃ e, (∀ i (_ : i < w.length), spell g (ctx 1 (goto 1 u a)) e i = w[i]) ∧ finish g e w.length u a c om d = x)
      (1 - κ * om * excess (layer g) u a w) := by
  rw [excess, show edges 0 = range (states 0) ×ˢ range 14 from rfl, sum_div_mod, mul_sum]
  --> ⊢ Below … (1 - ∑ i ∈ range (states 0 * 14), κ * om * (flow 0 (i / 14, i % 14) * remainder (layer g) u a w (i / 14, i % 14).1 (i / 14, i % 14).2))
  refine .choice (n := states 0 * 14) (edges_pos 0) (lot_pos c) fun i hi => ?_
  --> i : ℕ;  hi : i < states 0 * 14
  --> ⊢ Below (fun e x => ∃ d, choice (urn 0 ↑c) (states 0 * 14) d = i ∧ part d 1 = e ∧ …) (1 - pool (urn 0 ↑c) (states 0 * 14) / lot (urn 0 ↑c) i * (κ * om * …))
  have hv := div_mod_lt hi
  --> hv : i / 14 < states 0 ∧ i % 14 < 14
  obtain ⟨k, hk, e⟩ := wt_div hv.1
  --> k : ℝ;  hk : k ∈ Set.Icc 1 (1 + 1e-18);  e : wt 0 (i / 14) = k * mass 0 (i / 14)
  let z := om * (mass 0 (i / 14) * odds (i % 14)) * supply 0 c / lot (urn 0 c) i
  have := lot_pos c i hi
  --> this : 0 < lot (urn 0 ↑c) i
  have := mass_pos hv.1
  --> this : 0 < mass 0 (i / 14)
  have : 0 < odds (i % 14) := odds_pos 0 _
  have := supply_pos three_pos c
  --> this : 0 < supply 0 ↑c
  have := hB.1
  --> this : 0 < B
  have z0 : 0 ≤ z := by positivity
  have h2 : 1.001 * (z * remainder (layer g) u a w (i / 14) (i % 14)) ≤ 1 := by
    grw [hB.2 hv, hc, ← h1, ← mul_one (supply 0 c), ← div_le_one_of_le₀ (le_lot c hi) (by positivity)]
    --> ⊢ 1.001 * (z * (B * square (ratio 0 (i / 14) (i % 14) ↑c))) ≤ 1.001 * om * B * (supply 0 ↑c * (weight 0 (i / 14) (i % 14) ↑c / lot (urn 0 ↑c) i))
    exact le_of_eq (by simp [z, weight, Numerics.prob]; /-> ⊢ 1.001 * (om * (mass 0 (i / 14) * odds (i % 14)) * supply 0 ↑c / lot (urn 0 ↑c) i * …) = 1.001 * om * B * (supply 0 ↑c * (mass 0 (i / 14) * odds (i % 14) * square (ratio 0 (i / 14) (i % 14) ↑c) / lot (urn 0 ↑c) i)) -/ ring)
  refine Below.mono (c := 1 - κ * k * (z * remainder (layer g) u a w (i / 14) (i % 14))) ?_
    (by simp [flow, e, z, supply, Numerics.prob]; ring) fun _ _ _ => id
  --> ⊢ Below (fun x x_1 => ∃ d, … ∧ part d 1 = x ∧ ∃ e, … ∧ finish g e w.length u a (↑c) om d = x_1) (1 - κ * k * (z * remainder (layer g) u a w (i / 14) (i % 14)))
  have h3 {y : ℝ} (h : 1.001 * y ≤ 1) : max 0 (1 - 1e-17 - y) ≤ 1 - κ * k * y := by
    have := one_le_mul_of_one_le_of_one_le hκ.1 hk.1
    --> this : 1 ≤ κ * k
    have := mul_le_mul hκ.2 hk.2 (zero_le_one.trans hk.1) (by norm_num)
    --> this : κ * k ≤ (1 + 1e-18) * (1 + 1e-18)
    apply max_le <;> nlinarith only [h, this, ‹1 ≤ κ * k›]
  refine .const (le_of_max_le_left (h3 h2)) ?_
  --> ⊢ ∀ (d : Draw) (x : ℝ), (∃ d_1, choice (urn 0 ↑c) (states 0 * 14) d_1 = i ∧ part d_1 1 = d ∧ ∃ e, … ∧ finish g e w.length u a (↑c) om d_1 = x) → 0 ≤ x ∧ x ≤ 1 - …
  rintro _ _ ⟨d, e, -, d0, hd, rfl⟩
  --> d✝ d : Draw;  e : choice (urn 0 ↑c) (states 0 * 14) d = i;  d0 : Draw
  --> hd : ∀ (i : ℕ) (x : i < w.length), spell g (ctx 1 (goto 1 u a)) d0 i = ↑w[i]
  --> ⊢ 0 ≤ finish g d0 w.length u a (↑c) om d ∧ finish g d0 w.length u a (↑c) om d ≤ …
  refine ⟨finish_nonneg .., le_trans ?_ (h3 h2)⟩
  --> ⊢ finish g d0 w.length u a (↑c) om d ≤ max 0 (1 - 1e-17 - z * remainder (layer g) u a w (i / 14) (i % 14))
  simp only [finish, e]
  --> ⊢ (if g = 0 then direct u a (↑c) (i / 14) (i % 14) (om * (mass 0 (i / 14) * odds (i % 14)) * supply 0 ↑c / lot (urn 0 ↑c) i) else walk 1 g d0 w.length u a (↑c) (i / 14) (i % 14) (om * (mass 0 (i / 14) * odds (i % 14)) * supply 0 ↑c / lot (urn 0 ↑c) i)) ≤ …
  subst hc
  --> h1 : 1.001 * om * B * supply 0 ↑(List.foldl cones.nx (cx (layer g) (goto (layer g) u a)) w) ≤ 1
  --> this✝ : 0 < lot (urn 0 ↑(List.foldl cones.nx (cx (layer g) (goto (layer g) u a)) w)) i
  --> this : 0 < supply 0 ↑(List.foldl cones.nx (cx (layer g) (goto (layer g) u a)) w)
  --> e : choice (urn 0 ↑(List.foldl cones.nx (cx (layer g) (goto (layer g) u a)) w)) (states 0 * 14) d = i
  --> ⊢ (long)
  rcases g with _ | g
  --> hu : u < states 1 ∧ a < letters (layer 0);  hw : 0 = 0 → w = [];  hB : Capped (layer 0) u a w B
  --> hd : ∀ (i : ℕ) (x : i < w.length), spell 0 (ctx 1 (goto 1 u a)) d0 i = ↑w[i]
  --> h1 : 1.001 * om * B * supply 0 ↑(List.foldl cones.nx (cx (layer 0) (goto (layer 0) u a)) w) ≤ 1
  --> this✝ : 0 < lot (urn 0 ↑(List.foldl cones.nx (cx (layer 0) (goto (layer 0) u a)) w)) i
  --> this : 0 < supply 0 ↑(List.foldl cones.nx (cx (layer 0) (goto (layer 0) u a)) w)
  --> h2 : 1.001 * (z * remainder (layer 0) u a w (i / 14) (i % 14)) ≤ 1
  --> e : choice (urn 0 ↑(List.foldl cones.nx (cx (layer 0) (goto (layer 0) u a)) w)) (states 0 * 14) d = i
  --> ⊢ (long)
  · obtain rfl := hw rfl
    --> hw : 0 = 0 → [] = [];  hB : Capped (layer 0) u a [] B
    --> hd : ∀ (i : ℕ) (x : i < [].length), spell 0 (ctx 1 (goto 1 u a)) d0 i = ↑[][i]
    --> h1 : 1.001 * om * B * supply 0 ↑(List.foldl cones.nx (cx (layer 0) (goto (layer 0) u a)) []) ≤ 1
    --> this✝ : 0 < lot (urn 0 ↑(List.foldl cones.nx (cx (layer 0) (goto (layer 0) u a)) [])) i
    --> this : 0 < supply 0 ↑(List.foldl cones.nx (cx (layer 0) (goto (layer 0) u a)) [])
    --> h2 : 1.001 * (z * remainder (layer 0) u a [] (i / 14) (i % 14)) ≤ 1
    --> e : choice (urn 0 ↑(List.foldl cones.nx (cx (layer 0) (goto (layer 0) u a)) [])) (states 0 * 14) d = i
    --> ⊢ (long)
    exact (if_pos rfl).trans_le (direct_spec hu hv z0)
  --> hu : u < states 1 ∧ a < letters (layer (g + 1));  hw : g + 1 = 0 → w = []
  --> hB : Capped (layer (g + 1)) u a w B
  --> hd : ∀ (i : ℕ) (x : i < w.length), spell (g + 1) (ctx 1 (goto 1 u a)) d0 i = ↑w[i]
  --> h1 : 1.001 * om * B * supply 0 ↑(List.foldl cones.nx (cx (layer (g + 1)) (goto (layer (g + 1)) u a)) w) ≤ 1
  --> this✝ : 0 < lot (urn 0 ↑(List.foldl cones.nx (cx (layer (g + 1)) (goto (layer (g + 1)) u a)) w)) i
  --> this : 0 < supply 0 ↑(List.foldl cones.nx (cx (layer (g + 1)) (goto (layer (g + 1)) u a)) w)
  --> h2 : 1.001 * (z * remainder (layer (g + 1)) u a w (i / 14) (i % 14)) ≤ 1
  --> e : choice (urn 0 ↑(List.foldl cones.nx (cx (layer (g + 1)) (goto (layer (g + 1)) u a)) w)) (states 0 * 14) d = i
  --> ⊢ (long)
  · exact (if_neg g.succ_ne_zero).trans_le (walk_spec hu hv z0 hd)

theorem roulette_spec (hu : u < states 1 ∧ a < 14) (hc : w.foldl cones.nx (cx 1 (goto 1 u a)) = c) (h0 : 0 < om) (hB : cones.decay (cx 1 (goto 1 u a)) w = B)
    (h1 : 1.001 * om * ((quota 1 B + quota 2 B) * square (ratio 1 u a 0)) * supply 0 c ≤ 1) :
    Below (fun d x => ∃ e, (∀ i (_ : i < w.length), spell (g + 1) (ctx 1 (goto 1 u a)) e i = w[i]) ∧ roulette (g + 1) e w.length u a c om d = x)
      (1 - κ * om * excess 1 u a w) := by
  have k := hB ▸ capped (.inl rfl) hu w
  --> k : Capped 1 u a w ((quota 1 B + quota 2 B) * square (ratio 1 u a 0))
  obtain ⟨p, ⟨p1, h⟩, e⟩ : ∃ p, (p ≤ 1 ∧ Capped 1 u a w (p * ((quota 1 B + quota 2 B) * square (ratio 1 u a 0)))) ∧
      ∀ d (f : ℕ → ℕ), (∀ i (_ : i < w.length), f i = w[i]) → (if w.length = 0 then 1 else survival (g + 1) d u a (f 0)) = p := by
    rcases w with _ | ⟨b, w⟩
    --> hc : List.foldl cones.nx (cx 1 (goto 1 u a)) [] = c;  hB : cones.decay (cx 1 (goto 1 u a)) [] = B
    --> k : Capped 1 u a [] ((quota 1 B + quota 2 B) * square (ratio 1 u a 0))
    --> ⊢ ∃ p, (p ≤ 1 ∧ Capped 1 u a [] …) ∧ ∀ (d : Draw) (f : ℕ → ℕ), (∀ (i : ℕ) (x : i < [].length), f i = ↑[][i]) → (if [].length = 0 then 1 else survival (g + 1) d u a (f 0)) = p
    · exact ⟨1, by simpa, by simp⟩
    --> b : Fin 14;  hc : List.foldl cones.nx (cx 1 (goto 1 u a)) (b :: w) = c
    --> hB : cones.decay (cx 1 (goto 1 u a)) (b :: w) = B
    --> k : Capped 1 u a (b :: w) ((quota 1 B + quota 2 B) * square (ratio 1 u a 0))
    --> ⊢ ∃ p, (p ≤ 1 ∧ Capped 1 u a (b :: w) …) ∧ ∀ (d : Draw) (f : ℕ → ℕ), (∀ (i : ℕ) (x : i < (b :: w).length), f i = ↑(b :: w)[i]) → (if (b :: w).length = 0 then 1 else survival (g + 1) d u a (f 0)) = p
    · exact ⟨_, hB ▸ survival_spec hu b w, fun d f h => by rw [h 0 (by simp), survival_eq]; /-> d : Draw;  f : ℕ → ℕ;  h : ∀ (i : ℕ) (x : i < (b :: w).length), f i = ↑(b :: w)[i]  ⊢ (if (b :: w).length = 0 then 1 else survival (g + 1) 0 u a ↑(b :: w)[0]) = survival ?m.266 0 u a ↑b -/ rfl⟩
  --> p : ℝ
  --> e : ∀ (d : Draw) (f : ℕ → ℕ), (∀ (i : ℕ) (x : i < w.length), f i = ↑w[i]) → (if w.length = 0 then 1 else survival (g + 1) d u a (f 0)) = p
  --> p1 : p ≤ 1;  h : Capped 1 u a w (p * ((quota 1 B + quota 2 B) * square (ratio 1 u a 0)))
  have p0 := pos_of_mul_pos_left h.1 k.1.le
  --> p0 : 0 < p
  refine .roulette p0 p1 ((finish_spec hκ (g := g + 1) hu nofun h hc (div_pos h0 p0) (h1.trans_eq' (by field))).mono
    (by rw [show layer _ = 1 from rfl]; ring) fun _ _ _ => id) ?_
  --> ⊢ ∀ (d : Draw) (x : ℝ), (∃ e, …) → if uniform (part d 0) 0 ≤ p then ∃ e, (∀ (i : ℕ) (x : i < w.length), spell (g + 1) (ctx 1 (goto 1 u a)) e i = ↑w[i]) ∧ finish (g + 1) e w.length u a (↑c) (om / p) (part d 1) = x else x = 1
  rintro d _ ⟨d0, h, rfl⟩
  --> d d0 : Draw;  h : ∀ (i : ℕ) (x : i < w.length), spell (g + 1) (ctx 1 (goto 1 u a)) d0 i = ↑w[i]
  --> ⊢ if uniform (part d 0) 0 ≤ p then ∃ e, … ∧ … = roulette (g + 1) d0 w.length u a (↑c) om d else roulette (g + 1) d0 w.length u a (↑c) om d = 1
  simp only [roulette, e d0 _ h]
  --> ⊢ if uniform (part d 0) 0 ≤ p then ∃ e, … ∧ … = if uniform (part d 0) 0 ≤ p then finish (g + 1) d0 w.length u a (↑c) (om / p) (part d 1) else 1 else (if uniform (part d 0) 0 ≤ p then finish (g + 1) d0 w.length u a (↑c) (om / p) (part d 1) else 1) = 1
  split
  --> h✝ : uniform (part d 0) 0 ≤ p
  --> ⊢ ∃ e, (∀ (i : ℕ) (x : i < w.length), spell (g + 1) (ctx 1 (goto 1 u a)) e i = ↑w[i]) ∧ finish (g + 1) e w.length u a (↑c) (om / p) (part d 1) = finish (g + 1) d0 w.length u a (↑c) (om / p) (part d 1)
  exacts [⟨d0, h, rfl⟩, rfl]

def stake (g u a : ℕ) (w : List (Fin 14)) : ℝ :=
  letI t := cones.decay (cx 1 (goto 1 u a)) w
  quota g t / (quota 1 t + quota 2 t) * excess 1 u a w

theorem play_spec (hg : g < 2) (hu : u < states 1 ∧ a < 14) (n : ℕ) (hc : w.foldl cones.nx (cx 1 (goto 1 u a)) = c) (h0 : 0 < om)
    (hB : cones.decay (cx 1 (goto 1 u a)) w = B) (h1 : 1.001 * om * (quota (g + 1) B * square (ratio 1 u a 0)) * supply (g + 1) c ≤ 1) :
    Below (fun d x => ∃ e, spell (g + 1) (ctx 1 (goto 1 u a)) e = w.map Fin.val ++ₛ spell (g + 1) c d ∧
      ∃ m ≤ n, play (g + 1) e w.length u a c om B d m = x) (1 - κ * om * upto pa n fun y => stake (g + 1) u a (w ++ y)) := by
  induction n generalizing w c om B with
  --> ⊢ Below (fun d x => ∃ e, … ∧ ∃ m ≤ 0, …) (1 - κ * om * upto pa 0 fun y => stake (g + 1) u a (w ++ y))
  | zero => exact .const (by simp [upto]) (by rintro d _ ⟨e, -, m, ⟨⟩, rfl⟩; rw [play]; /-> d e : Draw  ⊢ (long) -/ simp [upto])
  | succ n ih => ?_
  --> ⊢ Below (fun d x => ∃ e, … ∧ ∃ m ≤ n + 1, …) (1 - κ * om * upto pa (n + 1) fun y => stake (g + 1) u a (w ++ y))
  have B0 := hB ▸ (cones.mixes _ w).1
  --> B0 : 0 < B
  have := quota_pos (g + 1) B0
  --> this : 0 < quota (g + 1) B
  have := add_pos (quota_pos 1 B0) (quota_pos 2 B0)
  --> this : 0 < quota 1 B + quota 2 B
  have := supply_pos (Nat.succ_lt_succ hg) c
  --> this : 0 < supply g.succ ↑c
  have : 0 < square (ratio 1 u a 0) := square_pos (by simp) hu 0
  have k := (fact% urns) g hg c c.2
  --> k : supply 0 ↑c ≤ lot (urn (g + 1) ↑c) 14 ∧ ∀ a < 14, odds a * tau (↑c) a ^ (g + 1) * supply (g + 1) (nx (↑c) a) ≤ lot (urn (g + 1) ↑c) a ∧ 0 < lot (urn (g + 1) ↑c) a
  refine (Below.choice (y := fun i => κ * om * if h : i < 14 then pa ⟨i, h⟩ * upto pa n fun y => stake (g + 1) u a (w ++ [⟨i, h⟩] ++ y)
    else stake (g + 1) u a w) (by simp) (urn_pos hg c) fun i hi => ?_).mono
    (by rw [← mul_sum, sum_range_succ, sum_range, upto_succ]; simp) fun _ _ _ => id
  --> i : ℕ;  hi : i < 15
  --> ⊢ Below (fun e x => ∃ d, choice (urn (g + 1) ↑c) 15 d = i ∧ part d 1 = e ∧ …) (1 - pool (urn (g + 1) ↑c) 15 / lot (urn (g + 1) ↑c) i * (κ * om * if h : i < 14 then pa ⟨i, h⟩ * upto pa n fun y => stake (g + 1) u a (w ++ [⟨i, h⟩] ++ y) else stake (g + 1) u a w))
  have l := urn_pos hg c i hi
  --> l : 0 < lot (urn (g + 1) ↑c) i
  have le {x} (h : x ≤ lot (urn (g + 1) c) i) := (mul_le_of_le_one_right (by positivity) (div_le_one_of_le₀ h l.le)).trans h1
  --> le : ∀ {x : ℝ}, x ≤ lot (urn (g + 1) ↑c) i → 1.001 * om * (quota (g + 1) B * square (ratio 1 u a 0)) * supply (g + 1) ↑c * (x / lot (urn (g + 1) ↑c) i) ≤ 1
  rw [show pool _ 15 = supply (g + 1) c from rfl]
  --> ⊢ Below … (1 - supply (g + 1) ↑c / lot (urn (g + 1) ↑c) i * …)
  split_ifs with h
  --> h : i < 14  ⊢ Below … (1 - … * (κ * om * (pa ⟨i, h⟩ * …)))
  · have : 0 < odds i := odds_pos 0 _
    refine (ih (w := w ++ [⟨i, h⟩]) (c := cones.nx c ⟨i, h⟩) (om := om * supply (g + 1) c / lot (urn (g + 1) c) i * odds i) (B := B * tau c i)
      (by simp [hc]) (by positivity) ?_ ((le (k.2 i h).1).trans_eq' ?_)).mono (by rw [show pa _ = odds i from rfl]; ring) ?_
    --> ⊢ cones.decay (cx 1 (goto 1 u a)) (w ++ [⟨i, h⟩]) = B * tau (↑c) i
    · rw [← hB, ← hc]
      --> ⊢ … = cones.decay (cx 1 (goto 1 u a)) w * tau (↑(List.foldl cones.nx (cx 1 (goto 1 u a)) w)) i
      generalize cx .. = c
      --> hc : List.foldl cones.nx (cx 1 (goto 1 u a)) w = c✝
      --> h1 : 1.001 * om * (quota (g + 1) B * square (ratio 1 u a 0)) * supply (g + 1) ↑c✝ ≤ 1
      --> this✝¹ : 0 < supply g.succ ↑c✝
      --> k : supply 0 ↑c✝ ≤ lot (urn (g + 1) ↑c✝) 14 ∧ ∀ a < 14, odds a * tau (↑c✝) a ^ (g + 1) * supply (g + 1) (nx (↑c✝) a) ≤ lot (urn (g + 1) ↑c✝) a ∧ 0 < lot (urn (g + 1) ↑c✝) a
      --> l : 0 < lot (urn (g + 1) ↑c✝) i
      --> le : ∀ {x : ℝ}, x ≤ lot (urn (g + 1) ↑c✝) i → … * supply (g + 1) ↑c✝ * (x / lot (urn (g + 1) ↑c✝) i) ≤ 1
      --> ⊢ cones.decay c (w ++ [⟨i, h⟩]) = cones.decay c w * tau (↑(List.foldl cones.nx c w)) i
      clear * -
      induction w generalizing c <;> simp [mul_assoc, *]
      --> ⊢ cones.τ c ⟨i, h⟩ = tau (↑c) i
      rfl
    --> ⊢ 1.001 * om * (quota (g + 1) B * square (ratio 1 u a 0)) * supply (g + 1) ↑c * (odds i * tau (↑c) i ^ (g + 1) * supply (g + 1) (nx (↑c) i) / lot (urn (g + 1) ↑c) i) = 1.001 * (om * supply (g + 1) ↑c / lot (urn (g + 1) ↑c) i * odds i) * (quota (g + 1) (B * tau (↑c) i) * square (ratio 1 u a 0)) * supply (g + 1) ↑(cones.nx c ⟨i, h⟩)
    · rw [show quota (g + 1) (B * tau c i) = quota (g + 1) B * tau c i ^ (g + 1) by interval_cases g <;> simp [quota] <;> ring]
      --> ⊢ … = … * (quota (g + 1) B * tau (↑c) i ^ (g + 1) * square (ratio 1 u a 0)) * supply (g + 1) ↑(cones.nx c ⟨i, h⟩)
      simp only [cones]
      --> ⊢ … = … * supply (g + 1) (nx (↑c) i)
      ring
    rintro _ _ x0 ⟨d, rfl, rfl, e, he, m, hm, rfl⟩
    --> d : Draw;  hi : choice (urn (g + 1) ↑c) 15 d < 15
    --> l : 0 < lot (urn (g + 1) ↑c) (choice (urn (g + 1) ↑c) 15 d)
    --> le : ∀ {x : ℝ}, x ≤ lot (urn (g + 1) ↑c) (choice (urn (g + 1) ↑c) 15 d) → … * (x / lot (urn (g + 1) ↑c) (choice (urn (g + 1) ↑c) 15 d)) ≤ 1
    --> h : choice (urn (g + 1) ↑c) 15 d < 14;  this : 0 < odds (choice (urn (g + 1) ↑c) 15 d);  e : Draw
    --> he : spell (g + 1) (ctx 1 (goto 1 u a)) e = List.map Fin.val w ++ₛ spell (g + 1) (↑c) d;  m : ℕ
    --> hm : m ≤ n + 1;  x0 : play (g + 1) e w.length u a (↑c) om B d m ≠ 0  ⊢ (long)
    refine ⟨e, he.trans ?_, m - 1, by omega, ?_⟩
    --> ⊢ … = List.map Fin.val (w ++ [⟨choice (urn (g + 1) ↑c) 15 d, h⟩]) ++ₛ spell (g + 1) (↑(cones.nx c ⟨choice (urn (g + 1) ↑c) 15 d, h⟩)) (part d 1)
    · rw [List.map_append]
      --> ⊢ … = List.map Fin.val w ++ List.map Fin.val [⟨choice (urn (g + 1) ↑c) 15 d, h⟩] ++ₛ …
      exact .trans (congrArg _ (funext fun j => by rw [spell]; cases j <;> rfl)) (Stream'.append_append_stream ..).symm
    --> ⊢ play (g + 1) e (w ++ [⟨choice (urn (g + 1) ↑c) 15 d, h⟩]).length u a (↑(cones.nx c ⟨choice (urn (g + 1) ↑c) 15 d, h⟩)) (om * supply (g + 1) ↑c / lot (urn (g + 1) ↑c) (choice (urn (g + 1) ↑c) 15 d) * odds (choice (urn (g + 1) ↑c) 15 d)) (B * tau (↑c) (choice (urn (g + 1) ↑c) 15 d)) (part d 1) (m - 1) = …
    rw [play] at x0
    conv_rhs => rw [play, if_neg (ite_ne_left_iff.1 x0).1, if_pos h]
    --> ⊢ … = play (g + 1) e (w.length + 1) u a (nx (↑c) (choice (urn (g + 1) ↑c) 15 d)) (om * supply (g + 1) ↑c / lot (urn (g + 1) ↑c) (choice (urn (g + 1) ↑c) 15 d) * odds (choice (urn (g + 1) ↑c) 15 d)) (B * tau (↑c) (choice (urn (g + 1) ↑c) 15 d)) (part d 1) (m - 1)
    simp [cones]
  --> h : ¬i < 14  ⊢ Below … (1 - … * (κ * om * stake (g + 1) u a w))
  obtain rfl : i = 14 := by omega
  --> ⊢ Below (fun e x => ∃ d, choice (urn (g + 1) ↑c) 15 d = 14 ∧ …) (1 - supply (g + 1) ↑c / lot (urn (g + 1) ↑c) 14 * (κ * om * stake (g + 1) u a w))
  refine (roulette_spec (g := g) (om := om * supply (g + 1) c / lot (urn (g + 1) c) 14 * (quota (g + 1) B / (quota 1 B + quota 2 B)))
    hκ hu hc (by positivity) hB ((le k.1).trans_eq' (by field))).mono (by rw [stake, hB]; ring) ?_
  rintro _ _ x0 ⟨d, hd, rfl, e, he, m, -, rfl⟩
  --> d : Draw;  hd : choice (urn (g + 1) ↑c) 15 d = 14;  e : Draw
  --> he : spell (g + 1) (ctx 1 (goto 1 u a)) e = List.map Fin.val w ++ₛ spell (g + 1) (↑c) d;  m : ℕ
  --> x0 : play (g + 1) e w.length u a (↑c) om B d m ≠ 0
  --> ⊢ ∃ e_1, (∀ (i : ℕ) (x : i < w.length), spell (g + 1) (ctx 1 (goto 1 u a)) e_1 i = ↑w[i]) ∧ roulette (g + 1) e_1 w.length u a (↑c) (om * supply (g + 1) ↑c / lot (urn (g + 1) ↑c) 14 * (quota (g + 1) B / (quota 1 B + quota 2 B))) (part d 1) = …
  refine ⟨e, fun i h => (congrFun he i).trans ((Stream'.get_append_left _ _ _ (by simpa)).trans (by simp)), ?_⟩
  --> ⊢ roulette (g + 1) e w.length u a (↑c) … (part d 1) = …
  rw [play] at x0 ⊢
  rw [if_neg (ite_ne_left_iff.1 x0).1, hd, if_neg h]

omit hκ

def stakeOf (n g u a : ℕ) : ℝ := if g = 0 then excess 2 u a [] else upto pa (100 + n) (stake g u a)

theorem sample_spec (hg : g < 3) (n : ℕ) :
    Below (sample g (OMEGA / samples g) · = ·) (1 - OMEGA / samples g * ∑ e ∈ edges (layer g), flow (layer g) e * stakeOf n g e.1 e.2) := by
  obtain ⟨hs, m⟩ : layer g < 3 ∧ min (layer g) 1 = 1 := by unfold layer; /-> ⊢ (if g = 0 then 2 else 1) < 3 ∧ min (if g = 0 then 2 else 1) 1 = 1 -/ split <;> simp
  obtain ⟨n0, h1⟩ := (fact% demand).2 g hg
  --> n0 : 0 < samples g;  h1 : demand g ≤ ↑(samples g)
  have h0 := div_pos (fact% demand).1 (Nat.cast_pos.2 n0)
  --> h0 : 0 < OMEGA / ↑(samples g)
  replace h1 : 1.001 * (OMEGA / samples g) * quota g 1 * pool g (states 1 * letters (layer g)) ≤ 1 :=
    (div_le_one_of_le₀ h1 (by simp)).trans_eq' (by rw [demand]; /-> ⊢ 1.001 * OMEGA * quota g 1 * pool g (states 1 * letters (layer g)) / ↑(samples g) = 1.001 * (OMEGA / ↑(samples g)) * quota g 1 * pool g (states 1 * letters (layer g)) -/ ring)
  generalize OMEGA / _ = om at *
  --> om : ℝ;  h0 : 0 < om;  h1 : 1.001 * om * quota g 1 * pool g (states 1 * letters (layer g)) ≤ 1
  --> ⊢ Below (fun x1 x2 => sample g om x1 = x2) (1 - om * …)
  have k (i) (h : i < states 1 * letters (layer g)) := (fact% pools) g hg _ (div_mod_lt h).1 _ (div_mod_lt h).2
  --> k : ∀ i < states 1 * letters (layer g), weight (layer g) (i / letters (layer g)) (i % letters (layer g)) 0 * supply g (ctx (layer g) (goto (layer g) (i / letters (layer g)) (i % letters (layer g)))) ≤ lot g (i / letters (layer g) * letters (layer g) + i % letters (layer g))
  simp only [Nat.div_add_mod'] at k
  --> k : ∀ i < states 1 * letters (layer g), … ≤ lot g i
  have l (i h) := (mul_pos (weight_pos hs (by simpa only [m] using div_mod_lt h) 0) (supply_pos hg (cx ..))).trans_le (k i h)
  --> l : ∀ i < states 1 * letters (layer g), 0 < lot g i
  have e0 := edges_pos (layer g)
  --> e0 : 0 < states (min (layer g) 1) * letters (layer g)
  simp only [edges, flow, m, sum_div_mod, mul_sum] at e0 ⊢
  --> e0 : 0 < states 1 * letters (layer g)
  --> ⊢ Below (fun x1 x2 => sample g om x1 = x2) (1 - ∑ i ∈ range (states 1 * letters (layer g)), om * (wt 1 (i / letters (layer g)) * Numerics.prob (layer g) (i % letters (layer g)) * stakeOf n g (i / letters (layer g)) (i % letters (layer g))))
  refine .choice e0 l fun i hi => ?_
  --> i : ℕ;  hi : i < states 1 * letters (layer g)
  --> ⊢ Below (fun e x => ∃ d, choice g (states 1 * letters (layer g)) d = i ∧ part d 1 = e ∧ sample g om d = x) (1 - pool g (states 1 * letters (layer g)) / lot g i * (om * …))
  have hu := div_mod_lt hi
  --> hu : i / letters (layer g) < states 1 ∧ i % letters (layer g) < letters (layer g)
  obtain ⟨κ, hκ, e⟩ := wt_div hu.1
  --> κ : ℝ;  hκ : κ ∈ Set.Icc 1 (1 + 1e-18)
  --> e : wt 1 (i / letters (layer g)) = κ * mass 1 (i / letters (layer g))
  have := pool_pos e0 l
  --> this : 0 < pool g (states 1 * letters (layer g))
  have := quota_pos g one_pos
  --> this : 0 < quota g 1
  have := mass_pos hu.1
  --> this : 0 < mass 1 (i / letters (layer g))
  have := odds_pos (layer g) (i % letters (layer g))
  --> this : 0 < Numerics.prob (layer g) (i % letters (layer g))
  specialize l i hi
  --> l : 0 < lot g i
  replace h1 := (mul_le_of_le_one_right (by positivity) (div_le_one_of_le₀ (k i hi) l.le)).trans h1
  --> h1 : … * (weight (layer g) (i / letters (layer g)) (i % letters (layer g)) 0 * supply g (ctx (layer g) (goto (layer g) (i / letters (layer g)) (i % letters (layer g)))) / lot g i) ≤ 1
  have z0 : 0 < om * (mass 1 (i / letters (layer g)) * Numerics.prob (layer g) (i % letters (layer g))) * pool g (states 1 * letters (layer g)) / lot g i := by positivity
  rw [e]
  --> ⊢ Below … (1 - … * (om * (κ * mass 1 (i / letters (layer g)) * … * …)))
  rcases g with _ | g
  --> hg : 0 < 3;  hs : layer 0 < 3;  m : min (layer 0) 1 = 1;  n0 : 0 < samples 0
  --> k : ∀ i < states 1 * letters (layer 0), weight (layer 0) (i / letters (layer 0)) (i % letters (layer 0)) 0 * supply 0 (ctx (layer 0) (goto (layer 0) (i / letters (layer 0)) (i % letters (layer 0)))) ≤ lot 0 i
  --> e0 : 0 < states 1 * letters (layer 0);  l : 0 < lot 0 i;  hi : i < states 1 * letters (layer 0)
  --> hu : i / letters (layer 0) < states 1 ∧ i % letters (layer 0) < letters (layer 0)
  --> e : wt 1 (i / letters (layer 0)) = κ * mass 1 (i / letters (layer 0))
  --> this✝² : 0 < pool 0 (states 1 * letters (layer 0));  this✝¹ : 0 < quota 0 1
  --> this✝ : 0 < mass 1 (i / letters (layer 0))
  --> this : 0 < Numerics.prob (layer 0) (i % letters (layer 0))
  --> h1 : 1.001 * om * quota 0 1 * pool 0 (states 1 * letters (layer 0)) * (weight (layer 0) (i / letters (layer 0)) (i % letters (layer 0)) 0 * supply 0 (ctx (layer 0) (goto (layer 0) (i / letters (layer 0)) (i % letters (layer 0)))) / lot 0 i) ≤ 1
  --> z0 : 0 < om * (mass 1 (i / letters (layer 0)) * Numerics.prob (layer 0) (i % letters (layer 0))) * pool 0 (states 1 * letters (layer 0)) / lot 0 i
  --> ⊢ Below (fun e x => ∃ d, choice 0 (states 1 * letters (layer 0)) d = i ∧ part d 1 = e ∧ sample 0 om d = x) (1 - pool 0 (states 1 * letters (layer 0)) / lot 0 i * (om * (κ * mass 1 (i / letters (layer 0)) * Numerics.prob (layer 0) (i % letters (layer 0)) * stakeOf n 0 (i / letters (layer 0)) (i % letters (layer 0)))))
  · refine (finish_spec hκ hu (fun _ => rfl) (capped (s := layer 0) (.inr rfl) hu []) rfl z0 (h1.trans_eq' (by simp [quota, cx, weight, m]; ring))).mono
      (by simp [stakeOf, layer]; ring) ?_
    rintro _ _ - ⟨d, rfl, rfl, rfl⟩
    --> d : Draw;  l : 0 < lot 0 (choice 0 (states 1 * letters (layer 0)) d)
    --> hi : choice 0 (states 1 * letters (layer 0)) d < states 1 * letters (layer 0)
    --> hu : choice 0 (states 1 * letters (layer 0)) d / letters (layer 0) < states 1 ∧ choice 0 (states 1 * letters (layer 0)) d % letters (layer 0) < letters (layer 0)
    --> e : wt 1 (choice 0 (states 1 * letters (layer 0)) d / letters (layer 0)) = κ * mass 1 (choice 0 (states 1 * letters (layer 0)) d / letters (layer 0))
    --> this✝ : 0 < mass 1 (choice 0 (states 1 * letters (layer 0)) d / letters (layer 0))
    --> this : 0 < Numerics.prob (layer 0) (choice 0 (states 1 * letters (layer 0)) d % letters (layer 0))
    --> h1 : … * (weight (layer 0) (choice 0 (states 1 * letters (layer 0)) d / letters (layer 0)) (choice 0 (states 1 * letters (layer 0)) d % letters (layer 0)) 0 * supply 0 (ctx (layer 0) (goto (layer 0) (choice 0 (states 1 * letters (layer 0)) d / letters (layer 0)) (choice 0 (states 1 * letters (layer 0)) d % letters (layer 0)))) / lot 0 (choice 0 (states 1 * letters (layer 0)) d)) ≤ 1
    --> z0 : 0 < om * (mass 1 (choice 0 (states 1 * letters (layer 0)) d / letters (layer 0)) * Numerics.prob (layer 0) (choice 0 (states 1 * letters (layer 0)) d % letters (layer 0))) * … / lot 0 (choice 0 (states 1 * letters (layer 0)) d)
    --> ⊢ (long)
    exact ⟨d, nofun, rfl⟩
  --> hg : g + 1 < 3;  hs : layer (g + 1) < 3;  m : min (layer (g + 1)) 1 = 1;  n0 : 0 < samples (g + 1)
  --> k : ∀ i < states 1 * letters (layer (g + 1)), weight (layer (g + 1)) (i / letters (layer (g + 1))) (i % letters (layer (g + 1))) 0 * supply (g + 1) (ctx (layer (g + 1)) (goto (layer (g + 1)) (i / letters (layer (g + 1))) (i % letters (layer (g + 1))))) ≤ lot (g + 1) i
  --> e0 : 0 < states 1 * letters (layer (g + 1));  l : 0 < lot (g + 1) i
  --> hi : i < states 1 * letters (layer (g + 1))
  --> hu : i / letters (layer (g + 1)) < states 1 ∧ i % letters (layer (g + 1)) < letters (layer (g + 1))
  --> e : wt 1 (i / letters (layer (g + 1))) = κ * mass 1 (i / letters (layer (g + 1)))
  --> this✝² : 0 < pool (g + 1) (states 1 * letters (layer (g + 1)));  this✝¹ : 0 < quota (g + 1) 1
  --> this✝ : 0 < mass 1 (i / letters (layer (g + 1)))
  --> this : 0 < Numerics.prob (layer (g + 1)) (i % letters (layer (g + 1)))
  --> h1 : 1.001 * om * quota (g + 1) 1 * pool (g + 1) (states 1 * letters (layer (g + 1))) * (weight (layer (g + 1)) (i / letters (layer (g + 1))) (i % letters (layer (g + 1))) 0 * supply (g + 1) (ctx (layer (g + 1)) (goto (layer (g + 1)) (i / letters (layer (g + 1))) (i % letters (layer (g + 1))))) / lot (g + 1) i) ≤ 1
  --> z0 : 0 < om * (mass 1 (i / letters (layer (g + 1))) * Numerics.prob (layer (g + 1)) (i % letters (layer (g + 1)))) * pool (g + 1) (states 1 * letters (layer (g + 1))) / lot (g + 1) i
  --> ⊢ Below (fun e x => ∃ d, choice (g + 1) (states 1 * letters (layer (g + 1))) d = i ∧ part d 1 = e ∧ sample (g + 1) om d = x) (1 - pool (g + 1) (states 1 * letters (layer (g + 1))) / lot (g + 1) i * (om * (κ * mass 1 (i / letters (layer (g + 1))) * Numerics.prob (layer (g + 1)) (i % letters (layer (g + 1))) * stakeOf n (g + 1) (i / letters (layer (g + 1))) (i % letters (layer (g + 1))))))
  · simp only [show layer (g + 1) = 1 from rfl] at h1 z0 hu ⊢
    --> h1 : 1.001 * om * quota (g + 1) 1 * pool (g + 1) (states 1 * letters 1) * (weight 1 (i / letters 1) (i % letters 1) 0 * supply (g + 1) (ctx 1 (goto 1 (i / letters 1) (i % letters 1))) / lot (g + 1) i) ≤ 1
    --> z0 : 0 < om * (mass 1 (i / letters 1) * Numerics.prob 1 (i % letters 1)) * pool (g + 1) (states 1 * letters 1) / lot (g + 1) i
    --> hu : i / letters 1 < states 1 ∧ i % letters 1 < letters 1
    --> ⊢ Below (fun e x => ∃ d, choice (g + 1) (states 1 * letters 1) d = i ∧ …) (1 - pool (g + 1) (states 1 * letters 1) / lot (g + 1) i * (om * (κ * mass 1 (i / letters 1) * Numerics.prob 1 (i % letters 1) * stakeOf n (g + 1) (i / letters 1) (i % letters 1))))
    refine (play_spec hκ (g := g) (w := []) (by omega) hu (100 + n) rfl z0 rfl (h1.trans_eq' (by simp [cx, weight]; ring))).mono (by simp [stakeOf]; ring) ?_
    rintro _ _ - ⟨d, rfl, rfl, rfl⟩
    --> d : Draw;  l : 0 < lot (g + 1) (choice (g + 1) (states 1 * letters 1) d)
    --> hi : choice (g + 1) (states 1 * letters 1) d < states 1 * letters (layer (g + 1))
    --> e : wt 1 (choice (g + 1) (states 1 * letters 1) d / letters (layer (g + 1))) = κ * mass 1 (choice (g + 1) (states 1 * letters 1) d / letters (layer (g + 1)))
    --> this✝ : 0 < mass 1 (choice (g + 1) (states 1 * letters 1) d / letters (layer (g + 1)))
    --> this : 0 < Numerics.prob (layer (g + 1)) (choice (g + 1) (states 1 * letters 1) d % letters (layer (g + 1)))
    --> h1 : … * (weight 1 (choice (g + 1) (states 1 * letters 1) d / letters 1) (choice (g + 1) (states 1 * letters 1) d % letters 1) 0 * supply (g + 1) (ctx 1 (goto 1 (choice (g + 1) (states 1 * letters 1) d / letters 1) (choice (g + 1) (states 1 * letters 1) d % letters 1))) / lot (g + 1) (choice (g + 1) (states 1 * letters 1) d)) ≤ 1
    --> z0 : 0 < om * (mass 1 (choice (g + 1) (states 1 * letters 1) d / letters 1) * Numerics.prob 1 (choice (g + 1) (states 1 * letters 1) d % letters 1)) * pool (g + 1) (states 1 * letters 1) / lot (g + 1) (choice (g + 1) (states 1 * letters 1) d)
    --> hu : choice (g + 1) (states 1 * letters 1) d / letters 1 < states 1 ∧ choice (g + 1) (states 1 * letters 1) d % letters 1 < letters 1
    --> ⊢ (long)
    exact ⟨part d 1, rfl, 100, by simp, rfl⟩

theorem remainders_le (n : ℕ) : ∑ e ∈ edges 2, flow 2 e * excess 2 e.1 e.2 [] + ∑ e ∈ edges 1, flow 1 e * upto pa (100 + n) (excess 1 e.1 e.2) ≤
    most / (0.85 * OMEGA) := by
  have := (fact% demand).1
  --> this : 0 < OMEGA
  refine (le_div_iff₀' (by positivity)).2 ((Below.bet (fun g h => sample_spec h n) (fact% chance) fun _ h => h.1).trans_eq' ?_)
  --> ⊢ ∑ g ∈ range 3, ↑(samples g) * (0.85 * (OMEGA / ↑(samples g) * ∑ e ∈ edges (layer g), flow (layer g) e * stakeOf n g e.1 e.2)) = 0.85 * OMEGA * (… + …)
  have e (u a) : excess 1 u a = fun w => stake 1 u a w + stake 2 u a w := funext fun w => by
    --> u a : ℕ;  w : List (Fin 14)  ⊢ excess 1 u a w = stake 1 u a w + stake 2 u a w
    have k := (cones.mixes (cx 1 (goto 1 u a)) w).1
    --> k : 0 < cones.decay (cx 1 (goto 1 u a)) w
    have := add_pos (quota_pos 1 k) (quota_pos 2 k)
    --> this : 0 < quota 1 (cones.decay (cx 1 (goto 1 u a)) w) + quota 2 (cones.decay (cx 1 (goto 1 u a)) w)
    unfold stake
    --> ⊢ excess 1 u a w = quota 1 (cones.decay (cx 1 (goto 1 u a)) w) / (quota 1 (cones.decay (cx 1 (goto 1 u a)) w) + quota 2 (cones.decay (cx 1 (goto 1 u a)) w)) * excess 1 u a w + quota 2 (cones.decay (cx 1 (goto 1 u a)) w) / (quota 1 (cones.decay (cx 1 (goto 1 u a)) w) + quota 2 (cones.decay (cx 1 (goto 1 u a)) w)) * excess 1 u a w
    field
  have k (g) (h : g < 3 := by decide) := ((fact% demand).2 g h).1
  --> k : ∀ (g : ℕ), autoParam (g < 3) remainders_le._auto_1 → 0 < samples g
  have := k 0; have := k 1; have := k 2
  --> this✝¹ : 0 < samples 0;  this✝ : 0 < samples 1;  this : 0 < samples 2
  simp only [sum_range_succ _ 2, sum_range_succ _ 1, sum_range_one, layer, stakeOf, Nat.reduceEqDiff, reduceIte, e, upto, av_add, sum_add_distrib, mul_add]
  field

end RD

end
end

section -- Lo.Balls


/-! A fine and a coarse norm that the letters of the smoothed model don't expand. -/
noncomputable section
set_option maxHeartbeats 200000
namespace RD
open Finset Numerics Matrix

variable {x : Vec 1} {l : ℕ} {e : ℝ}

def unit0 : Vec 1 := Pi.single 0 1
def coarse : Mat 1 := mat 1 (Basis 2)

def nm : ℕ → Seminorm ℝ (Vec 1)
  | 0 => cyl
  | _ + 1 => cyl.comp coarse.mulVecLin

/-- The tenth letter only forgets. -/
def letter (l : ℕ) : Mat 1 := if l < 9 then moves 1 (ycode l) else 1

theorem letter_zero : letter 0 = move 1 false ^ 8 := by simp [letter, moves, ycode]

theorem letter_succ (h : l < 8) : letter (l + 1) = move 1 true * move 1 false ^ (8 + l) := by
  simp [letter, moves, ycode, Nat.add_mul_div_left, show l + 1 < 9 ∧ 7 + (l + 1) = 8 + l by omega]

theorem rest_eq (x : Vec 1) : rest x = x - x 0 • unit0 := by
  ext i
  --> i : Ix 1  ⊢ rest x i = (x - x 0 • unit0) i
  by_cases h : i = 0 <;> simp [unit0, h]

theorem cyl_flat (h : x 0 = 0) : cyl x = nrm x := by simp [cyl_eq, side, rest_eq x, h]

variable [Fact Facts]

theorem coarse_zero (x : Vec 1) : (coarse *ᵥ x) 0 = x 0 := by
  have this (j : Ix 1) : coarse 0 j = _ := ((fact% corner) j j.2).1
  --> this : ∀ (j : Ix 1), coarse 0 j = ↑(if ↑j = 0 then 1 else 0)
  simp [mulVec, dotProduct, this]

theorem coarse_rest (x : Vec 1) : coarse *ᵥ rest x = rest (coarse *ᵥ x) := by
  have this (j : Ix 1) : coarse j 0 = _ := ((fact% corner) j j.2).2
  --> this : ∀ (j : Ix 1), coarse j 0 = ↑(if ↑j = 0 then 1 else 0)
  have k (A : Mat 1) (h : ∀ j, A j 0 = (if j.1 = 0 then 1 else 0 : ℕ)) : A *ᵥ unit0 = unit0 := by ext; /-> x✝ : Ix 1  ⊢ (A *ᵥ unit0) x✝ = unit0 x✝ -/ simp [unit0, h, Pi.single_apply]
  replace this := k coarse this
  --> this : coarse *ᵥ unit0 = unit0
  simp only [rest_eq, coarse_zero, mulVec_sub, mulVec_smul, this]

theorem nm_split (s : ℕ) (x : Vec 1) : nm s x = |x 0| + nm s (rest x) := by
  cases s <;> simp [nm, coarse_rest x, cyl_flat] <;> simp [cyl_eq, side, coarse_zero]

theorem nm_unit (s : ℕ) (c : ℝ) : nm s (c • unit0) = |c| := by rw [nm_split, rest_eq]; /-> ⊢ |(c • unit0) 0| + (nm s) (c • unit0 - (c • unit0) 0 • unit0) = |c| -/ simp [unit0]

theorem nm_rest (h : nrm (rest x) ≤ e) : nm 1 (rest x) ≤ rho * e :=
  (cyl_flat ((coarse_zero _).trans (by simp))).trans_le (op_apply (le_max_of_le_right (bound_le ..)) h)

theorem nm_le_rho (h : cyl x ≤ e) : nm 1 x ≤ rho * e := by
  have : 1 ≤ rho := le_max_left ..
  grw [nm_split, nm_rest (e := side x) le_rfl, ← h, cyl_eq, mul_add, add_le_add_iff_right, ← this, one_mul]

theorem hull_spec {B : ℕ} {X : Mat 1} {a t : ℝ} (h : Close B X e) (k : hull B e a t = 1) :
    (0 ≤ t ∧ t ≤ 1) ∧ ∀ x, x 0 = 0 → cyl (X *ᵥ x) ≤ t * cyl x := by
  obtain ⟨a0, t0, t1, k⟩ := (Ne.ite_eq_left_iff one_ne_zero).1 k
  --> a0 : 0 < a;  t0 : 0 ≤ t - 1.42 * (mloose 1 (other B) 1 + (skew 1 B + e));  t1 : t ≤ 1
  --> k : lmi 1 1 (other B) (a - 1 / a) (-(1 + a)) (other B) 0 0 ((t - 1.42 * (mloose 1 (other B) 1 + (skew 1 B + e))) ^ 2) = 1
  replace h := h.flip.topm
  --> h : op (topm 1 (other B) - Xᵀ) ≤ mloose 1 (other B) 1 + (skew 1 B + e)
  refine ⟨⟨by linarith only [t0, (semi_nonneg ..).trans h], t1⟩, fun x hx => ?_⟩
  --> x : Ix 1 → ℝ;  hx : x 0 = 0
  replace k := lmi_spec k x (by simpa using hx)
  --> k : 0 ≤ (a - 1 / a) * (x ᵥ* topm 1 (other B)) 0 ^ 2 + -(1 + a) * nrm (x ᵥ* topm 1 (other B)) ^ 2 + 0 * (x ᵥ* topm 1 (other B)) 0 ^ 2 + 0 * nrm (x ᵥ* topm 1 (other B)) ^ 2 + … ^ 2 * nrm x ^ 2
  rw [← vecMul_transpose, cyl_flat hx]
  --> ⊢ cyl (x ᵥ* Xᵀ) ≤ t * nrm x
  refine (semi_sub (x := x ᵥ* topm 1 (other B)) (le_of_sq_le_sq ?_ (mul_nonneg t0 (semi_nonneg nrm x)))
    (cyl_le (c := 1.42) (op_vecMul h x))).trans_eq (by ring)
  --> ⊢ cyl (x ᵥ* topm 1 (other B)) ^ 2 ≤ ((t - 1.42 * (mloose 1 (other B) 1 + (skew 1 B + e))) * nrm x) ^ 2
  grw [cyl_eq, add_comm |_|, sq_add_le a0, sq_abs, side_sq]
  --> ⊢ (1 + a) * (nrm (x ᵥ* topm 1 (other B)) ^ 2 - (x ᵥ* topm 1 (other B)) 0 ^ 2) + (1 + 1 / a) * (x ᵥ* topm 1 (other B)) 0 ^ 2 ≤ …
  linarith only [k]

theorem fine_le (h : l = 0 ∨ l = 2) (hx : x 0 = 0) : nm 0 (moves 1 (site l) *ᵥ x) ≤ nm 0 x := by
  have := (fact% hulls) 0 two_pos l (by omega)
  --> this : hulls 0 l = 1
  rcases h with rfl | rfl <;> exact ((hull_spec (werr_spec one_lt_two _) this).2 x hx).trans_eq (one_mul _)

theorem gerr_spec (l : ℕ) : Close (Coarse l) (turned 2 (moves 1 (site l))ᵀ) (gerr l) := (werr_spec one_lt_two _).flip.conj 2 _ (by simp) rfl

theorem coarse_turned (X : Mat 1) (x : Vec 1) : turned 2 Xᵀ *ᵥ coarse *ᵥ x = coarse *ᵥ X *ᵥ x := by simp [coarse, turned_mul (b := 2) Xᵀ]

theorem theta_mem (h : l < 3) : 0 ≤ theta l ∧ theta l ≤ 1 :=
  (hull_spec (gerr_spec l) ((if_neg h.ne).symm.trans ((fact% hulls) 1 one_lt_two l h))).1

theorem coarse_le (h : l < 3) (hx : x 0 = 0) : nm 1 (moves 1 (site l) *ᵥ x) ≤ theta l * nm 1 x := semi_eq (n := cyl)
  ((hull_spec (gerr_spec l) ((if_neg h.ne).symm.trans ((fact% hulls) 1 one_lt_two l h))).2 _ ((coarse_zero x).trans hx)) (coarse_turned ..).symm

theorem leak_nonneg : 0 ≤ leak := add_nonneg (Real.sqrt_nonneg _) ((semi_nonneg ..).trans (werr_spec one_lt_two 2))

theorem leak_spec (hx : x 0 = 0) : |(moves 1 2 *ᵥ x) 0| ≤ leak * nm 0 x := by
  convert norm_sub_le_of_le (E := ℝ) (abs_dot_le (rest (mat 1 (Word 1 2) 0)) (rest x))
    ((abs_le_nrm _ 0).trans (op_mulVec (werr_spec one_lt_two 2) (le_refl (nrm x)))) using 1
  --> ⊢ |(moves 1 2 *ᵥ x) 0| = ‖rest (mat 1 (Word 1 2) 0) ⬝ᵥ rest x - (mat 1 (Word 1 2) *ᵥ x - moves 1 2 *ᵥ x) 0‖
  · simp [rest_dot _ x, hx, mulVec]
  --> ⊢ leak * (nm 0) x = nrm (rest (mat 1 (Word 1 2) 0)) * nrm (rest x) + werr 1 2 * nrm x
  · rw [nm, cyl_flat hx, leak, add_mul, rest_eq x, hx, zero_smul, sub_zero, nrm_eq (rest _), sum_range]
    --> ⊢ √(∑ i, (if ↑i = 0 then 0 else entry 1 (Word 1 2) 0 ↑i) ^ 2) * nrm x + werr 1 2 * nrm x = √(∑ i, rest (mat 1 (Word 1 2) 0) i ^ 2) * nrm x + werr 1 2 * nrm x
    simp only [clip_apply, Fin.val_eq_zero_iff, ite_not]
    --> ⊢ √(∑ x, (if x = 0 then 0 else entry 1 (Word 1 2) 0 ↑x) ^ 2) * nrm x + werr 1 2 * nrm x = √(∑ x, (if x = 0 then 0 else mat 1 (Word 1 2) 0 x) ^ 2) * nrm x + werr 1 2 * nrm x
    rfl

theorem fade_mem (l : ℕ) : 0 ≤ fade l := by
  have := (theta_mem three_pos).1
  --> this : 0 ≤ theta 0
  have := (theta_mem (lt_add_one 2)).1
  --> this : 0 ≤ theta 2
  unfold fade
  --> ⊢ 0 ≤ if l = 0 then theta 0 ^ 8 else theta 0 ^ (l - 1) * theta 2
  positivity

theorem fade_le (hl : l < 9) (hx : x 0 = 0) (he : nm 0 x ≤ e) : nm 1 (letter l *ᵥ x) + yerr l * e ≤ fade l * nm 1 x + leaks l * e := by
  have g (u) : op _ ≤ Numerics.gauge u := (werr_spec one_lt_two u).size
  --> g : ∀ (u : ℕ), op (moves 1 u) ≤ Numerics.gauge u
  rw [leaks, add_mul, ← add_assoc, add_le_add_iff_right]
  --> ⊢ (nm 1) (letter l *ᵥ x) ≤ fade l * (nm 1) x + 8 * (leak * (rho * (1.42 * max 1 (max (Numerics.gauge 2) (Numerics.gauge 17)) ^ 8))) * e
  generalize hR : max (1 : ℝ) _ = R
  --> R : ℝ;  hR : max 1 (max (Numerics.gauge 2) (Numerics.gauge 17)) = R
  --> ⊢ (nm 1) (letter l *ᵥ x) ≤ fade l * (nm 1) x + 8 * (leak * (rho * (1.42 * R ^ 8))) * e
  obtain ⟨r1, ra, rb⟩ : 1 ≤ R ∧ op (moves 1 2) ≤ R ∧ op (moves 1 17) ≤ R := by simp [← hR, g]
  have := leak_nonneg
  --> this : 0 ≤ leak
  have : 1 ≤ rho := le_max_left ..
  have := (theta_mem three_pos).1
  --> this : 0 ≤ theta 0
  have key {T : Mat 1} {t : ℝ} (h0 : 0 ≤ t) (hT : op T ≤ R) (h : ∀ x, x 0 = 0 → nm 1 (T *ᵥ x) ≤ t * nm 1 x) (j : ℕ) (hj : j ≤ 8) :
      op (T * moves 1 2 ^ j) ≤ R ^ (j + 1) ∧ ∀ x, x 0 = 0 →
        nm 1 ((T * moves 1 2 ^ j) *ᵥ x) ≤ theta 0 ^ j * t * nm 1 x + j * (leak * (rho * (1.42 * R ^ 8))) * nm 0 x := by
    induction j with
    --> hj : 0 ≤ 8
    --> ⊢ op (T * moves 1 2 ^ 0) ≤ R ^ (0 + 1) ∧ ∀ (x : Ix 1 → ℝ), x 0 = 0 → (nm 1) ((T * moves 1 2 ^ 0) *ᵥ x) ≤ theta 0 ^ 0 * t * (nm 1) x + ↑0 * (leak * (rho * (1.42 * R ^ 8))) * (nm 0) x
    | zero => simpa [hT] using h
    | succ j ih =>
      --> ih : j ≤ 8 → op (T * moves 1 2 ^ j) ≤ R ^ (j + 1) ∧ ∀ (x : Ix 1 → ℝ), x 0 = 0 → (nm 1) ((T * moves 1 2 ^ j) *ᵥ x) ≤ theta 0 ^ j * t * (nm 1) x + ↑j * (leak * (rho * (1.42 * R ^ 8))) * (nm 0) x
      --> hj : j + 1 ≤ 8
      --> ⊢ op (T * moves 1 2 ^ (j + 1)) ≤ R ^ (j + 1 + 1) ∧ ∀ (x : Ix 1 → ℝ), x 0 = 0 → (nm 1) ((T * moves 1 2 ^ (j + 1)) *ᵥ x) ≤ theta 0 ^ (j + 1) * t * (nm 1) x + ↑(j + 1) * (leak * (rho * (1.42 * R ^ 8))) * (nm 0) x
      obtain ⟨p, q⟩ := ih (by omega)
      --> p : op (T * moves 1 2 ^ j) ≤ R ^ (j + 1)
      --> q : ∀ (x : Ix 1 → ℝ), x 0 = 0 → (nm 1) ((T * moves 1 2 ^ j) *ᵥ x) ≤ theta 0 ^ j * t * (nm 1) x + ↑j * (leak * (rho * (1.42 * R ^ 8))) * (nm 0) x
      rw [pow_succ, ← mul_assoc]
      --> ⊢ op (T * moves 1 2 ^ j * moves 1 2) ≤ R ^ (j + 1 + 1) ∧ ∀ (x : Ix 1 → ℝ), x 0 = 0 → (nm 1) ((T * moves 1 2 ^ j * moves 1 2) *ᵥ x) ≤ …
      generalize T * _ = T at *
      --> hT : op T✝ ≤ R;  h : ∀ (x : Ix 1 → ℝ), x 0 = 0 → (nm 1) (T✝ *ᵥ x) ≤ t * (nm 1) x
      --> T : Matrix (Ix 1) (Ix 1) ℝ
      --> ih : j ≤ 8 → op T ≤ R ^ (j + 1) ∧ ∀ (x : Ix 1 → ℝ), x 0 = 0 → (nm 1) (T *ᵥ x) ≤ …
      --> p : op T ≤ R ^ (j + 1);  q : ∀ (x : Ix 1 → ℝ), x 0 = 0 → (nm 1) (T *ᵥ x) ≤ …
      --> ⊢ op (T * moves 1 2) ≤ R ^ (j + 1 + 1) ∧ ∀ (x : Ix 1 → ℝ), x 0 = 0 → (nm 1) ((T * moves 1 2) *ᵥ x) ≤ …
      refine ⟨op_mul_le p ra, fun x hx => ?_⟩
      --> hx✝ : x✝ 0 = 0;  he : (nm 0) x✝ ≤ e;  x : Ix 1 → ℝ
      have n (s x) : nm s (rest x) ≤ nm s x := by simp [nm_split s x]
      have u := op_apply (p.trans (pow_le_pow_right₀ r1 hj)) (show nrm unit0 ≤ 1 by simp [nrm_eq, unit0, Pi.single_apply])
      --> u : nrm (T *ᵥ unit0) ≤ R ^ 8 * 1
      refine (semi_add (q (rest (moves 1 2 *ᵥ x)) (by simp)) (semi_mul ((moves 1 2 *ᵥ x) 0) (nm_le_rho (cyl_le (c := 1.42) u)))
        (by simp only [rest_eq, mulVec_sub, mulVec_smul, sub_add_cancel, mulVec_mulVec])).trans ?_
      --> ⊢ theta 0 ^ j * t * (nm 1) (rest (moves 1 2 *ᵥ x)) + ↑j * (leak * (rho * (1.42 * R ^ 8))) * (nm 0) (rest (moves 1 2 *ᵥ x)) + |(moves 1 2 *ᵥ x) 0| * (rho * (1.42 * (R ^ 8 * 1))) ≤ …
      have a : nm 0 (moves 1 2 *ᵥ x) ≤ _ := fine_le (l := 0) (.inl rfl) hx
      --> a : (nm 0) (moves 1 2 *ᵥ x) ≤ (nm 0) x
      have b : nm 1 (moves 1 2 *ᵥ x) ≤ _ := coarse_le (l := 0) three_pos hx
      --> b : (nm 1) (moves 1 2 *ᵥ x) ≤ theta 0 * (nm 1) x
      grw [n, n, a, b, leak_spec hx, Nat.cast_succ]
      --> ⊢ theta 0 ^ j * t * (theta 0 * (nm 1) x) + … * (nm 0) x + leak * (nm 0) x * (rho * (1.42 * (R ^ 8 * 1))) ≤ theta 0 ^ (j + 1) * t * (nm 1) x + (↑j + 1) * (leak * (rho * (1.42 * R ^ 8))) * (nm 0) x
      exact le_of_eq (by ring)
  grw [← he]
  --> ⊢ (nm 1) (letter l *ᵥ x) ≤ fade l * (nm 1) x + 8 * (leak * (rho * (1.42 * R ^ 8))) * (nm 0) x
  rcases l with _ | l
  --> hl : 0 < 9
  --> ⊢ (nm 1) (letter 0 *ᵥ x) ≤ fade 0 * (nm 1) x + 8 * (leak * (rho * (1.42 * R ^ 8))) * (nm 0) x
  · simpa [letter_zero, fade, moves] using (key (T := 1) zero_le_one ((op_le zero_le_one (by simp)).trans r1) (by simp) 8 le_rfl).2 x hx
  --> hl : l + 1 < 9
  --> ⊢ (nm 1) (letter (l + 1) *ᵥ x) ≤ fade (l + 1) * (nm 1) x + 8 * (leak * (rho * (1.42 * R ^ 8))) * (nm 0) x
  · have := (key (theta_mem (lt_add_one 2)).1 rb (fun _ => coarse_le (l := 2) (by simp)) l (by omega)).2 x hx
    --> this : (nm 1) ((moves 1 17 * moves 1 2 ^ l) *ᵥ x) ≤ theta 0 ^ l * theta 2 * (nm 1) x + ↑l * (leak * (rho * (1.42 * R ^ 8))) * (nm 0) x
    grw [show (l : ℝ) ≤ 8 by norm_cast; omega] at this
    --> this : … ≤ theta 0 ^ l * theta 2 * (nm 1) x + 8 * (leak * (rho * (1.42 * R ^ 8))) * (nm 0) x
    simpa [letter_succ (l := l) (by omega), fade, moves, pow_add, mul_assoc] using this

conceal leaks gerr

end RD

end
end

section -- Lo.Atoms


/-! Each letter maps a node or a proxy near to a multiple of another. -/
noncomputable section
set_option maxHeartbeats 200000
namespace RD
open Finset Numerics Matrix

theorem kid_big (x : ℕ) {l : ℕ} (h : ¬l < 9) : kid x l = x := if_neg h

conceal atoms care finesse roughly aged kid chain suffix proxy target prow claim pto pcoef coefs pscale pot pnode pfrom

def atom (x : ℕ) : Vec 1 := vec 1 (atoms x)
def nodeVec (x : ℕ) : Vec 1 := ∑ i ∈ range (chain x), coefs x i • atom (suffix x i)
def proxyVec (p : ℕ) : Vec 1 := coarse⁻¹ *ᵥ digs 1 (prow p)

theorem side_slices {m : ℕ} (h : 1 ≤ m) (x : Vec 1) : rest x = slice 1 1 m x + slice 1 m (28 * dim 1) x ∧
    side x ^ 2 = nrm (slice 1 1 m x) ^ 2 + nrm (slice 1 m (28 * dim 1) x) ^ 2 := by
  simp only [funext_iff, side, Seminorm.comp_apply, nrm_sq, ← sum_add_distrib, Pi.add_apply, clip_apply, ← Fin.val_ne_zero_iff]
  --> ⊢ (∀ (x_1 : Ix 1), (if ↑x_1 ≠ 0 then x x_1 else 0) = (if 1 ≤ ↑x_1 ∧ ↑x_1 < m then x x_1 else 0) + if m ≤ ↑x_1 ∧ ↑x_1 < 28 * dim 1 then x x_1 else 0) ∧ ∑ x_1, (if ↑x_1 ≠ 0 then x x_1 else 0) ^ 2 = ∑ x_1, ((if 1 ≤ ↑x_1 ∧ ↑x_1 < m then x x_1 else 0) ^ 2 + (if m ≤ ↑x_1 ∧ ↑x_1 < 28 * dim 1 then x x_1 else 0) ^ 2)
  refine ⟨fun j => ?_, sum_congr rfl fun j _ => ?_⟩ <;> split_ifs <;> first | omega | simp

theorem outer_le (c x : ℕ) : ((c - P26) * (x - P63) : ℝ) ≤ (outer c (x / 536870912) + |(c - P26 : ℝ)| - P52) * 536870912 := by
  have h := quot_sub x P63 536870912
  --> h : |↑(x / 536870912) - ↑(9223372036854775808 / 536870912) - (↑x - ↑9223372036854775808) / ↑536870912| ≤ 1
  generalize x / _ = y at *
  --> y : ℕ;  h : |↑y - ↑(9223372036854775808 / 536870912) - (↑x - ↑9223372036854775808) / ↑536870912| ≤ 1
  --> ⊢ (↑c - 67108864) * (↑x - 9223372036854775808) ≤ (↑(outer c y) + |↑c - 67108864| - 4503599627370496) * 536870912
  have a : _ ≤ outer c y + _ := le_tsub_add
  --> a : c * y + 1157425104234217472 ≤ outer c y + (67108864 * y + 17179869184 * c)
  have b := neg_le_of_abs_le (norm_mul_le_of_le (α := ℝ) (le_refl |(c - P26 : ℝ)|) h)
  --> b : -(|↑c - 67108864| * 1) ≤ (↑c - 67108864) * (↑y - ↑(9223372036854775808 / 536870912) - (↑x - ↑9223372036854775808) / ↑536870912)
  rify at a
  --> a : ↑c * ↑y + 1157425104234217472 ≤ ↑(outer c y) + (67108864 * ↑y + 17179869184 * ↑c)
  norm_num only [Real.norm_eq_abs] at b
  --> b : -(|↑c - 67108864| * 1) ≤ (↑c - 67108864) * (↑y - 17179869184 - (↑x - 9223372036854775808) / 536870912)
  linarith only [a, b]

variable [Fact Facts] {l : ℕ} (x : ℕ)

theorem atom_one : atom 1 = unit0 := funext fun j => ((fact% root) j j.2).trans (by simp [unit0, Pi.single_apply])

theorem quadratic_spec (hl : l < 10) : nrm (digs 1 (atop x) ᵥ* sheet 1 (mtop 1 (other (Letter l)))) ^ 2 ≤ quadratic x l := by
  have e : taxi x = ∑ j, |digs 1 (atop x) j| := by
    push_cast [taxi, pick_home]
    --> ⊢ ∑ x_1 ∈ range (28 * min (dim 1) (wide (atop x))), |↑(cell (atop x) x_1) - 67108864| = ∑ j, |digs 1 (atop x) j|
    exact sum_wide fun j h => by simp [cell_wide h]
  rw [← form_gram, body% quadratic]
  --> ⊢ ∑ i, ∑ j, digs 1 (atop x) i * digs 1 (atop x) j * sheet 1 (mtop 1 (other (Letter l))) i ⬝ᵥ sheet 1 (mtop 1 (other (Letter l))) j ≤ have a := atop x; have b := Tri l; have h := home a; have n := 28 * min (dim 1) (wide a); ↑(tstep l) * ((↑(∑ i ∈ range n, outer (pick h i) (cross 1 a (b + 4 * i) / 536870912) + taxi x) - ↑(n * 4503599627370496)) * 1073741824 + 1.5 * ↑(taxi x) ^ 2)
  extract_lets a b h n
  --> a b h n : ℕ
  --> ⊢ ∑ i, ∑ j, digs 1 (atop x) i * digs 1 (atop x) j * sheet 1 (mtop 1 (other (Letter l))) i ⬝ᵥ sheet 1 (mtop 1 (other (Letter l))) j ≤ ↑(tstep l) * ((↑(∑ i ∈ range n, outer (pick h i) (cross 1 a (b + 4 * i) / 536870912) + taxi x) - ↑(n * 4503599627370496)) * 1073741824 + 1.5 * ↑(taxi x) ^ 2)
  trans tstep l * (2 * ∑ i, digs 1 a i * digs 1 a ⬝ᵥ sheet 1 b i + 1.5 * (taxi x : ℝ) ^ 2)
  --> ⊢ … ≤ ↑(tstep l) * (2 * ∑ i, digs 1 a i * digs 1 a ⬝ᵥ sheet 1 b i + 1.5 * ↑(taxi x) ^ 2)
  · have k (i j : Ix 1) : |sheet 1 (mtop 1 (other (Letter l))) i ⬝ᵥ sheet 1 (mtop 1 (other (Letter l))) j -
        tstep l * (sheet 1 b i j + sheet 1 b j i)| ≤ 1.5 * tstep l := by
      wlog k : j ≤ i generalizing i j
      --> this : ∀ (i j : Ix 1), j ≤ i → |sheet 1 (mtop 1 (other (Letter l))) i ⬝ᵥ sheet 1 (mtop 1 (other (Letter l))) j - ↑(tstep l) * (sheet 1 b i j + sheet 1 b j i)| ≤ 1.5 * ↑(tstep l)
      --> k : ¬j ≤ i
      · rw [dotProduct_comm, add_comm]; /-> ⊢ |… ⬝ᵥ sheet 1 (mtop 1 (other (Letter l))) i - ↑(tstep l) * (sheet 1 b j i + sheet 1 b i j)| ≤ 1.5 * ↑(tstep l) -/ exact this j i (le_of_not_ge k)
      --> k : j ≤ i
      have := (Nat.cast_le (α := ℝ)).2 ((Ne.ite_eq_left_iff one_ne_zero).1 ((fact% halved) i i.2 l hl) j (Nat.lt_add_one_of_le k))
      --> this : ↑(2 * apart (plane 1 (Numerics.gram 1 (other (Letter l)) ↑i) (mtop 1 (other (Letter l)) + 4 * ↑i) (mtop 1 (other (Letter l))) ↑j + tstep l * 134217728) (9223372036854775808 + tstep l * (cell (Tri l + 4 * ↑i) ↑j + cell (Tri l + 4 * ↑j) ↑i))) ≤ ↑(3 * tstep l)
      push_cast [gram_spec _ _ k] at this
      --> this : 2 * |9223372036854775808 + sheet 1 (mtop 1 (other (Letter l))) i ⬝ᵥ sheet 1 (mtop 1 (other (Letter l))) j + ↑(tstep l) * 134217728 - (9223372036854775808 + ↑(tstep l) * (↑(cell (Tri l + 4 * ↑i) ↑j) + ↑(cell (Tri l + 4 * ↑j) ↑i)))| ≤ 3 * ↑(tstep l)
      exact abs_cancel ((le_div_iff₀' two_pos).2 this) 1 (by linarith only) (hx := by simp only [sheet, of_apply, centred, b]; ring)
    refine (sum_le_sum fun i _ => sum_le_sum fun j _ => sub_le_iff_le_add.1 ((mul_sub ..).ge.trans
      (le_of_abs_le (norm_mul_le_of_le (α := ℝ) (abs_mul ..).le (k i j))))).trans_eq ?_
    --> ⊢ ∑ i, ∑ i_1, (|digs 1 (atop x) i| * |digs 1 (atop x) i_1| * (1.5 * ↑(tstep l)) + digs 1 (atop x) i * digs 1 (atop x) i_1 * (↑(tstep l) * (sheet 1 b i i_1 + sheet 1 b i_1 i))) = …
    simp only [e, sq, two_mul, dotProduct, mul_add (_ : ℝ), sum_add_distrib, mul_sum, sum_mul]
    rw [add_comm]
    refine congr($(?_) + $(sum_comm.trans ?_) + $(?_)) <;> exact sum_congr rfl fun _ _ => sum_congr rfl fun _ _ => by ring
  --> ⊢ ↑(tstep l) * (2 * ∑ i, digs 1 a i * digs 1 a ⬝ᵥ sheet 1 b i + 1.5 * ↑(taxi x) ^ 2) ≤ …
  refine mul_le_mul_of_nonneg_left (add_le_add ?_ le_rfl) (Nat.cast_nonneg _)
  --> ⊢ 2 * ∑ i, digs 1 a i * digs 1 a ⬝ᵥ sheet 1 b i ≤ (↑(∑ i ∈ range n, outer (pick h i) (cross 1 a (b + 4 * i) / 536870912) + taxi x) - ↑(n * 4503599627370496)) * 1073741824
  have := sum_le_sum (s := range n) fun i _ => outer_le (cell a i) (cross 1 a (b + 4 * i))
  --> this : ∑ i ∈ range n, (↑(cell a i) - 67108864) * (↑(cross 1 a (b + 4 * i)) - 9223372036854775808) ≤ ∑ i ∈ range n, (↑(outer (cell a i) (cross 1 a (b + 4 * i) / 536870912)) + |↑(cell a i) - 67108864| - 4503599627370496) * 536870912
  rw [sum_wide fun j h => by simp [cell_wide h]] at this
  --> this : ∑ j, (↑(cell a ↑j) - 67108864) * (↑(cross 1 a (b + 4 * ↑j)) - 9223372036854775808) ≤ …
  simp only [cross_spec, add_sub_cancel_left, ← sum_mul, sum_add_distrib, sum_sub_distrib, sum_const, card_range, nsmul_eq_mul] at this
  --> this : ∑ x, (↑(cell a ↑x) - 67108864) * digs 1 a ⬝ᵥ digs 1 (b + 4 * ↑x) ≤ (∑ x ∈ range n, ↑(outer (cell a x) (cross 1 a (b + 4 * x) / 536870912)) + ∑ x ∈ range n, |↑(cell a x) - 67108864| - ↑n * 4503599627370496) * 536870912
  refine (mul_le_mul_of_nonneg_left this zero_le_two).trans_eq ?_
  --> ⊢ 2 * ((∑ x ∈ range n, ↑(outer (cell a x) (cross 1 a (b + 4 * x) / 536870912)) + ∑ x ∈ range n, |↑(cell a x) - 67108864| - ↑n * 4503599627370496) * 536870912) = …
  push_cast [taxi, h, pick_home]
  --> ⊢ … = (∑ x ∈ range n, ↑(outer (cell a x) (cross 1 a (b + 4 * x) / 536870912)) + ∑ x_1 ∈ range (28 * min (dim 1) (wide (atop x))), |↑(cell (atop x) x_1) - 67108864| - ↑n * 4503599627370496) * 1073741824
  ring

theorem image_spec (hl : l < 10) : nrm (mat 1 (Letter l) *ᵥ atom x) ≤ Numerics.image x l := by
  have := view_le 1 (atoms x) 0
  --> this : nrm (vec 1 (atoms x) - scale (atoms x) • seen 1 (view (atoms x) 0)) ≤ loose 1 (atoms x) (0 % 2 + 1)
  rw [seen_top, ← atop] at this
  --> this : nrm (vec 1 (atoms x) - scale (atoms x) • digs 1 (atop x)) ≤ loose 1 (atoms x) (0 % 2 + 1)
  refine semi_sub (semi_pos (mul_pos (mscale_pos ..) (scale_pos _)).le (Real.le_sqrt_of_sq_le (quadratic_spec x hl)))
    (semi_sub (op_apply (op_flip (Close.topm (skew_le ..))) (semi_sub (vec_le ..) this (sub_sub_cancel ..).symm))
      (op_apply (bound_le ..) this) rfl) ?_
  --> ⊢ mat 1 (Letter l) *ᵥ atom x = (mscale 1 (other (Letter l)) * scale (atoms x)) • digs 1 (atop x) ᵥ* sheet 1 (mtop 1 (other (Letter l))) - (((topm 1 (other (Letter l)))ᵀ - (mat 1 (Letter l))ᵀᵀ) *ᵥ scale (atoms x) • digs 1 (atop x) - mat 1 (Letter l) *ᵥ (vec 1 (atoms x) - scale (atoms x) • digs 1 (atop x)))
  simp only [transpose_transpose, sub_mulVec, mulVec_sub, mulVec_smul, mulVec_transpose, topm, vecMul_smul, atom]
  --> ⊢ mat 1 (Letter l) *ᵥ vec 1 (atoms x) = … - (scale (atoms x) • (mscale 1 (other (Letter l)) • digs 1 (atop x) ᵥ* sheet 1 (mtop 1 (other (Letter l))) - mat 1 (Letter l) *ᵥ digs 1 (atop x)) - (mat 1 (Letter l) *ᵥ vec 1 (atoms x) - scale (atoms x) • mat 1 (Letter l) *ᵥ digs 1 (atop x)))
  module

theorem leading_eq (l : ℕ) : leading x l = (mat 1 (Letter l) *ᵥ atom x) 0 := by
  simp only [atom, vec, num_eq, mat_eq, limbs, mulVec_sum, sum_mulVec, Finset.sum_apply]
  --> ⊢ leading x l = ∑ x_1 ∈ range 4, ∑ c ∈ range 4, ((unit (mexpo 1 (Letter l)) c • sheet 1 (4 * head 1 (Letter l) + c)) *ᵥ unit (expo (atoms x)) x_1 • digs 1 (4 * atoms x + x_1)) 0
  refine sum_congr rfl fun p _ => ?_
  --> p : ℕ;  x✝ : p ∈ range 4
  --> ⊢ (if wide (4 * atoms x + p) = 0 then 0 else ∑ q ∈ range 4, unit (expo (atoms x) + mexpo 1 (Letter l)) (p + q) * (↑(cross 1 (4 * atoms x + p) (4 * head 1 (Letter l) + q)) - 9223372036854775808)) = ∑ c ∈ range 4, (… *ᵥ unit (expo (atoms x)) p • digs 1 (4 * atoms x + p)) 0
  split_ifs with h
  --> h : wide (4 * atoms x + p) = 0
  --> ⊢ 0 = ∑ c ∈ range 4, ((unit (mexpo 1 (Letter l)) c • sheet 1 (4 * head 1 (Letter l) + c)) *ᵥ unit (expo (atoms x)) p • digs 1 (4 * atoms x + p)) 0
  · simp [digs_zero h]
  --> h : ¬wide (4 * atoms x + p) = 0
  --> ⊢ ∑ q ∈ range 4, unit (expo (atoms x) + mexpo 1 (Letter l)) (p + q) * (↑(cross 1 (4 * atoms x + p) (4 * head 1 (Letter l) + q)) - 9223372036854775808) = ∑ c ∈ range 4, ((unit (mexpo 1 (Letter l)) c • sheet 1 (4 * head 1 (Letter l) + c)) *ᵥ unit (expo (atoms x)) p • digs 1 (4 * atoms x + p)) 0
  refine sum_congr rfl fun q _ => ?_
  --> q : ℕ;  x✝ : q ∈ range 4
  --> ⊢ … = ((unit (mexpo 1 (Letter l)) q • sheet 1 (4 * head 1 (Letter l) + q)) *ᵥ …) 0
  rw [cross_spec, add_sub_cancel_left, dotProduct_comm, smul_mulVec, mulVec_smul, smul_smul]
  --> ⊢ … * digs 1 (4 * head 1 (Letter l) + q) ⬝ᵥ digs 1 (4 * atoms x + p) = ((unit (mexpo 1 (Letter l)) q * unit (expo (atoms x)) p) • sheet 1 (4 * head 1 (Letter l) + q) *ᵥ digs 1 (4 * atoms x + p)) 0
  exact congrArg (· * _) (by unfold unit half; /-> ⊢ 1 / 2 ^ … * 134217728 ^ (p + q) = 1 / 2 ^ mexpo 1 (Letter l) * 134217728 ^ q * (1 / 2 ^ expo (atoms x) * 134217728 ^ p) -/ ring)

theorem yerr_spec (hl : l < 9) : cyl (mat 1 (Letter l) *ᵥ atom x - letter l *ᵥ atom x) ≤ yerr l * loose 1 (atoms x) 0 := by
  rw [Letter, letter, if_pos hl, if_pos hl]
  --> ⊢ cyl (mat 1 (Word 1 (ycode l)) *ᵥ atom x - moves 1 (ycode l) *ᵥ atom x) ≤ yerr l * loose 1 (atoms x) 0
  exact (cyl_le (op_mulVec (werr_spec one_lt_two _) (vec_le ..))).trans (mul_assoc 1.42 ..).ge

theorem faults_spec (hl : l < 9) : cyl (letter l *ᵥ atom x - atom (kid x l) - kappa x l • unit0) ≤ faults l x := by
  rw [body% faults, kappa, if_pos hl, leading_eq]
  extract_lets A B C m c d
  --> A B C m c : ℕ;  d : ℝ
  --> ⊢ cyl (letter l *ᵥ atom x - atom (kid x l) - ((mat 1 (Letter l) *ᵥ atom x) 0 - corner (kid x l)) • unit0) ≤ (if c = 0 then implied x l C d else d + miss 1 A (expo A) B 0 (finesse x c % 512) m (28 * dim 1) c) + yerr l * loose 1 A 0
  set Y := mat 1 (Letter l) *ᵥ atom x
  --> ⊢ cyl (letter l *ᵥ atom x - atom (kid x l) - (Y 0 - corner (kid x l)) • unit0) ≤ …
  refine semi_sub (x := rest (Y - vec 1 C)) ((cyl_flat (by simp)).trans_le ?_) (yerr_spec x hl)
    (by rw [rest_eq]; change _ - vec 1 C - (Y - vec 1 C) 0 • _ = _; /-> ⊢ letter l *ᵥ atom x - vec 1 C - (Y - vec 1 C) 0 • unit0 = Y - vec 1 C - (Y - vec 1 C) 0 • unit0 - (mat 1 (Letter l) *ᵥ atom x - letter l *ᵥ atom x) -/ module)
  --> ⊢ nrm (rest (Y - vec 1 C)) ≤ if c = 0 then implied x l C d else …
  have e := side_slices (m := m) (le_max_left ..)
  --> e : ∀ (x : Vec 1), rest x = (slice 1 1 m) x + (slice 1 m (28 * dim 1)) x ∧ side x ^ 2 = nrm ((slice 1 1 m) x) ^ 2 + nrm ((slice 1 m (28 * dim 1)) x) ^ 2
  have h1 : nrm (slice 1 1 m (Y - vec 1 C)) ≤ d := by
    unfold d
    --> ⊢ nrm ((slice 1 1 m) (Y - vec 1 C)) ≤ if m = 1 then 0 else miss 1 A (expo A) B C (expo C) 1 m c
    split_ifs with h
    --> h : m = 1  ⊢ nrm ((slice 1 1 m) (Y - vec 1 C)) ≤ 0
    exacts [semi_eq (map_zero _).le (funext fun j => (clip_apply ..).trans (if_neg (by omega))), miss_spec ..]
  have h2 : slice 1 m (28 * dim 1) (vec 1 C) = 0 := by
    ext j
    --> j : Ix 1  ⊢ (slice 1 m (28 * dim 1)) (vec 1 C) j = 0 j
    rw [clip_apply, Pi.zero_apply, ite_eq_right_iff, vec, num_eq, limbs, Finset.sum_apply]
    --> ⊢ m ≤ ↑j ∧ ↑j < 28 * dim 1 → ∑ c ∈ range 4, (unit (expo C) c • digs 1 (4 * C + c)) j = 0
    refine fun h => sum_eq_zero fun p hp => ?_
    --> h : m ≤ ↑j ∧ ↑j < 28 * dim 1;  p : ℕ;  hp : p ∈ range 4
    --> ⊢ (unit (expo C) p • digs 1 (4 * C + p)) j = 0
    rw [mem_range] at hp
    --> hp : p < 4
    simp [centred, cell_wide (a := 4 * C + p) (j := j) (by interval_cases p <;> (try rw [add_zero]) <;> omega)]
  split
  swap
  --> h✝ : ¬c = 0
  --> ⊢ nrm (rest (Y - vec 1 C)) ≤ d + miss 1 A (expo A) B 0 (finesse x c % 512) m (28 * dim 1) c
  · exact semi_add h1 (miss_spec ..) (by rw [(e _).1, add_right_inj, num_zero, map_sub, h2, sub_zero, sub_zero]; /-> ⊢ (slice 1 m (28 * dim 1)) Y = (slice 1 m (28 * dim 1)) (mat 1 B *ᵥ num 1 (expo A) A) -/ rfl)
  --> h✝ : c = 0  ⊢ nrm (rest (Y - vec 1 C)) ≤ implied x l C d
  refine Real.le_sqrt_of_sq_le (x := side (Y - vec 1 C)) ?_
  --> ⊢ side (Y - vec 1 C) ^ 2 ≤ Numerics.image x l ^ 2 - leading x l ^ 2 + if C = 0 then 0 else 2 * loose 1 C 0 * d + ent C 0 ^ 2 - max (least 1 C) 0 ^ 2
  grw [← image_spec x (by omega), leading_eq, ← side_sq]
  --> ⊢ side (Y - vec 1 C) ^ 2 ≤ side (mat 1 (Letter l) *ᵥ atom x) ^ 2 + …
  split_ifs with h
  --> h : C = 0  ⊢ side (Y - vec 1 C) ^ 2 ≤ side (mat 1 (Letter l) *ᵥ atom x) ^ 2 + 0
  · simp [h, vec, num_zero, Y]
  --> h : ¬C = 0
  --> ⊢ side (Y - vec 1 C) ^ 2 ≤ … + (2 * loose 1 C 0 * d + ent C 0 ^ 2 - max (least 1 C) 0 ^ 2)
  have h3 := (e (vec 1 C)).1
  --> h3 : rest (vec 1 C) = (slice 1 1 m) (vec 1 C) + (slice 1 m (28 * dim 1)) (vec 1 C)
  have h4 := (e (Y - vec 1 C)).2
  --> h4 : side (Y - vec 1 C) ^ 2 = nrm ((slice 1 1 m) (Y - vec 1 C)) ^ 2 + nrm ((slice 1 m (28 * dim 1)) (Y - vec 1 C)) ^ 2
  rw [h2, add_zero] at h3
  --> h3 : rest (vec 1 C) = (slice 1 1 m) (vec 1 C)
  rw [LinearMap.map_sub, ← h3] at h1 h4
  --> h1 : nrm ((slice 1 1 m) Y - rest (vec 1 C)) ≤ d
  --> h4 : side (Y - vec 1 C) ^ 2 = nrm ((slice 1 1 m) Y - rest (vec 1 C)) ^ 2 + …
  rw [LinearMap.map_sub, h2, sub_zero, nrm_sub_sq] at h4
  --> h4 : side (Y - vec 1 C) ^ 2 = nrm ((slice 1 1 m) Y) ^ 2 - 2 * (slice 1 1 m) Y ⬝ᵥ rest (vec 1 C) + nrm (rest (vec 1 C)) ^ 2 + nrm ((slice 1 m (28 * dim 1)) Y) ^ 2
  have h5 := (abs_dot_le ..).trans (mul_le_mul_of_nonneg ((side_le _).trans (vec_le 1 C)) h1 (semi_nonneg ..) ((semi_nonneg ..).trans h1))
  --> h5 : |rest (vec 1 C) ⬝ᵥ ((slice 1 1 m) Y - rest (vec 1 C))| ≤ loose 1 C 0 * d
  rw [dotProduct_sub, rest_dot, dot_self, dotProduct_comm] at h5
  --> h5 : |(slice 1 1 m) Y ⬝ᵥ rest (vec 1 C) - (nrm (vec 1 C) ^ 2 - vec 1 C 0 * vec 1 C 0)| ≤ loose 1 C 0 * d
  grw [max_le (least_le 1 C) (semi_nonneg ..), show ent C 0 = vec 1 C 0 from rfl]
  --> ⊢ side (Y - vec 1 C) ^ 2 ≤ … + (2 * loose 1 C 0 * d + vec 1 C 0 ^ 2 - nrm (vec 1 C) ^ 2)
  linarith only [h4, (e Y).2, neg_le_of_abs_le h5, show nrm (rest _) ^ 2 = _ from side_sq (vec 1 C)]

conceal faults image leading

theorem bulk_spec : ∀ s, nm s (atom x) ≤ bulk s x
  | 0 => add_le_add le_rfl ((side_le _).trans (vec_le ..))
  | _ + 1 => (nm_split 1 _).trans_le <| add_le_add le_rfl <| by
    --> ⊢ (nm 1) (rest (atom x)) ≤ if n✝ + 1 = 0 then loose 1 (atoms x) 0 else if roughly x = 0 then rho * loose 1 (atoms x) 0 else Numerics.image x 9
    rw [if_neg (by simp)]
    --> ⊢ (nm 1) (rest (atom x)) ≤ if roughly x = 0 then rho * loose 1 (atoms x) 0 else Numerics.image x 9
    split
    --> h✝ : roughly x = 0  ⊢ (nm 1) (rest (atom x)) ≤ rho * loose 1 (atoms x) 0
    · exact nm_rest ((side_le _).trans (vec_le ..))
    --> h✝ : ¬roughly x = 0  ⊢ (nm 1) (rest (atom x)) ≤ Numerics.image x 9
    · exact semi_eq (n := cyl) ((cyl_flat (by simp)).trans_le ((nrm_clip _ _).trans (image_spec x (lt_add_one 9)))) (coarse_rest _)

theorem fault_spec (l s : ℕ) : nm s (letter l *ᵥ atom x - atom (kid x l) - kappa x l • unit0) ≤ fault s x l := by
  by_cases hl : l < 9
  swap
  --> hl : ¬l < 9
  · simp [letter, kid_big x hl, kappa, fault, hl, not_lt.1 hl]
  --> hl : l < 9
  have a := faults_spec x hl
  --> a : cyl (letter l *ᵥ atom x - atom (kid x l) - kappa x l • unit0) ≤ faults l x
  rw [fault, if_neg hl.not_ge]
  --> ⊢ (nm s) (letter l *ᵥ atom x - atom (kid x l) - kappa x l • unit0) ≤ if s = 0 then faults l x else harm x l
  cases s
  --> ⊢ (nm 0) (letter l *ᵥ atom x - atom (kid x l) - kappa x l • unit0) ≤ if 0 = 0 then faults l x else harm x l
  · exact a
  --> ⊢ (nm (n✝ + 1)) … ≤ if n✝ + 1 = 0 then faults l x else harm x l
  rw [if_neg (by simp), harm]
  --> ⊢ … ≤ if corner x = 0 then min (rho * faults l x) (fade l * bulk 1 x + leaks l * bulk 0 x + bulk 1 (kid x l)) else rho * faults l x
  split_ifs with h
  swap
  --> h : ¬corner x = 0
  --> ⊢ (nm (n✝ + 1)) (letter l *ᵥ atom x - atom (kid x l) - kappa x l • unit0) ≤ rho * faults l x
  · exact nm_le_rho a
  --> h : corner x = 0
  --> ⊢ (nm (n✝ + 1)) (letter l *ᵥ atom x - atom (kid x l) - kappa x l • unit0) ≤ min (rho * faults l x) (fade l * bulk 1 x + leaks l * bulk 0 x + bulk 1 (kid x l))
  refine le_min (nm_le_rho a) ((nm_split 1 _).trans_le ?_)
  --> ⊢ |… 0| + (nm 1) (rest (letter l *ᵥ atom x - atom (kid x l) - kappa x l • unit0)) ≤ … + bulk 1 (kid x l)
  grw [← bulk_spec x 1, ← bulk_spec (kid x l), ← fade_le hl h (bulk_spec x 0), nm_split 1 (_ *ᵥ _), nm_split 1 (atom _), bulk, h,
    abs_zero, zero_add, if_pos rfl, ← yerr_spec x hl, cyl_eq, ← semi_nonneg side, ← abs_nonneg (atom _ 0), kappa, if_pos hl, leading_eq]
  swap
  --> ⊢ 0 ≤ fade l
  · exact fade_mem l
  --> ⊢ |(letter l *ᵥ atom x - atom (kid x l) - ((mat 1 (Letter l) *ᵥ atom x) 0 - corner (kid x l)) • unit0) 0| + (nm 1) (rest (letter l *ᵥ atom x - atom (kid x l) - ((mat 1 (Letter l) *ᵥ atom x) 0 - corner (kid x l)) • unit0)) ≤ |(letter l *ᵥ atom x) 0| + (nm 1) (rest (letter l *ᵥ atom x)) + (|(mat 1 (Letter l) *ᵥ atom x - letter l *ᵥ atom x) 0| + 0) + (0 + (nm 1) (rest (atom (kid x l))))
  rw [add_zero, zero_add, add_right_comm |(_ *ᵥ _) 0|, add_assoc]
  --> ⊢ … ≤ |(letter l *ᵥ atom x) 0| + … + ((nm 1) (rest (letter l *ᵥ atom x)) + (nm 1) (rest (atom (kid x l))))
  refine add_le_add (le_add_of_nonneg_of_le (abs_nonneg _) ?_) (semi_sub le_rfl le_rfl (by simp [rest_eq unit0, show unit0 0 = 1 from rfl]))
  --> ⊢ |(letter l *ᵥ atom x - atom (kid x l) - ((mat 1 (Letter l) *ᵥ atom x) 0 - corner (kid x l)) • unit0) 0| ≤ |(mat 1 (Letter l) *ᵥ atom x - letter l *ᵥ atom x) 0|
  simp [unit0, show corner (kid x l) = atom (kid x l) 0 from rfl, abs_sub_comm]

theorem slip_spec {x : ℕ} (h : chain (target x l) ≤ Numerics.walls l + chain x ∧ ∀ i < chain (target x l),
    suffix (target x l) i = if i < Numerics.walls l then 1 else kid (suffix x (i - Numerics.walls l)) l) (s : ℕ) :
    nm s (letter l *ᵥ nodeVec x - zed x l • nodeVec (target x l)) ≤ slip s x l := by
  have hw : Numerics.walls l = 1 ∨ Numerics.walls l = 0 := ite_eq_or_eq ..
  rw [slip]
  --> ⊢ … ≤ ∑ i ∈ range (chain x), (|coefs x i| * fault s (suffix x i) l + |coefs x i - zed x l * coef (target x l) (Numerics.walls l + i)| * bulk s (kid (suffix x i) l)) + |top x l - ↑(Numerics.walls l) * zed x l * coef (target x l) 0|
  generalize Numerics.walls l = w at *
  --> w : ℕ
  --> h : chain (target x l) ≤ w + chain x ∧ ∀ i < chain (target x l), suffix (target x l) i = if i < w then 1 else kid (suffix x (i - w)) l
  --> hw : w = 1 ∨ w = 0
  --> ⊢ … ≤ ∑ i ∈ range (chain x), (… + |coefs x i - zed x l * coef (target x l) (w + i)| * bulk s (kid (suffix x i) l)) + |top x l - ↑w * zed x l * coef (target x l) 0|
  have e : nodeVec (target x l) = ∑ i ∈ range (w + chain x), coef (target x l) i • atom (if i < w then 1 else kid (suffix x (i - w)) l) :=
    sum_subset_zero_on_sdiff (by simpa using h.1) (fun i hi => by rw [coef, if_neg (by grind), zero_smul])
      fun i hi => by rw [h.2 i (mem_range.1 hi), coef, if_pos (mem_range.1 hi)]
  refine semi_add (semi_sum_le fun i _ => semi_add (semi_mul _ (fault_spec ..)) (semi_mul _ (bulk_spec ..)) rfl) (nm_unit ..).le ?_
  --> ⊢ letter l *ᵥ nodeVec x - zed x l • nodeVec (target x l) = ∑ i ∈ range (chain x), (coefs x i • (letter l *ᵥ atom (suffix x i) - atom (kid (suffix x i) l) - kappa (suffix x i) l • unit0) + (coefs x i - zed x l * coef (target x l) (w + i)) • atom (kid (suffix x i) l)) + (top x l - ↑w * zed x l * coef (target x l) 0) • unit0
  rw [e, nodeVec, top, sum_range_add]
  --> ⊢ letter l *ᵥ ∑ i ∈ range (chain x), coefs x i • atom (suffix x i) - zed x l • (∑ x_1 ∈ range w, coef (target x l) x_1 • atom (if x_1 < w then 1 else kid (suffix x (x_1 - w)) l) + ∑ x_1 ∈ range (chain x), coef (target x l) (w + x_1) • atom (if w + x_1 < w then 1 else kid (suffix x (w + x_1 - w)) l)) = … + (∑ i ∈ range (chain x), coefs x i * kappa (suffix x i) l - ↑w * zed x l * coef (target x l) 0) • unit0
  simp only [mulVec_sum, mulVec_smul, smul_sub, sub_smul, sum_smul, mul_smul, sum_add_distrib, sum_sub_distrib, ← smul_sum,
    add_lt_iff_neg_left, not_lt_zero, if_false, Nat.add_sub_cancel_left]
  rcases hw with h | h <;> simp only [h, sum_range_zero, sum_range_one, zero_lt_one, if_true, atom_one] <;> module

theorem coarse_unit : coarse.det ≠ 0 := by
  have := (basis_unit (b := 2) (by simp)).ne_zero
  --> this : det (mat (min 2 1) (Basis 2)) ≠ 0
  rwa [min_eq_right one_le_two] at this

theorem coarse_proxy (p : ℕ) : coarse *ᵥ proxyVec p = digs 1 (prow p) := by
  simp [proxyVec, coarse_unit]

theorem resid_spec (p l : ℕ) : nm 1 (moves 1 (site l) *ᵥ proxyVec p - amount p l • proxyVec (pto p l)) ≤ resid p l := by
  let f (j) := fine 1 (2 * prow p) (view (head 1 (Coarse l)) 0 + 8 * j)
  let g (j) := apart (f j + pcoef p l * P26) (MID + pcoef p l * cell (prow (pto p l)) j) / P26 + 2
  let X : Vec 1 := (fun j : Ix 1 => (f j - MID : ℝ)) - (pcoef p l : ℝ) • digs 1 (prow (pto p l))
  have e (lo n) : (strip l p lo n : ℝ) = ∑ j ∈ range n, (g (lo + j) : ℝ) ^ 2 := by simp only [strip, pick_home, Nat.cast_sum, cast_sqr, g, f]
  have h (j : Ix 1) : |((P26⁻¹ : ℝ) • X) j| ≤ g j := by
    simp only [g, Nat.cast_add]
    --> ⊢ |(67108864⁻¹ • X) j| ≤ ↑(apart (f ↑j + pcoef p l * 67108864) (9223372174293729280 + pcoef p l * cell (prow (pto p l)) ↑j) / 67108864) + ↑2
    grw [← (cast_quot ..).1, cast_apart, show (Nat.cast _ - Nat.cast _ : ℝ) = X j by simp [X, centred]; /-> ⊢ ↑(f ↑j) + ↑(pcoef p l) * 67108864 - (9223372174293729280 + ↑(pcoef p l) * ↑(cell (prow (pto p l)) ↑j)) = ↑(f ↑j) - 9223372174293729280 - ↑(pcoef p l) * (↑(cell (prow (pto p l)) ↑j) - 67108864) -/ ring]
    --> ⊢ |(67108864⁻¹ • X) j| ≤ |X j| / ↑67108864 - 1 + ↑2
    simp
    --> ⊢ 67108864⁻¹ * |X j| ≤ |X j| / 67108864 - 1 + 2
    linarith only
  change cyl (coarse *ᵥ _) ≤ _
  --> ⊢ cyl (coarse *ᵥ (moves 1 (site l) *ᵥ proxyVec p - amount p l • proxyVec (pto p l))) ≤ resid p l
  refine semi_sub (semi_pos (x := (P26⁻¹ : ℝ) • X) (mul_pos (mscale_pos ..) (by simp)).le (add_le_add ((h 0).trans (by simp [e])) ?_))
    (cyl_le ((gerr_spec l).stray (x := digs 1 (prow p)) (f := f) (fun _ => fine_spec ..) one_pos
      (by simp [seen_even, sqrt_squares]) (by simp [seen_even]))) ?_
  --> ⊢ side (67108864⁻¹ • X) ≤ √(↑(∑ c ∈ range (dim 1), strips l c p) - ↑(strip l p 0 1))
  · refine (nrm_mono (y := rest fun j : Ix 1 => (g j : ℝ)) fun j => ?_).trans ((side_eq _).trans_le ?_)
    --> j : Ix 1  ⊢ |rest (67108864⁻¹ • X) j| ≤ rest (fun j => ↑(g ↑j)) j
    · simp only [clip_apply]
      --> ⊢ |if j ≠ 0 then (67108864⁻¹ • X) j else 0| ≤ if j ≠ 0 then ↑(g ↑j) else 0
      split
      --> h✝ : j ≠ 0  ⊢ |(67108864⁻¹ • X) j| ≤ ↑(g ↑j)
      exacts [h j, by simp]
    --> ⊢ √(∑ i, ↑(g ↑i) ^ 2 - ↑(g ↑0) ^ 2) ≤ √(↑(∑ c ∈ range (dim 1), strips l c p) - ↑(strip l p 0 1))
    simp only [strips, Nat.cast_sum, e, ← sum_blocks fun j => (g j : ℝ) ^ 2]
    --> ⊢ √(∑ i, ↑(g ↑i) ^ 2 - ↑(g ↑0) ^ 2) ≤ √(∑ j ∈ range (28 * dim 1), ↑(g j) ^ 2 - ∑ j ∈ range 1, ↑(g (0 + j)) ^ 2)
    simp [sum_range]
  --> ⊢ coarse *ᵥ … = (mscale 1 (Coarse l) * 67108864) • 67108864⁻¹ • X - (((1 * mscale 1 (Coarse l)) • fun j => ↑(f ↑j) - 9223372174293729280) - turned 2 (moves 1 (site l))ᵀ *ᵥ digs 1 (prow p))
  · rw [mulVec_sub, ← coarse_turned, mulVec_smul, coarse_proxy, coarse_proxy, amount]
    --> ⊢ … - (↑(pcoef p l) * mscale 1 (Coarse l)) • digs 1 (prow (pto p l)) = (mscale 1 (Coarse l) * 67108864) • 67108864⁻¹ • X - (((1 * mscale 1 (Coarse l)) • fun j => ↑(f ↑j) - 9223372174293729280) - turned 2 (moves 1 (site l))ᵀ *ᵥ digs 1 (prow p))
    unfold X
    --> ⊢ … = (mscale 1 (Coarse l) * 67108864) • 67108864⁻¹ • ((fun j => ↑(f ↑j) - 9223372174293729280) - ↑(pcoef p l) • digs 1 (prow (pto p l))) - …
    module

theorem distance_spec (p : ℕ) : nm 1 (nodeVec (pnode p) - pscale p • proxyVec p) ≤ distance p := by
  rw [body% distance]
  extract_lets x c b views scales X
  --> x : ℕ;  c : ℝ;  b : ℕ;  views : ℕ → ℕ;  scales X : ℕ → ℝ
  --> ⊢ … ≤ |X 0| + √(∑ j ∈ range (28 * dim 1), X j ^ 2 - X 0 ^ 2) + 1.42 * ∑ i ∈ range (chain x), |coefs x i| * blur 1 (atoms (suffix x i)) (Basis 2) 0 0
  refine semi_sub (n := cyl) (z := coarse *ᵥ _) (x := fun j : Ix 1 => X j) (by rw [cyl_eq, side_eq, sum_range]; /-> ⊢ |X ↑0| + √(∑ i, X ↑i ^ 2 - X ↑0 ^ 2) ≤ |X 0| + √(∑ i, X ↑i ^ 2 - X 0 ^ 2) -/ rfl)
    (cyl_le (semi_sum_le fun i _ => semi_mul _ ((Close.refl ..).blur (x := atom (suffix x i)) (A := atoms (suffix x i)) (b := 0) (by simp [atom])))) ?_
  --> ⊢ coarse *ᵥ … = (fun j => X ↑j) - ∑ i ∈ range (chain x), coefs x i • (((scale (atoms (suffix x i)) * mscale 1 (Basis 2)) • fun j => ↑(fine 1 (view (atoms (suffix x i)) 0) (view (head 1 (Basis 2)) 0 + 8 * ↑j)) - 9223372174293729280) - mat 1 (Basis 2) *ᵥ atom (suffix x i))
  rw [mulVec_sub, mulVec_smul, coarse_proxy]
  --> ⊢ coarse *ᵥ nodeVec (pnode p) - pscale p • digs 1 (prow p) = …
  ext j
  --> j : Ix 1  ⊢ (coarse *ᵥ nodeVec (pnode p) - pscale p • digs 1 (prow p)) j = ((fun j => X ↑j) - …) j
  simp [nodeVec, mulVec_sum, mulVec_smul, X, scales, views, b, c, x, centred, coarse, mul_sub (coefs ..), mul_assoc]

conceal slip resid distance zed

end RD

end
end

section -- Lo.Stable


/-! Bounds that hold for the right vector of every reproduction, by induction on its walls. -/
noncomputable section
set_option maxHeartbeats 200000
namespace RD
open Finset Numerics Matrix Filter Topology

variable {R R' : Vec 1} {ξ η : ℝ} {n l p : ℕ}

def Ball (R : Vec 1) (ξ : ℝ) : Prop := ∀ x, x 0 = 0 → |R ⬝ᵥ x| ≤ (1 - ξ) * nm 0 x + ξ * nm 1 x

/-- For a word that starts with `n` zeros. -/
def Nodes (n : ℕ) (R : Vec 1) (ξ : ℝ) : Prop := ∀ x < NA, aged x = 0 ∨ 8 ≤ n → |R ⬝ᵥ nodeVec x| ≤ (1 - ξ) * pot 0 x + ξ * pot 1 x

structure Held (n : ℕ) (R : Vec 1) (ξ : ℝ) : Prop where
  mem : ξ ∈ unitInterval
  rough : Ball R 1
  ball : Ball R ξ
  nodes : Nodes n R ξ

def along (X : Mat 1) (n : ℕ) (R : Vec 1) : Vec 1 := ((1 + growth) ^ n)⁻¹ • R ᵥ* X
def zeros (R : Vec 1) (n : ℕ) : Vec 1 := along (move 1 false ^ n) n R
def faded (η : ℝ) (n : ℕ) : ℝ := if n < 8 then 1 else theta 0 ^ (n - 8) * η
def Good (R : Vec 1) : Prop := ∀ n, ∃ ξ, Held n (zeros R n) ξ ∧ ∀ p < NP, |zeros R n ⬝ᵥ proxyVec p| ≤ claim p

theorem along_along (X Y : Mat 1) (m n : ℕ) : along Y n (along X m R) = along (X * Y) (m + n) R := by
  simp [along, smul_vecMul, smul_smul, pow_add]

theorem zeros_zero (R : Vec 1) : zeros R 0 = R := by simp [zeros, along]
theorem zeros_succ (R : Vec 1) (n : ℕ) : zeros R (n + 1) = along (moves 1 (site 0)) 1 (zeros R n) := by
  simp [zeros, along_along, moves, site, pow_succ]

theorem abs_dot_near {x y : Vec 1} {c a b : ℝ} (ha : |R ⬝ᵥ y| ≤ a) (hb : |R ⬝ᵥ (x - c • y)| ≤ b) : |R ⬝ᵥ x| ≤ |c| * a + b := by
  grw [← ha, ← hb, ← abs_mul, ← abs_add_le]
  --> ⊢ |R ⬝ᵥ x| ≤ |c * R ⬝ᵥ y + R ⬝ᵥ (x - c • y)|
  simp

theorem abs_dot_back {x y : Vec 1} {c a b d : ℝ} (ha : |R ⬝ᵥ x| ≤ a) (hb : |R ⬝ᵥ (x - c • y)| ≤ b) (h : 0 < c ∧ a + b ≤ c * d) :
    |R ⬝ᵥ y| ≤ d := abs_cancel (norm_sub_le_of_le (E := ℝ) ha hb) c h.2 h.1 (by simp)

variable [Fact Facts]

theorem growth_nonneg : 0 ≤ growth := (fact% par).2.2.1

theorem along_dot (X : Mat 1) (n : ℕ) (x : Vec 1) : (1 + growth) ^ n * |along X n R ⬝ᵥ x| = |R ⬝ᵥ X *ᵥ x| := by
  have := add_pos_of_pos_of_nonneg one_pos growth_nonneg
  --> this : 0 < 1 + growth
  simp [along, dotProduct_mulVec, abs_of_pos this, this.ne']

theorem along_le (X : Mat 1) (n : ℕ) (x : Vec 1) : |along X n R ⬝ᵥ x| ≤ |R ⬝ᵥ X *ᵥ x| :=
  along_dot X n x ▸ le_mul_of_one_le_left (abs_nonneg _) (one_le_pow₀ (le_add_of_nonneg_right growth_nonneg))

theorem node_one : nodeVec 1 = unit0 ∧ 1 < NA ∧ aged 1 = 0 ∧ pot 0 1 ≤ 1 ∧ pot 1 1 < 1 :=
  have ⟨a, b, c, d, e⟩ := fact% first
  ⟨by simp [nodeVec, b, c, d, atom_one], a, e⟩

theorem dot_split (R x : Vec 1) : |R ⬝ᵥ x| ≤ |x 0| * |R ⬝ᵥ nodeVec 1| + |R ⬝ᵥ rest x| :=
  abs_dot_near le_rfl (by rw [node_one.1, rest_eq])

namespace Held
variable (h : Held n R ξ)
include h

theorem node {x : ℕ} (hx : x < NA) (k : aged x = 0) : |R ⬝ᵥ nodeVec x| ≤ pot 0 x := by
  nlinarith only [h.nodes x hx (.inl k), h.mem.1, ((fact% pots) x hx).2]

theorem all (k : Ball R η) (x) : |R ⬝ᵥ x| ≤ (1 - η) * nm 0 x + η * nm 1 x := by
  obtain ⟨-, a, b, c, -⟩ := node_one
  --> a : 1 < NA;  b : aged 1 = 0;  c : pot 0 1 ≤ 1
  grw [dot_split, h.node a b, c, k _ (by simp), nm_split 0 x, nm_split 1 x]
  --> ⊢ |x 0| * 1 + ((1 - η) * (nm 0) (rest x) + η * (nm 1) (rest x)) ≤ (1 - η) * (|x 0| + (nm 0) (rest x)) + η * (|x 0| + (nm 1) (rest x))
  linarith only

theorem coarse {x : Vec 1} {e : ℝ} (k : nm 1 x ≤ e) : |R ⬝ᵥ x| ≤ e := (h.all h.rough x).trans (by simpa)

theorem next_rough (hl : l < 3) (m : ℕ) : Ball (along (moves 1 (site l)) m R) 1 := fun x hx => by
  --> ⊢ |along (moves 1 (site l)) m R ⬝ᵥ x| ≤ (1 - 1) * (nm 0) x + 1 * (nm 1) x
  grw [along_le, h.coarse (coarse_le hl hx), (theta_mem hl).2]
  --> ⊢ 1 * (nm 1) x ≤ (1 - 1) * (nm 0) x + 1 * (nm 1) x
  simp

theorem next_ball (hl : l = 0 ∨ l = 2) (m : ℕ) : Ball (along (moves 1 (site l)) m R) (theta l * ξ) := fun x hx => by
  --> ⊢ |along (moves 1 (site l)) m R ⬝ᵥ x| ≤ (1 - theta l * ξ) * (nm 0) x + theta l * ξ * (nm 1) x
  have a := h.mem.1
  --> a : 0 ≤ ξ
  have := sub_nonneg.2 h.mem.2
  --> this : 0 ≤ 1 - ξ
  grw [along_le, h.all h.ball, fine_le hl hx, coarse_le (by omega) hx]
  --> ⊢ (1 - ξ) * (nm 0) x + ξ * (theta l * (nm 1) x) ≤ (1 - theta l * ξ) * (nm 0) x + theta l * ξ * (nm 1) x
  linarith only [mul_le_of_le_one_left (mul_nonneg a (semi_nonneg (nm 0) x)) (theta_mem (l := l) (by omega)).2]

theorem clean (hl : l < 9) (hn : l = 0 → 8 ≤ n) (m : ℕ) : Nodes m (along (letter l) (8 + l) R) (fade l * ξ) := fun x hx _ => by
  --> ⊢ |along (letter l) (8 + l) R ⬝ᵥ nodeVec x| ≤ (1 - fade l * ξ) * pot 0 x + fade l * ξ * pot 1 x
  have a := h.mem.1
  --> a : 0 ≤ ξ
  have b := sub_nonneg.2 h.mem.2
  --> b : 0 ≤ 1 - ξ
  have := growth_nonneg
  --> this : 0 ≤ growth
  obtain ⟨⟨p, q⟩, r, s, t⟩ := (fact% edges) x hx l hl
  --> p : target x l < NA
  --> q : chain (target x l) ≤ Numerics.walls l + chain x ∧ ∀ i < chain (target x l), suffix (target x l) i = if i < Numerics.walls l then 1 else kid (suffix x (i - Numerics.walls l)) l
  --> r : l = 0 ∨ aged (target x l) = 0;  s : |zed x l| * pot 0 (target x l) + slips x l ≤ grow l * pot 0 x
  --> t : |zed x l| * pot 1 (target x l) + slip 1 x l ≤ grow l * ((1 - fade l) * pot 0 x + fade l * pot 1 x)
  refine le_of_mul_le_mul_left ((along_dot ..).trans_le ?_) (by positivity)
  --> ⊢ |R ⬝ᵥ letter l *ᵥ nodeVec x| ≤ (1 + growth) ^ (8 + l) * ((1 - fade l * ξ) * pot 0 x + fade l * ξ * pot 1 x)
  grw [abs_dot_near (c := zed x l) (h.nodes _ p (r.symm.imp_right hn)) (h.all h.ball _), slip_spec q, slip_spec q]
  --> ⊢ |zed x l| * ((1 - ξ) * pot 0 (target x l) + ξ * pot 1 (target x l)) + ((1 - ξ) * slip 0 x l + ξ * slip 1 x l) ≤ …
  simp only [slips, grow] at s t
  --> s : |zed x l| * pot 0 (target x l) + slip 0 x l ≤ (1 + growth) ^ (8 + l) * pot 0 x
  --> t : … ≤ (1 + growth) ^ (8 + l) * …
  linear_combination (1 - ξ) * s + ξ * t

theorem cover {a : ℝ} (k : |R ⬝ᵥ proxyVec (pto p l)| ≤ a) : |along (moves 1 (site l)) 1 R ⬝ᵥ proxyVec p| ≤ amount p l * a + resid p l := by
  grw [along_le, abs_dot_near k (h.coarse (resid_spec p l)), abs_of_nonneg]
  --> ⊢ 0 ≤ amount p l
  exact mul_nonneg (Nat.cast_nonneg _) (mscale_pos ..).le

end Held

theorem nodes_dirty (hn : n < 8) (h : Ball R 1) (k : ∀ p < NP, |R ⬝ᵥ proxyVec p| ≤ dirty p 7) : Nodes n R 1 := by
  have key {c} (h1 : 1 ≤ c) (hc : |R ⬝ᵥ nodeVec 1| ≤ c) (x) (hx : x < NA) (f : aged x = 0) : |c⁻¹ • R ⬝ᵥ nodeVec x| ≤ pot 1 x := by
    obtain ⟨⟨-, p⟩, q, r, s⟩ := ((fact% dirty) x hx).resolve_left (not_not.2 f)
    --> p : chain (target x 9) ≤ Numerics.walls 9 + chain x ∧ ∀ i < chain (target x 9), suffix (target x 9) i = if i < Numerics.walls 9 then 1 else kid (suffix x (i - Numerics.walls 9)) 9
    --> q : proxy (target x 9) < NP;  r : pnode (proxy (target x 9)) = target x 9
    --> s : |zed x 9| * walled (proxy (target x 9)) + slip 1 x 9 ≤ pot 1 x
    have e (x e) : |c⁻¹ • R ⬝ᵥ x| ≤ e ↔ |R ⬝ᵥ x| ≤ c * e := by
      rw [smul_dotProduct, smul_eq_mul, abs_mul, abs_of_pos (by positivity), inv_mul_le_iff₀ (by positivity)]
    have all (x) : |c⁻¹ • R ⬝ᵥ x| ≤ nm 1 x := by
      grw [e, dot_split, hc, h _ (by simp), nm_split 1 x]
      --> ⊢ |x 0| * c + ((1 - 1) * (nm 0) (rest x) + 1 * (nm 1) (rest x)) ≤ c * (|x 0| + (nm 1) (rest x))
      nlinarith only [h1, semi_nonneg (nm 1) (rest x)]
    have := abs_dot_near ((e ..).2 (le_mul_of_one_le_left ((abs_nonneg _).trans (k _ q)) h1 |>.trans' (k _ q))) ((all _).trans (distance_spec _))
    --> this : |c⁻¹ • R ⬝ᵥ nodeVec (pnode (proxy (target x 9)))| ≤ |pscale (proxy (target x 9))| * dirty (proxy (target x 9)) 7 + distance (proxy (target x 9))
    rw [r] at this
    --> this : |c⁻¹ • R ⬝ᵥ nodeVec (target x 9)| ≤ …
    simpa [letter] using (abs_dot_near this ((all _).trans (slip_spec p 1))).trans s
  obtain ⟨-, a, b, -, c⟩ := node_one
  --> a : 1 < NA;  b : aged 1 = 0;  c : pot 1 1 < 1
  refine fun x hx f => by simpa using key le_rfl (not_lt.1 fun k => (key k.le le_rfl 1 a b).not_gt (by
    --> x : ℕ;  hx : x < NA;  f : aged x = 0 ∨ 8 ≤ n;  k : 1 < |R ⬝ᵥ nodeVec 1|
    --> ⊢ pot 1 1 < ||R ⬝ᵥ nodeVec 1|⁻¹ • R ⬝ᵥ nodeVec 1|
    simpa [(one_pos.trans k).ne'] using c)) x hx (by omega)

theorem held_run (hη : η ∈ unitInterval) (h0 : Ball R 1) (h8 : Ball (zeros R 8) η)
    (h : ∀ n < 16, (∀ m < n, Held m (zeros R m) (faded η m)) → Ball (zeros R n) 1 → Nodes n (zeros R n) (faded η n)) (n : ℕ) :
    Held n (zeros R n) (faded η n) := by
  induction n using Nat.strong_induction_on with | _ n ih
  --> ih : ∀ m < n, Held m (zeros R m) (faded η m)
  have e (m k) (h : 8 ≤ m) : faded η (m + k) = theta 0 ^ k * faded η m := by
    rw [faded, faded, if_neg (by omega), if_neg (by omega), Nat.sub_add_comm h]; /-> ⊢ theta 0 ^ (m - 8 + k) * η = theta 0 ^ k * (theta 0 ^ (m - 8) * η) -/ ring
  have r : Ball (zeros R n) 1 := by
    cases n
    --> ih : ∀ m < 0, Held m (zeros R m) (faded η m)  ⊢ Ball (zeros R 0) 1
    exacts [by rwa [zeros_zero], zeros_succ .. ▸ (ih _ (lt_add_one _)).next_rough three_pos 1]
  refine ⟨?_, r, ?_, ?_⟩
  --> ⊢ faded η n ∈ unitInterval
  · unfold faded
    --> ⊢ (if n < 8 then 1 else theta 0 ^ (n - 8) * η) ∈ unitInterval
    split
    --> h✝ : n < 8  ⊢ 1 ∈ unitInterval
    exacts [by simp, unitInterval.submonoid.mul_mem (pow_mem (theta_mem three_pos) _) hη]
  --> ⊢ Ball (zeros R n) (faded η n)
  · obtain k | rfl | k := lt_trichotomy n 8
    --> k : n < 8
    · rwa [faded, if_pos k]
    --> ih : ∀ m < 8, Held m (zeros R m) (faded η m);  r : Ball (zeros R 8) 1  ⊢ Ball (zeros R 8) (faded η 8)
    · simpa [faded]
    --> k : 8 < n
    obtain ⟨m, rfl⟩ := Nat.exists_eq_add_one.2 k.pos
    --> m : ℕ;  ih : ∀ m_1 < m + 1, Held m_1 (zeros R m_1) (faded η m_1);  r : Ball (zeros R (m + 1)) 1
    --> k : 8 < m + 1  ⊢ Ball (zeros R (m + 1)) (faded η (m + 1))
    rw [zeros_succ, e m 1 (by omega), pow_one]
    --> ⊢ Ball (along (moves 1 (site 0)) 1 (zeros R m)) (theta 0 * faded η m)
    exact (ih _ (lt_add_one _)).next_ball (.inl rfl) 1
  --> ⊢ Nodes n (zeros R n) (faded η n)
  by_cases k : n < 16
  --> k : n < 16
  · exact h n k ih r
  --> k : ¬n < 16
  obtain ⟨m, rfl⟩ := Nat.exists_eq_add_of_le' (show 8 ≤ n by omega)
  --> m : ℕ;  ih : ∀ m_1 < m + 8, Held m_1 (zeros R m_1) (faded η m_1);  r : Ball (zeros R (m + 8)) 1
  --> k : ¬m + 8 < 16  ⊢ Nodes (m + 8) (zeros R (m + 8)) (faded η (m + 8))
  simpa [e m 8 (by omega), zeros, along_along, letter_zero, fade, pow_add] using (ih m (by simp)).clean (l := 0) (by simp) (by omega) (m + 8)

theorem good_run {ξ : ℕ → ℝ} (h : ∀ n, Held n (zeros R n) (ξ n)) (h0 : ∀ p < NP, cover p 1 ≤ claim p → |R ⬝ᵥ proxyVec p| ≤ claim p) : Good R := by
  have a (p) (hp : p < NP) (hf : ¬NF ≤ p) (n) : |zeros R n ⬝ᵥ proxyVec p| ≤ claim p := by
    induction p using Nat.strong_induction_on generalizing n with | _ p ih
    --> ih : ∀ m < p, m < NP → ¬NF ≤ m → ∀ (n : ℕ), |zeros R n ⬝ᵥ proxyVec m| ≤ claim m
    have k := (fact% proxies) p hp
    --> k : if NF ≤ p then cover p 0 ≤ claim p ∧ cover p 1 ≤ claim p else if NW ≤ p then follows (pfrom p) p = 1 else pnode p < NA ∧ aged (pnode p) = 0 ∧ 0 < pscale p ∧ pot 0 (pnode p) + distance p ≤ pscale p * claim p
    split_ifs at k
    swap
    --> h✝ : ¬NW ≤ p
    --> k : pnode p < NA ∧ aged (pnode p) = 0 ∧ 0 < pscale p ∧ pot 0 (pnode p) + distance p ≤ pscale p * claim p
    · exact abs_dot_back ((h n).node k.1 k.2.1) ((h n).coarse (distance_spec p)) k.2.2
    --> h✝ : NW ≤ p;  k : follows (pfrom p) p = 1
    generalize pfrom p = q at k
    --> q : ℕ;  k : follows q p = 1
    obtain ⟨l, rfl, k⟩ := (Ne.ite_eq_left_iff one_ne_zero).1 k
    --> ih : ∀ m < pto q 0, m < NP → ¬NF ≤ m → ∀ (n : ℕ), |zeros R n ⬝ᵥ proxyVec m| ≤ claim m
    --> hp : pto q 0 < NP;  hf : ¬NF ≤ pto q 0;  h✝ : NW ≤ pto q 0;  k✝ : follows q (pto q 0) = 1
    --> l : q < pto q 0
    --> k : 0 < amount q 0 ∧ (1 + growth) * claim q + resid q 0 ≤ amount q 0 * claim (pto q 0)
    --> ⊢ |zeros R n ⬝ᵥ proxyVec (pto q 0)| ≤ claim (pto q 0)
    have := growth_nonneg
    --> this : 0 ≤ growth
    refine abs_dot_back ?_ ((h n).coarse (resid_spec q 0)) k
    --> ⊢ |zeros R n ⬝ᵥ moves 1 (site 0) *ᵥ proxyVec q| ≤ (1 + growth) * claim q
    grw [← along_dot _ 1, ← zeros_succ, ih q l (by omega) (by omega), pow_one]
  refine fun n => ⟨_, h n, ?_⟩
  --> n : ℕ  ⊢ ∀ p < NP, |zeros R n ⬝ᵥ proxyVec p| ≤ claim p
  induction n with (refine fun p hp => (em' (NF ≤ p)).elim (a p hp · _) fun k => ?_; replace k := (if_pos k).mp ((fact% proxies) p hp))
  --> p : ℕ;  hp : p < NP;  k : cover p 0 ≤ claim p ∧ cover p 1 ≤ claim p
  --> ⊢ |zeros R 0 ⬝ᵥ proxyVec p| ≤ claim p
  | zero => rw [zeros_zero]; /-> ⊢ |R ⬝ᵥ proxyVec p| ≤ claim p -/ exact h0 p hp k.2
  --> ih : ∀ p < NP, |zeros R n ⬝ᵥ proxyVec p| ≤ claim p;  p : ℕ;  hp : p < NP
  --> k : cover p 0 ≤ claim p ∧ cover p 1 ≤ claim p  ⊢ |zeros R (n + 1) ⬝ᵥ proxyVec p| ≤ claim p
  | succ n ih => exact zeros_succ .. ▸ ((h n).cover (ih _ ((fact% claims) p hp).2.1)).trans k.1

theorem Good.wall (h : Good R) (n : ℕ) : Good (along (moves 1 (site 1)) 1 (zeros R n)) := by
  obtain ⟨ξ, h, k⟩ := h n
  --> ξ : ℝ;  h : Held n (zeros R n) ξ;  k : ∀ p < NP, |zeros R n ⬝ᵥ proxyVec p| ≤ claim p
  replace k (p) (hp : p < NP) : _ ≤ cover p 1 := h.cover (k _ ((fact% claims) p hp).2.2)
  --> k : ∀ p < NP, |along (moves 1 (site 1)) 1 (zeros R n) ⬝ᵥ proxyVec p| ≤ cover p 1
  generalize zeros R n = R at *
  --> h✝ : Good R✝;  h : Held n R ξ;  k : ∀ p < NP, |along (moves 1 (site 1)) 1 R ⬝ᵥ proxyVec p| ≤ cover p 1
  --> ⊢ Good (along (moves 1 (site 1)) 1 R)
  refine good_run (held_run (unitInterval.mul_mem (theta_mem (lt_add_one 2)) h.mem) (h.next_rough (by simp) 1)
    (by simpa [zeros, along_along, moves, site] using h.next_ball (.inr rfl) 9) fun m hm ih r => ?_) fun p hp => (k p hp).trans
  --> m : ℕ;  hm : m < 16
  --> ih : ∀ m_1 < m, Held m_1 (zeros (along (moves 1 (site 1)) 1 R) m_1) (faded (theta 2 * ξ) m_1)
  --> r : Ball (zeros (along (moves 1 (site 1)) 1 R) m) 1
  --> ⊢ Nodes m (zeros (along (moves 1 (site 1)) 1 R) m) (faded (theta 2 * ξ) m)
  rw [faded]
  --> ⊢ Nodes m (zeros (along (moves 1 (site 1)) 1 R) m) (if m < 8 then 1 else theta 0 ^ (m - 8) * (theta 2 * ξ))
  split_ifs with l
  --> l : m < 8  ⊢ Nodes m (zeros (along (moves 1 (site 1)) 1 R) m) 1
  · refine nodes_dirty l r ?_
    --> ⊢ ∀ p < NP, |zeros (along (moves 1 (site 1)) 1 R) m ⬝ᵥ proxyVec p| ≤ dirty p 7
    replace l : m ≤ 7 := by omega
    clear r hm
    generalize 7 = j at l
    --> j : ℕ;  l : m ≤ j  ⊢ ∀ p < NP, |zeros (along (moves 1 (site 1)) 1 R) m ⬝ᵥ proxyVec p| ≤ dirty p j
    induction m generalizing j with intro p hp
    --> ih : ∀ m < 0, Held m (zeros (along (moves 1 (site 1)) 1 R) m) (faded (theta 2 * ξ) m);  l : 0 ≤ j
    --> p : ℕ;  hp : p < NP  ⊢ |zeros (along (moves 1 (site 1)) 1 R) 0 ⬝ᵥ proxyVec p| ≤ dirty p j
    | zero => grw [zeros_zero, k p hp, dirty]; /-> ⊢ cover p 1 ≤ if j = 0 then cover p 1 else max (cover p 1) (amount p 0 * dirty (pto p 0) (j - 1) + resid p 0) -/ split <;> simp
    | succ m i =>
      --> i : (∀ m_1 < m, Held m_1 (zeros (along (moves 1 (site 1)) 1 R) m_1) (faded (theta 2 * ξ) m_1)) → ∀ (j : ℕ), m ≤ j → ∀ p < NP, |zeros (along (moves 1 (site 1)) 1 R) m ⬝ᵥ proxyVec p| ≤ dirty p j
      --> ih : ∀ m_1 < m + 1, Held m_1 (zeros (along (moves 1 (site 1)) 1 R) m_1) (faded (theta 2 * ξ) m_1)
      --> l : m + 1 ≤ j;  p : ℕ;  hp : p < NP
      --> ⊢ |zeros (along (moves 1 (site 1)) 1 R) (m + 1) ⬝ᵥ proxyVec p| ≤ dirty p j
      rw [zeros_succ, dirty, if_neg (by omega)]
      --> ⊢ |along (moves 1 (site 0)) 1 (zeros (along (moves 1 (site 1)) 1 R) m) ⬝ᵥ proxyVec p| ≤ max (cover p 1) (amount p 0 * dirty (pto p 0) (j - 1) + resid p 0)
      exact le_max_of_le_right ((ih m (by simp)).cover (i (fun _ _ => ih _ (by omega)) _ (by omega) _ ((fact% claims) p hp).2.1))
  --> l : ¬m < 8  ⊢ Nodes m (zeros (along (moves 1 (site 1)) 1 R) m) (theta 0 ^ (m - 8) * (theta 2 * ξ))
  obtain ⟨j, rfl⟩ := Nat.exists_eq_add_of_le (not_lt.1 l)
  --> j : ℕ;  hm : 8 + j < 16
  --> ih : ∀ m < 8 + j, Held m (zeros (along (moves 1 (site 1)) 1 R) m) (faded (theta 2 * ξ) m)
  --> r : Ball (zeros (along (moves 1 (site 1)) 1 R) (8 + j)) 1;  l : ¬8 + j < 8
  --> ⊢ Nodes (8 + j) (zeros (along (moves 1 (site 1)) 1 R) (8 + j)) (theta 0 ^ (8 + j - 8) * (theta 2 * ξ))
  simpa [zeros, along_along, moves, site, letter_succ (l := j) (by omega), fade, add_comm 1, add_assoc, mul_assoc]
    using h.clean (l := j + 1) (by omega) nofun (8 + j)

theorem good_small : ∀ᶠ R in 𝓝 0, Good R := by
  have small (f : Vec 1 → ℝ) {c : ℝ} (hc : 0 < c) (n) (h : Continuous f) (h0 : f 0 = 0) : ∀ᶠ R in 𝓝 0, f (zeros R n) ≤ c :=
    (Continuous.tendsto' (by unfold zeros along; fun_prop) _ _ (by simpa [zeros, along])).eventually_le_const hc
  have b (n) : ∀ᶠ R in 𝓝 0, Ball (zeros R n) 1 := by
    filter_upwards [small (fun R => nrm (R ᵥ* coarse⁻¹)) one_pos n (by simp only [nrm_eq]; fun_prop) (by simp)] with R h x hx
    --> R : Vec 1;  h : nrm (zeros R n ᵥ* coarse⁻¹) ≤ 1;  x : Ix 1 → ℝ;  hx : x 0 = 0
    --> ⊢ |zeros R n ⬝ᵥ x| ≤ (1 - 1) * (nm 0) x + 1 * (nm 1) x
    simpa [nm, cyl_flat, coarse_zero, hx, dotProduct_mulVec, coarse_unit]
      using (abs_dot_le _ (coarse *ᵥ x)).trans (mul_le_of_le_one_left (semi_nonneg ..) h)
  have all {n} {P : ℕ → Vec 1 → Prop} := ((Set.finite_lt_nat n).eventually_all (l := 𝓝 0) (p := P)).2
  --> all : ∀ {n : ℕ} {P : ℕ → Vec 1 → Prop}, (∀ i ∈ {i | i < n}, ∀ᶠ (x : Vec 1) in 𝓝 0, P i x) → ∀ᶠ (x : Vec 1) in 𝓝 0, ∀ i ∈ {i | i < n}, P i x
  filter_upwards [b 0, b 8, all fun p hp => small (|· ⬝ᵥ proxyVec p|) ((fact% claims) p hp).1 0 (by fun_prop) (by simp),
    all fun n (_ : n < 16) => all fun x hx => small (|· ⬝ᵥ nodeVec x|) ((fact% pots) x hx).1 n (by fun_prop) (by simp)] with R h0 h8 hp hn
  --> R : Vec 1;  h0 : Ball (zeros R 0) 1;  h8 : Ball (zeros R 8) 1
  --> hp : ∀ i < NP, |zeros R 0 ⬝ᵥ proxyVec i| ≤ claim i
  --> hn : ∀ i < 16, ∀ i_1 < NA, |zeros R i ⬝ᵥ nodeVec i_1| ≤ pot 1 i_1
  rw [zeros_zero] at h0 hp
  --> h0 : Ball R 1;  hp : ∀ i < NP, |R ⬝ᵥ proxyVec i| ≤ claim i
  refine good_run (held_run (by simp) h0 h8 fun n h _ _ x hx _ => ?_) fun p h _ => hp p h
  --> n : ℕ;  h : n < 16;  x✝² : ∀ m < n, Held m (zeros R m) (faded 1 m);  x✝¹ : Ball (zeros R n) 1;  x : ℕ
  --> hx : x < NA;  x✝ : aged x = 0 ∨ 8 ≤ n
  --> ⊢ |zeros R n ⬝ᵥ nodeVec x| ≤ (1 - faded 1 n) * pot 0 x + faded 1 n * pot 1 x
  have : faded 1 n ≤ 1 := ite_le_one le_rfl ((mul_one _).trans_le ((theta_mem three_pos).elim pow_le_one₀))
  nlinarith only [this, hn n h x hx, ((fact% pots) x hx).2]

theorem stable_moves : Stable (fun c => (move 1 c)ᵀ) (1 + growth) := by
  intro R x
  --> R x : Ix 1 → ℝ
  --> ⊢ ∃ B, ∀ (u : W), x ⬝ᵥ future (fun c => (move 1 c)ᵀ) R u ≤ B * (1 + growth) ^ List.length u
  obtain ⟨c, c0, h⟩ := ((Continuous.tendsto' (f := fun c : ℝ => c • R) (by fun_prop) 0 0 (by simp)).eventually good_small).exists_gt
  --> c : ℝ;  c0 : 0 < c;  h : Good (c • R)
  have g := add_pos_of_pos_of_nonneg one_pos growth_nonneg
  --> g : 0 < 1 + growth
  have k (u : W) : ∃ R' n, Good R' ∧ future (fun c => (move 1 c)ᵀ) R u = ((1 + growth) ^ u.length / c) • zeros R' n := by
    induction u with
    --> ⊢ ∃ R' n, Good R' ∧ future (fun c => (move 1 c)ᵀ) R [] = ((1 + growth) ^ [].length / c) • zeros R' n
    | nil => exact ⟨_, 0, h, by simp [zeros_zero, c0.ne']⟩
    | cons b u ih =>
      --> b : Bool;  u : List Bool
      --> ih : ∃ R' n, Good R' ∧ future (fun c => (move 1 c)ᵀ) R u = ((1 + growth) ^ u.length / c) • zeros R' n
      --> ⊢ ∃ R' n, Good R' ∧ future (fun c => (move 1 c)ᵀ) R (b :: u) = ((1 + growth) ^ (b :: u).length / c) • zeros R' n
      obtain ⟨R', n, h, e⟩ := ih
      --> R' : Vec 1;  n : ℕ;  h : Good R'
      --> e : future (fun c => (move 1 c)ᵀ) R u = ((1 + growth) ^ u.length / c) • zeros R' n
      rw [future, e, mulVec_transpose, smul_vecMul]
      --> ⊢ ∃ R'_1 n_1, Good R'_1 ∧ ((1 + growth) ^ u.length / c) • zeros R' n ᵥ* move 1 b = … • zeros R'_1 n_1
      cases b <;> [refine ⟨_, n + 1, h, ?_⟩; refine ⟨_, 0, h.wall n, ?_⟩] <;>
        simp [zeros_succ, zeros_zero, along, moves, site, smul_smul, pow_succ, mul_div_right_comm, g.ne']
  refine ⟨nm 1 x / c, fun u => ?_⟩
  --> u : W  ⊢ x ⬝ᵥ future (fun c => (move 1 c)ᵀ) R u ≤ (nm 1) x / c * (1 + growth) ^ List.length u
  obtain ⟨R', n, h, e⟩ := k u
  --> R' : Vec 1;  n : ℕ;  h : Good R'
  --> e : future (fun c => (move 1 c)ᵀ) R u = ((1 + growth) ^ List.length u / c) • zeros R' n
  obtain ⟨_, h, -⟩ := h n
  --> h : Held n (zeros R' n) w✝
  grw [e, dotProduct_comm, smul_dotProduct, smul_eq_mul, le_of_abs_le (h.coarse le_rfl), div_mul_comm]

def pairs : Bool × Ix 0 ≃ Ix 1 :=
  (Equiv.prodComm ..).trans (((Equiv.refl _).prodCongr finTwoEquiv.symm).trans (finProdFinEquiv.trans (finCongr (by rw [dim_one]; /-> ⊢ 28 * dim 0 * 2 = 28 * (2 * dim 0) -/ ring))))

theorem smooth_moves : Smooth (fun c => (move 0 c)ᵀ) fug (1 + growth) := by
  have k (s) (hs : s < 2) : IsUnit (mat s (Basis s))ᵀ.det ∧ ∀ c, (mat s (Basis s))ᵀ * (move s c)ᵀ = model s c * (mat s (Basis s))ᵀ :=
    ⟨isUnit_det_transpose _ (by have := basis_unit (b := s) (by omega); /-> s : ℕ;  hs : s < 2;  this : IsUnit (det (mat (min s 1) (Basis s)))  ⊢ IsUnit (det (mat s (Basis s))) -/ rwa [min_eq_left (by omega)] at this),
      fun c => by rw [← transpose_mul, move, turned_mul _ (by omega) (by omega)]; /-> s : ℕ;  hs : s < 2;  c : Bool  ⊢ (mat s (Basis s) * (model s c)ᵀ)ᵀ = model s c * (mat s (Basis s))ᵀ -/ simp⟩
  have e (s hs) := future_conj (nonsing_inv_mul _ (k s hs).1) (k s hs).2
  --> e : ∀ s < 2, ∀ (l r : Ix s → ℝ) (w : W), l ⬝ᵥ future (fun c => (move s c)ᵀ) r w = l ᵥ* (mat s (Basis s))ᵀ⁻¹ ⬝ᵥ future (model s) ((mat s (Basis s))ᵀ *ᵥ r) w
  have : Stable (model 1) (1 + growth) := fun r x => by
    --> r x : Ix 1 → ℝ  ⊢ ∃ B, ∀ (u : W), x ⬝ᵥ future (model 1) r u ≤ B * (1 + growth) ^ List.length u
    simpa [e 1 one_lt_two, mul_nonsing_inv _ (k 1 one_lt_two).1] using stable_moves ((mat 1 (Basis 1))ᵀ⁻¹ *ᵥ r) (x ᵥ* (mat 1 (Basis 1))ᵀ)
  simp only [Smooth, e 0 two_pos]
  --> ⊢ ∀ (l r : Ix 0 → ℝ) (σ : Bool), ∃ B, ∀ (u : W), ∑ x ∈ words (List.length u), l ᵥ* (mat 0 (Basis 0))ᵀ⁻¹ ⬝ᵥ future (model 0) ((mat 0 (Basis 0))ᵀ *ᵥ r) x * fug ^ mis σ x u ≤ B * (1 + growth) ^ List.length u
  refine fun _ _ => this.smooth pairs (fun c σ σ' i j => ?_) _ _
  --> x✝¹ x✝ : Ix 0 → ℝ;  c σ σ' : Bool;  i j : Ix 0
  --> ⊢ model 1 c (pairs (σ, i)) (pairs (σ', j)) = fug ^ σ.toNat * model 0 (σ ^^ σ' ^^ c) i j
  have e (σ i) : (pairs (σ, i) : ℕ) / 2 = i ∧ (pairs (σ, i) : ℕ) % 2 = σ.toNat :=
    (Nat.div_mod_unique two_pos).2 ⟨by cases σ <;> rfl, σ.toNat_lt⟩
  rw [model, if_neg one_ne_zero, of_apply, block, ← Nat.mod_add_mod, Nat.add_mod (pairs _)]
  --> ⊢ fug ^ (↑(pairs (σ, i)) % 2) * entry 0 (Site 0 (((↑(pairs (σ, i)) % 2 + ↑(pairs (σ', j)) % 2) % 2 + c.toNat) % 2)) (↑(pairs (σ, i)) / 2) (↑(pairs (σ', j)) / 2) = …
  simp only [e]
  --> ⊢ fug ^ σ.toNat * entry 0 (Site 0 (((σ.toNat + σ'.toNat) % 2 + c.toNat) % 2)) ↑i ↑j = …
  cases c <;> cases σ <;> cases σ' <;> rfl

end RD

end
end

section -- Lo.Main



namespace RD
open Numerics Real

theorem lower [Fact Facts] : ((principal - linears 1 - linears 2 - most / (0.85 * OMEGA)) / (25 * (1 - 0.96 ^ 13)) -
    (0.04 * log 0.04 + 0.96 * log 0.96) + log fug / 16 - log (1 + growth)) / log 2 ≤ value := by
  have a := (fact% states) 1 (by simp)
  --> a : 0 < states 1
  have b := (fact% states) 0 three_pos
  --> b : 0 < states 0
  have hr := And.intro (right_inside b).has (cv_ne three_pos b)
  --> hr : cones.dual.has (cv 0 0) ∧ cv 0 0 ≠ 0
  obtain ⟨t0, t1, g, -⟩ := fact% par
  --> t0 : 0 < fug;  t1 : fug ≤ 1;  g : 0 ≤ growth
  grw [div_le_iff₀ (by positivity), ← future_value cones_M (left_has a (.inl rfl)) (cv_ne (by simp) a) hr smooth_moves (by positivity) t0 t1]
  --> ⊢ … - log (1 + growth) ≤ (rate fun w => log (nrm (future (fun c => Matrix.transpose (move 0 c)) ((Matrix.transpose (move 0 true)).mulVec (cv 0 0)) w))) - (4e-2 * log 4e-2 + 0.96 * log 0.96) + log fug / 16 - log (1 + growth)
  gcongr
  --> ⊢ (principal - linears 1 - linears 2 - most / (0.85 * OMEGA)) / (25 * (1 - 0.96 ^ 13)) ≤ rate fun w => log (nrm (future (fun c => Matrix.transpose (move 0 c)) ((Matrix.transpose (move 0 true)).mulVec (cv 0 0)) w))
  exact (div_le_iff₀' (by norm_num)).2 (engine remainders_le fun c x h h0 => future_growth cones_M h h0 hr)

end RD

theorem main : Facts → Lower (0.0839927566176065) :=
  fun h => have := Fact.mk h; le_trans (fact% bound) RD.lower

end
```

## Numerical facts for the upper bound

The proof assumes some finite numerical facts, as the proposition `Facts`, with their definitions in the namespace `Numerics`. They were checked in ball arithmetic by a generated program, which isn't shown.

Some assertions are random. `Passes d` says that those hold for a draw `d` of independent uniform numbers, whose law is `Chance.law`. Of them, `Facts` says only that they hold with probability above 10⁻⁹.

## Proof for the upper bound

What is the same as in the lower bound's proof, or nearly so, is left out.

```lean
set_option Elab.async false
section -- Base.Tactic


open Lean Meta Elab Tactic

/-- `rfl`, checked only by the kernel, which shares the work on repeated subterms. It can't unfold the constants listed. -/
elab "kernel_rfl" hide:(colGt ident)* : tactic => liftMetaFinishingTactic fun g => do
  let cs ← hide.mapM fun x => return mkConst (← realizeGlobalConstNoOverload x)
  withLocalDeclsDND (← cs.mapM fun c => return (`f, ← inferType c)) fun xs => do
    let goal := (← instantiateMVars (← g.getType)).consumeMData.replace fun e => (cs.idxOf? e).map (xs[·]!)
    g.assign ((← mkAuxTheorem goal (← mkEqRefl goal.appArg!)).replaceFVars xs cs)

/-- The assertion called `x`, if the assertions of the program are called `names`. -/
def RD.nthFact (names : String) (x : Ident) : MacroM Term := do
  let some i := (names.splitOn " ").idxOf? x.getId.toString | Macro.throwError "no such fact"
  `(And.left $(← i.foldM (fun _ _ t => `(And.right $t)) (← `((Fact.out : $(mkIdent `Facts))))))

/-- Removes the wrappers that fast.py adds, whose names end in an underscore. -/
def RD.unwrap (e : Expr) : CoreM Expr := Core.transform e fun e => do
  match e, e.getAppFn with
  | .letE n _ v b _, _ => return if n.toString.endsWith "_" then .visit (b.instantiate1 v) else .continue
  | .app .., .lam .. => return .visit e.headBeta
  | .const `Numerics.K _, _ => return .done (.app (.const `Numerics.dim []) (mkNatLit 0))
  | .app (.app _ a) _, .const `Numerics.first _ => return .visit a
  | _, .const c _ => if c.toString.endsWith "_" then return .visit ((← getConstInfo c).value!.beta e.getAppArgs) else return .continue
  | _, _ => return .continue

/-- The equation that defines a function of the program. -/
elab "body%" f:ident : term => do
  let some e ← getUnfoldEqnFor? (`Numerics ++ f.getId.eraseMacroScopes) true | throwError "no such function"
  mkAuxTheorem (← RD.unwrap (← inferType (mkConst e))) (mkConst e)

/-- Stops functions of the program from being unfolded. -/
macro "conceal" xs:(colGt ident)* : command =>
  `(set_option allowUnsafeReducibility true in attribute [irreducible] $(xs.map fun x => mkIdent (`Numerics ++ x.getId))*)

end

section -- U.Lift


/-! Metaprograms that give names and readable equations to the functions of the program. -/
namespace RD.Lift
open Lean Meta

/-- Matches `e` against a pattern whose variables are loose. -/
def bindings : Expr → Expr → Array (Option Expr) → Option (Array (Option Expr))
  | .bvar i, e, σ => if σ[i]!.all (· == e) then σ.set! i e else none
  | .app f a, .app g b, σ => bindings f g σ >>= bindings a b
  | p, e, σ => if p == e then σ else none

def inline (e : Expr) : CoreM Expr := Core.transform e fun
  | .letE n _ v b _ => return if n.toString.endsWith "_" || n.toString.startsWith "warm" then .visit (b.instantiate1 v) else .continue
  | .mdata _ e => return .visit e
  | e => return if e.isHeadBetaTarget then .visit e.headBeta else .continue

/-- Extends a proof of `_ = b v` to `_ = b w`. The kernel compares `v` and `w` once, and needn't unfold anything in `b`. -/
def swap (p b v w : Expr) : MetaM (Expr × Expr) := do
  let some (β, l, _) := (← inferType p).eq? | failure
  let α ← inferType v
  let f := .lam `x α b .default
  return (b.instantiate1 w, mkApp6 (mkConst ``Eq.trans [1]) β l (.app f v) (.app f w) p (mkApp6 (mkConst ``congrArg [1, 1]) α β v w f (← mkEqRefl v)))

def without (v e : Expr) : Expr := (e.replace fun e => if e == v then mkFVar ⟨`f⟩ else none).abstract #[mkFVar ⟨`f⟩]

partial def unpad (e p : Expr) : MetaM (Expr × Expr) := do
  let e ← inline e
  let some c@(.str _ x) := e.getUsedConstants.find? fun c => c.toString.endsWith "_" || c ∈ [`first, `below, `add].map (`Numerics ++ ·) | return (e, p)
  unpad.uncurry <| ← swap p (without (mkConst c) e) (mkConst c) <| ← lambdaTelescope (← getConstInfo c).value! fun xs v => do
    let f := mkConst (.str `Numerics (x.splitOn "_")[0]!)
    if x.endsWith "_" && (← hasConst f.constName) then mkLambdaFVars xs (mkAppN f (xs.take (← inferType f).getNumHeadForalls))
    else mkLambdaFVars xs v

def simplify (e p : Expr) : MetaM (Expr × Expr) := do
  let rules ← [``dite_eq_ite, ``Nat.div_one, ``Nat.sub_zero].foldlM (·.addConst ·) ({} : SimpTheorems)
  let (r, _) ← simp e (← Simp.mkContext { Simp.neutralConfig with dsimp := false, implicitDefEqProofs := false, letToHave := true } #[rules])
  let some (β, l, _) := (← inferType p).eq? | failure
  return (r.expr, mkApp6 (mkConst ``Eq.trans [1]) β l e r.expr p (← r.getProof))

/-- Undoes the work of fast.py on the right side of an equation. -/
def tidy (x : Expr × Expr) : MetaM (Expr × Expr) := do
  ("third scaled times mulhi mulmid left spill mult least vec wt cell stored dish owner".splitOn " ").foldlM (init := ← unpad x.1 x.2) fun y x => do
    let (e, p) ← if x == "scaled" then simplify y.1 y.2 else pure y
    let c := mkConst (.str `Numerics x)
    if (← inferType p).appFn!.appArg!.getAppFn == c then return (e, p)
    let (v, _) ← unpad (← getConstInfo c.constName).value! p
    let f ← Core.transform e fun e => return .continue <| (bindings v.getLambdaBody e (.replicate 5 none)).map (mkAppRev c ·.reduceOption)
    if f == e then return (e, p) else swap p (without c f) v c

def hide (name : Name) : MetaM Unit := setReducibilityStatus name .irreducible

def define (name : Name) (xs : Array Expr) (v : Expr) : MetaM Unit := do
  let value ← mkLambdaFVars xs v
  let hints := .regular (getMaxHeight (← getEnv) value + 1)
  addDecl <| .defnDecl { name, value, hints, type := ← inferType value, levelParams := [], safety := .safe }
  modifyEnv (addNoncomputable · name)
  hide name

def unfolds (l : Expr) : MetaM Expr := do
  return (← swap (← mkEqRefl l) (l.updateFn (.bvar 0)) l.getAppFn (← getConstInfo l.getAppFn.constName).value!).2

def prove (name : Name) (xs : Array Expr) (e p : Expr) : MetaM Unit := do
  addDecl <| .thmDecl { name, type := ← mkForallFVars xs e, value := ← mkLambdaFVars xs p, levelParams := [] }

def state (name : Name) (xs : Array Expr) (l r p : Expr) : MetaM Unit := do
  let (r, p) ← tidy (r, p)
  prove (name ++ `eq) xs (← mkEq l r) p

/-- Extends `p` by folding its right side into `r`. -/
def folds (name : Name) (xs : Array Expr) (p r : Expr) : MetaM Unit := do
  let some (β, l, m) := (← inferType p).eq? | failure
  prove name xs (← mkEq l r) (mkApp6 (mkConst ``Eq.trans [1]) β l m r p (← mkEqSymm (← unfolds r)))

/-- Names the recursive tables of `play`. -/
partial def tables (ctx : Array Expr) (e p : Expr) : MetaM (Expr × Expr) := do
  let some c@(.str _ x) := e.getUsedConstants.find? fun c => c.getPrefix == `Numerics.play && !c.isInternal | return (e, p)
  let v := (e.find? (·.isAppOf c)).get!.getAppPrefix ((← getConstInfo c).type.getNumHeadForalls - 1)
  let name := Name.str `Numerics.Log x
  let f := mkAppN (mkConst name) ctx
  unless ← hasConst name do
    define name ctx v
    if x == "tape" then prove (name ++ `eq) ctx (← mkEq f v) (← unfolds f)
    else withLocalDeclD `k Nat.mkType fun k => do
      let p := mkAppN (mkConst (c ++ `eq_def)) (v.getAppArgs.push k)
      (state name (ctx.push k) (f.app k)).uncurry (← tables ctx (← inferType p).appArg! p)
  (tables ctx).uncurry (← swap p (without v e) v f)

mutual
/-- Makes a constant of a local function, whose context is `ctx`, and drops its dummy arguments. -/
partial def function (ctx : Array Expr) (up x : String) (v : Expr) : MetaM Expr := lambdaTelescope v fun all e => do
  if x.startsWith "tape_" then return ← mkLambdaFVars all (mkAppN (mkConst `Numerics.Cx.look) (ctx ++ #[all[0]!, all[5]!]))
  let y := (x.splitOn "_")[0]!
  let common := y ∈ ["some", "term", "peek", "many"]
  let name := (← inferType ctx.back!).getAppFn.constName.str (if common && up != "word" then s!"{up}_{y}" else x)
  let xs ← all.filterM fun x => return !((← x.fvarId!.getUserName).toString.toList matches 'd' :: _ :: _ :: _ :: '_' :: _)
  let free := ctx ++ ((← sortFVarIds (collectFVars {} v).fvarIds).map mkFVar).filter (!ctx.contains ·) ++ xs
  let l := mkAppN (mkConst name) free
  define name free e
  unless x ∈ ["steer", "opening"] do
    let (r, p) ← lets ctx (if common then up else y) e (← unfolds l)
    (state name free l).uncurry (← (tables ctx).uncurry (← unpad r p))
  return (← mkLambdaFVars all l).eta

partial def lets (ctx : Array Expr) (up : String) (e p : Expr) : MetaM (Expr × Expr) := do
  let .letE x α v b _ := e | return (e, p)
  if x.toString.endsWith "_" then lets ctx up (b.instantiate1 v) p
  else if α.isForall || x == `frames then
    (lets ctx up).uncurry (← swap p b v (← function ctx up x.toString v))
  else if (b.find? (· matches .letE _ (.forallE ..) ..)).isNone then return (e, p)
  else withLocalDeclD x α fun y => do
    let (r, q) ← lets ctx up (b.instantiate1 y) (← mkEqRefl (b.instantiate1 y))
    return (.letE x α v (r.abstract #[y]) true, ← mkEqTrans p (.app (← mkLambdaFVars #[y] q) v))
end

/-- Hides each function `f` of the program behind an equation `f.eq`. -/
def equations : MetaM Unit := do
  let env ← getEnv
  for c in (env.getModuleIdxFor? `Facts).elim (env.constants.map₂.toArray.map (·.2)) (env.header.moduleData[·.toNat]!.constants) do
    let .defnInfo { name := name@(.str `Numerics x), .. } := c | continue
    unless x.endsWith "_" || x.startsWith "ballast" || x ∈ ["play", "pool", "vectors", "weights"] do
      if env.contains (name ++ `eq_def) then
        forallTelescope (← getConstInfo (name ++ `eq_def)).type fun xs e =>
          state name xs e.appFn!.appArg! e.appArg! (mkAppN (mkConst (name ++ `eq_def)) xs)
      else lambdaTelescope c.value! fun xs e => do
        let l := mkAppN (mkConst name) xs
        state name xs l e (← unfolds l)
    hide name

def assertions (names : String) : MetaM Unit := withLocalDecl `h .instImplicit (.app (mkConst ``Fact) (mkConst `Facts)) fun h => do
  let mut e := (← getConstInfo `Facts).value!
  let mut p := Expr.proj ``Fact 0 h
  for x in names.splitOn " " do
    let a := e.appFn!.appArg!
    let (b, q) ← tidy (a, ← mkEqRefl a)
    prove (.str `Numerics.fact x) #[h] b (mkApp4 (mkConst ``Eq.mp [0]) a b q (.proj ``And 0 p))
    (e, p) := (e.appArg!, .proj ``And 1 p)

end RD.Lift

end

section -- U.Program



/-! The program's functions and assertions, by name. -/
namespace Numerics
open Lean Meta RD.Lift

/-- What a word of a log can depend on. -/
structure Cx (run start stop : ℕ) where (coin pos : ℕ) (tape : ℕ → ℕ)

structure Log (run start stop : ℕ) where (size : ℕ) (dice : Chance.Draw)

def Cx.look {run start stop : ℕ} (c : Cx run start stop) (a b : ℕ) : ℕ := if _h : a < c.pos then c.tape (a - b) else 2

theorem fix_rule (F) (f : ℕ → ℕ) (h : f = WellFounded.Nat.fix (fun x => x) F) (x : ℕ) : f x = F x fun y _ => f y :=
  h ▸ WellFounded.Nat.fix_eq ..

-- Left out here: 105 repetitive declarations (W, pb, pb_true, …, value_upper).
end Numerics
namespace Numerics
open Finset Real

scoped instance : Coe Bool ℕ := ⟨Bool.toNat⟩

theorem bit_lt (b : Bool) : b.toNat < 2 := b.toNat_lt
@[simp] theorem bit_xor (a b : Bool) : (a.toNat + b.toNat) % 2 = (a ^^ b).toNat := by decide +revert
@[simp] theorem bit_xnor (a b : Bool) : (a.toNat + b.toNat + 1) % 2 = (!(a ^^ b)).toNat := by decide +revert
@[simp] theorem bit_not (b : Bool) : 1 - b.toNat = (!b).toNat := by decide +revert
theorem exists_bit {n : ℕ} (h : n < 2) : ∃ b : Bool, n = b.toNat := by decide +revert

/-- `given [a, b] t` runs `t` with more hypotheses. -/
macro "given " "[" hs:term,* "] " t:tactic : tactic => `(tactic| ($[have := $hs];*; $t:tactic))

theorem yes {p : Prop} {_ : Decidable p} {n : ℕ} (e : n = if p then 1 else 0) (h : n = 1) : p := by grind

theorem sum_listed {f : ℕ → ℕ} {m N : ℕ} {z : ℕ → Prop} (g : ℕ → ℝ)
    (h : (∀ n < m, f n < N) ∧ ∀ i < N, z i ∨ ∑ n ∈ range m, (if f n = i then 1 else 0) = 1) (hz : ∀ i, z i → g i = 0) :
    ∑ n ∈ range m, g (f n) = ∑ i ∈ range N, g i := by
  rw [← sum_fiberwise_of_maps_to' (t := range N) (by simpa using h.1)]
  --> ⊢ ∑ j ∈ range N, ∑ i ∈ range m with f i = j, g j = ∑ i ∈ range N, g i
  refine sum_congr rfl fun i hi => ?_
  --> i : ℕ;  hi : i ∈ range N  ⊢ ∑ i_1 ∈ range m with f i_1 = i, g i = g i
  rcases h.2 i (mem_range.1 hi) with h | h <;> simp_all

theorem sum_same {M : Type} [AddCommMonoid M] {n : ℕ} {f g : ℕ → M} (h : ∀ i < n, f i = g i) : ∑ i ∈ range n, f i = ∑ i ∈ range n, g i :=
  sum_congr rfl (by simpa)

section
variable {n i : ℕ} {f g : ℕ → ℝ}
theorem sum_mono (h : ∀ i < n, f i ≤ g i) : ∑ i ∈ range n, f i ≤ ∑ i ∈ range n, g i := sum_le_sum (by simpa)
theorem sum_ge_zero (h : ∀ i < n, 0 ≤ f i) : 0 ≤ ∑ i ∈ range n, f i := sum_nonneg (by simpa)
theorem le_sum (hi : i < n) (h : ∀ i < n, 0 ≤ f i) : f i ≤ ∑ i ∈ range n, f i := single_le_sum (by simpa) (by simpa)
end

variable (a b c x n : ℕ)

@[simp] theorem larger_eq : larger a b = max a b := larger.eq a b
@[simp] theorem smaller_eq : smaller a b = min a b := smaller.eq a b

@[simp] theorem apart_eq : (apart a b : ℝ) = |(a - b : ℝ)| := by
  rw [apart.eq, Nat.cast_sub] <;> simp [max_sub_min_eq_abs']

theorem div_bounds (h : 0 < b := by norm_num) : b * (a / b : ℕ) ≤ (a : ℝ) ∧ (a + 1 : ℝ) ≤ b * ((a / b : ℕ) + 1) :=
  mod_cast ⟨Nat.mul_div_le a b, Nat.lt_mul_div_succ a h⟩

theorem mod_cast_eq : ((a % b : ℕ) : ℝ) = a - b * (a / b : ℕ) := eq_sub_of_add_eq (mod_cast Nat.mod_add_div a b)

theorem times_bounds : times c x ≤ (c * x / 2 ^ 32 : ℝ) ∧ (c * x / 2 ^ 32 : ℝ) ≤ times c x + 1 := by
  have := div_bounds (c * (x % 4294967296)) 4294967296
  --> this : ↑4294967296 * ↑(c * (x % 4294967296) / 4294967296) ≤ ↑(c * (x % 4294967296)) ∧ ↑(c * (x % 4294967296)) + 1 ≤ ↑4294967296 * (↑(c * (x % 4294967296) / 4294967296) + 1)
  push_cast [times.eq, mod_cast_eq] at *
  --> this : 4294967296 * … ≤ ↑c * (↑x - 4294967296 * ↑(x / 4294967296)) ∧ ↑c * (↑x - 4294967296 * ↑(x / 4294967296)) + 1 ≤ 4294967296 * …
  --> ⊢ ↑c * ↑(x / 4294967296) + ↑(c * (x % 4294967296) / 4294967296) ≤ ↑c * ↑x / 2 ^ 32 ∧ ↑c * ↑x / 2 ^ 32 ≤ ↑c * ↑(x / 4294967296) + ↑(c * (x % 4294967296) / 4294967296) + 1
  constructor <;> linarith

theorem low_product : ((c % 4294967296 : ℕ) * (x % 4294967296 : ℕ) : ℝ) ∈ Set.Icc 0 (4294967296 * 4294967296) :=
  ⟨by positivity, by gcongr <;> norm_cast <;> omega⟩

theorem mulhi_bounds : mulhi c x ≤ (c * x / 2 ^ 64 : ℝ) ∧ (c * x / 2 ^ 64 : ℝ) ≤ mulhi c x + 3 := by
  have := div_bounds (c / 4294967296 * (x % 4294967296)) 4294967296
  have := div_bounds (c % 4294967296 * (x / 4294967296)) 4294967296
  have ⟨_, _⟩ := low_product c x
  push_cast [mulhi.eq, mod_cast_eq] at *
  constructor <;> linarith

theorem mulmid_bounds : mulmid c x ≤ (c * x / 2 ^ 64 : ℝ) ∧ (c * x / 2 ^ 64 : ℝ) ≤ mulmid c x + 2 := by
  have := div_bounds (c / 4294967296 * (x % 4294967296) + c % 4294967296 * (x / 4294967296)) 4294967296
  --> this : ↑4294967296 * ↑((c / 4294967296 * (x % 4294967296) + c % 4294967296 * (x / 4294967296)) / 4294967296) ≤ ↑(c / 4294967296 * (x % 4294967296) + c % 4294967296 * (x / 4294967296)) ∧ ↑(c / 4294967296 * (x % 4294967296) + c % 4294967296 * (x / 4294967296)) + 1 ≤ ↑4294967296 * (↑((c / 4294967296 * (x % 4294967296) + c % 4294967296 * (x / 4294967296)) / 4294967296) + 1)
  have ⟨_, _⟩ := low_product c x
  --> left✝ : 0 ≤ ↑(c % 4294967296) * ↑(x % 4294967296)
  --> right✝ : ↑(c % 4294967296) * ↑(x % 4294967296) ≤ 4294967296 * 4294967296
  push_cast [mulmid.eq, mod_cast_eq] at *
  --> this : 4294967296 * … ≤ ↑(c / 4294967296) * (↑x - 4294967296 * ↑(x / 4294967296)) + (↑c - 4294967296 * ↑(c / 4294967296)) * ↑(x / 4294967296) ∧ ↑(c / 4294967296) * (↑x - 4294967296 * ↑(x / 4294967296)) + (↑c - 4294967296 * ↑(c / 4294967296)) * ↑(x / 4294967296) + 1 ≤ 4294967296 * …
  --> left✝ : 0 ≤ (↑c - 4294967296 * ↑(c / 4294967296)) * (↑x - 4294967296 * ↑(x / 4294967296))
  --> right✝ : (↑c - 4294967296 * ↑(c / 4294967296)) * (↑x - 4294967296 * ↑(x / 4294967296)) ≤ 4294967296 * 4294967296
  --> ⊢ ↑(c / 4294967296) * ↑(x / 4294967296) + ↑((c / 4294967296 * (x % 4294967296) + c % 4294967296 * (x / 4294967296)) / 4294967296) ≤ ↑c * ↑x / 2 ^ 64 ∧ ↑c * ↑x / 2 ^ 64 ≤ ↑(c / 4294967296) * ↑(x / 4294967296) + ↑((c / 4294967296 * (x % 4294967296) + c % 4294967296 * (x / 4294967296)) / 4294967296) + 2
  constructor <;> linarith

theorem le_pair : a ≤ left (pair a b) ∧ b ≤ pair a b / 4294967296 := by
  rewrite [left.eq, spill.eq, pair.eq]
  --> ⊢ a ≤ (if a < 4294967296 then a + b * 4294967296 else (a + b) * 4294967296 * 4294967296) % 4294967296 + (if a < 4294967296 then a + b * 4294967296 else (a + b) * 4294967296 * 4294967296) / 4294967296 / 4294967296 ∧ b ≤ (if a < 4294967296 then a + b * 4294967296 else (a + b) * 4294967296 * 4294967296) / 4294967296
  split <;> omega

theorem le_triple : a ≤ third (triple a b c) 1 ∧ b ≤ third (triple a b c) 2097152 ∧ c ≤ triple a b c / 4398046511104 := by
  rewrite [third.eq, third.eq, spill.eq, triple.eq, Nat.div_one]
  split
  --> h✝ : max a b < 2097152
  --> ⊢ a ≤ (a + b * 2097152 + c * 4398046511104) % 2097152 + (a + b * 2097152 + c * 4398046511104) / 4294967296 / 4294967296 ∧ b ≤ (a + b * 2097152 + c * 4398046511104) / 2097152 % 2097152 + (a + b * 2097152 + c * 4398046511104) / 4294967296 / 4294967296 ∧ c ≤ (a + b * 2097152 + c * 4398046511104) / 4398046511104
  · rewrite [show _ / 2097152 = b + c * 2097152 by omega]
    --> ⊢ … ∧ b ≤ (b + c * 2097152) % 2097152 + … ∧ …
    exact ⟨le_add_right (by omega), le_add_right (by omega), by omega⟩
  --> h✝ : ¬max a b < 2097152
  --> ⊢ a ≤ (a + b + c) * 4294967296 * 4294967296 % 2097152 + (a + b + c) * 4294967296 * 4294967296 / 4294967296 / 4294967296 ∧ b ≤ (a + b + c) * 4294967296 * 4294967296 / 2097152 % 2097152 + (a + b + c) * 4294967296 * 4294967296 / 4294967296 / 4294967296 ∧ c ≤ (a + b + c) * 4294967296 * 4294967296 / 4398046511104
  · exact ⟨le_add_left (by omega), le_add_left (by omega), by omega⟩

theorem ex_eq : ex a = exp (a * (log 2 / 8192)) := by
  rw [ex.eq, fraction.eq, octave.eq, ← exp_log (pow_pos two_pos _), ← exp_add, log_pow, mod_cast_eq]
  --> ⊢ rexp ((↑a - ↑8192 * ↑(a / 8192)) * (log 2 / 8192) + ↑(a / 8192) * log 2) = rexp (↑a * (log 2 / 8192))
  exact congr(exp $(by ring))

theorem ex_pos : 0 < ex a := ex_eq a ▸ exp_pos _

open Lean Meta in
def byLemma (h : Name) : Mathlib.Meta.Positivity.PositivityExt where
  eval _ p e := match p with
    | none => pure .none
    | some _ => do
      let (xs, _, t) ← forallMetaTelescope (← inferType (mkConst h))
      guard (← withReducible <| isDefEq t.appArg! e)
      for x in xs do unless ← x.mvarId!.isAssigned do withReducible x.mvarId!.assumption
      let q ← instantiateMVars (mkAppN (mkConst h) xs)
      return if t.isAppOf ``LE.le then .nonnegative q else .positive q

/-- Teaches `positivity` a theorem about the terms of some form. -/
macro "positive " f:term ", " h:ident : command => `(@[positivity $f] def $(Lean.mkIdent (h.getId.components.getLast!.appendAfter "_ext")) := byLemma ``$h)

positive ex _, ex_pos

theorem ex_add : ex (a + b) = ex a * ex b := by simp [ex_eq, add_mul, exp_add]
theorem ex_mul : ex (a * b) = ex a ^ b := by simp [ex_eq, ← exp_nat_mul]; /-> ⊢ ↑a * ↑b * (log 2 / 8192) = ↑b * (↑a * (log 2 / 8192)) -/ ring
@[gcongr] theorem ex_mono {a b : ℕ} (h : a ≤ b) : ex a ≤ ex b := by grw [ex_eq, ex_eq, h]
@[simp] theorem ex_zero : ex 0 = 1 := by simp [ex_eq]
theorem one_le_ex : 1 ≤ ex a := ex_zero ▸ ex_mono a.zero_le
theorem ex_sub : ex a / ex b ≤ ex (a - b) := (div_le_iff₀ (ex_pos b)).2 (ex_add .. ▸ ex_mono le_tsub_add)

theorem ex_lit (h : a % 8192 = 0) : ex a = 2 ^ (a / 8192) := by simp [ex.eq, h, fraction.eq, octave.eq]

theorem amount_eq : amount a = ex a / 2 ^ 128 := by simp only [amount.eq, tiny.eq, ex.eq, octave.eq, mul_div_assoc]
theorem amount_pos : 0 < amount a := by rw [amount_eq]; /-> ⊢ 0 < ex a / 2 ^ 128 -/ positivity
positive amount _, amount_pos
@[gcongr] theorem amount_mono {a b : ℕ} (h : a ≤ b) : amount a ≤ amount b := by grw [amount_eq, amount_eq, h]

@[simp] theorem pb_eq (b : Bool) : pb b = RD.pb b := by cases b <;> norm_num [pb.eq]
theorem likely_pos : 0 < likely n := by simp [likely.eq, pb.eq]; /-> ⊢ 0 < 0.96 ^ (n % 1024) * 4e-2 ^ (n / 1024) -/ positivity
positive likely _, likely_pos
positive RD.pb _, RD.pb_pos

theorem likely_step (b : Bool) {n : ℕ} (h : n % 1024 < 1023) : likely (n + 1 + 1023 * b) = RD.pb b * likely n := by
  have : (n + 1 + 1023 * b) % 1024 = n % 1024 + (1 - b) ∧ (n + 1 + 1023 * b) / 1024 = n / 1024 + b := by have := bit_lt b; /-> this : b.toNat < 2 -/ omega
  simp only [likely.eq, this]
  --> ⊢ pb 0 ^ (n % 1024 + (1 - b.toNat)) * pb 1 ^ (n / 1024 + b.toNat) = RD.pb b * (pb 0 ^ (n % 1024) * pb 1 ^ (n / 1024))
  cases b <;> norm_num [pb.eq] <;> ring

theorem sites_step (b : Bool) {n : ℕ} (h : n % 1024 < 1023) : sites (n + 1 + 1023 * b) = sites n + 1 := by
  have := bit_lt b
  --> this : b.toNat < 2
  simp only [sites.eq]
  --> ⊢ (n + 1 + 1023 * b.toNat) % 1024 + (n + 1 + 1023 * b.toNat) / 1024 = n % 1024 + n / 1024 + 1
  omega

variable [Fact Facts]

theorem lt_lg : n + 1 ≤ ex (lg n) := by
  have e := lg.eq n
  extract_lets k x at e
  --> k x : ℕ
  --> e : lg n = if x < 1024 then rom (130048 + x) % 4294967296 + 8192 * (63 - k) - 73728 else 8192 * n
  have hk : k < 64 := Nat.mod_lt _ (by simp)
  have hx : x = (n + 1) * rom (127424 + k) / 18014398509481984 := rfl
  clear_value x k
  have t := (fact.logs.1 k (by omega)).2
  --> t : rom (127424 + k % 64) = 2 ^ (k % 64)
  rewrite [Nat.mod_eq_of_lt hk] at t
  --> t : rom (127424 + k) = 2 ^ k
  rewrite [e]
  --> ⊢ ↑n + 1 ≤ ex (if x < 1024 then rom (130048 + x) % 4294967296 + 8192 * (63 - k) - 73728 else 8192 * n)
  split_ifs with h
  --> h : x < 1024  ⊢ ↑n + 1 ≤ ex (rom (130048 + x) % 4294967296 + 8192 * (63 - k) - 73728)
  · grw [← ex_sub, ex_add, ← (fact.logs.1 x h).1, ex_mul, hx, t]
    --> ⊢ ↑n + 1 ≤ ↑((n + 1) * 2 ^ k / 18014398509481984 + 1) * ex 8192 ^ (63 - k) / ex 73728
    have := (div_bounds ((n + 1) * 2 ^ k) 18014398509481984).2
    --> this : ↑((n + 1) * 2 ^ k) + 1 ≤ ↑18014398509481984 * (↑((n + 1) * 2 ^ k / 18014398509481984) + 1)
    norm_num [ex_lit, pow_sub₀ _ _ (Nat.le_of_lt_succ hk)] at this ⊢
    --> this : (↑n + 1) * 2 ^ k + 1 ≤ 18014398509481984 * (↑((n + 1) * 2 ^ k / 18014398509481984) + 1)
    --> ⊢ ↑n + 1 ≤ (↑((n + 1) * 2 ^ k / 18014398509481984) + 1) * (9223372036854775808 * (2 ^ k)⁻¹) / 512
    field_simp
    --> ⊢ (↑n + 1) * 2 ^ k * 512 ≤ (↑((n + 1) * 2 ^ k / 18014398509481984) + 1) * 9223372036854775808
    linarith
  --> h : ¬x < 1024  ⊢ ↑n + 1 ≤ ex (8192 * n)
  · norm_num [ex_lit]
    --> ⊢ ↑n + 1 ≤ 2 ^ n
    exact mod_cast n.lt_two_pow_self

theorem le_lg : n ≤ ex (lg n) := by linarith [lt_lg n]

theorem le_plus : ex a + ex b ≤ ex (plus a b) := by
  simp only [plus.eq, apart.eq, larger_eq, smaller_eq]
  --> ⊢ ex a + ex b ≤ ex (max a b + rom (128000 + min ((max a b - min a b) / 64) 2047) % 65536)
  rw [← fn_min_add_fn_max]
  --> ⊢ ex (min a b) + ex (max a b) ≤ ex (max a b + rom (128000 + min ((max a b - min a b) / 64) 2047) % 65536)
  obtain ⟨d, h⟩ := Nat.exists_eq_add_of_le (min_le_max (a := a) (b := b))
  --> d : ℕ;  h : max a b = min a b + d
  grw [ex_add, ← fact.logs.2 _ (by omega), show 64 * min _ 2047 ≤ d by omega, h, ex_add]
  --> ⊢ ex (min a b) + ex (min a b) * ex d ≤ ex (min a b) * ex d * (1 + 1 / ex d)
  exact le_of_eq (by field)

theorem amount_plus : amount a + amount b ≤ amount (plus a b) := by simp only [amount_eq]; /-> ⊢ ex a / 2 ^ 128 + ex b / 2 ^ 128 ≤ ex (plus a b) / 2 ^ 128 -/ linarith [le_plus a b]

theorem tt_mem (t : Fin 3) : tt 2 ≤ tt t ∧ tt t ≤ tt 1 := by
  have ⟨_, a, b, _⟩ := fact.slopes
  --> left✝ : 0 < tt 2;  a : tt 2 < tt 0;  b : tt 0 < tt 1
  --> right✝ : tt 1 ≤ theta * tt 0 ∧ tt 0 ≤ theta * tt 2 ∧ theta ≤ 1 + ↑STEP / 16777216 ∧ STEP ≤ 128 ∧ K1 ≤ 400 ∧ tt 1 * ex LT ≤ 1 ∧ ↑TL ≤ tt 2 * 4294967296
  fin_cases t <;> simp [a.le, b.le, (a.trans b).le]

theorem tt_pos (t : Fin 3) : 0 < tt t := fact.slopes.1.trans_le (tt_mem t).1
positive tt _, tt_pos
theorem t0_pos : 0 < tt 0 := tt_pos 0
positive tt _, t0_pos
theorem t2_pos : 0 < tt 2 := tt_pos 2
positive tt _, t2_pos

theorem tt_le (t : Fin 3) : tt t ≤ (ex LT)⁻¹ := by
  have ⟨_, _, _, _, _, _, _, _, h, _⟩ := fact.slopes
  --> left✝⁷ : 0 < tt 2;  left✝⁶ : tt 2 < tt 0;  left✝⁵ : tt 0 < tt 1;  left✝⁴ : tt 1 ≤ theta * tt 0
  --> left✝³ : tt 0 ≤ theta * tt 2;  left✝² : theta ≤ 1 + ↑STEP / 16777216;  left✝¹ : STEP ≤ 128
  --> left✝ : K1 ≤ 400;  h : tt 1 * ex LT ≤ 1;  right✝ : ↑TL ≤ tt 2 * 4294967296
  grw [(tt_mem t).2, ← one_div, le_div_iff₀ (ex_pos _), h]

theorem tt_le_one (t : Fin 3) : tt t ≤ 1 := (tt_le t).trans (inv_le_one_of_one_le₀ (one_le_ex _))

theorem one_lt_theta : 1 < theta := by
  have ⟨a, b, c, d, _⟩ := fact.slopes
  --> a : 0 < tt 2;  b : tt 2 < tt 0;  c : tt 0 < tt 1;  d : tt 1 ≤ theta * tt 0
  --> right✝ : tt 0 ≤ theta * tt 2 ∧ theta ≤ 1 + ↑STEP / 16777216 ∧ STEP ≤ 128 ∧ K1 ≤ 400 ∧ tt 1 * ex LT ≤ 1 ∧ ↑TL ≤ tt 2 * 4294967296
  nlinarith only [a, b, c, d]

theorem theta_pos : 0 < theta := one_pos.trans one_lt_theta


positive theta, theta_pos

theorem tt_near (t : Fin 3) : tt t ≤ theta * tt 0 ∧ tt 0 ≤ theta * tt t := by
  have ⟨_, _, _, a, b, _⟩ := fact.slopes
  --> left✝² : 0 < tt 2;  left✝¹ : tt 2 < tt 0;  left✝ : tt 0 < tt 1;  a : tt 1 ≤ theta * tt 0
  --> b : tt 0 ≤ theta * tt 2
  --> right✝ : theta ≤ 1 + ↑STEP / 16777216 ∧ STEP ≤ 128 ∧ K1 ≤ 400 ∧ tt 1 * ex LT ≤ 1 ∧ ↑TL ≤ tt 2 * 4294967296
  constructor <;> nlinarith only [a, b, tt_mem t, one_lt_theta]

end Numerics

end

section -- U.Future


/-! A future `F o s k` is the value of a wall into atom `k` in `s` sites, where `o` says that the reproduction is now wrong. -/
noncomputable section
namespace Numerics
open Finset Real RD Filter

abbrev Val := Bool → ℕ → ℕ → ℝ

def wall (A : Val) (o : Bool) (a : ℕ) : ℝ := ∑ d ∈ range 41, ∑ k ∈ range NA, |fine a d k| * A (!o) (d + 1) k
def raw (F : Val) : Val := fun o s j => ∑ k ∈ range NA, |phi j k| * F o s k

def fill (A : Val) (o : Bool) : ℕ → ℕ → ℝ
  | 0, 0 => A o 1 0 + ∑ k ∈ range NA, |phi 1 k| * wall A o k
  | 0, a + 1 => wall A o (a + 1)
  | s + 1, k => A o (s + 1) k

def delay (t : ℝ) (b : Bool) (F : Val) : Val := fun o s k => t ^ (o ^^ b).toNat * F (o ^^ b) (s - 1) k
def tick (t : ℝ) (b : Bool) (F : Val) : Val := fill (delay t b F)
def step (t : Fin 3) : Bool → Val → Val := tick (tt t)
def last : Val := fill fun _ _ k => if k = 0 then 1 else 0
def walk (l : List (Fin 3 × Bool)) (F : Val) : Val := l.foldr (fun p => step p.1 p.2) F
def Valid (F : Val) : Prop := ∃ l, walk l last = F
def flat (t : ℝ) (w : W) : Val := w.foldr (tick t) last

/-- The future with slope 0 for `k` sites, and then slope `t`. -/
def fut (t : Fin 3) (k : ℕ) : W → Val
  | [] => last
  | b :: w => step (if k = 0 then t else 0) b (fut t (k - 1) w)

variable {A B F G : Val} {o o' b b' : Bool} {s k a d n : ℕ} {t t' : Fin 3} {c x : ℝ} {S : ℕ → ℕ → Prop} {w : W}

theorem fill_linear : IsLinearMap ℝ fill := by
  constructor <;> intro A B <;> ext o (_ | s) (_ | a) <;> simp [fill, wall, mul_add, sum_add_distrib, mul_sum, mul_left_comm]
  --> A B : Val;  o : Bool  ⊢ (long)
  ring

theorem step_add : step t b (F + G) = step t b F + step t b G := (congrArg fill (by ext; simp [delay, mul_add])).trans (fill_linear.1 ..)
theorem step_smul : step t b (c • F) = c • step t b F := (congrArg fill (by ext; simp [delay, mul_left_comm])).trans (fill_linear.2 ..)
theorem step_succ : step t b F o (s + 1) k = tt t ^ (o ^^ b).toNat * F (o ^^ b) s k := rfl
@[simp] theorem walk_nil : walk [] F = F := rfl
@[simp] theorem walk_cons (p l) : walk (p :: l) F = step p.1 p.2 (walk l F) := rfl
theorem walk_append (l m) : walk (l ++ m) F = walk l (walk m F) := List.foldr_append

theorem fill_nonneg (h : ∀ o s k, 0 ≤ A o s k) (o s k) : 0 ≤ fill A o s k := by
  rw [show A = fun o s k => |A o s k| by simp [abs_of_nonneg, h]]
  --> ⊢ 0 ≤ fill (fun o s k => |A o s k|) o s k
  unfold fill wall
  --> ⊢ 0 ≤ match s, k with | 0, 0 => (fun o s k => |A o s k|) o 1 0 + ∑ k ∈ range NA, |phi 1 k| * ∑ d ∈ range 41, ∑ k_1 ∈ range NA, |fine k d k_1| * (fun o s k => |A o s k|) (!o) (d + 1) k_1 | 0, a.succ => ∑ d ∈ range 41, ∑ k ∈ range NA, |fine (a + 1) d k| * (fun o s k => |A o s k|) (!o) (d + 1) k | s.succ, k => (fun o s k => |A o s k|) o (s + 1) k
  split <;> positivity

theorem fill_fill : fill (fill A) = fill A := by ext o (_ | s) (_ | a) <;> rfl

theorem fut_zero : fut 0 k w = fut 0 0 w := by induction w generalizing k <;> grind [fut]
theorem fut_flat : fut t 0 w = flat (tt t) w := by induction w <;> simp_all [fut, flat, step]

theorem Valid.next (h : Valid F) (t b) : Valid (step t b F) := h.elim fun l h => ⟨(t, b) :: l, by simp [h]⟩
theorem Valid.walk (h : Valid F) (l) : Valid (walk l F) := h.elim fun m h => ⟨l ++ m, by simp [h, walk_append]⟩
theorem valid_fut (t k) : ∀ w, Valid (fut t k w)
  | [] => ⟨[], rfl⟩
  | _ :: w => (valid_fut t _ w).next ..

theorem Valid.filled : Valid F → fill F = F := by rintro ⟨_ | _, rfl⟩ <;> exact fill_fill

/-- Slot 0 depends only on the entries in `S`. -/
structure Closed (S : ℕ → ℕ → Prop) : Prop where
  tail : S 1 0
  wall : ∀ a < NA, ∀ d < 41, ∀ k < NA, fine a d k ≠ 0 → S (d + 1) k
  down : ∀ s k, S (s + 1) k → S s k

theorem closed_top : Closed ⊤ := by constructor <;> simp

def Dom (S : ℕ → ℕ → Prop) (c : ℝ) (F G : Val) : Prop := ∀ o o' s, ∀ k < NA, S s k → F o s k ≤ c * G o' s k

/-- The weight of a reproduction. -/
def repro : W → ℕ → ℕ → ℝ
  | [] => last false
  | c :: u => fill (fun o s k => if o = c then repro u (s - 1) k else 0) false

theorem repro_nonneg (u s k) : 0 ≤ repro u s k := by
  induction u generalizing s k <;> simp only [repro, last] <;> refine fill_nonneg (fun _ _ _ => ?_) .. <;> split <;> simp [*]

theorem flat_eq (x : ℝ) (w : W) (o : Bool) (s k) : x ^ o.toNat * flat x w o s k = ∑ u ∈ words w.length, repro u s k * x ^ mis o w u := by
  induction w generalizing o s k with
  --> ⊢ x ^ o.toNat * flat x [] o s k = ∑ u ∈ words [].length, repro u s k * x ^ mis o [] u
  | nil => simp [mis, mul_comm, flat, repro]; /-> ⊢ last o s k = last false s k ∨ x = 0 ∧ o = true -/ exact .inl rfl
  | cons b w ih =>
    --> b : Bool;  w : List Bool
    --> ih : ∀ (o : Bool) (s k : ℕ), x ^ o.toNat * flat x w o s k = ∑ u ∈ words w.length, repro u s k * x ^ mis o w u
    --> ⊢ x ^ o.toNat * flat x (b :: w) o s k = ∑ u ∈ words (b :: w).length, repro u s k * x ^ mis o (b :: w) u
    have flip (A : Val) : fill A o s k = fill (fun p => A (o ^^ p)) false s k := by simp [fill, wall]
    have := congr($(map_sum (fill_linear.mk' _) (fun p => x ^ mis (o ^^ b ^^ p.1) w p.2 •
      fun o s k => if o = p.1 then repro p.2 (s - 1) k else 0) (univ ×ˢ words w.length)) false s k)
    --> this : (IsLinearMap.mk' fill fill_linear) (∑ x_1 ∈ univ ×ˢ words w.length, x ^ mis (o ^^ b ^^ x_1.1) w x_1.2 • fun o s k => if o = x_1.1 then repro x_1.2 (s - 1) k else 0) false s k = (∑ x_1 ∈ univ ×ˢ words w.length, (IsLinearMap.mk' fill fill_linear) (x ^ mis (o ^^ b ^^ x_1.1) w x_1.2 • fun o s k => if o = x_1.1 then repro x_1.2 (s - 1) k else 0)) false s k
    simp only [IsLinearMap.mk'_apply, fill_linear.2, sum_product, Finset.sum_apply, Pi.smul_apply, smul_eq_mul] at this
    --> this : fill (∑ x_1, ∑ x_2 ∈ words w.length, x ^ mis (o ^^ b ^^ x_1) w x_2 • fun o s k => if o = x_1 then repro x_2 (s - 1) k else 0) false s k = ∑ x_1, ∑ x_2 ∈ words w.length, x ^ mis (o ^^ b ^^ x_1) w x_2 * fill (fun o s k => if o = x_1 then repro x_2 (s - 1) k else 0) false s k
    simp only [List.length_cons, sum_words_succ, mis, pow_add, mul_comm (repro ..), mul_assoc, ← mul_sum]
    --> ⊢ x ^ o.toNat * flat x (b :: w) o s k = x ^ o.toNat * ∑ i, ∑ i_1 ∈ words w.length, x ^ mis (o ^^ b ^^ i) w i_1 * repro (i :: i_1) s k
    refine congrArg _ (((flip _).trans ?_).trans this)
    --> ⊢ fill (fun p => delay x b (List.foldr (tick x) last w) (o ^^ p)) false s k = fill (∑ x_1, ∑ x_2 ∈ words w.length, x ^ mis (o ^^ b ^^ x_1) w x_2 • fun o s k => if o = x_1 then repro x_2 (s - 1) k else 0) false s k
    congr with p s k
    --> flip : ∀ (A : Val), fill A o s✝ k✝ = fill (fun p => A (o ^^ p)) false s✝ k✝
    --> this : fill … false s✝ k✝ = ∑ x_1, ∑ x_2 ∈ words w.length, x ^ mis (o ^^ b ^^ x_1) w x_2 * fill … false s✝ k✝
    --> p : Bool  ⊢ delay x b (List.foldr (tick x) last w) (o ^^ p) s k = … p s k
    exact (ih ..).trans (by cases p <;> simp [mul_comm])

theorem partn_eq : partn (repro · 41 0) x w = flat x w false 41 0 + x * flat x w true 41 0 := by simp [partn, ← flat_eq, add_comm]

variable [Fact Facts]

theorem NC_le : NC ≤ NA := by simp [NA.eq]
theorem NA_pos : 0 < NA := by given [NC_le, fact.sizes] omega

theorem phi_nonneg (ha : a < NC) (hk : k < NA) : 0 ≤ phi a k := by given [phi.eq a k, NA.eq, fact.shares (k - NC)] grind
theorem phi_zero (hk : k < NA) : phi 0 k = if k = 0 then 1 else 0 := by
  push_cast [phi.eq]
  --> ⊢ (if k < NC then if 0 = k then 1 else 0 else shares 0 (k - NC)) = if k = 0 then 1 else 0
  given [NA.eq, fact.shares (k - NC), fact.sizes] grind
theorem phi_tail : phi a 0 = if a = 0 then 1 else 0 := by simp [phi.eq, fact.sizes.1.pos]

theorem sum_phi (ha : a < NC) (f : ℕ → ℝ) : ∑ k ∈ range NA, |phi a k| * f k = ∑ k ∈ range NA, phi a k * f k :=
  sum_same fun k hk => by rw [abs_of_nonneg (phi_nonneg ha hk)]

@[simp] theorem raw_zero : raw F o s 0 = F o s 0 := by
  rw [raw, sum_eq_single 0] <;> simp +contextual [phi_zero, NA_pos]

theorem fill_tail : fill A o 0 0 = A o 1 0 + raw (fill A) o 0 1 :=
  congrArg _ (sum_same fun k _ => by cases k <;> simp [phi_tail, fill])

theorem wall_eq (ha : a < NA) :
    wall A o a = ∑ i ∈ range (terms0 a), fine a (terms a i / NA) (terms a i % NA) * A (!o) (terms a i / NA + 1) (terms a i % NA) := by
  rw [sum_listed (fun i => fine a (i / NA) (i % NA) * A (!o) (i / NA + 1) (i % NA)) (fact.terms a ha) (by grind)]
  --> ⊢ wall A o a = ∑ i ∈ range (41 * NA), fine a (i / NA) (i % NA) * A (!o) (i / NA + 1) (i % NA)
  simp only [wall, sum_range, ← finProdFinEquiv.sum_comp, Fintype.sum_prod_type]
  --> ⊢ ∑ i, ∑ i_1, |fine a ↑i ↑i_1| * A (!o) (↑i + 1) ↑i_1 = ∑ x, ∑ y, fine a (↑(finProdFinEquiv (x, y)) / NA) (↑(finProdFinEquiv (x, y)) % NA) * A (!o) (↑(finProdFinEquiv (x, y)) / NA + 1) (↑(finProdFinEquiv (x, y)) % NA)
  simp [Nat.add_mul_div_left _ _ NA_pos, Nat.div_eq_of_lt, Nat.mod_eq_of_lt, abs_of_nonneg, fact.fine a ha]

theorem step_nonneg (h : ∀ o s k, 0 ≤ F o s k) : ∀ o s k, 0 ≤ step t b F o s k :=
  fill_nonneg (A := delay _ _ _) fun _ _ _ => mul_nonneg (by positivity) (h ..)

theorem pow_mem (t : Fin 3) (o : Bool) : tt 2 ≤ tt t ^ o.toNat ∧ tt t ^ o.toNat ≤ 1 := by
  cases o <;> simp [tt_mem, tt_le_one]
  --> ⊢ tt 2 ≤ 1
  exact tt_le_one 2

theorem fill_le (hS : Closed S) (ha : a < NA) (h : ∀ p, ∀ d < 41, ∀ k < NA, S (d + 1) k → A (o ^^ p) (d + 1) k ≤ B (o' ^^ p) (d + 1) k) :
    fill A o 0 a ≤ fill B o' 0 a := by
  have w (a) (ha : a < NA) : wall A o a ≤ wall B o' a := sum_mono fun d hd => sum_mono fun k hk => by
    --> ha✝ : a✝ < NA;  d : ℕ;  hd : d < 41;  k : ℕ;  hk : k < NA
    --> ⊢ |fine a d k| * A (!o) (d + 1) k ≤ |fine a d k| * B (!o') (d + 1) k
    by_cases e : fine a d k = 0
    --> e : fine a d k = 0
    · simp [e]
    --> e : ¬fine a d k = 0
    · simpa [e] using h true d hd k hk (hS.2 a ha d hd k hk e)
  cases a
  --> ha : 0 < NA  ⊢ fill A o 0 0 ≤ fill B o' 0 0
  · exact add_le_add (by simpa using h false 0 (by simp) 0 NA_pos hS.1) (sum_mono fun k hk => by grw [w k hk])
  --> ha : n✝ + 1 < NA  ⊢ fill A o 0 (n✝ + 1) ≤ fill B o' 0 (n✝ + 1)
  · exact w _ ha

theorem fill_all (hS : Closed S) (hk : k < NA) (h0 : s ≠ 0 → x * A o s k ≤ c * B o' s k)
    (h : ∀ p d, ∀ k < NA, S (d + 1) k → x * A (o ^^ p) (d + 1) k ≤ c * B (o' ^^ p) (d + 1) k) : x * fill A o s k ≤ c * fill B o' s k := by
  cases s
  --> h0 : 0 ≠ 0 → x * A o 0 k ≤ c * B o' 0 k  ⊢ x * fill A o 0 k ≤ c * fill B o' 0 k
  · simpa [fill_linear.2] using fill_le (A := x • A) (B := c • B) hS hk fun p d _ => h p d
  --> h0 : n✝ + 1 ≠ 0 → x * A o (n✝ + 1) k ≤ c * B o' (n✝ + 1) k
  --> ⊢ x * fill A o (n✝ + 1) k ≤ c * fill B o' (n✝ + 1) k
  · exact h0 (by simp)

theorem Dom.next (hS : Closed S) (h0 : ∀ o s k, 0 ≤ F o s k) (h : Dom S c F G) :
    Dom (fun s k => s = 0 ∨ S (s - 1) k) (c / tt 2) (step t b F) (step t' b' G) := by
  have g (o o' s k) (hk : k < NA) (hs : S s k) : step t b F o (s + 1) k ≤ c / tt 2 * step t' b' G o' (s + 1) k := by
    have := h0 (o ^^ b) s k
    --> this : 0 ≤ F (o ^^ b) s k
    grw [step_succ, step_succ, mul_left_comm, div_mul_eq_mul_div, ← h (o ^^ b) _ s k hk hs, ← (pow_mem t' _).1, (pow_mem t _).2]
    --> ⊢ 1 * F (o ^^ b) s k ≤ tt 2 * (F (o ^^ b) s k / tt 2)
    exact le_of_eq (by field)
  rintro o o' (_ | s) k hk hs
  --> o o' : Bool;  k : ℕ;  hk : k < NA;  hs : 0 = 0 ∨ S (0 - 1) k
  --> ⊢ step t b F o 0 k ≤ c / tt 2 * step t' b' G o' 0 k
  · refine (fill_le (A := delay _ _ _) hS hk fun p d _ k hk hs => ?_).trans_eq congr($(fill_linear.2 _ (delay _ _ _)) o' 0 k)
    --> hk✝ : k✝ < NA;  hs✝ : 0 = 0 ∨ S (0 - 1) k✝;  p : Bool;  d : ℕ;  x✝ : d < 41;  hs : S (d + 1) k
    --> ⊢ delay (tt ↑t) b F (o ^^ p) (d + 1) k ≤ ((c / tt 2) • delay (tt ↑t') b' G) (o' ^^ p) (d + 1) k
    exact g _ _ _ _ hk (hS.down _ _ hs)
  --> o o' : Bool;  s k : ℕ;  hk : k < NA;  hs : s + 1 = 0 ∨ S (s + 1 - 1) k
  --> ⊢ step t b F o (s + 1) k ≤ c / tt 2 * step t' b' G o' (s + 1) k
  · exact g _ _ _ _ hk (by simpa using hs)

namespace Valid
variable (h : Valid F)
include h

theorem nonneg : ∀ o s k, 0 ≤ F o s k := by
  obtain ⟨l, rfl⟩ := h
  --> l : List (Fin 3 × Bool)  ⊢ ∀ (o : Bool) (s k : ℕ), 0 ≤ Numerics.walk l last o s k
  induction l
  --> ⊢ ∀ (o : Bool) (s k : ℕ), 0 ≤ Numerics.walk [] last o s k
  exacts [by rw [walk_nil, last]; apply fill_nonneg; grind, step_nonneg ‹_›]

theorem raw_nonneg (o s k) : 0 ≤ raw F o s k := sum_ge_zero fun _ _ => mul_nonneg (abs_nonneg _) (h.nonneg ..)

theorem tail (o s) : F o s 0 = F o (s + 1) 0 + raw F o s 1 := by
  obtain ⟨l, rfl⟩ := h
  --> l : List (Fin 3 × Bool)
  --> ⊢ Numerics.walk l last o s 0 = Numerics.walk l last o (s + 1) 0 + raw (Numerics.walk l last) o s 1
  induction l generalizing o s with
  --> ⊢ Numerics.walk [] last o s 0 = Numerics.walk [] last o (s + 1) 0 + raw (Numerics.walk [] last) o s 1
  | nil => cases s; exact fill_tail (A := last); /-> ⊢ Numerics.walk [] last o (n✝ + 1) 0 = Numerics.walk [] last o (n✝ + 1 + 1) 0 + raw (Numerics.walk [] last) o (n✝ + 1) 1 -/ simp [raw, last, fill, phi_tail]
  | cons p l ih =>
    --> p : Fin 3 × Bool
    --> ih : ∀ (o : Bool) (s : ℕ), Numerics.walk l last o s 0 = Numerics.walk l last o (s + 1) 0 + raw (Numerics.walk l last) o s 1
    --> ⊢ Numerics.walk (p :: l) last o s 0 = Numerics.walk (p :: l) last o (s + 1) 0 + raw (Numerics.walk (p :: l) last) o s 1
    rcases s with _ | s
    --> ⊢ Numerics.walk (p :: l) last o 0 0 = Numerics.walk (p :: l) last o (0 + 1) 0 + raw (Numerics.walk (p :: l) last) o 0 1
    · exact fill_tail (A := delay _ _ _)
    --> ⊢ … = Numerics.walk (p :: l) last o (s + 1 + 1) 0 + raw (Numerics.walk (p :: l) last) o (s + 1) 1
    · simp [step_succ, ih _ s, raw, mul_add, mul_sum, mul_left_comm]

theorem anti (o) : Antitone (F o · 0) := antitone_nat_of_succ_le fun s => by linarith [h.tail o s, h.raw_nonneg o s 1]

theorem telescope (o s n) : F o s 0 = F o (s + n) 0 + ∑ d ∈ range n, raw F o (s + d) 1 := by
  induction n with
  --> ⊢ F o s 0 = F o (s + 0) 0 + ∑ d ∈ range 0, raw F o (s + d) 1
  | zero => simp
  --> ih : F o s 0 = F o (s + n) 0 + ∑ d ∈ range n, raw F o (s + d) 1
  --> ⊢ F o s 0 = F o (s + (n + 1)) 0 + ∑ d ∈ range (n + 1), raw F o (s + d) 1
  | succ n ih => rw [ih, h.tail, sum_range_succ]; /-> ⊢ F o (s + n + 1) 0 + raw F o (s + n) 1 + ∑ d ∈ range n, raw F o (s + d) 1 = F o (s + (n + 1)) 0 + (∑ x ∈ range n, raw F o (s + x) 1 + raw F o (s + n) 1) -/ ring_nf

theorem le_tail (g : ∀ o, c ≤ F o s 0) (l) (hn : n ≤ s + List.length l) : tt 2 ^ l.length * c ≤ Numerics.walk l F o n 0 := by
  refine le_trans ?_ ((h.walk l).anti o hn)
  --> ⊢ tt 2 ^ l.length * c ≤ (fun x => Numerics.walk l F o x 0) (s + l.length)
  clear hn
  induction l generalizing o with
  --> ⊢ tt 2 ^ [].length * c ≤ (fun x => Numerics.walk [] F o x 0) (s + [].length)
  | nil => simpa using g o
  | cons p l ih =>
    --> p : Fin 3 × Bool
    --> ih : ∀ {o : Bool}, tt 2 ^ l.length * c ≤ (fun x => Numerics.walk l F o x 0) (s + l.length)
    --> ⊢ tt 2 ^ (p :: l).length * c ≤ (fun x => Numerics.walk (p :: l) F o x 0) (s + (p :: l).length)
    grw [List.length_cons, pow_succ', mul_assoc, @ih (o ^^ p.2)]
    --> ⊢ tt 2 * (fun x => Numerics.walk l F (o ^^ p.2) x 0) (s + l.length) ≤ … (s + (l.length + 1))
    exact mul_le_mul_of_nonneg_right (pow_mem ..).1 ((h.walk l).nonneg ..)

theorem pos (o s) : 0 < F o s 0 := by
  obtain ⟨l, rfl⟩ := h
  --> l : List (Fin 3 × Bool)  ⊢ 0 < Numerics.walk l last o s 0
  exact lt_of_lt_of_le (by positivity) (le_tail (s := s + 1) (c := 1) ⟨[], rfl⟩ (fun _ => le_rfl) l (by omega))

theorem le_wall (o a) (hd : d < 41) (hk : k < NA) : |fine a d k| * F o (d + 1) k ≤ F (!o) 0 a := by
  cases a
  --> ⊢ |fine 0 d k| * F o (d + 1) k ≤ F (!o) 0 0
  · simp [fine.eq, h.nonneg]
  --> ⊢ |fine (n✝ + 1) d k| * F o (d + 1) k ≤ F (!o) 0 (n✝ + 1)
  have p (a d k) := mul_nonneg (abs_nonneg (fine a d k)) (h.nonneg o (d + 1) k)
  --> p : ∀ (a d k : ℕ), 0 ≤ |fine a d k| * F o (d + 1) k
  conv_rhs => rw [← h.filled, fill, wall, Bool.not_not]
  --> ⊢ |fine (n✝ + 1) d k| * F o (d + 1) k ≤ ∑ d ∈ range 41, ∑ k ∈ range NA, |fine (n✝ + 1) d k| * F o (d + 1) k
  grw [← le_sum hd fun _ _ => sum_ge_zero fun _ _ => by apply p, ← le_sum hk fun _ _ => by apply p]

theorem le_hub (o s) (hk : k < NA) : |phi 1 k| * F o s k ≤ F o s 0 :=
  (le_sum hk fun k _ => mul_nonneg (abs_nonneg (phi 1 k)) (h.nonneg o s k)).trans (h.tail o s ▸ le_add_of_nonneg_left (h.nonneg ..))

end Valid

def Seen (s k : ℕ) : Prop := ∀ᶠ n in atTop, ∃ e > 0, ∀ F, Valid F → ∀ l o o', l.length = n → e * F o s k ≤ walk l F o' 41 0

theorem Seen.down (h : Seen (s + 1) k) : Seen s k := by
  rw [Seen, ← map_add_atTop_eq_nat 1]
  --> ⊢ ∀ᶠ (n : ℕ) in Filter.map (fun a => a + 1) atTop, ∃ e > 0, ∀ (F : Val), Valid F → ∀ (l : List (Fin 3 × Bool)) (o o' : Bool), l.length = n → e * F o s k ≤ walk l F o' 41 0
  refine h.mono fun n ⟨e, he, h⟩ => ⟨e * tt 2, by positivity, fun F hF l o o' hl => ?_⟩
  --> n : ℕ
  --> x✝ : ∃ e > 0, ∀ (F : Val), Valid F → ∀ (l : List (Fin 3 × Bool)) (o o' : Bool), l.length = n → e * F o (s + 1) k ≤ walk l F o' 41 0
  --> e : ℝ;  he : e > 0
  --> h : ∀ (F : Val), Valid F → ∀ (l : List (Fin 3 × Bool)) (o o' : Bool), l.length = n → e * F o (s + 1) k ≤ walk l F o' 41 0
  --> F : Val;  hF : Valid F;  l : List (Fin 3 × Bool);  o o' : Bool;  hl : l.length = (fun a => a + 1) n
  --> ⊢ e * tt 2 * F o s k ≤ walk l F o' 41 0
  obtain rfl | ⟨l, p, rfl⟩ := l.eq_nil_or_concat' <;> simp [walk_append] at hl ⊢
  --> p : Fin 3 × Bool;  hl : l.length = n  ⊢ e * tt 2 * F o s k ≤ walk l (step p.1 p.2 F) o' 41 0
  have := hF.nonneg o s k
  --> this : 0 ≤ F o s k
  grw [← h _ (hF.next ..) l (o ^^ p.2) o' hl, (pow_mem p.1 o).1]
  --> ⊢ e * tt ↑p.1 ^ o.toNat * F o s k ≤ e * step p.1 p.2 F (o ^^ p.2) (s + 1) k
  simp [step_succ, mul_assoc]

theorem Seen.link (h : Seen n a) (hc : c ≠ 0) (g : ∀ F, Valid F → ∀ o, ∃ o', |c| * F o s k ≤ F o' n a) : Seen s k :=
  h.mono fun n ⟨e, he, h⟩ => ⟨e * |c|, by positivity, fun F hF l o o' hl => (g F hF o).elim fun p g => by grw [mul_assoc, g, h F hF l p o' hl]⟩

theorem seen_tail (hs : s ≤ 41) : Seen s 0 := by
  refine Nat.decreasingInduction (motive := fun s _ => Seen s 0) (fun _ _ => .down) ?_ hs
  --> ⊢ Seen 41 0
  have ⟨_, a, h⟩ := fact.parents
  --> left✝ : 0 < depth 0;  a : 0 < phi 1 (parent 0)
  --> h : ∀ k < NA, depth k < 42 ∧ (0 < phi 1 k ∨ parent k < NA ∧ (k = 0 ∨ rank (parent k) < rank k) ∧ when k < 41 ∧ 0 < fine (parent k) (when k) k)
  have ⟨b, _, c, d⟩ := (h 0 NA_pos).2.resolve_left (by simp [phi_tail])
  --> b : parent 0 < NA;  left✝ : 0 = 0 ∨ rank (parent 0) < rank 0;  c : when 0 < 41
  --> d : 0 < fine (parent 0) (when 0) 0
  refine (eventually_ge_atTop 41).mono fun n hn =>
    ⟨tt 2 ^ n * min 1 (|phi 1 (parent 0)| * |fine (parent 0) (when 0) 0|), by positivity, fun F hF l o o' hl => ?_⟩
  --> n : ℕ;  hn : 41 ≤ n;  F : Val;  hF : Valid F;  l : List (Fin 3 × Bool);  o o' : Bool
  --> hl : l.length = n
  --> ⊢ tt 2 ^ n * min 1 (|phi 1 (parent 0)| * |fine (parent 0) (when 0) 0|) * F o 41 0 ≤ walk l F o' 41 0
  rw [mul_assoc, ← hl]
  --> ⊢ tt 2 ^ l.length * (min 1 (|phi 1 (parent 0)| * |fine (parent 0) (when 0) 0|) * F o 41 0) ≤ walk l F o' 41 0
  refine hF.le_tail (s := 0) (fun p => ?_) l (by omega)
  --> p : Bool  ⊢ min 1 (|phi 1 (parent 0)| * |fine (parent 0) (when 0) 0|) * F o 41 0 ≤ F p 0 0
  have := hF.pos o 41
  --> this : 0 < F o 41 0
  obtain rfl | rfl := p.eq_or_eq_not o
  --> this : 0 < F p 41 0  ⊢ min 1 (|phi 1 (parent 0)| * |fine (parent 0) (when 0) 0|) * F p 41 0 ≤ F p 0 0
  · grw [min_le_left, one_mul]
    --> ⊢ F p 41 0 ≤ F p 0 0
    exact hF.anti _ (by simp)
  --> ⊢ min 1 (|phi 1 (parent 0)| * |fine (parent 0) (when 0) 0|) * F o 41 0 ≤ F (!o) 0 0
  · grw [min_le_right, ← hF.le_hub _ 0 b, ← hF.le_wall _ _ c NA_pos, mul_assoc]
    --> ⊢ |phi 1 (parent 0)| * (|fine (parent 0) (when 0) 0| * F o 41 0) ≤ |phi 1 (parent 0)| * (|fine (parent 0) (when 0) 0| * F o (when 0 + 1) 0)
    gcongr _ * (_ * ?_)
    --> ⊢ F o 41 0 ≤ F o (when 0 + 1) 0
    exact hF.anti _ c

theorem seen_wall (hk : k < NA) : Seen 0 k := by
  induction k using (measure rank).wf.induction with | _ k ih
  --> ih : ∀ (y : ℕ), WellFoundedRelation.rel y k → y < NA → Seen 0 y
  have z := seen_tail (Nat.zero_le _)
  --> z : Seen 0 0
  obtain h | ⟨a, rfl | b, c, d⟩ := (fact.parents.2.2 k hk).2
  --> h : 0 < phi 1 k
  exacts [z.link h.ne' fun F hF o => ⟨o, hF.le_hub _ _ hk⟩, z, (ih _ b a).link d.ne' (fun F hF o => ⟨_, hF.le_wall o _ c hk⟩)
    |> (Nat.decreasingInduction (motive := fun s _ => Seen s k) (fun _ _ => .down) · (Nat.zero_le _))]

theorem large (c : ℝ) (h : 0 < x) : ∀ᶠ K in atTop, c ≤ K * x := (tendsto_id.atTop_mul_const h).eventually_ge_atTop c

theorem eventually_lt {α : Type} {f : Filter α} {p : ℕ → α → Prop} (h : ∀ i < n, ∀ᶠ x in f, p i x) : ∀ᶠ x in f, ∀ i < n, p i x :=
  (Set.finite_Iio n).eventually_all.2 h

def Bounded (K : ℝ) (F : Val) : Prop := ∀ s < 42, ∀ k < NA, ∀ o o', F o s k ≤ K * F o' 41 0

theorem bounded : ∃ K > 0, ∀ F, Valid F → Bounded K F := by
  have all {F G : Val} (h : ∀ o s k, 0 < G o s k) : ∀ᶠ K in atTop, ∀ s < 42, ∀ k < NA, ∀ o o', F o s k ≤ K * G o' s k :=
    eventually_lt fun s _ => eventually_lt fun k _ => eventually_all.2 fun o => eventually_all.2 fun o' => large _ (h ..)
  obtain ⟨n, hn, h⟩ := ((eventually_ge_atTop 42).and (eventually_lt (n := 42) fun s _ => eventually_lt (n := NA) fun k _ =>
    eventually_imp_distrib_left.2 fun h : Seen s k => h)).exists
  --> n : ℕ;  hn : 42 ≤ n
  --> h : ∀ i < 42, ∀ i_1 < NA, Seen i i_1 → ∃ e > 0, ∀ (F : Val), Valid F → ∀ (l : List (Fin 3 × Bool)) (o o' : Bool), l.length = n → e * F o i i_1 ≤ walk l F o' 41 0
  obtain ⟨M, M0, h⟩ : ∃ M > 0, ∀ s < 42, ∀ k < NA, Seen s k → ∀ F, Valid F → ∀ l o o', l.length = n → F o s k ≤ M * walk l F o' 41 0 := by
    refine ((eventually_gt_atTop 0).and (eventually_lt fun s hs => eventually_lt fun k hk => eventually_imp_distrib_left.2 fun g => ?_)).exists
    --> s : ℕ;  hs : s < 42;  k : ℕ;  hk : k < NA;  g : Seen s k
    --> ⊢ ∀ᶠ (x : ℝ) in atTop, ∀ (F : Val), Valid F → ∀ (l : List (Fin 3 × Bool)) (o o' : Bool), l.length = n → F o s k ≤ x * walk l F o' 41 0
    have ⟨e, he, h⟩ := h s hs k hk g
    --> e : ℝ;  he : e > 0
    --> h : ∀ (F : Val), Valid F → ∀ (l : List (Fin 3 × Bool)) (o o' : Bool), l.length = n → e * F o s k ≤ walk l F o' 41 0
    filter_upwards [large 1 he, eventually_ge_atTop 0] with K a b F hF l o o' hl
    --> K : ℝ;  a : 1 ≤ K * e;  b : 0 ≤ K;  F : Val;  hF : Valid F;  l : List (Fin 3 × Bool);  o o' : Bool
    --> hl : l.length = n  ⊢ F o s k ≤ K * walk l F o' 41 0
    linear_combination K * h F hF l o o' hl + mul_le_mul_of_nonneg_right a (hF.nonneg o s k)
  obtain ⟨K, K0, short, long⟩ := ((eventually_gt_atTop 0).and (((List.finite_length_lt _ n).eventually_all.2 fun l _ =>
    all (F := walk l last) fun o _ _ => Valid.pos ⟨l, rfl⟩ o 41).and (all (F := (M / tt 2 ^ n) • (step 0 false)^[n] 1) fun _ _ _ => one_pos))).exists
  --> K : ℝ;  K0 : 0 < K
  --> short : ∀ i ∈ {l | l.length < n}, ∀ s < 42, ∀ k < NA, ∀ (o o' : Bool), walk i last o s k ≤ K * walk i last o' 41 0
  --> long : ∀ s < 42, ∀ k < NA, ∀ (o o' : Bool), ((M / tt 2 ^ n) • (step 0 false)^[n] 1) o s k ≤ K * 1
  refine ⟨K, K0, ?_⟩
  --> ⊢ ∀ (F : Val), Valid F → Bounded K F
  rintro _ ⟨l, rfl⟩
  --> l : List (Fin 3 × Bool)  ⊢ Bounded K (walk l last)
  refine (lt_or_ge l.length n).elim (short l) fun hl s hs k hk o o' => ?_
  --> hl : n ≤ l.length;  s : ℕ;  hs : s < 42;  k : ℕ;  hk : k < NA;  o o' : Bool
  --> ⊢ walk l last o s k ≤ K * walk l last o' 41 0
  rw [← l.take_append_drop n, walk_append]
  --> ⊢ walk (List.take n l) (walk (List.drop n l) last) o s k ≤ K * walk (List.take n l) (walk (List.drop n l) last) o' 41 0
  have hF : Valid _ := ⟨l.drop n, rfl⟩
  --> hF : Valid (walk (List.drop n l) last)
  replace hl := List.length_take_of_le hl
  --> hl : (List.take n l).length = n
  generalize walk _ last = F, l.take n = l at hF hl
  --> F : Val;  hF : Valid F;  hl : l.length = n  ⊢ walk l F o s k ≤ K * walk l F o' 41 0
  have grow (m) : Dom (fun s k => s < 42 ∧ Seen s k ∨ s < m.length) (M * walk l F o' 41 0 / tt 2 ^ m.length) (walk m F) ((step 0 false)^[m.length] 1) := by
    induction m with
    --> ⊢ Dom (fun s k => s < 42 ∧ Seen s k ∨ s < [].length) (M * walk l F o' 41 0 / tt 2 ^ [].length) (walk [] F) ((step 0 false)^[[].length] 1)
    | nil => simp +contextual [Dom, h, hF, hl]
    | cons p m ih =>
      --> p : Fin 3 × Bool
      --> ih : Dom (fun s k => s < 42 ∧ Seen s k ∨ s < m.length) (M * walk l F o' 41 0 / tt 2 ^ m.length) (walk m F) ((step 0 false)^[m.length] 1)
      --> ⊢ Dom (fun s k => s < 42 ∧ Seen s k ∨ s < (p :: m).length) (M * walk l F o' 41 0 / tt 2 ^ (p :: m).length) (walk (p :: m) F) ((step 0 false)^[(p :: m).length] 1)
      rw [List.length_cons, Function.iterate_succ_apply', pow_succ, ← div_div]
      --> ⊢ Dom (fun s k => s < 42 ∧ Seen s k ∨ s < m.length + 1) (M * walk l F o' 41 0 / tt 2 ^ m.length / tt 2) (walk (p :: m) F) (step 0 false ((step 0 false)^[m.length] 1))
      refine fun o o' s k hk hs => ih.next ⟨by simp [seen_tail], fun a ha d hd k hk e => .inl ⟨by omega, ?_⟩, by grind [Seen.down]⟩
        (hF.walk m).nonneg o o' s k hk (by cases s <;> grind only [Seen.down])
      --> hs✝ : s✝ < 42;  hk✝¹ : k✝¹ < NA
      --> ih : Dom … (M * walk l F o'✝ 41 0 / tt 2 ^ m.length) (walk m F) ((step 0 false)^[m.length] 1)
      --> hk✝ : k✝ < NA;  hs : (fun s k => s < 42 ∧ Seen s k ∨ s < m.length + 1) s k✝;  a : ℕ;  ha : a < NA
      --> d : ℕ;  hd : d < 41;  e : fine a d k ≠ 0  ⊢ Seen (d + 1) k
      exact (seen_wall ha).link e fun F hF o => ⟨_, hF.le_wall o _ hd hk⟩
  have := (hF.walk l).pos o' 41
  --> this : 0 < walk l F o' 41 0
  grw [grow l o o s k hk (by omega), ← mul_one K, ← long s hs k hk o o, hl]
  --> ⊢ M * walk l F o' 41 0 / tt 2 ^ n * (step 0 false)^[n] 1 o s k ≤ ((M / tt 2 ^ n) • (step 0 false)^[n] 1) o s k * walk l F o' 41 0
  exact le_of_eq (by dsimp; /-> ⊢ … = M / tt 2 ^ n * (step 0 false)^[n] 1 o s k * walk l F o' 41 0 -/ ring)

theorem rate_pos : 0 < rate := fact.perron.1
theorem perron_pos (hk : k < NA) : 0 < perron k := (fact.perron.2.2.2 k hk).1

theorem fill_perron (hc : 0 ≤ c) (h : ∀ o, ∀ d < 41, ∀ k < NA, A o (d + 1) k ≤ c * (rate ^ (d + 1) * perron k)) (hs : s < 42) (hk : k < NA) :
    fill A o s k ≤ c * (rate ^ s * perron k) := by
  obtain _ | s := s
  swap; /-> hs : s + 1 < 42  ⊢ fill A o (s + 1) k ≤ c * (rate ^ (s + 1) * perron k) -/ exact h o s (by omega) k hk
  --> hs : 0 < 42  ⊢ fill A o 0 k ≤ c * (rate ^ 0 * perron k)
  grw [fill_le (o' := o) (B := c • fun (_ : Bool) (s k : ℕ) => rate ^ s * perron k) closed_top hk fun _ d hd k hk _ => h _ d hd k hk, fill_linear.2]
  --> ⊢ (c • fill fun x s k => rate ^ s * perron k) o 0 k ≤ c * (rate ^ 0 * perron k)
  have ⟨_, _, a, b⟩ := fact.perron
  --> left✝¹ : 0 < rate;  left✝ : rate < 1
  --> a : rate * perron 0 + ∑ k ∈ range NA, phi 1 k * perron k ≤ perron 0
  --> b : ∀ a < NA, 0 < perron a ∧ ∑ n ∈ range (terms0 a), fine a (terms a n / NA) (terms a n % NA) * faded (terms a n) ≤ perron a
  have w (k) (hk : k < NA) : wall (fun _ s k => rate ^ s * perron k) o k ≤ perron k := by simpa [wall_eq hk, faded.eq] using (b k hk).2
  --> w : ∀ k < NA, wall (fun x s k => rate ^ s * perron k) o k ≤ perron k
  refine mul_le_mul_of_nonneg_left ?_ hc
  --> ⊢ fill (fun x s k => rate ^ s * perron k) o 0 k ≤ rate ^ 0 * perron k
  cases k <;> simp [fill, w, hk]
  --> hk : 0 < NA
  --> ⊢ rate * perron 0 + ∑ k ∈ range NA, |phi 1 k| * wall (fun x s k => rate ^ s * perron k) o k ≤ perron 0
  exact le_trans (add_le_add_right ((sum_mono fun k hk => by grw [w k hk]).trans_eq (sum_phi fact.sizes.1 _)) _) a

theorem flat_le (w : W) (o) (hs : s < 42) (hk : k < NA) : flat 1 w o s k ≤ (rate ^ 41 * perron 0 * rate ^ w.length)⁻¹ * (rate ^ s * perron k) := by
  have r := rate_pos
  --> r : 0 < rate
  have := perron_pos NA_pos
  --> this : 0 < perron 0
  induction w generalizing o s k with (simp only [flat, List.foldr, last, tick]; refine fill_perron (by positivity) (fun o d hd k hk => ?_) hs hk)
  | nil =>
    --> hk✝ : k✝ < NA;  d : ℕ;  hd : d < 41
    --> ⊢ (if k = 0 then 1 else 0) ≤ (rate ^ 41 * perron 0 * rate ^ [].length)⁻¹ * (rate ^ (d + 1) * perron k)
    have := perron_pos hk
    --> this : 0 < perron k
    grw [← pow_le_pow_of_le_one r.le fact.perron.2.1.le (show d + 1 ≤ 41 from hd)]
    --> ⊢ (if k = 0 then 1 else 0) ≤ (rate ^ 41 * perron 0 * rate ^ [].length)⁻¹ * (rate ^ 41 * perron k)
    split
    --> h✝ : k = 0  ⊢ 1 ≤ (rate ^ 41 * perron 0 * rate ^ [].length)⁻¹ * (rate ^ 41 * perron k)
    exacts [le_of_eq (by simp [field, ‹k = 0›]), by positivity]
  | cons _ _ ih =>
    --> tail✝ : List Bool
    --> ih : ∀ {s k : ℕ} (o : Bool), s < 42 → k < NA → flat 1 tail✝ o s k ≤ (rate ^ 41 * perron 0 * rate ^ tail✝.length)⁻¹ * (rate ^ s * perron k)
    --> hk✝ : k✝ < NA;  d : ℕ;  hd : d < 41
    --> ⊢ delay 1 head✝ (List.foldr (tick 1) (fill fun x x_1 k => if k = 0 then 1 else 0) tail✝) o (d + 1) k ≤ (rate ^ 41 * perron 0 * rate ^ (head✝ :: tail✝).length)⁻¹ * (rate ^ (d + 1) * perron k)
    rw [delay, one_pow, one_mul]
    --> ⊢ List.foldr (tick 1) … tail✝ (o ^^ head✝) (d + 1 - 1) k ≤ …
    exact (ih _ (by omega) hk).trans_eq (by simp; /-> ⊢ (rate ^ tail✝.length)⁻¹ * ((perron 0)⁻¹ * (rate ^ 41)⁻¹) * (rate ^ d * perron k) = (rate ^ (tail✝.length + 1))⁻¹ * ((perron 0)⁻¹ * (rate ^ 41)⁻¹) * (rate ^ (d + 1) * perron k) -/ field)

def size (F : Val) : ℝ := F false 41 0
def growth (t : Fin 3) : ℝ := RD.rate fun w => log (size (fut t 0 w))

/-- `f` is comparable to `size`. -/
def Tame (f : Val → ℝ) : Prop := ∃ a > 0, ∃ b, ∀ F, Valid F → a * size F ≤ f F ∧ f F ≤ b * size F

namespace Tame
variable {f g : Val → ℝ}

theorem pos : Tame f → Valid F → 0 < f F | ⟨_, a, _, h⟩, hF => (mul_pos a (hF.pos ..)).trans_le (h F hF).1

theorem tail (o) (hs : s < 42) : Tame (· o s 0) := have ⟨K, K0, h⟩ := bounded
  ⟨K⁻¹, by positivity, K, fun F hF => ⟨((inv_mul_le_iff₀ K0).2 (h F hF _ (by simp) 0 NA_pos _ o)).trans (hF.anti o (by omega)), h F hF s hs 0 NA_pos _ _⟩⟩

theorem mul (hc : 0 < c) : Tame f → Tame (c * f ·)
  | ⟨a, _, b, h⟩ => ⟨c * a, by positivity, c * b, by simpa [mul_assoc, hc] using h⟩

protected theorem add : Tame f → Tame g → Tame fun F => f F + g F
  | ⟨a, _, b, h⟩, ⟨c, _, d, k⟩ => ⟨a + c, by positivity, b + d, by grind⟩

theorem bdd (hf : Tame f) (hg : Tame g) {φ : ℝ → ℝ} (h : ∀ x, 0 < x → ContinuousAt φ x) (t k) : Bdd fun w => φ (f (fut t k w) / g (fut t k w)) := by
  have ⟨a, _, b, p⟩ := hf
  --> a : ℝ;  left✝ : a > 0;  b : ℝ;  p : ∀ (F : Val), Valid F → a * size F ≤ f F ∧ f F ≤ b * size F
  have ⟨c, _, d, q⟩ := hg
  --> c : ℝ;  left✝ : c > 0;  d : ℝ;  q : ∀ (F : Val), Valid F → c * size F ≤ g F ∧ g F ≤ d * size F
  have v := valid_fut t k
  --> v : ∀ (w : W), Valid (fut t k w)
  have : 0 < d := pos_of_mul_pos_left ((hg.pos (v [])).trans_le (q _ (v [])).2) ((v []).nonneg ..)
  refine ((isCompact_Icc (a := a / d) (b := b / c)).exists_bound_of_continuousOn fun x hx =>
    (h x (hx.1.trans_lt' (by positivity))).continuousWithinAt).imp fun _ g w => g _ ?_
  --> hg : Tame g✝;  q : ∀ (F : Val), Valid F → c * size F ≤ g✝ F ∧ g✝ F ≤ d * size F
  --> g : ∀ x ∈ Set.Icc (a / d) (b / c), ‖φ x‖ ≤ x✝;  w : W
  --> ⊢ f (fut t k w) / g✝ (fut t k w) ∈ Set.Icc (a / d) (b / c)
  have : 0 < size _ := (v w).pos false 41
  --> this : 0 < size (fut t k w)
  have f0 := (hf.pos (v w)).le
  --> f0 : 0 ≤ f (fut t k w)
  have ⟨p1, p2⟩ := p _ (v w)
  --> p1 : a * size (fut t k w) ≤ f (fut t k w);  p2 : f (fut t k w) ≤ b * size (fut t k w)
  have ⟨q1, q2⟩ := q _ (v w)
  --> q1 : c * size (fut t k w) ≤ g✝ (fut t k w);  q2 : g✝ (fut t k w) ≤ d * size (fut t k w)
  exact ⟨(div_le_div₀ f0 p1 (hg.pos (v w)) q2).trans_eq' (by field), (div_le_div₀ (f0.trans p2) p2 (by positivity) q1).trans_eq (by field)⟩

theorem bdd_log (hf : Tame f) (hg : Tame g) (t k) : Bdd fun w => log (f (fut t k w)) - log (g (fut t k w)) :=
  (hf.bdd hg (fun _ h => continuousAt_log h.ne') t k).congr fun _ => log_div (hf.pos (valid_fut ..)).ne' (hg.pos (valid_fut ..)).ne'

theorem next (t b) (h : Tame f) : Tame fun F => f (step t b F) := by
  obtain ⟨a, _, e, p⟩ := h
  --> a : ℝ;  left✝ : a > 0;  e : ℝ;  p : ∀ (F : Val), Valid F → a * size F ≤ f F ∧ f F ≤ e * size F
  have q : Tame fun F => size (step t b F) := (tail _ (by simp)).mul (by positivity)
  obtain ⟨c, _, d, q⟩ := q
  --> c : ℝ;  left✝ : c > 0;  d : ℝ
  --> q : ∀ (F : Val), Valid F → c * size F ≤ (fun F => size (step t b F)) F ∧ (fun F => size (step t b F)) F ≤ d * size F
  refine ⟨a * c, by positivity, |e| * d, fun F hF => ?_⟩
  --> F : Val;  hF : Valid F
  --> ⊢ a * c * size F ≤ (fun F => f (step t b F)) F ∧ (fun F => f (step t b F)) F ≤ |e| * d * size F
  have : 0 < size (step t b F) := (hF.next t b).pos false 41
  have ⟨p1, p2⟩ := p _ (hF.next t b)
  --> p1 : a * size (step t b F) ≤ f (step t b F);  p2 : f (step t b F) ≤ e * size (step t b F)
  dsimp only at q ⊢
  --> q : ∀ (F : Val), Valid F → c * size F ≤ size (step t b F) ∧ size (step t b F) ≤ d * size F
  --> ⊢ a * c * size F ≤ f (step t b F) ∧ f (step t b F) ≤ |e| * d * size F
  exact ⟨by grw [← p1, ← (q F hF).1, mul_assoc], by grw [p2, mul_assoc, ← (q F hF).2, ← le_abs_self]⟩

end Tame

theorem tame_size : Tame size := .tail _ (by simp)

theorem value_le : ∃ d : ℝ → ℝ, (∀ t t' : Fin 3, growth t + (log (tt t') - log (tt t)) * d (log (tt t)) ≤ growth t') ∧
    ∀ a b, d a < 1 / 16 → 1 / 16 < d b → ∃ x ∈ Set.uIcc a b, value * log 2 + growth 0 + (x - log (tt 0)) * d (log (tt 0)) ≤ -log rate + x / 16 := by
  have T (t : Fin 3) := tame_size.add ((Tame.tail (s := 41) true (by simp)).mul (tt_pos t))
  --> T : ∀ (t : Fin 3), Tame fun F => size F + tt ↑t * F true 41 0
  have e (t : Fin 3) (w) : partn (repro · 41 0) (exp (log (tt t))) w = size (fut t 0 w) + tt t * fut t 0 w true 41 0 := by
    rw [exp_log (tt_pos t), partn_eq, fut_flat, size]
  have g (t : Fin 3) : gam (repro · 41 0) (log (tt t)) = growth t := rate_congr (by simpa only [e] using (T t).bdd_log tame_size t 0)
  have r := rate_pos
  --> r : 0 < rate
  have := perron_pos NA_pos
  --> this : 0 < perron 0
  refine (value_upper (I := .range fun t : Fin 3 => log (tt t)) (c := log 2) (κ := -log rate)
    (repro_nonneg · 41 0) (fun n => ?_) (fun n => ?_) (Set.forall_mem_range.2 fun t b => ?_)).imp fun d h => ?_
  --> n : ℕ  ⊢ ∃ u ∈ words n, 0 < repro u 41 0
  · have := (T 0).pos (valid_fut 0 0 (.replicate n false))
    --> this : 0 < size (fut 0 0 (List.replicate n false)) + tt ↑0 * fut 0 0 (List.replicate n false) true 41 0
    contrapose! this
    --> this : ∀ u ∈ words n, repro u 41 0 ≤ 0
    --> ⊢ size (fut 0 0 (List.replicate n false)) + tt ↑0 * fut 0 0 (List.replicate n false) true 41 0 ≤ 0
    rw [← e]
    --> ⊢ partn (fun x => repro x 41 0) (rexp (log (tt ↑0))) (List.replicate n false) ≤ 0
    exact sum_nonpos fun _ _ => sum_nonpos fun u hu => mul_nonpos_of_nonpos_of_nonneg (this u (by simpa using hu)) (by positivity)
  --> n : ℕ  ⊢ 2 * ∑ u ∈ words n, repro u 41 0 ≤ rexp (log 2 + ↑n * -log rate)
  · have a := partn_eq (x := 1) (w := .replicate n false)
    --> a : partn (fun x => repro x 41 0) 1 (List.replicate n false) = flat 1 (List.replicate n false) false 41 0 + 1 * flat 1 (List.replicate n false) true 41 0
    simp [partn] at a
    --> a : 2 * ∑ x ∈ words n, repro x 41 0 = … + …
    grw [a, flat_le _ false (by simp) NA_pos, flat_le _ true (by simp) NA_pos, exp_add, exp_nat_mul, exp_neg, exp_log r, exp_log (by positivity)]
    --> ⊢ (rate ^ 41 * perron 0 * rate ^ (List.replicate n false).length)⁻¹ * (rate ^ 41 * perron 0) + (rate ^ 41 * perron 0 * rate ^ (List.replicate n false).length)⁻¹ * (rate ^ 41 * perron 0) ≤ 2 * rate⁻¹ ^ n
    exact le_of_eq (by simp; /-> ⊢ (rate ^ n)⁻¹ * ((perron 0)⁻¹ * (rate ^ 41)⁻¹) * (rate ^ 41 * perron 0) + (rate ^ n)⁻¹ * ((perron 0)⁻¹ * (rate ^ 41)⁻¹) * (rate ^ 41 * perron 0) = 2 * (rate ^ n)⁻¹ -/ field)
  --> t : Fin 3;  b : Bool
  --> ⊢ Bdd fun w => log (partn (fun x => repro x 41 0) (rexp (log (tt ↑t))) (b :: w)) - log (partn (fun x => repro x 41 0) (rexp (log (tt ↑t))) w)
  · simpa [e, fut] using ((T t).next t b).bdd_log (T t) t 0
  --> d : ℝ → ℝ
  --> h : (∀ s ∈ Set.range fun t => log (tt ↑t), ∀ s' ∈ Set.range fun t => log (tt ↑t), gam (fun x => repro x 41 0) s + (s' - s) * d s ≤ gam (fun x => repro x 41 0) s') ∧ ∀ (a b : ℝ), d a < 1 / 16 → 1 / 16 < d b → ∃ x ∈ Set.uIcc a b, ∀ s ∈ Set.range fun t => log (tt ↑t), value * log 2 + gam (fun x => repro x 41 0) s + (x - s) * d s ≤ -log rate + x / 16
  · simp only [Set.forall_mem_range, g] at h
    --> h : (∀ (i i_1 : Fin 3), growth i + (log (tt ↑i_1) - log (tt ↑i)) * d (log (tt ↑i)) ≤ growth i_1) ∧ ∀ (a b : ℝ), d a < 1 / 16 → 1 / 16 < d b → ∃ x ∈ Set.uIcc a b, ∀ (i : Fin 3), value * log 2 + growth i + (x - log (tt ↑i)) * d (log (tt ↑i)) ≤ -log rate + x / 16
    exact ⟨h.1, fun a b p q => (h.2 a b p q).imp fun x h => ⟨h.1, h.2 0⟩⟩

end Numerics

end
end

section -- U.Circuit


/-! A step of the circuit is adjoint to a step of the future, up to rounding. -/
noncomputable section
namespace Numerics
open Finset Real RD

def hold (R : Val) (o : Bool) (s x : ℕ) : ℝ := worth x * R o s (lab (wdst x))

/-- The exponent and the gates at each sign and port. -/
structure State where
  e : Bool → ℕ → ℕ
  v : Bool → ℕ → ℕ → ℕ

def State.real (X : State) (t : Fin 3) : Val := fun o p g => tt t ^ X.e o p * X.v o p g

def link (X R : Val) : ℝ := ∑ o, ∑ x ∈ range NW, ∑ l ∈ range (wlag x), X o (port (wsrc x) l) (wsrc x) * hold R o (span x - l) x
def State.mass (X : State) (t : Fin 3) (F : Val) : ℝ := link (X.real t) (raw F)

def combine (w own : ℕ → ℕ) (g : ℕ) : ℕ :=
  4 * (∑ i ∈ range (nw g), w (wfirst g + i) + ∑ i ∈ range (nl g), (times (lco (lfirst g + i)) (own (lsrc (lfirst g + i))) + 1))

def wired (i x : ℕ) : ℕ := scaled i (mult i) x + 3

def State.wire (X : State) (t : Fin 3) (o : Bool) (e x : ℕ) : ℕ :=
  wired (3 * wid x + (t + 1024 * (X.e o (wport x) + 4 - e))) (X.v o (wport x) (wsrc x))

def Old (p : ℕ) : Prop := p = 9 ∨ p = 10 ∨ 20 ≤ p

structure Steps (t : Fin 3) (b : Bool) (X Y : State) : Prop where
  copy : ∀ o, ∀ p < 52, p ≠ 10 → Y.e o (p + 1) = X.e (o ^^ b) p + o ∧ Y.v o (p + 1) = X.v (o ^^ b) p
  fits : ∀ o k : Bool, ∀ p < 53, (k → Old p) → least p + Y.e (o ^^ k) (11 * k) ≤ Y.e o p + 4
  gate : ∀ o k : Bool, ∀ g < NRAW, kind g = k →
    Y.v (o ^^ k) (11 * k) g = combine (Y.wire t o (Y.e (o ^^ k) (11 * k))) (Y.v (o ^^ k) (11 * k)) g

def State.noise (X : State) (t : Fin 3) (F : Val) : ℝ :=
  ∑ o, ∑ x ∈ range NW, tt t ^ X.e o (11 * kind (wsrc x)) * err (wsrc x) * hold (raw F) o (span x) x

theorem sum_block {a n N : ℕ} {p : ℕ → Prop} [DecidablePred p] (f : ℕ → ℝ) (h1 : a + n ≤ N) (h2 : ∀ i < n, p (a + i))
    (h3 : ∀ x < N, p x → a ≤ x ∧ x < a + n) : ∑ i ∈ range n, f (a + i) = ∑ x ∈ range N, if p x then f x else 0 := by
  rw [← sum_filter, show filter p (range N) = Ico a (a + n) by ext x; given [h2 (x - a)] grind, sum_Ico_eq_sum_range]
  --> ⊢ ∑ i ∈ range n, f (a + i) = ∑ k ∈ range (a + n - a), f (a + k)
  simp

theorem path_nonneg (i g : ℕ) : 0 ≤ path i g := by
  induction g using Nat.strong_induction_on with | _ g ih
  --> ih : ∀ m < g, 0 ≤ path i m
  rw [path.eq]
  --> ⊢ 0 ≤ ↑(if i = g then 1 else 0) + (∑ n ∈ range (nl g), if lsrc (lfirst g + n) < g then ↑(lco (lfirst g + n)) * path i (lsrc (lfirst g + n)) else 0) / 1073741824
  exact add_nonneg (by positivity) (div_nonneg (sum_ge_zero fun _ _ => by split; exacts [mul_nonneg (by simp) (ih _ ‹_›), le_rfl]) (by simp))

variable [Fact Facts] {F : Val} {o b : Bool} {t : Fin 3} {g x y i j k a d l : ℕ} {X Y : State}

theorem NRAW_le : NRAW ≤ NG := by simp [NG.eq]
theorem NW_le : NW ≤ NX := by simp [NX.eq]
theorem NIN_le : NIN ≤ NG := fact.sizes.2.2.trans NRAW_le

theorem lab_lt (hx : x < NW) : lab (wdst x) < NC := (fact.inputs _ (fact.wires x hx).1).2.1
theorem wsrc_raw (hx : x < NW) : wsrc x < NRAW := (fact.wires x hx).2.2.2.1

theorem wsrc_lt (hx : x < NX) : wsrc x < NG := by
  given [NG.eq, NX.eq, @wsrc_raw _ x, fact.lags.2 (x - NW)] grind

theorem worth_pos (hx : x < NW) : 0 < worth x :=
  have ⟨a, _, _, _, _, _, b, _⟩ := fact.wires x hx
  worth.eq x ▸ mul_pos (fact.mults.2.2 _ b).1 (fact.inputs _ a).1

theorem wire_mem (hg : g < NG) (hi : i < nw g) : wfirst g + i < NW ∧ wdst (wfirst g + i) = g :=
  have ⟨_, _, _, _, h, _⟩ := fact.gates g hg
  ⟨by omega, h i hi⟩

theorem local_mem (hg : g < NG) (hi : i < nl g) :
    lfirst g + i < NY ∧ ldst (lfirst g + i) = g ∧ lsrc (lfirst g + i) < g ∧ kind (lsrc (lfirst g + i)) = kind g := by
  have ⟨_, _, _, _, _, h, _⟩ := fact.gates g hg
  --> left✝⁴ : kind g < 2;  left✝³ : life g ≤ 10 + 31 * kind g;  left✝² : wfirst g + nw g ≤ NW
  --> left✝¹ : lfirst g + nl g ≤ NY;  left✝ : ∀ i < nw g, wdst (wfirst g + i) = g
  --> h : ∀ i < nl g, ldst (lfirst g + i) = g
  --> right✝ : (padding g * 4294967296 + ∑ i ∈ range (nl g), lco (lfirst g + i) * if lsrc (lfirst g + i) < NRAW ∧ NRAW ≤ g then 0 else err (lsrc (lfirst g + i))) ≤ err g * 1073741824
  have := h i hi ▸ fact.locals (lfirst g + i) (by omega)
  --> this : g < NG ∧ lfirst g ≤ lfirst g + i ∧ lfirst g + i < lfirst g + nl g ∧ lsrc (lfirst g + i) < g ∧ kind (lsrc (lfirst g + i)) = kind g ∧ if g < NRAW then lwire (lfirst g + i) = NX else lwire (lfirst g + i) < NX ∧ wsrc (lwire (lfirst g + i)) = lsrc (lfirst g + i) ∧ wlag (lwire (lfirst g + i)) = wlag (outlet (lfirst g + i)) ∧ span (lwire (lfirst g + i)) = span (outlet (lfirst g + i)) ∧ life g ≤ life (lsrc (lfirst g + i))
  exact ⟨by omega, h i hi, this.2.2.2.1, this.2.2.2.2.1⟩

theorem sum_wires (hg : g < NG) (f : ℕ → ℝ) : ∑ i ∈ range (nw g), f (wfirst g + i) = ∑ x ∈ range NW, if wdst x = g then f x else 0 :=
  sum_block f (fact.gates g hg).2.2.1 (fun _ hi => (wire_mem hg hi).2) fun x hx e => e ▸ (fact.wires x hx).2.imp_right (·.1)

theorem sum_locals (hg : g < NG) (f : ℕ → ℝ) : ∑ i ∈ range (nl g), f (lfirst g + i) = ∑ y ∈ range NY, if ldst y = g then f y else 0 :=
  sum_block f (fact.gates g hg).2.2.2.1 (fun _ hi => (local_mem hg hi).2.1) fun x hx e => e ▸ (fact.locals x hx).2.imp_right (·.1)

theorem no_wires (hg : g < NG) (h : NIN ≤ g) : nw g = 0 := by
  by_contra e
  --> e : ¬nw g = 0  ⊢ False
  have ⟨a, b⟩ := wire_mem hg (Nat.pos_of_ne_zero e)
  --> a : wfirst g + 0 < NW;  b : wdst (wfirst g + 0) = g
  given [(fact.wires _ a).1] omega

theorem row_eq (hd : d < 41) (hj : j < NC) : row i d j = ∑ x ∈ range NW, through i d j x := by
  rw [row.eq, sum_listed _ (fact.labelled d hd j hj) fun x h => by rw [through.eq, if_neg h]]

theorem row_nonneg (hd : d < 41) (hj : j < NC) : 0 ≤ row i d j := row_eq hd hj ▸ sum_ge_zero fun x hx => by
  --> ⊢ 0 ≤ through i d j x
  rw [through.eq]
  --> ⊢ 0 ≤ if span x = d + 1 ∧ lab (wdst x) = j then path i (wsrc x) * worth x else 0
  given [worth_pos hx, path_nonneg i (wsrc x)] positivity

theorem sum_row (R : Val) :
    ∑ d ∈ range 41, ∑ j ∈ range NC, row i d j * R o (d + 1) j = ∑ x ∈ range NW, path i (wsrc x) * hold R o (span x) x := by
  rw [sum_same fun d hd => (sum_same fun j hj => by rw [row_eq hd hj, sum_mul]).trans sum_comm, sum_comm]
  --> ⊢ ∑ y ∈ range NW, ∑ x ∈ range 41, ∑ x_1 ∈ range NC, through i x x_1 y * R o (x + 1) x_1 = …
  refine sum_same fun x hx => ?_
  --> x : ℕ;  hx : x < NW
  --> ⊢ ∑ x_1 ∈ range 41, ∑ x_2 ∈ range NC, through i x_1 x_2 x * R o (x_1 + 1) x_2 = …
  obtain ⟨d, e⟩ := Nat.exists_eq_add_one.2 (fact.wires x hx).2.2.2.2.2.1
  --> d : ℕ;  e : span x = d + 1
  have : d < 41 := by given [fact.lags.1 x (hx.trans_le NW_le)] omega
  simp [through.eq, e, ite_and, lab_lt hx, this, hold, mul_assoc]

theorem phi_fine (h0 : a ≠ 0) (ha : a < NC) (hd : d < 41) (hk : k < NA) :
    ∑ i ∈ range NA, phi a i * fine i d k = ∑ j ∈ range NC, row a d j * phi j k := by
  by_cases h : depth k ≤ d
  --> h : depth k ≤ d
  · rw [sum_eq_zero (by simp [fine.eq, h]), sum_eq_zero fun j hj => ?_]
    --> j : ℕ;  hj : j ∈ range NC  ⊢ row a d j * phi j k = 0
    rw [row_eq hd (mem_range.1 hj), sum_mul, sum_eq_zero fun x hx => ?_]
    --> x : ℕ;  hx : x ∈ range NW  ⊢ through a d j x * phi j k = 0
    given [(fact.meanings x ((mem_range.1 hx).trans_le NW_le) k hk).2.2] grind [through.eq, meaning.eq]
  --> h : ¬depth k ≤ d
  have e (n) : phi a (NC + n) * fine (NC + n) d k = shares a n * rows n d k := by simp [phi.eq, fine.eq, h, Nat.ne_zero_of_lt ha]
  rw [NA.eq, sum_range_add, sum_eq_single a (by simp +contextual [phi.eq, eq_comm]) (by simp [ha]), fine.eq, phi.eq a a,
    sum_listed (fun j => row a d j * phi j k) (fact.holders k hk) (by grind), sum_listed (fun n => shares a n * rows n d k) (fact.types a ha) (by grind)]
  --> ⊢ ((if a < NC then ↑(if a = a then 1 else 0) else shares a (a - NC)) * if a = 0 ∨ depth k ≤ d then 0 else if a < NC then ∑ i ∈ range NC, row a d i * phi i k - ∑ i ∈ range NT, shares a i * rows i d k else rows (a - NC) d k) + ∑ x ∈ range NT, phi a (NC + x) * fine (NC + x) d k = ∑ j ∈ range NC, row a d j * phi j k
  simp [e, ha, h, h0]

theorem Valid.raw_wall (hF : Valid F) (h0 : a ≠ 0) (ha : a < NC) :
    raw F o 0 a = ∑ d ∈ range 41, ∑ j ∈ range NC, row a d j * raw F (!o) (d + 1) j := by
  trans ∑ i ∈ range NA, ∑ d ∈ range 41, ∑ k ∈ range NA, phi a i * fine i d k * F (!o) (d + 1) k
  --> ⊢ raw F o 0 a = ∑ i ∈ range NA, ∑ d ∈ range 41, ∑ k ∈ range NA, phi a i * fine i d k * F (!o) (d + 1) k
  · refine (sum_phi ha _).trans (sum_same fun i hi => ?_)
    --> i : ℕ;  hi : i < NA
    --> ⊢ phi a i * F o 0 i = ∑ d ∈ range 41, ∑ k ∈ range NA, phi a i * fine i d k * F (!o) (d + 1) k
    conv_lhs => rw [← hF.filled]
    --> ⊢ phi a i * fill F o 0 i = ∑ d ∈ range 41, ∑ k ∈ range NA, phi a i * fine i d k * F (!o) (d + 1) k
    cases i <;> simp +contextual [phi_tail, h0, fill, wall, mul_sum, mul_assoc, fun d hd k hk => abs_of_nonneg (fact.fine _ hi d (mem_range.1 hd) k (mem_range.1 hk)), -mem_range]
  --> ⊢ ∑ i ∈ range NA, ∑ d ∈ range 41, ∑ k ∈ range NA, phi a i * fine i d k * F (!o) (d + 1) k = …
  refine sum_comm.trans (sum_same fun d hd => ?_)
  --> d : ℕ;  hd : d < 41  ⊢ ∑ x ∈ range NA, ∑ k ∈ range NA, phi a x * fine x d k * F (!o) (d + 1) k = …
  rw [sum_comm, sum_same fun k hk => by rw [← sum_mul, phi_fine h0 ha hd hk, sum_mul], sum_comm]
  --> ⊢ ∑ y ∈ range NC, ∑ x ∈ range NA, row a d y * phi y x * F (!o) (d + 1) x = …
  exact sum_same fun j hj => by simp only [raw, sum_phi hj, mul_assoc, mul_sum]

theorem Valid.input (hF : Valid F) (hi : i < NIN) :
    ∑ x ∈ range NW, path i (wsrc x) * hold (raw F) o (span x) x = scale i * raw F (o ^^ kind i == 1) (hor i) (lab i) := by
  have ⟨_, l, h⟩ := fact.inputs i hi
  --> left✝ : 0 < scale i;  l : lab i < NC
  --> h : if 0 < i ∧ i < NC then kind i = 1 ∧ hor i = 0 ∧ lab i = i ∧ scale i = 1 else kind i = 0 ∧ 0 < hor i ∧ hor i < 42
  rw [← sum_row]
  --> ⊢ ∑ d ∈ range 41, ∑ j ∈ range NC, row i d j * raw F o (d + 1) j = …
  split_ifs at h with c
  --> c : 0 < i ∧ i < NC;  h : kind i = 1 ∧ hor i = 0 ∧ lab i = i ∧ scale i = 1
  · simp [h, hF.raw_wall c.1.ne' c.2]
  --> c : ¬(0 < i ∧ i < NC);  h : kind i = 0 ∧ 0 < hor i ∧ hor i < 42
  rw [sum_same fun d hd => sum_same fun j hj => by rw [(fact.canon i hi).resolve_left c d hd j hj, mul_assoc]]
  --> ⊢ ∑ i_1 ∈ range 41, ∑ i_2 ∈ range NC, scale i * (↑(canon (hor i) (lab i) (i_1 + 1) i_2) * raw F o (i_1 + 1) i_2) = …
  obtain ⟨d, e⟩ := Nat.exists_eq_add_one.2 h.2.1
  --> d : ℕ;  e : hor i = d + 1
  simp only [← mul_sum, canon.eq, e, h.1]
  --> ⊢ scale i * ∑ i_1 ∈ range 41, ∑ i_2 ∈ range NC, ↑(if if lab i = 0 then i_1 + 1 = 41 ∧ i_2 = 0 ∨ d + 1 ≤ i_1 + 1 ∧ i_1 + 1 < 41 ∧ i_2 = 1 else i_1 + 1 = d + 1 ∧ i_2 = lab i then 1 else 0) * raw F o (i_1 + 1) i_2 = scale i * raw F (o ^^ 0 == 1) (d + 1) (lab i)
  congr 1
  --> ⊢ … = raw F (o ^^ 0 == 1) (d + 1) (lab i)
  by_cases z : lab i = 0
  swap; /-> z : ¬lab i = 0 -/ simp [z, ite_and, l, show d < 41 by omega]
  --> z : lab i = 0
  rw [sum_range_succ, z, raw_zero, hF.telescope _ (d + 1) (40 - d), add_comm, show d + 1 + (40 - d) = 41 by omega]
  --> ⊢ ∑ i ∈ range NC, ↑(if if 0 = 0 then 40 + 1 = 41 ∧ i = 0 ∨ d + 1 ≤ 40 + 1 ∧ 40 + 1 < 41 ∧ i = 1 else 40 + 1 = d + 1 ∧ i = 0 then 1 else 0) * raw F o (40 + 1) i + ∑ x ∈ range 40, ∑ i ∈ range NC, ↑(if if 0 = 0 then x + 1 = 41 ∧ i = 0 ∨ d + 1 ≤ x + 1 ∧ x + 1 < 41 ∧ i = 1 else x + 1 = d + 1 ∧ i = 0 then 1 else 0) * raw F o (x + 1) i = F (o ^^ 0 == 1) 41 0 + ∑ d_1 ∈ range (40 - d), raw F (o ^^ 0 == 1) (d + 1 + d_1) 1
  simp only [add_right_comm d 1]
  --> ⊢ ∑ x ∈ range NC, ↑(if if True then True ∧ x = 0 ∨ d + 1 ≤ 40 + 1 ∧ 40 + 1 < 41 ∧ x = 1 else 40 + 1 = d + 1 ∧ x = 0 then 1 else 0) * raw F o (40 + 1) x + ∑ x ∈ range 40, ∑ x_1 ∈ range NC, ↑(if if True then x + 1 = 41 ∧ x_1 = 0 ∨ d + 1 ≤ x + 1 ∧ x + 1 < 41 ∧ x_1 = 1 else x + 1 = d + 1 ∧ x_1 = 0 then 1 else 0) * raw F o (x + 1) x_1 = F (o ^^ 0 == 1) 41 0 + ∑ x ∈ range (40 - d), raw F (o ^^ 0 == 1) (d + x + 1) 1
  rw [sum_block (N := 40) (p := (d ≤ ·)) (fun s => raw F _ (s + 1) 1) (by omega) (by omega) (by omega)]
  --> ⊢ … = F (o ^^ 0 == 1) 41 0 + ∑ x ∈ range 40, if d ≤ x then raw F (o ^^ 0 == 1) (x + 1) 1 else 0
  congr 1
  --> ⊢ … = F (o ^^ 0 == 1) 41 0
  · simp [fact.sizes.1.pos]
  --> ⊢ ∑ x ∈ range 40, ∑ x_1 ∈ range NC, ↑(if if True then x + 1 = 41 ∧ x_1 = 0 ∨ d + 1 ≤ x + 1 ∧ x + 1 < 41 ∧ x_1 = 1 else x + 1 = d + 1 ∧ x_1 = 0 then 1 else 0) * raw F o (x + 1) x_1 = ∑ x ∈ range 40, if d ≤ x then raw F (o ^^ 0 == 1) (x + 1) 1 else 0
  · exact sum_same fun s hs => by simp [hs.ne, show s + 1 < 41 by omega, ite_and, fact.sizes.1]

theorem ideal_eq (hc : a < COEFS) (e : ℕ) : ideal (3 * a + (t + 1024 * e)) = coefs a * tt t ^ e / tt t ^ 4 / 4 := by
  have := fact.mults.1
  --> this : 3 * COEFS ≤ 1024
  rewrite [ideal.eq, show (3 * a + (t + 1024 * e)) % 1024 = 3 * a + t by omega, show _ / 1024 = e by omega,
    show _ / 3 = a by omega, show _ % 3 = t.val by omega]
  --> ⊢ coefs a * (tt ↑t ^ (e - 4) / tt ↑t ^ (4 - e)) / 4 = coefs a * tt ↑t ^ e / tt ↑t ^ 4 / 4
  field_simp
  --> ⊢ coefs a * tt ↑t ^ (e - 4) * tt ↑t ^ 4 = coefs a * tt ↑t ^ (4 - e) * tt ↑t ^ e
  simp only [mul_assoc, ← pow_add]
  --> ⊢ coefs a * tt ↑t ^ (e - 4 + 4) = coefs a * tt ↑t ^ (4 - e + e)
  congr 2
  --> ⊢ e - 4 + 4 = 4 - e + e
  omega

theorem mult_mem (hc : a < COEFS) {e : ℕ} (he : lowe a ≤ e) (hi : i = 3 * a + (t + 1024 * e)) :
    mult i ≤ ideal i * 2 ^ 64 ∧ ideal i * 2 ^ 64 ≤ mult i + 1 := by
  have ⟨c, h⟩ := fact.mults.2.2 a hc
  --> c : 0 < coefs a;  h : ∀ t < 3, ∀ e < 101, e < lowe a ∨ sharp (3 * a + t + 1024 * e) = 1
  replace h (e) (h1 : e < 101) (h2 : lowe a ≤ e) := yes (sharp.eq _) ((h t t.2 e h1).resolve_left h2.not_gt)
  --> h : ∀ e < 101, lowe a ≤ e → ↑(mult (3 * a + ↑t + 1024 * e)) ≤ ideal (3 * a + ↑t + 1024 * e) * ONE ∧ ideal (3 * a + ↑t + 1024 * e) * ONE ≤ ↑(mult (3 * a + ↑t + 1024 * e) + 1)
  simp only [ONE.eq, add_assoc, Nat.cast_add_one] at h
  --> h : ∀ e < 101, lowe a ≤ e → ↑(mult (3 * a + (↑t + 1024 * e))) ≤ ideal (3 * a + (↑t + 1024 * e)) * 2 ^ 64 ∧ ideal (3 * a + (↑t + 1024 * e)) * 2 ^ 64 ≤ ↑(mult (3 * a + (↑t + 1024 * e))) + 1
  subst hi
  --> ⊢ ↑(mult (3 * a + (↑t + 1024 * e))) ≤ ideal (3 * a + (↑t + 1024 * e)) * 2 ^ 64 ∧ ideal (3 * a + (↑t + 1024 * e)) * 2 ^ 64 ≤ ↑(mult (3 * a + (↑t + 1024 * e))) + 1
  refine (lt_or_ge e 101).elim (h e · he) fun g => ?_
  --> g : 101 ≤ e
  rewrite [show mult _ = mult 102400 by rewrite [mult.eq, mult.eq, smaller_eq, smaller_eq, min_eq_right (by omega), min_self]; rfl, fact.mults.2.1]
  --> ⊢ ↑0 ≤ ideal (3 * a + (↑t + 1024 * e)) * 2 ^ 64 ∧ ideal (3 * a + (↑t + 1024 * e)) * 2 ^ 64 ≤ ↑0 + 1
  replace h := (h 100 (by simp) (by grind [lowe.eq])).2
  --> h : ideal (3 * a + (↑t + 1024 * 100)) * 2 ^ 64 ≤ ↑(mult (3 * a + (↑t + 1024 * 100))) + 1
  rewrite [show mult _ = mult 102400 by rewrite [mult.eq, mult.eq, smaller_eq, smaller_eq, min_eq_right (by omega), min_self]; rfl, fact.mults.2.1] at h
  --> h : ideal (3 * a + (↑t + 1024 * 100)) * 2 ^ 64 ≤ ↑0 + 1
  rewrite [ideal_eq hc, Nat.cast_zero] at h ⊢
  --> h : coefs a * tt ↑t ^ 100 / tt ↑t ^ 4 / 4 * 2 ^ 64 ≤ 0 + 1
  --> ⊢ 0 ≤ coefs a * tt ↑t ^ e / tt ↑t ^ 4 / 4 * 2 ^ 64 ∧ coefs a * tt ↑t ^ e / tt ↑t ^ 4 / 4 * 2 ^ 64 ≤ 0 + 1
  exact ⟨by positivity, by grw [← h, pow_le_pow_of_le_one (tt_pos t).le (tt_le_one t) (Nat.le_of_lt g)]⟩

theorem wired_mem (h : mult i ≤ ideal i * 2 ^ 64 ∧ ideal i * 2 ^ 64 ≤ mult i + 1) (x : ℕ) :
    ideal i * x ≤ wired i x ∧ wired i x ≤ ideal i * x + 3 := by
  have a := mul_le_mul_of_nonneg_right h.1 x.cast_nonneg
  --> a : ↑(mult i) * ↑x ≤ ideal i * 2 ^ 64 * ↑x
  have b := mul_le_mul_of_nonneg_right h.2 x.cast_nonneg
  --> b : ideal i * 2 ^ 64 * ↑x ≤ (↑(mult i) + 1) * ↑x
  push_cast [wired, scaled.eq, spill.eq]
  --> ⊢ ideal i * ↑x ≤ (if x / 4294967296 / 4294967296 = 0 then ↑(mulmid (mult i) x) else ↑(exactly i x)) + 3 ∧ (if x / 4294967296 / 4294967296 = 0 then ↑(mulmid (mult i) x) else ↑(exactly i x)) + 3 ≤ ideal i * ↑x + 3
  split
  --> h✝ : x / 4294967296 / 4294967296 = 0
  --> ⊢ ideal i * ↑x ≤ ↑(mulmid (mult i) x) + 3 ∧ ↑(mulmid (mult i) x) + 3 ≤ ideal i * ↑x + 3
  · have : (x : ℝ) < 2 ^ 64 := by norm_cast; /-> ⊢ x < 2 ^ 64 -/ omega
    constructor <;> linarith [mulmid_bounds (mult i) x]
  --> h✝ : ¬x / 4294967296 / 4294967296 = 0
  --> ⊢ ideal i * ↑x ≤ ↑(exactly i x) + 3 ∧ ↑(exactly i x) + 3 ≤ ideal i * ↑x + 3
  have p : 0 ≤ (mult i * x : ℝ) := by positivity
  have q : 0 ≤ ideal i * x := by linarith
  have : ⌊ideal i * x⌋₊ ≤ (mult i + 1) * x := Nat.floor_le_of_le (by push_cast; /-> ⊢ ideal i * ↑x ≤ (↑(mult i) + 1) * ↑x -/ linarith)
  have : exactly i x = ⌊ideal i * x⌋₊ := by
    simp only [exactly.eq, ← Nat.le_floor_iff q, ← card_filter]
    --> ⊢ #({i_1 ∈ range ((mult i + 1) * x) | i_1 + 1 ≤ ⌊ideal i * ↑x⌋₊}) = ⌊ideal i * ↑x⌋₊
    exact (congrArg card (by grind)).trans (card_range _)
  rw [this]
  --> ⊢ ideal i * ↑x ≤ ↑⌊ideal i * ↑x⌋₊ + 3 ∧ ↑⌊ideal i * ↑x⌋₊ + 3 ≤ ideal i * ↑x + 3
  constructor <;> linarith [Nat.floor_le q, Nat.lt_floor_add_one (ideal i * x)]

theorem combine_mem {w own : ℕ → ℕ} {a z : ℕ → ℝ} (hg : g < NG)
    (hw : ∀ i < nw g, 4 * w (wfirst g + i) - a i ∈ Set.Icc 0 12)
    (hl : ∀ i < nl g, own (lsrc (lfirst g + i)) - z i ∈ Set.Icc (0 : ℝ) (if lsrc (lfirst g + i) < NRAW ∧ NRAW ≤ g then 0 else err (lsrc (lfirst g + i)))) :
    combine w own g - (∑ i ∈ range (nw g), a i + (∑ i ∈ range (nl g), lco (lfirst g + i) * z i) / 1073741824) ∈ Set.Icc (0 : ℝ) (err g) := by

  have a1 := sum_mono (hw · · |>.1)
  --> a1 : ∑ i ∈ range (nw g), 0 ≤ ∑ i ∈ range (nw g), (4 * ↑(w (wfirst g + i)) - a i)
  have a2 := sum_mono (hw · · |>.2)
  --> a2 : ∑ i ∈ range (nw g), (4 * ↑(w (wfirst g + i)) - a i) ≤ ∑ i ∈ range (nw g), 12
  have b1 := sum_mono fun i hi => mul_le_mul_of_nonneg_left (hl i hi).1 (lco (lfirst g + i)).cast_nonneg
  --> b1 : ∑ i ∈ range (nl g), ↑(lco (lfirst g + i)) * 0 ≤ ∑ i ∈ range (nl g), ↑(lco (lfirst g + i)) * (↑(own (lsrc (lfirst g + i))) - z i)
  have b2 := sum_mono fun i hi => mul_le_mul_of_nonneg_left (hl i hi).2 (lco (lfirst g + i)).cast_nonneg
  --> b2 : ∑ i ∈ range (nl g), ↑(lco (lfirst g + i)) * (↑(own (lsrc (lfirst g + i))) - z i) ≤ ∑ i ∈ range (nl g), ↑(lco (lfirst g + i)) * if lsrc (lfirst g + i) < NRAW ∧ NRAW ≤ g then 0 else ↑(err (lsrc (lfirst g + i)))
  have c1 := sum_mono (n := nl g) fun i _ => (times_bounds (lco (lfirst g + i)) (own (lsrc (lfirst g + i)))).1
  --> c1 : ∑ i ∈ range (nl g), ↑(times (lco (lfirst g + i)) (own (lsrc (lfirst g + i)))) ≤ ∑ i ∈ range (nl g), ↑(lco (lfirst g + i)) * ↑(own (lsrc (lfirst g + i))) / 2 ^ 32
  have c2 := sum_mono (n := nl g) fun i _ => (times_bounds (lco (lfirst g + i)) (own (lsrc (lfirst g + i)))).2
  --> c2 : ∑ i ∈ range (nl g), ↑(lco (lfirst g + i)) * ↑(own (lsrc (lfirst g + i))) / 2 ^ 32 ≤ ∑ i ∈ range (nl g), (↑(times (lco (lfirst g + i)) (own (lsrc (lfirst g + i)))) + 1)
  push_cast [combine]
  --> ⊢ 4 * (∑ x ∈ range (nw g), ↑(w (wfirst g + x)) + ∑ x ∈ range (nl g), (↑(times (lco (lfirst g + x)) (own (lsrc (lfirst g + x)))) + 1)) - … ∈ Set.Icc 0 ↑(err g)
  simp only [mul_sub, sum_sub_distrib, sum_add_distrib, sum_const, card_range, nsmul_eq_mul, ← mul_sum, ← sum_div, mul_zero] at a1 a2 b1 b2 c1 c2 ⊢
  --> a1 : 0 ≤ 4 * ∑ i ∈ range (nw g), ↑(w (wfirst g + i)) - ∑ x ∈ range (nw g), a x
  --> a2 : 4 * ∑ i ∈ range (nw g), ↑(w (wfirst g + i)) - ∑ x ∈ range (nw g), a x ≤ ↑(nw g) * 12
  --> b1 : 0 ≤ ∑ x ∈ range (nl g), ↑(lco (lfirst g + x)) * ↑(own (lsrc (lfirst g + x))) - ∑ x ∈ range (nl g), ↑(lco (lfirst g + x)) * z x
  --> b2 : ∑ x ∈ range (nl g), ↑(lco (lfirst g + x)) * ↑(own (lsrc (lfirst g + x))) - ∑ x ∈ range (nl g), ↑(lco (lfirst g + x)) * z x ≤ …
  --> c1 : … ≤ (∑ i ∈ range (nl g), …) / 2 ^ 32
  --> c2 : (∑ i ∈ range (nl g), …) / 2 ^ 32 ≤ ∑ x ∈ range (nl g), ↑(times (lco (lfirst g + x)) (own (lsrc (lfirst g + x)))) + ↑(nl g) * 1
  --> ⊢ 4 * (… + (∑ x ∈ range (nl g), … + ↑(nl g) * 1)) - … ∈ Set.Icc 0 ↑(err g)
  have e := (fact.gates g hg).2.2.2.2.2.2
  --> e : (padding g * 4294967296 + ∑ i ∈ range (nl g), lco (lfirst g + i) * if lsrc (lfirst g + i) < NRAW ∧ NRAW ≤ g then 0 else err (lsrc (lfirst g + i))) ≤ err g * 1073741824
  rw [← Nat.cast_le (α := ℝ), padding.eq] at e
  --> e : ↑((3 * nw g + nl g) * 4294967296 + …) ≤ ↑(err g * 1073741824)
  push_cast at e
  --> e : ((3 * ↑(nw g) + ↑(nl g)) * 4294967296 + ∑ x ∈ range (nl g), ↑(lco (lfirst g + x)) * if lsrc (lfirst g + x) < NRAW ∧ NRAW ≤ g then 0 else ↑(err (lsrc (lfirst g + x)))) ≤ ↑(err g) * 1073741824
  constructor <;> linarith

def inflow (Z : Val) (o : Bool) (g : ℕ) : ℝ := ∑ i ∈ range (nw g), coefs (wid (wfirst g + i)) * Z o (wport (wfirst g + i)) (wsrc (wfirst g + i))
def unrounded (Z : Val) (o : Bool) (g : ℕ) : ℝ := ∑ i ∈ range NIN, path i g * inflow Z (o ^^ kind i == 1) i

theorem unrounded_eq (Z : Val) (hg : g < NG) : unrounded Z o g =
    inflow Z (o ^^ kind g == 1) g + (∑ i ∈ range (nl g), lco (lfirst g + i) * unrounded Z o (lsrc (lfirst g + i))) / 1073741824 := by
  simp only [unrounded, path.eq _ g, add_mul, sum_add_distrib, div_mul_eq_mul_div, ← sum_div, sum_mul]
  congr 1
  --> ⊢ ∑ x ∈ range NIN, ↑(if x = g then 1 else 0) * inflow Z (o ^^ kind x == 1) x = inflow Z (o ^^ kind g == 1) g
  · simp +contextual [inflow.eq_1 _ _ g, no_wires hg]
  --> ⊢ (∑ i ∈ range NIN, ∑ i_1 ∈ range (nl g), (if lsrc (lfirst g + i_1) < g then ↑(lco (lfirst g + i_1)) * path i (lsrc (lfirst g + i_1)) else 0) * inflow Z (o ^^ kind i == 1) i) / 1073741824 = (∑ i ∈ range (nl g), ↑(lco (lfirst g + i)) * ∑ i_1 ∈ range NIN, path i_1 (lsrc (lfirst g + i)) * inflow Z (o ^^ kind i_1 == 1) i_1) / 1073741824
  · rw [sum_comm]
    --> ⊢ (∑ y ∈ range (nl g), ∑ x ∈ range NIN, (if lsrc (lfirst g + y) < g then ↑(lco (lfirst g + y)) * path x (lsrc (lfirst g + y)) else 0) * inflow Z (o ^^ kind x == 1) x) / 1073741824 = …
    exact congrArg (· / _) (sum_same fun i hi => by simp [local_mem hg hi, mul_sum, mul_assoc])

theorem wport_lt (hx : x < NW) : wport x < 53 := by
  given [wport.eq x, port.eq (wsrc x) (wlag x), fact.lags.1 x (hx.trans_le NW_le), (fact.gates _ ((wsrc_raw hx).trans_le NRAW_le)).imp_right (·.1)] omega

theorem Steps.round (h : Steps t b X Y) (o) (hg : g < NRAW) :
    Y.v o (11 * kind g) g - unrounded (Y.real t) o g / tt t ^ Y.e o (11 * kind g) ∈ Set.Icc (0 : ℝ) (err g) := by
  induction g using Nat.strong_induction_on with | _ g ih
  --> ih : ∀ m < g, m < NRAW → ↑(Y.v o (11 * kind m) m) - unrounded (Y.real t) o m / tt ↑t ^ Y.e o (11 * kind m) ∈ Set.Icc 0 ↑(err m)
  have G := hg.trans_le NRAW_le
  --> G : g < NG
  obtain ⟨k, hk⟩ := exists_bit (fact.gates g G).1
  --> k : Bool;  hk : kind g = k.toNat
  have e := h.gate (o ^^ k) k g hg hk
  --> e : Y.v (o ^^ k ^^ k) (11 * k.toNat) g = combine (Y.wire t (o ^^ k) (Y.e (o ^^ k ^^ k) (11 * k.toNat))) (Y.v (o ^^ k ^^ k) (11 * k.toNat)) g
  have f := h.fits (o ^^ k) k
  --> f : ∀ p < 53, (k = true → Old p) → least p + Y.e (o ^^ k ^^ k) (11 * k.toNat) ≤ Y.e (o ^^ k) p + 4
  simp only [Bool.xor_assoc, Bool.xor_self, Bool.xor_false] at e f
  --> e : Y.v o (11 * k.toNat) g = combine (Y.wire t (o ^^ k) (Y.e o (11 * k.toNat))) (Y.v o (11 * k.toNat)) g
  --> f : ∀ p < 53, (k = true → Old p) → least p + Y.e o (11 * k.toNat) ≤ Y.e (o ^^ k) p + 4
  rw [unrounded_eq _ G, hk, e, add_div, div_right_comm _ 1073741824, inflow, sum_div, sum_div, show (k.toNat == 1) = k by cases k <;> rfl]
  --> ⊢ ↑(combine (Y.wire t (o ^^ k) (Y.e o (11 * k.toNat))) (Y.v o (11 * k.toNat)) g) - (∑ i ∈ range (nw g), coefs (wid (wfirst g + i)) * Y.real t (o ^^ k) (wport (wfirst g + i)) (wsrc (wfirst g + i)) / tt ↑t ^ Y.e o (11 * k.toNat) + (∑ i ∈ range (nl g), ↑(lco (lfirst g + i)) * unrounded (Y.real t) o (lsrc (lfirst g + i)) / tt ↑t ^ Y.e o (11 * k.toNat)) / 1073741824) ∈ Set.Icc 0 ↑(err g)
  simp only [mul_div_assoc]
  --> ⊢ … - (∑ x ∈ range (nw g), coefs (wid (wfirst g + x)) * (Y.real t (o ^^ k) (wport (wfirst g + x)) (wsrc (wfirst g + x)) / tt ↑t ^ Y.e o (11 * k.toNat)) + (∑ x ∈ range (nl g), ↑(lco (lfirst g + x)) * (unrounded (Y.real t) o (lsrc (lfirst g + x)) / tt ↑t ^ Y.e o (11 * k.toNat))) / 1073741824) ∈ Set.Icc 0 ↑(err g)
  refine combine_mem G (fun i hi => ?_) fun i hi => ?_
  --> i : ℕ;  hi : i < nw g
  --> ⊢ 4 * ↑(Y.wire t (o ^^ k) (Y.e o (11 * k.toNat)) (wfirst g + i)) - coefs (wid (wfirst g + i)) * (Y.real t (o ^^ k) (wport (wfirst g + i)) (wsrc (wfirst g + i)) / tt ↑t ^ Y.e o (11 * k.toNat)) ∈ Set.Icc 0 12
  · have ⟨hx, d⟩ := wire_mem G hi
    --> hx : wfirst g + i < NW;  d : wdst (wfirst g + i) = g
    generalize wfirst g + i = x at hx d
    --> x : ℕ;  hx : x < NW;  d : wdst x = g
    --> ⊢ 4 * ↑(Y.wire t (o ^^ k) (Y.e o (11 * k.toNat)) x) - coefs (wid x) * (Y.real t (o ^^ k) (wport x) (wsrc x) / tt ↑t ^ Y.e o (11 * k.toNat)) ∈ Set.Icc 0 12
    have ⟨_, _, _, _, _, _, c, _, old, lo⟩ := fact.wires x hx
    --> left✝⁶ : wdst x < NIN;  left✝⁵ : wfirst (wdst x) ≤ x;  left✝⁴ : x < wfirst (wdst x) + nw (wdst x)
    --> left✝³ : wsrc x < NRAW;  left✝² : span x = wlag x + hor (wdst x);  left✝¹ : 0 < span x
    --> c : wid x < COEFS;  left✝ : 0 < wport x
    --> old : kind (wdst x) = 0 ∨ wport x = 9 ∨ wport x = 10 ∨ 20 ≤ wport x
    --> lo : lowe (wid x) ≤ least (wport x)
    replace f := f _ (wport_lt hx) fun e => old.resolve_left (by simp [d, hk, e])
    --> f : least (wport x) + Y.e o (11 * k.toNat) ≤ Y.e (o ^^ k) (wport x) + 4
    have := wired_mem (mult_mem (t := t) (e := Y.e (o ^^ k) (wport x) + 4 - Y.e o (11 * k)) c (by omega) rfl) (Y.v (o ^^ k) (wport x) (wsrc x))
    rw [← State.wire, ideal_eq c, pow_sub₀ _ (tt_pos t).ne' (by omega)] at this
    --> this : coefs (wid x) * (tt ↑t ^ (Y.e (o ^^ k) (wport x) + 4) * (tt ↑t ^ Y.e o (11 * k.toNat))⁻¹) / tt ↑t ^ 4 / 4 * ↑(Y.v (o ^^ k) (wport x) (wsrc x)) ≤ ↑(Y.wire t (o ^^ k) (Y.e o (11 * k.toNat)) x) ∧ ↑(Y.wire t (o ^^ k) (Y.e o (11 * k.toNat)) x) ≤ coefs (wid x) * (tt ↑t ^ (Y.e (o ^^ k) (wport x) + 4) * (tt ↑t ^ Y.e o (11 * k.toNat))⁻¹) / tt ↑t ^ 4 / 4 * ↑(Y.v (o ^^ k) (wport x) (wsrc x)) + 3
    convert (show ∀ a b : ℝ, a ≤ b ∧ b ≤ a + 3 → 4 * b - 4 * a ∈ Set.Icc 0 12 by clear * -; grind) _ _ this using 2
    --> ⊢ … = 4 * (coefs (wid x) * (tt ↑t ^ (Y.e (o ^^ k) (wport x) + 4) * (tt ↑t ^ Y.e o (11 * k.toNat))⁻¹) / tt ↑t ^ 4 / 4 * ↑(Y.v (o ^^ k) (wport x) (wsrc x)))
    unfold State.real
    --> ⊢ coefs (wid x) * (tt ↑t ^ Y.e (o ^^ k) (wport x) * ↑(Y.v (o ^^ k) (wport x) (wsrc x)) / tt ↑t ^ Y.e o (11 * k.toNat)) = …
    field
  --> i : ℕ;  hi : i < nl g
  --> ⊢ ↑(Y.v o (11 * k.toNat) (lsrc (lfirst g + i))) - unrounded (Y.real t) o (lsrc (lfirst g + i)) / tt ↑t ^ Y.e o (11 * k.toNat) ∈ Set.Icc 0 (if lsrc (lfirst g + i) < NRAW ∧ NRAW ≤ g then 0 else ↑(err (lsrc (lfirst g + i))))
  · have ⟨_, _, a, b⟩ := local_mem G hi
    --> h : Steps t b✝ X Y;  left✝¹ : lfirst g + i < NY;  left✝ : ldst (lfirst g + i) = g
    --> a : lsrc (lfirst g + i) < g;  b : kind (lsrc (lfirst g + i)) = kind g
    simpa only [b, hk, hg.not_ge, and_false, if_false] using ih _ a (a.trans hg)

theorem Valid.balance (hF : Valid F) (Z : Val) : ∑ o, ∑ x ∈ range NW, unrounded Z o (wsrc x) * hold (raw F) o (span x) x =
    ∑ o, ∑ x ∈ range NW, Z o (wport x) (wsrc x) * hold (raw F) o (span x - wlag x) x := calc
  _ = ∑ o, ∑ i ∈ range NIN, inflow Z (o ^^ kind i == 1) i * (scale i * raw F (o ^^ kind i == 1) (hor i) (lab i)) := by
    simp only [unrounded, sum_mul]
    --> ⊢ ∑ x, ∑ x_1 ∈ range NW, ∑ i ∈ range NIN, path i (wsrc x_1) * inflow Z (x ^^ kind i == 1) i * hold (raw F) x (span x_1) x_1 = …
    refine sum_congr rfl fun o _ => sum_comm.trans (sum_same fun i hi => ?_)
    --> o : Bool;  x✝ : o ∈ univ;  i : ℕ;  hi : i < NIN
    --> ⊢ ∑ x ∈ range NW, path i (wsrc x) * inflow Z (o ^^ kind i == 1) i * hold (raw F) o (span x) x = …
    rw [← hF.input hi, mul_sum]
    --> ⊢ … = ∑ i_1 ∈ range NW, inflow Z (o ^^ kind i == 1) i * (path i (wsrc i_1) * hold (raw F) o (span i_1) i_1)
    exact sum_same fun _ _ => by ring
  _ = ∑ o, ∑ i ∈ range NIN, inflow Z o i * (scale i * raw F o (hor i) (lab i)) := by
    rw [sum_comm, sum_comm (s := univ)]
    --> ⊢ ∑ y ∈ range NIN, ∑ x, inflow Z (x ^^ kind y == 1) y * (scale y * raw F (x ^^ kind y == 1) (hor y) (lab y)) = ∑ y ∈ range NIN, ∑ x, inflow Z x y * (scale y * raw F x (hor y) (lab y))
    exact sum_same fun i _ => by cases kind i == 1 <;> simp [add_comm]
  _ = _ := sum_congr rfl fun o _ => by
    --> ⊢ ∑ i ∈ range NIN, inflow Z o i * (scale i * raw F o (hor i) (lab i)) = ∑ x ∈ range NW, Z o (wport x) (wsrc x) * hold (raw F) o (span x - wlag x) x
    rw [sum_same fun i hi => by rw [inflow, sum_wires (hi.trans_le NIN_le) fun x => coefs (wid x) * Z o (wport x) (wsrc x), sum_mul], sum_comm]
    --> ⊢ ∑ y ∈ range NW, ∑ x ∈ range NIN, (if wdst y = x then coefs (wid y) * Z o (wport y) (wsrc y) else 0) * (scale x * raw F o (hor x) (lab x)) = …
    refine sum_same fun x hx => ?_
    --> x : ℕ;  hx : x < NW
    --> ⊢ ∑ x_1 ∈ range NIN, (if wdst x = x_1 then coefs (wid x) * Z o (wport x) (wsrc x) else 0) * (scale x_1 * raw F o (hor x_1) (lab x_1)) = …
    simp [fact.wires x hx, hold, worth.eq]
    --> ⊢ … * (scale (wdst x) * raw F o (hor (wdst x)) (lab (wdst x))) = Z o (wport x) (wsrc x) * (coefs (wid x) * scale (wdst x) * raw F o (hor (wdst x)) (lab (wdst x)))
    ring

theorem raw_step (s) : raw (step t b F) o (s + 1) j = tt t ^ (o ^^ b).toNat * raw F (o ^^ b) s j := by
  simp [raw, step_succ, mul_sum, mul_left_comm]

theorem Valid.hold_nonneg (hF : Valid F) (o s) (hx : x < NW) : 0 ≤ hold (raw F) o s x := mul_nonneg (worth_pos hx).le (hF.raw_nonneg ..)
positive hold _ _ _ _, Valid.hold_nonneg
positive raw _ _ _ _, Valid.raw_nonneg

theorem State.real_nonneg (X : State) (t o p g) : 0 ≤ X.real t o p g := by unfold real; /-> ⊢ 0 ≤ tt ↑t ^ X.e o p * ↑(X.v o p g) -/ positivity
positive State.real _ _ _ _ _, State.real_nonneg

theorem Valid.mass_nonneg (hF : Valid F) (X : State) (t) : 0 ≤ X.mass t F := by
  unfold State.mass link
  --> ⊢ 0 ≤ ∑ o, ∑ x ∈ range NW, ∑ l ∈ range (wlag x), X.real t o (port (wsrc x) l) (wsrc x) * hold (raw F) o (span x - l) x
  exact sum_nonneg fun _ _ => sum_ge_zero fun _ _ => by positivity
positive State.mass _ _ _, Valid.mass_nonneg

theorem port_mem (hx : x < NX) (hl : l < wlag x) : port (wsrc x) l < 52 ∧ port (wsrc x) l ≠ 10 ∧ l < span x := by
  given [port.eq (wsrc x) l, fact.lags.1 x hx, (fact.gates _ (wsrc_lt hx)).imp_right (·.1)] omega

theorem Steps.mass (h : Steps t b X Y) (hF : Valid F) : Y.mass t F - X.mass t (step t b F) ∈ Set.Icc 0 (Y.noise t F) := by
  have : X.mass t (step t b F) = ∑ o, ∑ x ∈ range NW, ∑ l ∈ range (wlag x), Y.real t o (port (wsrc x) (l + 1)) (wsrc x) * hold (raw F) o (span x - (l + 1)) x := by
    rw [State.mass, link, eq_comm]
    --> ⊢ … = ∑ o, ∑ x ∈ range NW, ∑ l ∈ range (wlag x), X.real t o (port (wsrc x) l) (wsrc x) * hold (raw (step t b F)) o (span x - l) x
    refine Fintype.sum_bijective (· ^^ b) (by cases b <;> decide) _ _ fun o => sum_same fun x hx => sum_same fun l hl => ?_
    --> o : Bool;  x : ℕ;  hx : x < NW;  l : ℕ;  hl : l < wlag x
    --> ⊢ … = X.real t (o ^^ b) (port (wsrc x) l) (wsrc x) * hold (raw (step t b F)) (o ^^ b) (span x - l) x
    have ⟨p, q, r⟩ := port_mem (hx.trans_le NW_le) hl
    --> p : port (wsrc x) l < 52;  q : port (wsrc x) l ≠ 10;  r : l < span x
    rw [show span x - l = span x - (l + 1) + 1 by omega, port.eq, ← add_assoc, ← port.eq]
    --> ⊢ Y.real t o (port (wsrc x) l + 1) (wsrc x) * hold (raw F) o (span x - (l + 1)) x = … * hold (raw (step t b F)) (o ^^ b) (span x - (l + 1) + 1) x
    simp [State.real, h.copy o _ p q, hold, raw_step]
    --> ⊢ tt ↑t ^ (X.e (o ^^ b) (port (wsrc x) l) + o.toNat) * ↑(X.v (o ^^ b) (port (wsrc x) l) (wsrc x)) * (worth x * raw F o (span x - (l + 1)) (lab (wdst x))) = tt ↑t ^ X.e (o ^^ b) (port (wsrc x) l) * ↑(X.v (o ^^ b) (port (wsrc x) l) (wsrc x)) * (worth x * (tt ↑t ^ o.toNat * raw F o (span x - (l + 1)) (lab (wdst x))))
    ring
  have : Y.mass t F - X.mass t (step t b F) = ∑ o, ∑ x ∈ range NW, tt t ^ Y.e o (11 * kind (wsrc x)) *
      (Y.v o (11 * kind (wsrc x)) (wsrc x) - unrounded (Y.real t) o (wsrc x) / tt t ^ Y.e o (11 * kind (wsrc x))) * hold (raw F) o (span x) x := by
    rw [this, State.mass, link]
    --> ⊢ ∑ o, ∑ x ∈ range NW, ∑ l ∈ range (wlag x), Y.real t o (port (wsrc x) l) (wsrc x) * hold (raw F) o (span x - l) x - ∑ o, ∑ x ∈ range NW, ∑ l ∈ range (wlag x), Y.real t o (port (wsrc x) (l + 1)) (wsrc x) * hold (raw F) o (span x - (l + 1)) x = …
    simp only [← sum_sub_distrib, fun o x => sum_range_sub' fun l => Y.real t o (port (wsrc x) l) (wsrc x) * hold (raw F) o (span x - l) x]
    --> ⊢ ∑ x, ∑ x_1 ∈ range NW, (Y.real t x (port (wsrc x_1) 0) (wsrc x_1) * hold (raw F) x (span x_1 - 0) x_1 - Y.real t x (port (wsrc x_1) (wlag x_1)) (wsrc x_1) * hold (raw F) x (span x_1 - wlag x_1) x_1) = …
    simp (disch := positivity) only [mul_sub, sub_mul, sum_sub_distrib, mul_div_cancel₀, hF.balance, wport.eq, port.eq _ 0]
    --> ⊢ ∑ x, ∑ x_1 ∈ range NW, Y.real t x (11 * kind (wsrc x_1) + 0) (wsrc x_1) * hold (raw F) x (span x_1 - 0) x_1 - ∑ x, ∑ x_1 ∈ range NW, … = ∑ x, ∑ x_1 ∈ range NW, tt ↑t ^ Y.e x (11 * kind (wsrc x_1)) * ↑(Y.v x (11 * kind (wsrc x_1)) (wsrc x_1)) * hold (raw F) x (span x_1) x_1 - ∑ x, ∑ x_1 ∈ range NW, Y.real t x (port (wsrc x_1) (wlag x_1)) (wsrc x_1) * hold (raw F) x (span x_1 - wlag x_1) x_1
    rfl
  rw [this]
  --> ⊢ ∑ o, ∑ x ∈ range NW, tt ↑t ^ Y.e o (11 * kind (wsrc x)) * (↑(Y.v o (11 * kind (wsrc x)) (wsrc x)) - unrounded (Y.real t) o (wsrc x) / tt ↑t ^ Y.e o (11 * kind (wsrc x))) * hold (raw F) o (span x) x ∈ Set.Icc 0 (Y.noise t F)
  exact ⟨sum_nonneg fun o _ => sum_ge_zero fun x hx => by given [(h.round o (wsrc_raw hx)).1] positivity,
    sum_le_sum fun o _ => sum_mono fun x hx => by grw [(h.round o (wsrc_raw hx)).2]⟩

end Numerics

end
end

section -- U.Classes


/-! A class is a set of functionals on futures, and `mu u F` is the reciprocal of their least value. -/
noncomputable section
namespace Numerics
open Finset Real RD

def Super (X : Val → ℝ) : Prop := ∀ ⦃a b : ℝ⦄ ⦃f g h : Val⦄, 0 ≤ a → 0 ≤ b →
  (∀ o, ∀ d < 41, ∀ j < NC, a * f o (d + 1) j + b * g o (d + 1) j ≤ h o (d + 1) j) → a * X f + b * X g ≤ X h

def test (o : Bool) (i : ℕ) : Val := fun p s j => if p = o ∧ s = slot i then lens i j else 0

structure InClass (u : ℕ) (X : Val → ℝ) : Prop where
  super : Super X
  le : ∀ o : Bool, ∀ i < NH, vec u o i ≤ X (test o i)

def mu (u : ℕ) (F : Val) : ℝ := ⨆ X : Subtype (InClass u), (X.1 (raw F))⁻¹

def back (R : Val) : Val := fun o s j =>
  if s = 0 then if j = 0 then 0 else ∑ d ∈ range 41, ∑ k ∈ range NC, row j d k * R (!o) (d + 1) k
  else if s = 40 ∧ j = 0 then R o 41 0 + R o 40 1 else R o s j

variable {X : Val → ℝ} {F G : Val} {o b : Bool} {t : Fin 3} {u v z d : ℕ} {c m : ℝ}

theorem Super.mono (h : Super X) (g : ∀ o, ∀ d < 41, ∀ j < NC, F o (d + 1) j ≤ G o (d + 1) j) : X F ≤ X G := by
  simpa using @h 1 0 F F G (by simp) le_rfl (by simpa only [one_mul, zero_mul, add_zero])

theorem Super.mul (h : Super X) (hc : 0 ≤ c) : Super (c * X ·) := fun _ _ _ _ _ a b g => by linear_combination c * h a b g

theorem Super.sum {ι : Type} {s : Finset ι} {X : ι → Val → ℝ} (h : ∀ i ∈ s, Super (X i)) : Super (∑ i ∈ s, X i ·) := fun _ _ _ _ _ a b g => by
  --> ⊢ x✝⁴ * (fun x => ∑ i ∈ s, X i x) x✝² + x✝³ * (fun x => ∑ i ∈ s, X i x) x✝¹ ≤ (fun x => ∑ i ∈ s, X i x) x✝
  simpa only [sum_add_distrib, mul_sum] using sum_le_sum fun i hi => h i hi a b g

variable [Fact Facts]

theorem super_link (X : State) (t) : Super (link (X.real t)) := by
  unfold link
  --> ⊢ Super fun R => ∑ o, ∑ x ∈ range NW, ∑ l ∈ range (wlag x), X.real t o (port (wsrc x) l) (wsrc x) * hold R o (span x - l) x
  refine .sum fun o _ => .sum fun x hx => .sum fun l hl => ?_
  --> o : Bool;  x✝ : o ∈ univ;  x : ℕ;  hx : x ∈ range NW;  l : ℕ;  hl : l ∈ range (wlag x)
  --> ⊢ Super fun R => X.real t o (port (wsrc x) l) (wsrc x) * hold R o (span x - l) x
  rw [mem_range] at hx hl
  --> hx : x < NW;  hl : l < wlag x
  have := fact.lags.1 x (hx.trans_le NW_le)
  --> this : wlag x ≤ life (wsrc x) ∧ wlag x ≤ span x ∧ span x < 42
  rw [show span x - l = span x - l - 1 + 1 by omega]
  --> ⊢ Super fun R => X.real t o (port (wsrc x) l) (wsrc x) * hold R o (span x - l - 1 + 1) x
  exact Super.mul (Super.mul (fun _ _ _ _ _ _ _ g => g _ _ (by omega) _ (lab_lt hx)) (worth_pos hx).le) (X.real_nonneg ..)

theorem Super.next (h : Super X) : Super fun R => X (delay (tt t) b (back R)) := fun x y f g k hx hy H => h hx hy fun o d hd j hj => by
  --> ⊢ x * delay (tt ↑t) b (back f) o (d + 1) j + y * delay (tt ↑t) b (back g) o (d + 1) j ≤ delay (tt ↑t) b (back k) o (d + 1) j
  suffices x * back f (o ^^ b) d j + y * back g (o ^^ b) d j ≤ back k (o ^^ b) d j by
    --> this : x * back f (o ^^ b) d j + y * back g (o ^^ b) d j ≤ back k (o ^^ b) d j
    dsimp [delay]
    --> ⊢ x * (tt ↑t ^ (o ^^ b).toNat * back f (o ^^ b) d j) + y * (tt ↑t ^ (o ^^ b).toNat * back g (o ^^ b) d j) ≤ tt ↑t ^ (o ^^ b).toNat * back k (o ^^ b) d j
    linear_combination tt t ^ (o ^^ b).toNat * this
  rcases d with _ | d <;> simp only [back, Nat.add_one_ne_zero, ↓reduceIte] <;> split
  --> hd : 0 < 41;  h✝ : j = 0  ⊢ x * 0 + y * 0 ≤ 0
  · simp
  --> hd : 0 < 41;  h✝ : ¬j = 0
  --> ⊢ x * ∑ d ∈ range 41, ∑ k ∈ range NC, row j d k * f (!(o ^^ b)) (d + 1) k + y * ∑ d ∈ range 41, ∑ k ∈ range NC, row j d k * g (!(o ^^ b)) (d + 1) k ≤ ∑ d ∈ range 41, ∑ k_1 ∈ range NC, row j d k_1 * k (!(o ^^ b)) (d + 1) k_1
  · simp only [mul_sum, ← sum_add_distrib]
    --> ⊢ ∑ x_1 ∈ range 41, ∑ x_2 ∈ range NC, (x * (row j x_1 x_2 * f (!(o ^^ b)) (x_1 + 1) x_2) + y * (row j x_1 x_2 * g (!(o ^^ b)) (x_1 + 1) x_2)) ≤ …
    exact sum_mono fun d hd => sum_mono fun i hi => by linear_combination mul_le_mul_of_nonneg_left (H (!(o ^^ b)) d hd i hi) (row_nonneg (i := j) hd hi)
  --> hd : d + 1 < 41;  h✝ : d + 1 = 40 ∧ j = 0
  --> ⊢ x * (f (o ^^ b) 41 0 + f (o ^^ b) 40 1) + y * (g (o ^^ b) 41 0 + g (o ^^ b) 40 1) ≤ k (o ^^ b) 41 0 + k (o ^^ b) 40 1
  · linarith [H (o ^^ b) 40 (by simp) 0 hj.pos, H (o ^^ b) 39 (by simp) 1 fact.sizes.1]
  --> hd : d + 1 < 41;  h✝ : ¬(d + 1 = 40 ∧ j = 0)
  --> ⊢ x * f (o ^^ b) (d + 1) j + y * g (o ^^ b) (d + 1) j ≤ k (o ^^ b) (d + 1) j
  · exact H _ _ (by omega) _ hj

theorem InClass.next (h : InClass u X) (hz : 0 < z) (f : ∀ o < 2, follows u b o v z = 1) :
    InClass v fun R => 2 ^ 20 / z * X (delay (tt t) b (back R)) := by
  refine ⟨Super.mul (Super.next h.1) (by positivity), fun o i hi => ?_⟩
  --> o : Bool;  i : ℕ;  hi : i < NH
  --> ⊢ ↑(vec v o.toNat i) ≤ 2 ^ 20 / ↑z * X (delay (tt ↑t) b (back (test o i)))
  have ⟨s0, s1, i0, i1, s2, H⟩ := fact.feeds i hi
  --> s0 : 0 < slot i;  s1 : slot i < 42;  i0 : feed i 0 % 4294967296 < NH;  i1 : feed i 1 % 4294967296 < NH
  --> s2 : slot (feed i 1 % 4294967296) = 1
  --> H : ∀ j < NC, 0 ≤ lens i j ∧ (fed i 0 j ≤ if slot (feed i 0 % 4294967296) = 41 ∧ j = 0 then if slot i = 41 then lens i 0 else if slot i = 40 then lens i 1 else 0 else if slot (feed i 0 % 4294967296) = slot i + 1 then lens i j else 0) ∧ fed i 1 j ≤ if j = 0 then 0 else ∑ k ∈ range NC, row j (slot i - 1) k * lens i k
  replace f := yes (follows.eq ..) (f o (bit_lt o)) i hi
  --> f : z * vec v o.toNat i ≤ if o.toNat = 0 then sent u ((o.toNat + b.toNat) % 2) (feed i 0) + times TL (sent u ((o.toNat + b.toNat + 1) % 2) (feed i 1)) else times TL (sent u ((o.toNat + b.toNat) % 2) (feed i 0)) + sent u ((o.toNat + b.toNat + 1) % 2) (feed i 1)
  grw [← h.1 (a := tt t ^ o.toNat * ((feed i 0 / 4294967296 : ℕ) / 1048576)) (b := tt t ^ (!o).toNat * ((feed i 1 / 4294967296 : ℕ) / 1048576))
    (f := test (o ^^ b) (feed i 0 % 4294967296)) (g := test (!(o ^^ b)) (feed i 1 % 4294967296)) (by positivity) (by positivity) ?_,
    ← h.2 _ _ i0, ← h.2 _ _ i1]
  --> ⊢ ↑(vec v o.toNat i) ≤ 2 ^ 20 / ↑z * (tt ↑t ^ o.toNat * (↑(feed i 0 / 4294967296) / 1048576) * ↑(vec u (o ^^ b).toNat (feed i 0 % 4294967296)) + tt ↑t ^ (!o).toNat * (↑(feed i 1 / 4294967296) / 1048576) * ↑(vec u (!(o ^^ b)).toNat (feed i 1 % 4294967296)))
  · have T (x : ℕ) : times TL x ≤ tt t * x := by
      grw [(times_bounds ..).1, fact.slopes.2.2.2.2.2.2.2.2.2, (tt_mem t).1]
      --> ⊢ tt ↑t * 4294967296 * ↑x / 2 ^ 32 ≤ tt ↑t * ↑x
      linarith
    rw [bit_xor, bit_xnor, ← Nat.cast_le (α := ℝ)] at f
    --> f : ↑(z * vec v o.toNat i) ≤ ↑(if o.toNat = 0 then sent u (o ^^ b).toNat (feed i 0) + times TL (sent u (!(o ^^ b)).toNat (feed i 1)) else times TL (sent u (o ^^ b).toNat (feed i 0)) + sent u (!(o ^^ b)).toNat (feed i 1))
    rw [div_mul_eq_mul_div, le_div_iff₀ (by positivity)]
    --> ⊢ ↑(vec v o.toNat i) * ↑z ≤ 2 ^ 20 * …
    generalize (o ^^ b) = p at f
    --> p : Bool
    --> f : ↑(z * vec v o.toNat i) ≤ ↑(if o.toNat = 0 then sent u p.toNat (feed i 0) + times TL (sent u (!p).toNat (feed i 1)) else times TL (sent u p.toNat (feed i 0)) + sent u (!p).toNat (feed i 1))
    --> ⊢ ↑(vec v o.toNat i) * ↑z ≤ 2 ^ 20 * (… * ↑(vec u p.toNat (feed i 0 % 4294967296)) + … * ↑(vec u (!p).toNat (feed i 1 % 4294967296)))
    cases o <;> simp at f <;> grw [T] at f <;> simp [sent.eq] at f ⊢ <;> linarith
  --> ⊢ ∀ (o_1 : Bool), ∀ d < 41, ∀ j < NC, tt ↑t ^ o.toNat * (↑(feed i 0 / 4294967296) / 1048576) * test (o ^^ b) (feed i 0 % 4294967296) o_1 (d + 1) j + tt ↑t ^ (!o).toNat * (↑(feed i 1 / 4294967296) / 1048576) * test (!(o ^^ b)) (feed i 1 % 4294967296) o_1 (d + 1) j ≤ delay (tt ↑t) b (back (test o i)) o_1 (d + 1) j
  intro p d hd j hj
  --> p : Bool;  d : ℕ;  hd : d < 41;  j : ℕ;  hj : j < NC
  --> ⊢ … * test (o ^^ b) (feed i 0 % 4294967296) p (d + 1) j + … * test (!(o ^^ b)) (feed i 1 % 4294967296) p (d + 1) j ≤ delay (tt ↑t) b (back (test o i)) p (d + 1) j
  obtain ⟨l, f0, f1⟩ := H j hj
  --> l : 0 ≤ lens i j
  --> f0 : fed i 0 j ≤ if slot (feed i 0 % 4294967296) = 41 ∧ j = 0 then if slot i = 41 then lens i 0 else if slot i = 40 then lens i 1 else 0 else if slot (feed i 0 % 4294967296) = slot i + 1 then lens i j else 0
  --> f1 : fed i 1 j ≤ if j = 0 then 0 else ∑ k ∈ range NC, row j (slot i - 1) k * lens i k
  obtain ⟨s, e⟩ := Nat.exists_eq_add_one.2 s0
  --> s : ℕ;  e : slot i = s + 1
  simp only [test, s2, mul_assoc, mul_ite, ← fed.eq, mul_zero, delay, back, e] at f0 f1 ⊢
  --> f0 : fed i 0 j ≤ if … then if s + 1 = 41 then lens i 0 else if s + 1 = 40 then lens i 1 else 0 else if slot (feed i 0 % 4294967296) = s + 1 + 1 then lens i j else 0
  --> f1 : fed i 1 j ≤ if j = 0 then 0 else ∑ x ∈ range NC, row j (s + 1 - 1) x * lens i x  ⊢ (long)
  have : s < 41 := by omega
  obtain rfl | rfl := p.eq_or_eq_not (o ^^ b)
  · have q : 0 ≤ tt t ^ o.toNat := by positivity
    replace f0 := mul_le_mul_of_nonneg_left f0 q
    --> f0 : tt ↑t ^ o.toNat * fed i 0 j ≤ tt ↑t ^ o.toNat * …  ⊢ (long)
    replace l := And.intro (mul_nonneg q l) (mul_nonneg q (H 1 fact.sizes.1).1)
    --> l : 0 ≤ tt ↑t ^ o.toNat * lens i j ∧ 0 ≤ tt ↑t ^ o.toNat * lens i 1  ⊢ (long)
    clear * - f0 l
    simp [mul_add] at f0 ⊢
    --> f0 : tt ↑t ^ o.toNat * fed i 0 j ≤ if … then if s = 40 then tt ↑t ^ o.toNat * lens i 0 else if s = 39 then tt ↑t ^ o.toNat * lens i 1 else 0 else if … then tt ↑t ^ o.toNat * lens i j else 0
    --> ⊢ (if d + 1 = slot (feed i 0 % 4294967296) then tt ↑t ^ o.toNat * fed i 0 j else 0) ≤ if d = 0 then 0 else if d = 40 ∧ j = 0 then (if s = 40 then tt ↑t ^ o.toNat * lens i 0 else 0) + if s = 39 then tt ↑t ^ o.toNat * lens i 1 else 0 else if d = s + 1 then tt ↑t ^ o.toNat * lens i j else 0
    grind
  · replace f1 := mul_le_mul_of_nonneg_left f1 (show 0 ≤ tt t ^ (!o).toNat by positivity)
    --> f1 : tt ↑t ^ (!o).toNat * fed i 1 j ≤ tt ↑t ^ (!o).toNat * …  ⊢ (long)
    cases d <;> simp [this] at f1 ⊢
    --> hd : 0 < 41
    --> f1 : tt ↑t ^ (!o).toNat * fed i 1 j ≤ if j = 0 then 0 else tt ↑t ^ (!o).toNat * ∑ x ∈ range NC, row j s x * lens i x
    --> ⊢ tt ↑t ^ (!o).toNat * fed i 1 j ≤ if j = 0 then 0 else tt ↑t ^ (!o).toNat * ∑ x ∈ range NC, row j s x * lens i x
    exact f1

theorem Valid.back_le (hF : Valid F) (h : Super X) : X (delay (tt t) b (back (raw F))) ≤ X (raw (step t b F)) := by
  refine h.mono fun o d hd j hj => (mul_le_mul_of_nonneg_left ?_ (by positivity)).trans_eq (raw_step d).symm
  --> o : Bool;  d : ℕ;  hd : d < 41;  j : ℕ;  hj : j < NC
  --> ⊢ back (raw F) (o ^^ b) (d + 1 - 1) j ≤ raw F (o ^^ b) d j
  given [hF.tail (o ^^ b) 40, hF.raw_nonneg (o ^^ b) 0 0, @Valid.raw_wall _ F (o ^^ b) j hF] grind [back, raw_zero]

theorem hubunit_pos (hd : d < 41) : 0 < hubunit d := (fact.hubs.1 d hd).2.2.1
positive hubunit _, hubunit_pos

theorem InClass.hub (h : InClass u X) (hF : Valid F) (o : Bool) :
    ∑ d ∈ range 41, raw F o (d + 1) (carrier (d + 1)) / hubunit d * vec u o (hubs d) ≤ X (raw F) := by
  suffices ∀ n ≤ 41, ∑ d ∈ range n, raw F o (d + 1) (carrier (d + 1)) / hubunit d * vec u o (hubs d) ≤
      X fun o s j => if s ≤ n then raw F o s j else 0 from (this 41 le_rfl).trans (Super.mono h.1 (by grind))
  intro n hn
  --> n : ℕ;  hn : n ≤ 41
  induction n with
  --> hn : 0 ≤ 41  ⊢ ∑ d ∈ range 0, … ≤ X fun o s j => if s ≤ 0 then raw F o s j else 0
  | zero => simpa using @h.1 0 0 F F (fun o s j => if s = 0 then raw F o s j else 0)
  | succ n ih =>
    --> ih : n ≤ 41 → ∑ d ∈ range n, raw F o (d + 1) (carrier (d + 1)) / hubunit d * ↑(vec u o.toNat (hubs d)) ≤ X fun o s j => if s ≤ n then raw F o s j else 0
    --> hn : n + 1 ≤ 41  ⊢ ∑ d ∈ range (n + 1), … ≤ X fun o s j => if s ≤ n + 1 then raw F o s j else 0
    have ⟨a, b, c, e⟩ := fact.hubs.1 n hn
    --> a : hubs n < NH;  b : slot (hubs n) = n + 1;  c : 0 < hubunit n
    --> e : ∀ j < NC, j = carrier (n + 1) ∨ lens (hubs n) j = 0
    grw [sum_range_succ, ih (by omega), h.2 o _ a, ← one_mul (X _)]
    --> ⊢ (1 * X fun o s j => if s ≤ n then raw F o s j else 0) + raw F o (n + 1) (carrier (n + 1)) / hubunit n * X (test o (hubs n)) ≤ …
    refine h.1 zero_le_one (by positivity) fun p d _ j hj => ?_
    --> p : Bool;  d : ℕ;  x✝ : d < 41;  j : ℕ;  hj : j < NC
    --> ⊢ (1 * if d + 1 ≤ n then raw F p (d + 1) j else 0) + … * test o (hubs n) p (d + 1) j ≤ if d + 1 ≤ n + 1 then raw F p (d + 1) j else 0
    have := hF.raw_nonneg p (d + 1) j
    --> this : 0 ≤ raw F p (d + 1) j
    obtain rfl | e := e j hj
    --> hj : carrier (n + 1) < NC;  this : 0 ≤ raw F p (d + 1) (carrier (n + 1))
    --> ⊢ (1 * if d + 1 ≤ n then raw F p (d + 1) (carrier (n + 1)) else 0) + … * test o (hubs n) p (d + 1) (carrier (n + 1)) ≤ if d + 1 ≤ n + 1 then raw F p (d + 1) (carrier (n + 1)) else 0
    · simp [test, b, ← hubunit.eq, c.ne']
      --> ⊢ ((if d < n then raw F p (d + 1) (carrier (n + 1)) else 0) + if p = o ∧ d = n then raw F o (n + 1) (carrier (n + 1)) else 0) ≤ if d ≤ n then raw F p (d + 1) (carrier (n + 1)) else 0
      clear * - this
      grind
    --> e : lens (hubs n) j = 0
    · simp [test, e]
      --> ⊢ (if d < n then raw F p (d + 1) j else 0) ≤ if d ≤ n then raw F p (d + 1) j else 0
      clear * - this
      grind

theorem Valid.floor (hF : Valid F) (hu : u < NU) : ∃ o, ∀ X, InClass u X → F o 41 0 / hubunit 40 ≤ X (raw F) := by
  refine (Bool.exists_bool (p := fun o => 0 < vec u o (hubs 40)) |>.2 (fact.hubs.2 u hu)).imp fun o (g : 1 ≤ _) X h => ?_
  --> o : Bool;  g : 1 ≤ vec u o.toNat (hubs 40);  X : Val → ℝ;  h : InClass u X
  have : 40 < 41 := by simp
  grw [← h.hub hF o, ← le_sum this fun _ _ => by positivity, ← g]
  --> ⊢ F o 41 0 / hubunit 40 ≤ raw F o (40 + 1) (carrier (40 + 1)) / hubunit 40 * ↑1
  simp [carrier.eq]

section
variable (hF : Valid F) (hu : u < NU)
include hF hu

theorem InClass.pos (h : InClass u X) : 0 < X (raw F) :=
  have ⟨_, g⟩ := hF.floor hu
  (div_pos (hF.pos ..) (hubunit_pos (by simp))).trans_le (g X h)

theorem mu_nonneg : 0 ≤ mu u F := Real.iSup_nonneg fun X => inv_nonneg.2 (X.2.pos hF hu).le

theorem InClass.one_le (h : InClass u X) : 1 ≤ mu u F * X (raw F) := by
  have ⟨_, g⟩ := hF.floor hu
  --> w✝ : Bool;  g : ∀ (X : Val → ℝ), InClass u X → F w✝ 41 0 / hubunit 40 ≤ X (raw F)
  refine (inv_le_iff_one_le_mul₀ (h.pos hF hu)).1 (le_ciSup_of_le ?_ ⟨X, h⟩ le_rfl)
  --> ⊢ BddAbove (Set.range fun X => (↑X (raw F))⁻¹)
  exact ⟨_, Set.forall_mem_range.2 fun X => inv_anti₀ (div_pos (hF.pos ..) (hubunit_pos (by simp))) (g X X.2)⟩

theorem mu_le (hm : 0 ≤ m) (hc : 0 ≤ c) (h : ∀ X, InClass u X → c ≤ m * X (raw F)) : mu u F * c ≤ m := by
  rw [mu, Real.iSup_mul_of_nonneg hc]
  --> ⊢ ⨆ i, (↑i (raw F))⁻¹ * c ≤ m
  exact Real.iSup_le (fun X => (inv_mul_le_iff₀' (X.2.pos hF hu)).2 (h X X.2)) hm

end
positive mu _ _, mu_nonneg
attribute [irreducible] mu

theorem mu_bounded : ∃ K ≥ 0, ∀ F, Valid F → ∀ u < NU, ∀ o, ∀ s < 42, ∀ k < NA, mu u F * F o s k ≤ K := by
  have ⟨K, K0, h⟩ := bounded
  --> K : ℝ;  K0 : K > 0;  h : ∀ (F : Val), Valid F → Bounded K F
  have := hubunit_pos (d := 40) (by simp)
  --> this : 0 < hubunit 40
  refine ⟨K * hubunit 40, by positivity, fun F hF u hu o s hs k hk => mu_le hF hu (by positivity) (hF.nonneg ..) fun X hX => ?_⟩
  --> F : Val;  hF : Valid F;  u : ℕ;  hu : u < NU;  o : Bool;  s : ℕ;  hs : s < 42;  k : ℕ;  hk : k < NA
  --> X : Val → ℝ;  hX : InClass u X  ⊢ F o s k ≤ K * hubunit 40 * X (raw F)
  have ⟨p, g⟩ := hF.floor hu
  --> p : Bool;  g : ∀ (X : Val → ℝ), InClass u X → F p 41 0 / hubunit 40 ≤ X (raw F)
  grw [h F hF s hs k hk o p, ← g X hX]
  --> ⊢ K * F p 41 0 ≤ K * hubunit 40 * (F p 41 0 / hubunit 40)
  exact le_of_eq (by field)

theorem nx_lt (hu : u < NU) (b : Bool) : nx (2 * u + b) < NU := (fact.follows u hu b (bit_lt b)).1

theorem factor_pos (hu : u < NU) (b : Bool) : 0 < factor (2 * u + b) := by
  have := (fact.follows u hu b (bit_lt b)).2.1
  --> this : 4294967296 ≤ ↑(factor (2 * u + b.toNat)) * ex (toll (2 * u + b.toNat))
  contrapose! this
  --> this : factor (2 * u + b.toNat) ≤ 0
  --> ⊢ ↑(factor (2 * u + b.toNat)) * ex (toll (2 * u + b.toNat)) < 4294967296
  simp [Nat.le_zero.1 this]

theorem mu_step (hF : Valid F) (hu : u < NU) : mu u (step t b F) ≤ 2 ^ 20 / factor (2 * u + b) * mu (nx (2 * u + b)) F := by
  have hv := nx_lt hu b
  --> hv : nx (2 * u + b.toNat) < NU
  refine (mul_one _).ge.trans (mu_le (hF.next ..) hu (by positivity) zero_le_one fun X h => ?_)
  --> X : Val → ℝ;  h : InClass u X
  --> ⊢ 1 ≤ 2 ^ 20 / ↑(factor (2 * u + b.toNat)) * mu (nx (2 * u + b.toNat)) F * X (raw (step t b F))
  grw [← hF.back_le h.1]
  --> ⊢ 1 ≤ 2 ^ 20 / ↑(factor (2 * u + b.toNat)) * mu (nx (2 * u + b.toNat)) F * X (delay (tt ↑t) b (back (raw F)))
  linarith [(h.next (t := t) (factor_pos hu b) (fact.follows u hu b (bit_lt b)).2.2).one_le hF hv]

theorem mu_after (hF : Valid F) (hu : u < NU) (ic : ℕ) : ex ic * mu u (step t b F) ≤ ex (after u b ic) * mu (nx (2 * u + b)) F := by
  have := nx_lt hu b
  --> this : nx (2 * u + b.toNat) < NU
  have := factor_pos hu b
  --> this : 0 < factor (2 * u + b.toNat)
  grw [mu_step hF hu, after.eq, ← ex_sub, ex_add, ← mul_assoc, mul_div_assoc, ex_lit 98304 rfl]
  --> ⊢ ex ic * (2 ^ 20 / ↑(factor (2 * u + b.toNat))) * mu (nx (2 * u + b.toNat)) F ≤ ex ic * (ex (toll (2 * u + b.toNat)) / 2 ^ (98304 / 8192)) * mu (nx (2 * u + b.toNat)) F
  gcongr _ * ?_ * _
  --> ⊢ 2 ^ 20 / ↑(factor (2 * u + b.toNat)) ≤ ex (toll (2 * u + b.toNat)) / 2 ^ (98304 / 8192)
  have := (fact.follows u hu b (bit_lt b)).2.1
  --> this : 4294967296 ≤ ↑(factor (2 * u + b.toNat)) * ex (toll (2 * u + b.toNat))
  rw [div_le_div_iff₀ (by positivity) (by positivity)]
  --> ⊢ 2 ^ 20 * 2 ^ (98304 / 8192) ≤ ex (toll (2 * u + b.toNat)) * ↑(factor (2 * u + b.toNat))
  norm_num
  --> ⊢ 4294967296 ≤ ex (toll (2 * u + b.toNat)) * ↑(factor (2 * u + b.toNat))
  linarith

theorem Valid.hubs (hF : Valid F) (o) : F o 1 0 = ∑ d ∈ range 41, raw F o (d + 1) (carrier (d + 1)) := by
  rw [hF.telescope o 1 40, sum_range_succ _ 40, add_comm]
  --> ⊢ ∑ d ∈ range 40, raw F o (1 + d) 1 + F o (1 + 40) 0 = ∑ x ∈ range 40, raw F o (x + 1) (carrier (x + 1)) + raw F o (40 + 1) (carrier (40 + 1))
  exact congrArg₂ _ (sum_same fun d hd => by simp [carrier.eq, hd.ne, add_comm]) (by simp [carrier.eq])

theorem mu_lead (hF : Valid F) : 1 ≤ mu (lead 0) F * (start0 * (step 0 false)^[LEAD] F false 1 0) := by
  have ⟨hu, f, s, v⟩ := fact.lead
  --> hu : lead 0 < NU;  f : ∀ n < LEAD, ∀ o < 2, follows (lead (n + 1)) 0 o (lead n) 1048576 = 1
  --> s : 0 < start0
  --> v : ∀ i < NH, vec (lead LEAD) 1 i = 0 ∧ ↑(vec (lead LEAD) 0 i) ≤ start0 * lens i (carrier (slot i))
  suffices ∀ n k, k + n = LEAD → ∃ X, InClass (lead k) X ∧ ∀ F, Valid F → X (raw F) ≤ start0 * (step 0 false)^[n] F false 1 0 by
    --> this : ∀ (n k : ℕ), k + n = LEAD → ∃ X, InClass (lead k) X ∧ ∀ (F : Val), Valid F → X (raw F) ≤ start0 * (step 0 false)^[n] F false 1 0
    have ⟨X, h, g⟩ := this _ 0 (zero_add _)
    --> X : Val → ℝ;  h : InClass (lead 0) X
    --> g : ∀ (F : Val), Valid F → X (raw F) ≤ start0 * (step 0 false)^[LEAD] F false 1 0
    grw [← g F hF, h.one_le hF hu]
  intro n
  --> n : ℕ
  --> ⊢ ∀ (k : ℕ), k + n = LEAD → ∃ X, InClass (lead k) X ∧ ∀ (F : Val), Valid F → X (raw F) ≤ start0 * (step 0 false)^[n] F false 1 0
  induction n with
  | zero =>
    --> ⊢ ∀ (k : ℕ), k + 0 = LEAD → ∃ X, InClass (lead k) X ∧ ∀ (F : Val), Valid F → X (raw F) ≤ start0 * (step 0 false)^[0] F false 1 0
    rintro k (rfl : k = _)
    --> ⊢ ∃ X, InClass (lead LEAD) X ∧ ∀ (F : Val), Valid F → X (raw F) ≤ start0 * (step 0 false)^[0] F false 1 0
    refine ⟨fun R => start0 * ∑ d ∈ range 41, R false (d + 1) (carrier (d + 1)), ⟨?_, fun o i hi => ?_⟩, fun F hF => by simp [hF.hubs]⟩
    --> ⊢ Super fun R => start0 * ∑ d ∈ range 41, R false (d + 1) (carrier (d + 1))
    · exact Super.mul (Super.sum fun d hd _ _ _ _ _ _ _ g => g _ _ (mem_range.1 hd) (carrier (d + 1)) (by given [fact.sizes.1] grind [carrier.eq])) s.le
    --> o : Bool;  i : ℕ;  hi : i < NH
    --> ⊢ ↑(vec (lead LEAD) o.toNat i) ≤ start0 * ∑ d ∈ range 41, test o i false (d + 1) (carrier (d + 1))
    · have ⟨s0, s1, _⟩ := fact.feeds i hi
      --> s0 : 0 < slot i;  s1 : slot i < 42
      --> right✝ : feed i 0 % 4294967296 < NH ∧ feed i 1 % 4294967296 < NH ∧ slot (feed i 1 % 4294967296) = 1 ∧ ∀ j < NC, 0 ≤ lens i j ∧ (fed i 0 j ≤ if slot (feed i 0 % 4294967296) = 41 ∧ j = 0 then if slot i = 41 then lens i 0 else if slot i = 40 then lens i 1 else 0 else if slot (feed i 0 % 4294967296) = slot i + 1 then lens i j else 0) ∧ fed i 1 j ≤ if j = 0 then 0 else ∑ k ∈ range NC, row j (slot i - 1) k * lens i k
      obtain ⟨d, e⟩ := Nat.exists_eq_add_one.2 s0
      --> d : ℕ;  e : slot i = d + 1
      cases o <;> simp [test, e, show d < 41 by omega, e ▸ v i hi]
  | succ n ih =>
    --> ih : ∀ (k : ℕ), k + n = LEAD → ∃ X, InClass (lead k) X ∧ ∀ (F : Val), Valid F → X (raw F) ≤ start0 * (step 0 false)^[n] F false 1 0
    --> ⊢ ∀ (k : ℕ), k + (n + 1) = LEAD → ∃ X, InClass (lead k) X ∧ ∀ (F : Val), Valid F → X (raw F) ≤ start0 * (step 0 false)^[n + 1] F false 1 0
    intro k e
    --> k : ℕ;  e : k + (n + 1) = LEAD
    have ⟨X, h, g⟩ := ih (k + 1) (by omega)
    --> X : Val → ℝ;  h : InClass (lead (k + 1)) X
    --> g : ∀ (F : Val), Valid F → X (raw F) ≤ start0 * (step 0 false)^[n] F false 1 0
    refine ⟨_, h.next (t := 0) (b := false) (by simp) (f k (by omega)), fun F hF => ?_⟩
    --> hF✝ : Valid F✝
    --> ⊢ 2 ^ 20 / ↑1048576 * X (delay (tt ↑0) false (back (raw F))) ≤ start0 * (step 0 false)^[n + 1] F false 1 0
    grw [hF.back_le h.1, g _ (hF.next ..)]
    --> ⊢ 2 ^ 20 / ↑1048576 * (start0 * (step 0 false)^[n] (step 0 false F) false 1 0) ≤ …
    norm_num

end Numerics

end
end

section -- U.Weights


/-! The weights bound the mean of each entry of the future, relative to the least value of a class. -/
noncomputable section
namespace Numerics
open Finset Real RD Filter

structure Slow where
  ω : W → ℝ
  mean : ℝ
  nonneg : ∀ w, 0 ≤ ω w
  pos : 0 < mean
  slow : ∀ b w, ω (b :: w) ≤ margin * ω w
  under : Under ω mean

positive Slow.ω _ _, Slow.nonneg
positive Slow.mean _, Slow.pos

def Light (S : Slow) (u : ℕ) (f : Val → ℝ) (c : ℝ) : Prop :=
  ∀ t k, Under (fun w => S.ω w * (mu u (fut t k w) * f (fut t k w))) (S.mean * c)

variable {S : Slow} {u s k a q n : ℕ} {o : Bool} {f g : Val → ℝ} {c d x C : ℝ}

protected theorem Light.add (h : Light S u f c) (k : Light S u g d) : Light S u (fun F => f F + g F) (c + d) :=
  fun t n => by simpa only [mul_add] using (h t n).add (k t n)

theorem Light.mul (h : Light S u f c) (hx : 0 ≤ x) : Light S u (x * f ·) (x * c) :=
  fun t n => by simpa only [mul_left_comm x] using (h t n).mul hx

theorem Light.zero : Light S u (fun _ => 0) 0 := by simp [Light, Under.const]

protected theorem Light.sum {ι : Type} {s : Finset ι} {f : ι → Val → ℝ} {c : ι → ℝ} (h : ∀ i ∈ s, Light S u (f i) (c i)) :
    Light S u (∑ i ∈ s, f i ·) (∑ i ∈ s, c i) := fun t n => by simpa only [mul_sum] using Under.sum (h · · t n)

theorem Light.range {f : ℕ → Val → ℝ} {c : ℕ → ℝ} (h : ∀ i < n, Light S u (f i) (c i)) :
    Light S u (∑ i ∈ .range n, f i ·) (∑ i ∈ .range n, c i) := .sum (by simpa)

variable [Fact Facts]

theorem Light.mono (hu : u < NU) (h : Light S u f c) (hf : ∀ F, Valid F → g F ≤ f F) (hc : c ≤ d) : Light S u g d :=
  fun t n => (h t n).mono (fun w => by have := valid_fut t n w; grw [hf _ this]) (by gcongr)

theorem Light.le (h : Light S u f c) (hc : c ≤ d) : Light S u f d := fun t n => (h t n).mono (by simp) (by gcongr)

theorem one_lt_margin : 1 < margin := one_lt_theta.trans_le fact.mixing.1
theorem margin_pos : 0 < margin := one_pos.trans one_lt_margin
theorem rho_pos (hk : k < NA) : 0 < rho k := (fact.atoms k hk).1
positive margin, margin_pos
positive rho _, rho_pos

@[simps] def Slow.one : Slow := ⟨fun _ => 1, 1, by simp, one_pos, by simp [one_lt_margin.le], .const 1⟩

theorem sum_family (m w : ℕ → ℝ) :
    ∑ q ∈ range NQ, (∑ k ∈ range NA, if family k = q then rho k * m k else 0) * w q = ∑ k ∈ range NA, m k * (rho k * w (family k)) := by
  simp only [sum_mul]
  --> ⊢ ∑ x ∈ range NQ, ∑ i ∈ range NA, (if family i = x then rho i * m i else 0) * w x = …
  exact sum_comm.trans (sum_same fun k hk => by simp [fact.atoms k hk]; /-> k : ℕ;  hk : k < NA  ⊢ rho k * m k * w (family k) = m k * (rho k * w (family k)) -/ ring)

theorem wt_le (hu : u < NU) (hq : q < NQ) (h : 0 < level o n s q) : wt u o s q ≤ (cell u o n / level o n s q : ℝ) := by
  rw [le_div_iff₀ (by positivity), level.eq]
  --> ⊢ ↑(wt u o.toNat s q) * ↑(if n < NZ ∧ seat n (64 * s + q) < members0 n ∧ members n (seat n (64 * s + q)) = 64 * s + q then grade o.toNat n (seat n (64 * s + q)) else 0) ≤ ↑(cell u o.toNat n)
  norm_cast
  --> ⊢ (wt u o.toNat s q * if … then … else 0) ≤ cell u o.toNat n
  split_ifs with g
  --> g : n < NZ ∧ seat n (64 * s + q) < members0 n ∧ members n (seat n (64 * s + q)) = 64 * s + q
  --> ⊢ wt u o.toNat s q * grade o.toNat n (seat n (64 * s + q)) ≤ cell u o.toNat n
  · have := yes (dominates.eq ..) (fact.cells.2 u hu o (bit_lt o) n g.1) _ g.2.1
    --> this : wt u o.toNat (members n (seat n (64 * s + q)) / 64) (members n (seat n (64 * s + q)) % 64) * grade o.toNat n (seat n (64 * s + q)) ≤ cell u o.toNat n
    simpa [g.2.2, Nat.mul_add_div, Nat.div_eq_of_lt, Nat.mod_eq_of_lt, hq.trans_le fact.cells.1] using this
  --> g : ¬(n < NZ ∧ seat n (64 * s + q) < members0 n ∧ members n (seat n (64 * s + q)) = 64 * s + q)
  --> ⊢ wt u o.toNat s q * 0 ≤ cell u o.toNat n
  · simp

theorem major_nonneg (hk : k < NA) : 0 ≤ major a s k := by
  rw [major.eq]
  --> ⊢ 0 ≤ if a = 0 then if s = 0 then phi 1 k else ↑(if s = 1 ∧ k = 0 then 1 else 0) else if s = 0 then 0 else max 0 (fine a (s - 1) k - tails a s * phi 1 k + if k = 0 then tails a s - tails a (s - 1) else 0)
  given [phi_nonneg fact.sizes.1 hk] positivity
positive major _ _ _, major_nonneg

theorem sum_major (hu : u < NU) (ha : a < NA) (o : Bool) :
    ∑ s ∈ range 42, ∑ k ∈ range NA, major a s k * (rho k * wt u o s (family k)) ≤ rho a * wt u (if a = 0 then o.toNat else 1 - o) 0 (family a) := by
  have ⟨p, h⟩ := fact.payers a ha o (bit_lt o)
  --> p : ∀ s < 42, ∀ q < NQ, payer a s q < charges0 a ∧ 0 < billed o.toNat a s q
  --> h : ∀ n < charges0 a, (∑ s ∈ range 42, ∑ q ∈ range NQ, if payer a s q = n then load a s q / ↑(billed o.toNat a s q) else 0) * 67108865 ≤ ↑(charges o.toNat a n / 4294967296) * rho a
  calc
  _ ≤ ∑ s ∈ range 42, ∑ q ∈ range NQ, ∑ n ∈ range (charges0 a),
      (if payer a s q = n then load a s q / billed o a s q else 0) * cell u o (charges o a n % 4294967296) := by
    refine sum_mono fun s hs => (sum_family _ (wt u o s ·)).ge.trans (sum_mono fun q hq => ?_)
    --> s : ℕ;  hs : s < 42;  q : ℕ;  hq : q < NQ
    --> ⊢ (∑ k ∈ range NA, if family k = q then rho k * major a s k else 0) * ↑(wt u o.toNat s q) ≤ …
    have : 0 ≤ load a s q := load.eq .. ▸ sum_ge_zero fun k hk => by positivity
    grw [← load.eq, wt_le hu hq (billed.eq .. ▸ (p s hs q hq).2)]
    --> ⊢ load a s q * (↑(cell u o.toNat (charges o.toNat a (payer a s q) % 4294967296)) / ↑(level o.toNat (charges o.toNat a (payer a s q) % 4294967296) s q)) ≤ …
    simp [p s hs q hq, billed.eq, div_mul_eq_mul_div, mul_div_assoc]
  _ ≤ ∑ n ∈ range (charges0 a), rho a / 67108864 * bill u o (charges o a n) := by
    simp only [sum_comm (t := range (charges0 a)), ← sum_mul, bill.eq, Nat.cast_mul, ← mul_assoc]
    --> ⊢ ∑ x ∈ range (charges0 a), (∑ i ∈ range 42, ∑ i_1 ∈ range NQ, if payer a i i_1 = x then load a i i_1 / ↑(billed o.toNat a i i_1) else 0) * ↑(cell u o.toNat (charges o.toNat a x % 4294967296)) ≤ ∑ x ∈ range (charges0 a), rho a / 67108864 * ↑(charges o.toNat a x / 4294967296) * ↑(cell u o.toNat (charges o.toNat a x % 4294967296))
    gcongr with n hn
    --> n : ℕ;  hn : n ∈ range (charges0 a)
    --> ⊢ (∑ i ∈ range 42, ∑ i_1 ∈ range NQ, if payer a i i_1 = n then … else 0) ≤ rho a / 67108864 * ↑(charges o.toNat a n / 4294967296)
    have : 0 ≤ rho a * (charges o a n / 4294967296 : ℕ) := by positivity
    linarith only [h n (mem_range.1 hn), this]
  _ ≤ _ := by
    grw [← mul_sum, ← Nat.cast_sum, (fact.bills u hu o (bit_lt o) a ha).le, Nat.cast_mul]
    --> ⊢ rho a / 67108864 * (… * ↑67108864) ≤ rho a * ↑(wt u (if a = 0 then o.toNat else 1 - o.toNat) 0 (family a))
    exact le_of_eq (by ring)

theorem Valid.le_major (hF : Valid F) (ha : a < NA) (h0 : a ≠ 0) : F o 0 a ≤ ∑ s ∈ range 42, ∑ k ∈ range NA, major a s k * F (!o) s k := by
  have e := sum_range_sub (fun d => tails a d * F (!o) (d + 1) 0) 41
  --> e : ∑ i ∈ range 41, (tails a (i + 1) * F (!o) (i + 1 + 1) 0 - tails a i * F (!o) (i + 1) 0) = tails a 41 * F (!o) (41 + 1) 0 - tails a 0 * F (!o) (0 + 1) 0
  simp only [fact.atoms a ha, zero_mul, sub_zero] at e
  --> e : ∑ i ∈ range 41, (tails a (i + 1) * F (!o) (i + 1 + 1) 0 - tails a i * F (!o) (i + 1) 0) = 0
  have w : F o 0 a = wall F o a + 0 := by cases a; contradiction; /-> ha : n✝ + 1 < NA;  h0 : n✝ + 1 ≠ 0;  e : ∑ i ∈ range 41, (tails (n✝ + 1) (i + 1) * F (!o) (i + 1 + 1) 0 - tails (n✝ + 1) i * F (!o) (i + 1) 0) = 0  ⊢ F o 0 (n✝ + 1) = wall F o (n✝ + 1) + 0 -/ exact congr($(hF.filled.symm) o 0 _).trans (add_zero _).symm
  rw [w, ← e, wall, ← sum_add_distrib, sum_range_succ' _ 41]
  --> ⊢ ∑ x ∈ range 41, (∑ k ∈ range NA, |fine a x k| * F (!o) (x + 1) k + (tails a (x + 1) * F (!o) (x + 1 + 1) 0 - tails a x * F (!o) (x + 1) 0)) ≤ ∑ k ∈ range 41, ∑ k_1 ∈ range NA, major a (k + 1) k_1 * F (!o) (k + 1) k_1 + ∑ k ∈ range NA, major a 0 k * F (!o) 0 k
  refine le_add_of_le_of_nonneg (sum_mono fun d hd => ?_) (by simp [major.eq, h0])
  --> d : ℕ;  hd : d < 41
  --> ⊢ ∑ k ∈ range NA, |fine a d k| * F (!o) (d + 1) k + (tails a (d + 1) * F (!o) (d + 1 + 1) 0 - tails a d * F (!o) (d + 1) 0) ≤ ∑ k ∈ range NA, major a (d + 1) k * F (!o) (d + 1) k
  simp only [major.eq, h0, Nat.add_one_ne_zero, if_false]
  --> ⊢ … ≤ ∑ x ∈ range NA, max 0 (fine a (d + 1 - 1) x - tails a (d + 1) * phi 1 x + if x = 0 then tails a (d + 1) - tails a (d + 1 - 1) else 0) * F (!o) (d + 1) x
  refine le_trans ?_ (sum_mono fun k _ => mul_le_mul_of_nonneg_right (le_max_right ..) (hF.nonneg ..))
  --> ⊢ … ≤ ∑ i ∈ range NA, (fine a (d + 1 - 1) i - tails a (d + 1) * phi 1 i + if i = 0 then … else 0) * F (!o) (d + 1) i
  rw [sum_same fun k hk => by rw [abs_of_nonneg (fact.fine a ha d hd k hk)]]
  --> ⊢ ∑ i ∈ range NA, fine a d i * F (!o) (d + 1) i + … ≤ …
  simp [add_mul, sub_mul, sum_add_distrib, mul_assoc, ← mul_sum, NA_pos, hF.tail _ (d + 1), raw, sum_phi fact.sizes.1]
  --> ⊢ … + (… - tails a d * (F (!o) (d + 1 + 1) 0 + ∑ k ∈ range NA, phi 1 k * F (!o) (d + 1) k)) ≤ ∑ x ∈ range NA, fine a d x * F (!o) (d + 1) x - tails a (d + 1) * ∑ i ∈ range NA, phi 1 i * F (!o) (d + 1) i + (tails a (d + 1) * (F (!o) (d + 1 + 1) 0 + ∑ k ∈ range NA, phi 1 k * F (!o) (d + 1) k) - tails a d * (F (!o) (d + 1 + 1) 0 + ∑ k ∈ range NA, phi 1 k * F (!o) (d + 1) k))
  linarith

theorem delay_rule (hu : u < NU) (o : Bool) (hs : s < 41) (hq : q < NQ) :
    ∑ b : Bool, carry (2 * u + b) (o ^^ b) * wt (nx (2 * u + b)) (o ^^ b) s q < wt u o (s + 1) q * 16777216 ∨ o = false ∧ s = 0 ∧ q = 0 ∧ capped u = 1 := by
  simpa [add_comm] using yes (delays.eq ..) (fact.delays u hu o (bit_lt o)).2 s hs q hq

theorem deficit_nonneg : 0 ≤ deficit u n := by simp [deficit.eq]
theorem hubload_nonneg : 0 ≤ hubload q := hubload.eq q ▸ sum_ge_zero fun k hk => by given [phi_nonneg fact.sizes.1 hk] positivity
positive deficit _ _, deficit_nonneg
positive hubload _, hubload_nonneg

theorem wt_pos (hu : u < NU) (hs : s < 42) (hk : k < NA) : 1 ≤ wt u o s (family k) := by
  refine Nat.pos_of_ne_zero fun e => ?_
  --> e : wt u o.toNat s (family k) = 0  ⊢ False
  rcases s with _ | s
  --> hs : 0 < 42;  e : wt u o.toNat 0 (family k) = 0
  · have := fact.bills u hu (if k = 0 then o else !o).toNat (bit_lt _) k hk
    --> this : ∑ n ∈ range (charges0 k), bill u (if k = 0 then o else !o).toNat (charges (if k = 0 then o else !o).toNat k n) < wt u (if k = 0 then (if k = 0 then o else !o).toNat else 1 - (if k = 0 then o else !o).toNat) 0 (family k) * 67108864
    split_ifs at this <;> simp [e] at this
  --> hs : s + 1 < 42;  e : wt u o.toNat (s + 1) (family k) = 0
  obtain h | ⟨rfl, rfl, z, h⟩ := delay_rule (s := s) hu o (by omega) (fact.atoms k hk).2.1
  --> h : ∑ b, carry (2 * u + b.toNat) (o ^^ b).toNat * wt (nx (2 * u + b.toNat)) (o ^^ b).toNat s (family k) < wt u o.toNat (s + 1) (family k) * 16777216
  · omega
  --> hs : 0 + 1 < 42;  e : wt u false.toNat (0 + 1) (family k) = 0;  z : family k = 0;  h : capped u = 1
  have ⟨_, _, h⟩ := yes (capped.eq u) h
  --> left✝¹ : 0 < cap u;  left✝ : deficit u 40 = 0
  --> h : 1.000001 * (cap u + ∑ d ∈ range 40, deficit u d * ∑ q ∈ range NQ, hubload q * ↑(wt u 0 (d + 1) q)) ≤ rho 0 * ↑(wt u 0 1 0)
  rw [show wt u 0 1 0 = 0 by rwa [z] at e, Nat.cast_zero, mul_zero] at h
  --> h : 1.000001 * (cap u + ∑ d ∈ range 40, deficit u d * ∑ q ∈ range NQ, hubload q * ↑(wt u 0 (d + 1) q)) ≤ 0
  exact h.not_gt (by positivity)

def Holds (S : Slow) (C : ℝ) (s k : ℕ) : Prop := ∀ u < NU, ∀ o, Light S u (· o s k) (C * (rho k * wt u o s (family k)))

theorem holds_wall (hC : 0 ≤ C) (h : ∀ s < 41, ∀ k < NA, Holds S C (s + 1) k) : ∀ s < 42, ∀ k < NA, Holds S C s k := by
  have bill {a u} (ha : a < NA) (hu : u < NU) (o) (g : ∀ k < NA, major a 0 k ≠ 0 → Holds S C 0 k) :
      Light S u (fun F => ∑ s ∈ range 42, ∑ k ∈ range NA, major a s k * F o s k) (C * (rho a * wt u (if a = 0 then o.toNat else 1 - o) 0 (family a))) := by
    refine .le ?_ (mul_le_mul_of_nonneg_left (sum_major hu ha o) hC)
    --> ⊢ Light S u … (C * ∑ s ∈ range 42, ∑ k ∈ range NA, major a s k * (rho k * ↑(wt u o.toNat s (family k))))
    simp only [mul_sum, mul_left_comm C (major ..)]
    --> ⊢ Light S u … (∑ x ∈ range 42, ∑ x_1 ∈ range NA, major a x x_1 * (C * (rho x_1 * ↑(wt u o.toNat x (family x_1)))))
    refine .range fun s hs => .range fun k hk => ?_
    --> s : ℕ;  hs : s < 42;  k : ℕ;  hk : k < NA
    --> ⊢ Light S u (fun F => major a s k * F o s k) (major a s k * (C * (rho k * ↑(wt u o.toNat s (family k)))))
    by_cases e : major a s k = 0
    --> e : major a s k = 0
    · simp [e, Light.zero]
    --> e : ¬major a s k = 0
    refine .mul ?_ (by positivity)
    --> ⊢ Light S u (fun F => F o s k) (C * (rho k * ↑(wt u o.toNat s (family k))))
    cases s
    --> hs : 0 < 42;  e : ¬major a 0 k = 0
    --> ⊢ Light S u (fun F => F o 0 k) (C * (rho k * ↑(wt u o.toNat 0 (family k))))
    exacts [g k hk e u hu o, h _ (by omega) k hk u hu o]
  have w (a) (ha : a < NA) (h0 : a ≠ 0) : Holds S C 0 a := fun u hu o =>
    (bill ha hu (!o) (by simp [major.eq, h0])).mono hu (fun _ hF => hF.le_major ha h0) (by simp [h0])
  rintro (_ | s) hs a ha
  swap; /-> s : ℕ;  hs : s + 1 < 42;  a : ℕ;  ha : a < NA  ⊢ Holds S C (s + 1) a -/ exact h s (by omega) a ha
  --> hs : 0 < 42;  a : ℕ;  ha : a < NA  ⊢ Holds S C 0 a
  obtain h0 | rfl := ne_or_eq a 0
  --> h0 : a ≠ 0
  · exact w a ha h0
  --> ha : 0 < NA  ⊢ Holds S C 0 0
  refine fun u hu o => (bill ha hu o fun k hk e => w k hk (by rintro rfl; simp [major.eq, phi_tail] at e)).mono hu (fun F hF => ?_) (by simp)
  --> u : ℕ;  hu : u < NU;  o : Bool;  F : Val;  hF : Valid F
  --> ⊢ F o 0 0 ≤ ∑ s ∈ range 42, ∑ k ∈ range NA, major 0 s k * F o s k
  simp [sum_range_succ' _ 41, major.eq, ite_and, ha, hF.tail o 0, raw, sum_phi fact.sizes.1]

theorem light_cap (hu : u < NU) (h : capped u = 1) (hC : 1 ≤ C) (g : ∀ s < 42, ∀ k < NA, Holds S C s k) :
    Light S u (· false 1 0) (C / 1.000001 * (rho 0 * wt u 0 1 0)) := by
  have ⟨c0, d0, c⟩ := yes (capped.eq u) h
  --> c0 : 0 < cap u;  d0 : deficit u 40 = 0
  --> c : 1.000001 * (cap u + ∑ d ∈ range 40, deficit u d * ∑ q ∈ range NQ, hubload q * ↑(wt u 0 (d + 1) q)) ≤ rho 0 * ↑(wt u 0 1 0)
  have a : Light S u (fun F => ∑ d ∈ range 41, raw F false (d + 1) (carrier (d + 1)) / hubunit d * vec u 0 (hubs d)) 1 := fun t k => by
    --> t : Fin 3;  k : ℕ
    --> ⊢ Under (fun w => S.ω w * (mu u (fut t k w) * (fun F => ∑ d ∈ range 41, raw F false (d + 1) (carrier (d + 1)) / hubunit d * ↑(vec u 0 (hubs d))) (fut t k w))) (S.mean * 1)
    refine S.under.mono (fun w => mul_le_of_le_one_right (S.nonneg w) ?_) (by simp)
    --> w : W  ⊢ mu u (fut t k w) * … ≤ 1
    have hF := valid_fut t k w
    --> hF : Valid (fut t k w)
    exact mu_le hF hu zero_le_one (sum_ge_zero fun _ _ => by positivity) fun X h => by simpa using h.hub hF false
  refine ((a.mul c0.le).add (.range (n := 40) fun d hd => .mul (.range fun k hk =>
    (g (d + 1) (by omega) k hk u hu false).mul (phi_nonneg fact.sizes.1 hk)) (@deficit_nonneg u d _))).mono hu (fun F hF => ?_) ?_
  --> F : Val;  hF : Valid F
  --> ⊢ F false 1 0 ≤ cap u * ∑ d ∈ range 41, raw F false (d + 1) (carrier (d + 1)) / hubunit d * ↑(vec u 0 (hubs d)) + ∑ i ∈ range 40, deficit u i * ∑ i_1 ∈ range NA, phi 1 i_1 * F false (i + 1) i_1
  · trans ∑ d ∈ range 41, (cap u * (raw F false (d + 1) (carrier (d + 1)) / hubunit d * vec u 0 (hubs d)) + deficit u d * raw F false (d + 1) (carrier (d + 1)))
    --> ⊢ F false 1 0 ≤ ∑ d ∈ range 41, (cap u * (… * ↑(vec u 0 (hubs d))) + deficit u d * raw F false (d + 1) (carrier (d + 1)))
    · exact hF.hubs _ ▸ sum_mono fun d _ => by grw [deficit.eq, ← le_max_right]; /-> d : ℕ;  x✝ : d < 41  ⊢ … ≤ cap u * (… / hubunit d * ↑(vec u 0 (hubs d))) + (1 - cap u * ↑(vec u 0 (hubs d)) / hubunit d) * raw F false (d + 1) (carrier (d + 1)) -/ exact le_of_eq (by ring)
    --> ⊢ ∑ d ∈ range 41, (cap u * (… * ↑(vec u 0 (hubs d))) + deficit u d * raw F false (d + 1) (carrier (d + 1))) ≤ cap u * ∑ d ∈ range 41, raw F false (d + 1) (carrier (d + 1)) / hubunit d * ↑(vec u 0 (hubs d)) + …
    rw [sum_add_distrib, mul_sum, add_le_add_iff_left, sum_range_succ, d0, zero_mul, add_zero]
    --> ⊢ ∑ x ∈ range 40, deficit u x * raw F false (x + 1) (carrier (x + 1)) ≤ …
    exact sum_mono fun d hd => by simp [carrier.eq, hd.ne, raw, sum_phi fact.sizes.1]
  --> ⊢ cap u * 1 + ∑ i ∈ range 40, deficit u i * ∑ i_1 ∈ range NA, phi 1 i_1 * (C * (rho i_1 * ↑(wt u false.toNat (i + 1) (family i_1)))) ≤ C / 1.000001 * (rho 0 * ↑(wt u 0 1 0))
  · simp only [hubload.eq, sum_family, Bool.toNat_false, mul_left_comm _ C, ← mul_sum] at c ⊢
    --> c : 1.000001 * (cap u + ∑ x ∈ range 40, deficit u x * ∑ k ∈ range NA, phi 1 k * (rho k * ↑(wt u 0 (x + 1) (family k)))) ≤ rho 0 * ↑(wt u 0 1 0)
    --> ⊢ cap u * 1 + C * ∑ i ∈ range 40, deficit u i * ∑ i_1 ∈ range NA, phi 1 i_1 * (rho i_1 * ↑(wt u 0 (i + 1) (family i_1))) ≤ …
    linear_combination C / 1.000001 * c + cap u * hC

theorem holds_delay (hC : 1 ≤ C) (g : ∀ s < 42, ∀ k < NA, Holds S (C * (1 + 0.000001 / margin)) s k) : ∀ s < 42, ∀ k < NA, Holds S C s k := by
  refine holds_wall (by positivity) fun s hs k hk u hu o => ?_
  --> s : ℕ;  hs : s < 41;  k : ℕ;  hk : k < NA;  u : ℕ;  hu : u < NU;  o : Bool
  --> ⊢ Light S u (fun x => x o (s + 1) k) (C * (rho k * ↑(wt u o.toNat (s + 1) (family k))))
  have ⟨_, hq, z, _⟩ := fact.atoms k hk
  --> left✝ : 0 < rho k;  hq : family k < NQ;  z : if k = 0 then family k = 0 else 0 < family k
  --> right✝ : tails k 0 = 0 ∧ tails k 41 = 0
  obtain h | ⟨rfl, rfl, e, h⟩ := delay_rule hu o hs hq
  swap
  --> hs : 0 < 41;  e : family k = 0;  h : capped u = 1
  --> ⊢ Light S u (fun x => x false (0 + 1) k) (C * (rho k * ↑(wt u false.toNat (0 + 1) (family k))))
  · obtain rfl : k = 0 := by simpa [e] using z
    --> ⊢ Light S u (fun x => x false (0 + 1) 0) (C * (rho 0 * ↑(wt u false.toNat (0 + 1) (family 0))))
    refine (light_cap hu h (one_le_mul_of_one_le_of_one_le hC (by simp; positivity)) g).le ?_
    --> ⊢ C * (1 + 1e-6 / margin) / 1.000001 * (rho 0 * ↑(wt u 0 1 0)) ≤ C * …
    grw [← one_lt_margin, e]
    --> ⊢ C * (1 + 1e-6 / 1) / 1.000001 * (rho 0 * ↑(wt u 0 1 0)) ≤ C * (rho 0 * ↑(wt u false.toNat (0 + 1) 0))
    norm_num
  --> h : ∑ b, carry (2 * u + b.toNat) (o ^^ b).toNat * wt (nx (2 * u + b.toNat)) (o ^^ b).toNat s (family k) < wt u o.toNat (s + 1) (family k) * 16777216
  intro t n
  --> t : Fin 3;  n : ℕ
  --> ⊢ Under (fun w => S.ω w * (mu u (fut t n w) * (fun x => x o (s + 1) k) (fut t n w))) (S.mean * …)
  refine (Under.step fun b => ((g s (by omega) k hk _ (nx_lt hu b) (o ^^ b) t (n - 1)).mul
    (c := margin * (2 ^ 20 / factor (2 * u + b)) * tt 1 ^ (o ^^ b).toNat) ?_).mono (fun w => ?_) le_rfl).mono (fun _ => le_rfl) ?_
  --> b : Bool  ⊢ 0 ≤ margin * (2 ^ 20 / ↑(factor (2 * u + b.toNat))) * tt 1 ^ (o ^^ b).toNat
  · given [show 0 < tt 1 from tt_pos 1] positivity
  --> b : Bool;  w : W
  --> ⊢ S.ω (b :: w) * (mu u (fut t n (b :: w)) * (fun x => x o (s + 1) k) (fut t n (b :: w))) ≤ margin * (2 ^ 20 / ↑(factor (2 * u + b.toNat))) * tt 1 ^ (o ^^ b).toNat * (S.ω w * (mu (nx (2 * u + b.toNat)) (fut t (n - 1) w) * (fun x => x (o ^^ b) s k) (fut t (n - 1) w)))
  · have hF := valid_fut t (n - 1) w
    --> hF : Valid (fut t (n - 1) w)
    have := hF.nonneg (o ^^ b) s k
    --> this : 0 ≤ fut t (n - 1) w (o ^^ b) s k
    have := nx_lt hu b
    --> this : nx (2 * u + b.toNat) < NU
    dsimp only [fut]
    --> ⊢ S.ω (b :: w) * (mu u (step (if n = 0 then t else 0) b (fut t (n - 1) w)) * step (if n = 0 then t else 0) b (fut t (n - 1) w) o (s + 1) k) ≤ … * (S.ω w * (… * fut t (n - 1) w (o ^^ b) s k))
    grw [step_succ, mu_step hF hu, S.slow, (tt_mem _).2]
    --> ⊢ margin * S.ω w * (2 ^ 20 / ↑(factor (2 * u + b.toNat)) * … * (tt 1 ^ (o ^^ b).toNat * fut t (n - 1) w (o ^^ b) s k)) ≤ margin * (2 ^ 20 / ↑(factor (2 * u + b.toNat))) * tt 1 ^ (o ^^ b).toNat * (S.ω w * (mu (nx (2 * u + b.toNat)) (fut t (n - 1) w) * fut t (n - 1) w (o ^^ b) s k))
    linarith only
  --> ⊢ ∑ b, RD.pb b * (margin * (2 ^ 20 / ↑(factor (2 * u + b.toNat))) * tt 1 ^ (o ^^ b).toNat * (S.mean * (C * (1 + 1e-6 / margin) * (rho k * ↑(wt (nx (2 * u + b.toNat)) (o ^^ b).toNat s (family k)))))) ≤ S.mean * …
  rify at h
  --> h : ∑ x, ↑(carry (2 * u + x.toNat) (o ^^ x).toNat) * ↑(wt (nx (2 * u + x.toNat)) (o ^^ x).toNat s (family k)) < ↑(wt u o.toNat (s + 1) (family k)) * 16777216
  grw [← (div_le_iff₀ (by simp)).2 h.le]
  --> ⊢ … ≤ S.mean * (C * (rho k * ((∑ x, ↑(carry (2 * u + x.toNat) (o ^^ x).toNat) * ↑(wt (nx (2 * u + x.toNat)) (o ^^ x).toNat s (family k))) / 16777216)))
  simp only [sum_div, mul_sum]
  --> ⊢ … ≤ ∑ i, S.mean * (C * (rho k * (↑(carry (2 * u + i.toNat) (o ^^ i).toNat) * ↑(wt (nx (2 * u + i.toNat)) (o ^^ i).toNat s (family k)) / 16777216)))
  refine sum_le_sum fun b _ => ?_
  --> b : Bool;  x✝ : b ∈ univ
  --> ⊢ … ≤ S.mean * (C * (rho k * (↑(carry (2 * u + b.toNat) (o ^^ b).toNat) * ↑(wt (nx (2 * u + b.toNat)) (o ^^ b).toNat s (family k)) / 16777216)))
  have := factor_pos hu b
  --> this : 0 < factor (2 * u + b.toNat)
  have c := (fact.delays u hu _ (bit_lt (o ^^ b))).1 b (bit_lt b)
  --> c : fare b.toNat (o ^^ b).toNat ≤ ↑(carry (2 * u + b.toNat) (o ^^ b).toNat * factor (2 * u + b.toNat))
  rw [Nat.cast_mul, ← div_le_iff₀ (by positivity)] at c
  --> c : fare b.toNat (o ^^ b).toNat / ↑(factor (2 * u + b.toNat)) ≤ ↑(carry (2 * u + b.toNat) (o ^^ b).toNat)
  grw [← c, fare.eq, pb_eq]
  --> ⊢ … ≤ S.mean * (C * (rho k * ((margin + 1e-6) * RD.pb b * tt 1 ^ (o ^^ b).toNat * 17592186044416 / ↑(factor (2 * u + b.toNat)) * … / 16777216)))
  exact le_of_eq (by field)

theorem light_entry (S) (hu : u < NU) (o) (hs : s < 42) (hk : k < NA) : Light S u (· o s k) (rho k * wt u o s (family k)) := by
  have ⟨K, K0, h⟩ := mu_bounded
  --> K : ℝ;  K0 : K ≥ 0
  --> h : ∀ (F : Val), Valid F → ∀ u < NU, ∀ (o : Bool), ∀ s < 42, ∀ k < NA, mu u F * F o s k ≤ K
  have r : 1 < 1 + 0.000001 / margin := by simp; /-> ⊢ 0 < 1e-6 / margin -/ positivity
  obtain ⟨n, hn⟩ := ((tendsto_pow_atTop_atTop_of_one_lt r).eventually (eventually_lt fun k hk => large K (rho_pos hk))).exists
  --> n : ℕ;  hn : ∀ i < NA, K ≤ (1 + 1e-6 / margin) ^ n * rho i
  have : ∀ s < 42, ∀ k < NA, Holds S ((1 + 0.000001 / margin) ^ n) s k := fun s hs k hk u hu o t m =>
    (S.under.mul K0).mono (fun w => by grw [h _ (valid_fut ..) u hu o s hs k hk, mul_comm]) (by grw [← wt_pos hu hs hk, hn k hk]; /-> hu✝ : u✝ < NU;  hs✝ : s✝ < 42;  hk✝ : k✝ < NA;  t : Fin 3;  m : ℕ  ⊢ (1 + 1e-6 / margin) ^ n * rho k * S.mean ≤ S.mean * ((1 + 1e-6 / margin) ^ n * (rho k * ↑1)) -/ simp [mul_comm])
  clear hn
  induction n with
  --> this : ∀ s < 42, ∀ k < NA, Holds S ((1 + 1e-6 / margin) ^ 0) s k
  | zero => simpa using this s hs k hk u hu o
  --> ih : (∀ s < 42, ∀ k < NA, Holds S ((1 + 1e-6 / margin) ^ n) s k) → Light S u (fun x => x o s k) (rho k * ↑(wt u o.toNat s (family k)))
  --> this : ∀ s < 42, ∀ k < NA, Holds S ((1 + 1e-6 / margin) ^ (n + 1)) s k
  | succ n ih => exact ih (holds_delay (one_le_pow₀ r.le) this)

theorem light_cell (S) (hu : u < NU) (hs : s < 42) {m : ℕ → ℝ} (hm : ∀ k < NA, 0 ≤ m k) (h : ∀ q < NQ, 0 < level o n s q) :
    Light S u (fun F => ∑ k ∈ range NA, m k * F o s k)
      ((∑ q ∈ range NQ, (∑ k ∈ range NA, if family k = q then rho k * m k else 0) / level o n s q) * ex (lg (cell u o n))) := by
  refine (Light.range fun k hk => (light_entry S hu o hs hk).mul (hm k hk)).le ?_
  --> ⊢ ∑ i ∈ range NA, m i * (rho i * ↑(wt u o.toNat s (family i))) ≤ … * ex (lg (cell u o.toNat n))
  rw [sum_mul]
  --> ⊢ … ≤ ∑ i ∈ range NQ, (∑ k ∈ range NA, if family k = i then rho k * m k else 0) / ↑(level o.toNat n s i) * ex (lg (cell u o.toNat n))
  simp only [div_mul_eq_mul_div, mul_div_assoc, sum_family]
  --> ⊢ … ≤ ∑ k ∈ range NA, m k * (rho k * (ex (lg (cell u o.toNat n)) / ↑(level o.toNat n s (family k))))
  refine sum_mono fun k hk => ?_
  --> k : ℕ;  hk : k < NA  ⊢ m k * (rho k * ↑(wt u o.toNat s (family k))) ≤ …
  have := hm k hk
  --> this : 0 ≤ m k
  grw [wt_le hu (fact.atoms k hk).2.1 (h _ (fact.atoms k hk).2.1), ← le_lg]

end Numerics

end
end

section -- U.Mixing


/-! Futures with different slopes stay close, because long runs of zeros make them forget. -/
noncomputable section
namespace Numerics
open Finset Real RD Filter

def rest (n : ℕ) (F : Val) : Val := (step 0 false)^[n] F
def spark : Val := fill fun o => seed 0 o
def Le (F G : Val) : Prop := ∀ o s, ∀ k < NA, s ≤ depth k → F o s k ≤ G o s k
def Apart (κ : ℝ) (F G : Val) : Prop := ∃ c > (0 : ℝ), Le F (c • G) ∧ Le (c • G) (κ • F)

def taboo (mode n : ℕ) (F : Val) : Val := rest n F - (if mode = 2 ∧ LEAD ≤ n then rest ZEROS F false 1 0 else 0) • rest (n - LEAD) spark

def cloak (F : Val) : ℝ := rest ZEROS F false 1 0 +
  ∑ k ∈ range NA, ∑ o, ∑ d ∈ range (depth k), (later 0 (ZEROS - LEAD) (Bool.toNat o) (d + 1) k)⁻¹ * max 0 (taboo 2 ZEROS F o (d + 1) k)

variable {A B F G : Val} {n m s k a d u : ℕ} {o b : Bool} {t : Fin 3} {c κ κ' : ℝ} {S : Slow} {w : W}

theorem rest_succ : rest (n + 1) F = step 0 false (rest n F) := Function.iterate_succ_apply' ..
theorem rest_delay : rest (n + 1) F o (s + 1) k = tt 0 ^ o.toNat * rest n F o s k := by simp [rest_succ, step_succ]
theorem rest_smul : rest n (c • F) = c • rest n F := by induction n; rfl; /-> a✝ : rest n✝ (c • F) = c • rest n✝ F  ⊢ rest (n✝ + 1) (c • F) = c • rest (n✝ + 1) F -/ simp only [rest_succ, step_smul, *]
theorem rest_add : rest n (F + G) = rest n F + rest n G := by induction n; rfl; /-> a✝ : rest n✝ (F + G) = rest n✝ F + rest n✝ G  ⊢ rest (n✝ + 1) (F + G) = rest (n✝ + 1) F + rest (n✝ + 1) G -/ simp only [rest_succ, step_add, *]
theorem rest_sub : rest n (F - G) = rest n F - rest n G := eq_sub_of_add_eq (by simp [← rest_add])
theorem rest_filled (h : fill F = F) : fill (rest n F) = rest n F := by cases n; /-> ⊢ fill (rest 0 F) = rest 0 F -/ exacts [h, rest_succ ▸ fill_fill]

theorem later_succ : later m (n + 1) o (s + 1) k = tt 0 ^ o.toNat * later m n o s k := by
  simp [later.eq, decay.eq, mul_add, pow_add, mul_assoc, mul_left_comm]

theorem later_zero : later m n o 0 k = quiet m n o k := by simp [later.eq, decay.eq]
theorem later_seed : later m 0 o (s + 1) k = seed m o (s + 1) k := by simp [later.eq, decay.eq]

variable [Fact Facts]

theorem closed_depth : Closed (· ≤ depth ·) := ⟨fact.parents.1, by grind [fine.eq], by grind⟩

theorem Le.fill (h : ∀ o s, ∀ k < NA, s < depth k → A o (s + 1) k ≤ B o (s + 1) k) : Le (fill A) (fill B)
  | _, 0, _, hk, _ => fill_le closed_depth hk fun _ _ _ => h _ _
  | _, _ + 1, _, hk, hs => h _ _ _ hk hs

theorem Le.rest (h : Le F G) (n) : Le (rest n F) (rest n G) := by
  induction n generalizing F G with
  --> ⊢ Le (Numerics.rest 0 F) (Numerics.rest 0 G)
  | zero => exact h
  --> ih : ∀ {F G : Val}, Le F G → Le (Numerics.rest n F) (Numerics.rest n G)
  --> ⊢ Le (Numerics.rest (n + 1) F) (Numerics.rest (n + 1) G)
  | succ n ih => exact ih (.fill fun o s k hk hs => mul_le_mul_of_nonneg_left (h _ s k hk hs.le) (by positivity))

theorem Le.tail (h : Le F G) : F false 1 0 ≤ G false 1 0 := h _ _ _ NA_pos fact.parents.1

theorem Apart.refl : Apart 1 F F := ⟨1, by simp [Le]⟩

theorem Apart.one_le (hF : Valid F) : Apart κ F G → 1 ≤ κ
  | ⟨_, _, a, b⟩ => (le_mul_iff_one_le_left (hF.pos ..)).1 (a.tail.trans b.tail)

theorem Apart.mono (hF : Valid F) (h : κ ≤ κ') : Apart κ F G → Apart κ' F G
  | ⟨c, p, a, b⟩ => ⟨c, p, a, fun o s k hk hs => (b o s k hk hs).trans (mul_le_mul_of_nonneg_right h (hF.nonneg ..))⟩

theorem Apart.trans (h : 0 ≤ κ') : Apart κ F G → Apart κ' G A → Apart (κ' * κ) F A
  | ⟨c, _, a, b⟩, ⟨e, _, x, y⟩ => by
    --> ⊢ Apart (κ' * κ) F A
    dsimp [Le] at a b x y
    --> a : ∀ (o : Bool) (s k : ℕ), k < NA → s ≤ depth k → F o s k ≤ c * G o s k
    --> b : ∀ (o : Bool) (s k : ℕ), k < NA → s ≤ depth k → c * G o s k ≤ κ * F o s k
    --> x : ∀ (o : Bool) (s k : ℕ), k < NA → s ≤ depth k → G o s k ≤ e * A o s k
    --> y : ∀ (o : Bool) (s k : ℕ), k < NA → s ≤ depth k → e * A o s k ≤ κ' * G o s k
    refine ⟨c * e, by positivity, ?_, ?_⟩ <;> intro o s k hk hs <;> dsimp
    --> o : Bool;  s k : ℕ;  hk : k < NA;  hs : s ≤ depth k  ⊢ F o s k ≤ c * e * A o s k
    · linear_combination a o s k hk hs + c * x o s k hk hs
    --> o : Bool;  s k : ℕ;  hk : k < NA;  hs : s ≤ depth k  ⊢ c * e * A o s k ≤ κ' * κ * F o s k
    · linear_combination κ' * b o s k hk hs + c * y o s k hk hs

theorem Apart.next (hG : Valid G) (h : Apart κ F G) (t b) : Apart (theta * κ) (step 0 b F) (step t b G) := by
  obtain ⟨e, e0, g⟩ : ∃ e > 0, ∀ o : Bool, tt 0 ^ o.toNat ≤ e * tt t ^ o.toNat ∧ e * tt t ^ o.toNat ≤ theta * tt 0 ^ o.toNat := by
    rcases le_total (tt 0) (tt t) with h | h
    --> h : tt 0 ≤ tt ↑t
    · exact ⟨1, by simp [h, tt_near, one_lt_theta.le]⟩
    --> h : tt ↑t ≤ tt 0
    · exact ⟨theta, by simp [h, tt_near, one_lt_theta.le, theta_pos]⟩
  obtain ⟨c, _, x, y⟩ := h
  --> c : ℝ;  left✝ : c > 0;  x : Le F (c • G);  y : Le (c • G) (κ • F)
  dsimp [Le] at x y
  --> x : ∀ (o : Bool) (s k : ℕ), k < NA → s ≤ depth k → F o s k ≤ c * G o s k
  --> y : ∀ (o : Bool) (s k : ℕ), k < NA → s ≤ depth k → c * G o s k ≤ κ * F o s k
  refine ⟨e * c, by positivity, ?_, ?_⟩ <;> simp only [step, tick, ← fill_linear.2] <;> refine .fill fun o s k hk hs => ?_ <;>
    dsimp [delay] <;> have := hG.nonneg (o ^^ b) s k
  --> o : Bool;  s k : ℕ;  hk : k < NA;  hs : s < depth k;  this : 0 ≤ G (o ^^ b) s k
  --> ⊢ tt 0 ^ (o ^^ b).toNat * F (o ^^ b) s k ≤ e * c * (tt ↑t ^ (o ^^ b).toNat * G (o ^^ b) s k)
  · grw [x _ s k hk hs.le, (g _).1, mul_mul_mul_comm]
  --> o : Bool;  s k : ℕ;  hk : k < NA;  hs : s < depth k;  this : 0 ≤ G (o ^^ b) s k
  --> ⊢ e * c * (tt ↑t ^ (o ^^ b).toNat * G (o ^^ b) s k) ≤ theta * κ * (tt 0 ^ (o ^^ b).toNat * F (o ^^ b) s k)
  · grw [mul_mul_mul_comm, (g _).2, y _ s k hk hs.le, mul_mul_mul_comm]

theorem Valid.rest (h : Valid F) (n) : Valid (rest n F) := by induction n; /-> ⊢ Valid (Numerics.rest 0 F) -/ exacts [h, rest_succ ▸ .next ‹_› ..]

theorem spark_nonneg : ∀ n o s k, 0 ≤ rest n spark o s k
  | 0 => fill_nonneg (A := fun o => seed 0 o) fun _ _ _ => by rw [seed.eq, if_pos rfl]; /-> ⊢ 0 ≤ ↑(if x✝².toNat = 0 ∧ x✝¹ = 1 ∧ x✝ = 0 then 1 else 0) -/ positivity
  | n + 1 => rest_succ ▸ step_nonneg (spark_nonneg n)

theorem rest_mono (h : fill F = F) (h0 : ∀ n o s k, 0 ≤ rest n F o s k) : Monotone (rest · F false 1 0) := monotone_nat_of_le_succ fun n => by
  --> ⊢ rest n F false 1 0 ≤ rest (n + 1) F false 1 0
  have := fill_tail (A := rest n F) (o := false)
  --> this : fill (rest n F) false 0 0 = rest n F false 1 0 + raw (fill (rest n F)) false 0 1
  simp only [rest_filled h] at this
  --> this : rest n F false 0 0 = rest n F false 1 0 + raw (rest n F) false 0 1
  simpa [rest_delay, this, raw] using sum_ge_zero fun k _ => mul_nonneg (abs_nonneg _) (h0 ..)

theorem quiet_rule (hm : m < 3) (hn : n < ZEROS - LEAD * (1 - m)) (o : Bool) (ha : a < NA) :
    let y := if a = 0 then later m n o 1 0 + ∑ k ∈ range NA, |phi 1 k| * quiet m n o k else wall (later m n ·) o a
    if m = 0 then quiet 0 n o a ≤ y else (if m = 2 ∧ LEAD ≤ n ∧ o.toNat = 0 ∧ a = 0 then 0 else y) ≤ quiet m n o a := by
  simpa only [wall_eq ha, bit_not, sum_phi fact.sizes.1] using yes (obeys.eq ..) (fact.obeys.1 m hm n hn o (bit_lt o)) a ha

theorem later_le (hn : n ≤ ZEROS - LEAD) (hk : k < NA) : later 0 n o (s + 1) k ≤ rest n spark o (s + 1) k := by
  induction n generalizing o s k with
  --> hn : 0 ≤ ZEROS - LEAD  ⊢ later 0 0 o.toNat (s + 1) k ≤ rest 0 spark o (s + 1) k
  | zero => exact later_seed.le
  | succ n ih =>
    --> ih : ∀ {s k : ℕ} {o : Bool}, n ≤ ZEROS - LEAD → k < NA → later 0 n o.toNat (s + 1) k ≤ rest n spark o (s + 1) k
    --> hn : n + 1 ≤ ZEROS - LEAD  ⊢ later 0 (n + 1) o.toNat (s + 1) k ≤ rest (n + 1) spark o (s + 1) k
    rw [later_succ, rest_delay]
    --> ⊢ tt 0 ^ o.toNat * later 0 n o.toNat s k ≤ tt 0 ^ o.toNat * rest n spark o s k
    gcongr
    --> ⊢ later 0 n o.toNat s k ≤ rest n spark o s k
    rcases s with _ | s
    swap; /-> ⊢ later 0 n o.toNat (s + 1) k ≤ rest n spark o (s + 1) k -/ exact ih (by omega) hk
    --> ⊢ later 0 n o.toNat 0 k ≤ rest n spark o 0 k
    rw [later_zero, ← rest_filled fill_fill (F := spark)]
    --> ⊢ quiet 0 n o.toNat k ≤ fill (rest n spark) o 0 k
    refine le_trans ?_ (fill_le (A := (later 0 n ·)) (o := o) closed_top hk fun _ _ _ k hk _ => ih (by omega) hk)
    --> ⊢ quiet 0 n o.toNat k ≤ fill (fun x => later 0 n x.toNat) o 0 k
    have q (a) := quiet_rule (m := 0) (n := n) (a := a) (by simp) (by simpa) o
    --> q : ∀ a < NA, have y := if a = 0 then later 0 n o.toNat 1 0 + ∑ k ∈ range NA, |phi 1 k| * quiet 0 n o.toNat k else wall (fun x => later 0 n x.toNat) o a; if 0 = 0 then quiet 0 n o.toNat a ≤ y else (if 0 = 2 ∧ LEAD ≤ n ∧ o.toNat = 0 ∧ a = 0 then 0 else y) ≤ quiet 0 n o.toNat a
    refine (q k hk).trans ?_
    --> ⊢ (if k = 0 then later 0 n o.toNat 1 0 + ∑ k ∈ range NA, |phi 1 k| * quiet 0 n o.toNat k else wall (fun x => later 0 n x.toNat) o k) ≤ …
    cases k <;> simp [fill]
    --> hk : 0 < NA  ⊢ … ≤ ∑ k ∈ range NA, |phi 1 k| * …
    exact sum_mono fun | 0, _ => by simp [phi_tail] | _ + 1, hk => mul_le_mul_of_nonneg_left (q _ hk) (abs_nonneg _)

theorem start0_pos : 0 < start0 := fact.lead.2.2.1
positive start0, start0_pos

theorem light_taboo (hm : m = 1 ∨ m = 2) (hn : n ≤ ZEROS) (hs : s < 41) (hk : k < NA) :
    Light S (lead 0) (fun F => start0 * max 0 (taboo m n F o (s + 1) k)) (later m n o (s + 1) k) := by
  have hu := fact.lead.1
  --> hu : lead 0 < NU
  have m0 : m ≠ 0 := by omega
  have le {F} (hF : Valid F) (n o s k) : taboo m n F o s k ≤ rest n F o s k :=
    sub_le_self _ (mul_nonneg (by given [(hF.rest ZEROS).pos false 1] positivity) (spark_nonneg ..))
  induction n generalizing o s k with
  | zero =>
    --> hn : 0 ≤ ZEROS
    --> ⊢ Light S (lead 0) (fun F => start0 * max 0 (taboo m 0 F o (s + 1) k)) (later m 0 o.toNat (s + 1) k)
    refine ((light_entry S hu o (Nat.succ_lt_succ hs) hk).mul start0_pos.le).mono hu (fun F hF => ?_) (by simp [later_seed, seed.eq, m0])
    --> F : Val;  hF : Valid F  ⊢ start0 * max 0 (taboo m 0 F o (s + 1) k) ≤ start0 * F o s.succ k
    grw [le hF, show rest 0 F = F from rfl, max_eq_right (hF.nonneg ..)]
  | succ n ih =>
    --> ih : ∀ {s k : ℕ} {o : Bool}, n ≤ ZEROS → s < 41 → k < NA → Light S (lead 0) (fun F => start0 * max 0 (taboo m n F o (s + 1) k)) (later m n o.toNat (s + 1) k)
    --> hn : n + 1 ≤ ZEROS
    --> ⊢ Light S (lead 0) (fun F => start0 * max 0 (taboo m (n + 1) F o (s + 1) k)) (later m (n + 1) o.toNat (s + 1) k)
    replace ih (o s k) := @ih s k o (by omega)
    --> ih : ∀ (o : Bool) (s k : ℕ), …
    suffices Light S (lead 0) (fun F => start0 * max 0 (taboo m n F o s k)) (later m n o s k) by
      --> this : Light S (lead 0) (fun F => start0 * max 0 (taboo m n F o s k)) (later m n o.toNat s k)
      refine (this.mul (by positivity)).mono hu (fun F hF => ?_) later_succ.ge
      --> F : Val;  hF : Valid F
      --> ⊢ start0 * max 0 (taboo m (n + 1) F o (s + 1) k) ≤ tt 0 ^ o.toNat * (start0 * max 0 (taboo m n F o s k))
      rw [mul_left_comm, mul_max_of_nonneg _ _ (pow_pos t0_pos _).le, mul_zero]
      --> ⊢ start0 * max 0 (taboo m (n + 1) F o (s + 1) k) ≤ start0 * max 0 (tt 0 ^ o.toNat * taboo m n F o s k)
      gcongr
      --> ⊢ taboo m (n + 1) F o (s + 1) k ≤ tt 0 ^ o.toNat * taboo m n F o s k
      by_cases h : m = 2 ∧ LEAD ≤ n
      --> h : m = 2 ∧ LEAD ≤ n
      · simp [taboo, h, Nat.le_succ_of_le, Nat.sub_add_comm, rest_delay]
        --> ⊢ tt 0 ^ o.toNat * rest n F o s k ≤ tt 0 ^ o.toNat * (rest n F o s k - rest ZEROS F false 1 0 * rest (n - LEAD) spark o s k) + rest ZEROS F false 1 0 * (tt 0 ^ o.toNat * rest (n - LEAD) spark o s k)
        linarith only
      --> h : ¬(m = 2 ∧ LEAD ≤ n)
      · grw [le hF]
        --> ⊢ rest (n + 1) F o (s + 1) k ≤ tt 0 ^ o.toNat * taboo m n F o s k
        simp [taboo, h, rest_delay]
    rcases s with _ | s
    swap; /-> hs : s + 1 < 41  ⊢ Light S (lead 0) (fun F => start0 * max 0 (taboo m n F o (s + 1) k)) (later m n o.toNat (s + 1) k) -/ exact ih _ _ _ (by omega) hk
    --> hs : 0 < 41  ⊢ Light S (lead 0) (fun F => start0 * max 0 (taboo m n F o 0 k)) (later m n o.toNat 0 k)
    have q (a) := quiet_rule (m := m) (n := n) (a := a) (by omega) (by rcases hm with rfl | rfl <;> simpa) o
    --> q : ∀ a < NA, have y := if a = 0 then later m n o.toNat 1 0 + ∑ k ∈ range NA, |phi 1 k| * quiet m n o.toNat k else wall (fun x => later m n x.toNat) o a; if m = 0 then quiet 0 n o.toNat a ≤ y else (if m = 2 ∧ LEAD ≤ n ∧ o.toNat = 0 ∧ a = 0 then 0 else y) ≤ quiet m n o.toNat a
    simp only [m0, if_false] at q
    --> q : ∀ a < NA, (if … then 0 else if a = 0 then later m n o.toNat 1 0 + ∑ k ∈ range NA, |phi 1 k| * quiet m n o.toNat k else wall (fun x => later m n x.toNat) o a) ≤ quiet m n o.toNat a
    have f {F} (hF : Valid F) : fill (taboo m n F) = taboo m n F := by
      rw [taboo, fill_linear.map_sub, fill_linear.2, rest_filled hF.filled, rest_filled (F := spark) fill_fill]
    have w (a) (ha : a + 1 < NA) : Light S (lead 0) (fun F => start0 * max 0 (taboo m n F o 0 (a + 1))) (quiet m n o (a + 1)) := by
      refine (Light.range fun d hd => .range fun k hk => (ih (!o) d k hd hk).mul (abs_nonneg (fine (a + 1) d k))).mono hu
        (fun F hF => ?_) (by simpa [wall] using q _ ha)
      --> F : Val;  hF : Valid F
      --> ⊢ … ≤ ∑ i ∈ range 41, ∑ i_1 ∈ range NA, |fine (a + 1) i i_1| * (start0 * max 0 (taboo m n F (!o) (i + 1) i_1))
      conv_lhs => rw [← f hF, fill, wall]
      --> ⊢ start0 * max 0 (∑ d ∈ range 41, ∑ k ∈ range NA, |fine (a + 1) d k| * taboo m n F (!o) (d + 1) k) ≤ …
      simp only [mul_left_comm _ start0, ← mul_sum]
      --> ⊢ … ≤ start0 * ∑ i ∈ range 41, ∑ i_1 ∈ range NA, |fine (a + 1) i i_1| * …
      gcongr _ * ?_
      --> ⊢ max 0 (∑ d ∈ range 41, ∑ k ∈ range NA, |fine (a + 1) d k| * taboo m n F (!o) (d + 1) k) ≤ ∑ i ∈ range 41, ∑ i_1 ∈ range NA, |fine (a + 1) i i_1| * max 0 (taboo m n F (!o) (i + 1) i_1)
      exact max_le (by positivity) (by gcongr; /-> hk : k✝ < NA;  d : ℕ;  a✝¹ : d ∈ range 41;  a✝ : k ∈ range NA  ⊢ taboo m n F (!o) (d + 1) k ≤ max 0 (taboo m n F (!o) (d + 1) k) -/ apply le_max_right)
    rw [later_zero]
    --> ⊢ Light S (lead 0) (fun F => start0 * max 0 (taboo m n F o 0 k)) (quiet m n o.toNat k)
    rcases k with _ | k
    swap; /-> hk : k + 1 < NA  ⊢ Light S (lead 0) (fun F => start0 * max 0 (taboo m n F o 0 (k + 1))) (quiet m n o.toNat (k + 1)) -/ exact w k hk
    --> hk : 0 < NA  ⊢ Light S (lead 0) (fun F => start0 * max 0 (taboo m n F o 0 0)) (quiet m n o.toNat 0)
    refine .le ?_ (q 0 hk)
    --> ⊢ Light S (lead 0) … (if m = 2 ∧ LEAD ≤ n ∧ o.toNat = 0 ∧ 0 = 0 then 0 else if 0 = 0 then later m n o.toNat 1 0 + ∑ k ∈ range NA, |phi 1 k| * quiet m n o.toNat k else wall (fun x => later m n x.toNat) o 0)
    rw [if_pos (Eq.refl 0)]
    --> ⊢ Light S (lead 0) … (if … then 0 else …)
    split_ifs with h
    --> h : m = 2 ∧ LEAD ≤ n ∧ o.toNat = 0 ∧ 0 = 0
    --> ⊢ Light S (lead 0) (fun F => start0 * max 0 (taboo m n F o 0 0)) 0
    · refine Light.zero.mono hu (fun F hF => ?_) le_rfl
      --> F : Val;  hF : Valid F  ⊢ start0 * max 0 (taboo m n F o 0 0) ≤ 0
      have a := rest_mono hF.filled (hF.rest · |>.nonneg) hn
      --> a : (fun x => rest x F false 1 0) (n + 1) ≤ (fun x => rest x F false 1 0) ZEROS
      have b : seed 0 0 1 0 ≤ _ := rest_mono (F := spark) fill_fill spark_nonneg (n - LEAD + 1).zero_le
      --> b : seed 0 0 1 0 ≤ (fun x => rest x spark false 1 0) (n - LEAD + 1)
      simp [rest_delay, seed.eq] at a b h
      --> a : rest n F false 0 0 ≤ rest ZEROS F false 1 0;  b : 1 ≤ rest (n - LEAD) spark false 0 0
      --> h : m = 2 ∧ LEAD ≤ n ∧ o = false
      rw [max_eq_left, mul_zero]
      --> ⊢ taboo m n F o 0 0 ≤ 0
      simpa [taboo, h] using a.trans (le_mul_of_one_le_right ((hF.rest _).nonneg ..) b)
    --> h : ¬(m = 2 ∧ LEAD ≤ n ∧ o.toNat = 0 ∧ 0 = 0)  ⊢ Light S (lead 0) … (later m n o.toNat 1 0 + …)
    refine ((ih o 0 0 hs hk).add (.range (f := fun k F => |phi 1 k| * (start0 * max 0 (taboo m n F o 0 k)))
      fun | 0, _ => by simp [phi_tail, Light.zero] | k + 1, hk => (w k hk).mul (abs_nonneg _))).mono hu (fun F hF => ?_) le_rfl
    --> F : Val;  hF : Valid F
    --> ⊢ start0 * max 0 (taboo m n F o 0 0) ≤ start0 * max 0 (taboo m n F o (0 + 1) 0) + ∑ i ∈ range NA, |phi 1 i| * (start0 * max 0 (taboo m n F o 0 i))
    conv_lhs => rw [← f hF, fill_tail, f hF, raw]
    --> ⊢ start0 * max 0 (taboo m n F o 1 0 + ∑ k ∈ range NA, |phi 1 k| * taboo m n F o 0 k) ≤ …
    simp only [mul_left_comm _ start0, ← mul_sum, ← mul_add]
    --> ⊢ … ≤ start0 * (max 0 (taboo m n F o (0 + 1) 0) + ∑ i ∈ range NA, |phi 1 i| * max 0 (taboo m n F o 0 i))
    gcongr _ * ?_
    --> ⊢ … ≤ max 0 (taboo m n F o (0 + 1) 0) + …
    exact max_le (by positivity) (by gcongr <;> apply le_max_right)

theorem later_pos (hk : k < NA) (o : Bool) (hd : d < depth k) : 0 < later 0 (ZEROS - LEAD) o (d + 1) k := fact.obeys.2.2 k hk o (bit_lt o) d hd
positive later _ _ _ _ _, later_pos

theorem light_cloak : Light S (lead 0) (start0 * cloak ·) (hull - 0.001) := by
  refine ((light_taboo (o := false) (s := 0) (.inl rfl) le_rfl (by simp) NA_pos).add (.range fun k hk => .sum (s := univ) fun o _ => .range fun d hd =>
    (light_taboo (o := o) (s := d) (.inr rfl) le_rfl ?_ hk).mul (inv_pos.2 (later_pos hk o hd)).le)).mono fact.lead.1 (fun F _ => ?_) ?_
  --> k : ℕ;  hk : k < NA;  o : Bool;  x✝ : o ∈ univ;  d : ℕ;  hd : d < depth k  ⊢ d < 41
  · given [(fact.parents.2.2 k hk).1] omega
  --> F : Val;  x✝ : Valid F
  --> ⊢ start0 * cloak F ≤ start0 * max 0 (taboo 1 ZEROS F false (0 + 1) 0) + ∑ i ∈ range NA, ∑ i_1, ∑ i_2 ∈ range (depth i), (later 0 (ZEROS - LEAD) i_1.toNat (i_2 + 1) i)⁻¹ * (start0 * max 0 (taboo 2 ZEROS F i_1 (i_2 + 1) i))
  · simp only [mul_left_comm _ start0, ← mul_sum, ← mul_add, cloak]
    --> ⊢ start0 * (rest ZEROS F false 1 0 + ∑ k ∈ range NA, ∑ o, ∑ d ∈ range (depth k), (later 0 (ZEROS - LEAD) o.toNat (d + 1) k)⁻¹ * max 0 (taboo 2 ZEROS F o (d + 1) k)) ≤ start0 * (… + ∑ i ∈ range NA, ∑ i_1, ∑ i_2 ∈ range (depth i), … * …)
    gcongr
    --> ⊢ rest ZEROS F false 1 0 ≤ max 0 (taboo 1 ZEROS F false (0 + 1) 0)
    simp [taboo]
  --> ⊢ later 1 ZEROS false.toNat (0 + 1) 0 + ∑ i ∈ range NA, ∑ i_1, ∑ i_2 ∈ range (depth i), (later 0 (ZEROS - LEAD) i_1.toNat (i_2 + 1) i)⁻¹ * later 2 ZEROS i_1.toNat (i_2 + 1) i ≤ hull - 1e-3
  · norm_num [hull.eq, sum_range_succ, inv_mul_eq_div, sum_add_distrib]
    linarith

theorem le_cloak (hF : Valid F) : 0 < cloak F ∧ Le (rest ZEROS F) (cloak F • rest (ZEROS - LEAD) spark) := by
  have p {k} (hk : k < NA) (o : Bool) : 0 ≤ ∑ d ∈ range (depth k), (later 0 (ZEROS - LEAD) o (d + 1) k)⁻¹ * max 0 (taboo 2 ZEROS F o (d + 1) k) :=
    sum_ge_zero fun _ _ => by positivity
  refine ⟨add_pos_of_pos_of_nonneg ((hF.rest _).pos ..) (sum_ge_zero fun _ hk => Fintype.sum_nonneg (p hk)), ?_⟩
  --> ⊢ Le (rest ZEROS F) (cloak F • rest (ZEROS - LEAD) spark)
  rw [← rest_filled hF.filled, ← rest_filled (F := spark) fill_fill, ← fill_linear.2]
  --> ⊢ Le (fill (rest ZEROS F)) (fill (cloak F • rest (ZEROS - LEAD) spark))
  refine .fill fun o d k hk hd => ?_
  --> o : Bool;  d k : ℕ;  hk : k < NA;  hd : d < depth k
  --> ⊢ rest ZEROS F o (d + 1) k ≤ (cloak F • rest (ZEROS - LEAD) spark) o (d + 1) k
  have := spark_nonneg (ZEROS - LEAD) o (d + 1) k
  --> this : 0 ≤ rest (ZEROS - LEAD) spark o (d + 1) k
  dsimp only [cloak, Pi.smul_apply, smul_eq_mul]
  --> ⊢ rest ZEROS F o (d + 1) k ≤ (rest ZEROS F false 1 0 + ∑ k ∈ range NA, ∑ o, ∑ d ∈ range (depth k), (later 0 (ZEROS - LEAD) o.toNat (d + 1) k)⁻¹ * max 0 (taboo 2 ZEROS F o (d + 1) k)) * rest (ZEROS - LEAD) spark o (d + 1) k
  grw [← le_sum hk fun _ hk => Fintype.sum_nonneg (p hk), ← single_le_sum (fun o _ => p hk o) (mem_univ o), ← le_sum hd fun _ _ => by positivity, add_mul]
  --> ⊢ rest ZEROS F o (d + 1) k ≤ rest ZEROS F false 1 0 * … + (later 0 (ZEROS - LEAD) o.toNat (d + 1) k)⁻¹ * max 0 (taboo 2 ZEROS F o (d + 1) k) * rest (ZEROS - LEAD) spark o (d + 1) k
  nth_grw 2 [← later_le le_rfl hk]
  --> ⊢ rest ZEROS F o (d + 1) k ≤ … + … * later 0 (ZEROS - LEAD) o.toNat (d + 1) k
  grw [← le_max_right, mul_comm _⁻¹, inv_mul_cancel_right₀ (by positivity)]
  --> ⊢ rest ZEROS F o (d + 1) k ≤ … + taboo 2 ZEROS F o (d + 1) k
  simp [taboo, fact.obeys.2.1]

theorem Le.spark (h : Le F G) (f : Numerics.fill F = F) (g : Numerics.fill G = G) :
    Le ((Numerics.rest LEAD G false 1 0 - Numerics.rest LEAD F false 1 0) • Numerics.rest (ZEROS - LEAD) spark) (Numerics.rest ZEROS G - Numerics.rest ZEROS F) := by
  have e (F) : Numerics.rest ZEROS F = Numerics.rest (ZEROS - LEAD) (Numerics.rest LEAD F) := by
    simp [Numerics.rest, ← Function.iterate_add_apply, fact.obeys.2.1]
  rw [e, e, ← rest_sub, ← rest_smul]
  --> ⊢ Le (Numerics.rest (ZEROS - LEAD) (… • Numerics.spark)) (Numerics.rest (ZEROS - LEAD) (Numerics.rest LEAD G - Numerics.rest LEAD F))
  refine .rest ?_ _
  --> ⊢ Le ((Numerics.rest LEAD G false 1 0 - Numerics.rest LEAD F false 1 0) • Numerics.spark) (Numerics.rest LEAD G - Numerics.rest LEAD F)
  conv_rhs => rw [← rest_filled f, ← rest_filled g, ← fill_linear.map_sub]
  --> ⊢ Le … (Numerics.fill …)
  rw [Numerics.spark, ← fill_linear.2]
  --> ⊢ Le (Numerics.fill (… • fun o => seed 0 o.toNat)) …
  refine .fill fun o s k hk hs => ?_
  --> o : Bool;  s k : ℕ;  hk : k < NA;  hs : s < depth k  ⊢ … o (s + 1) k ≤ … o (s + 1) k
  simp [seed.eq]
  --> ⊢ (if o = false ∧ s = 0 ∧ k = 0 then Numerics.rest LEAD G false 1 0 - Numerics.rest LEAD F false 1 0 else 0) ≤ Numerics.rest LEAD G o (s + 1) k - Numerics.rest LEAD F o (s + 1) k
  split_ifs with c <;> simp [c, h.rest LEAD o _ k hk hs]

theorem Apart.forget (hF : Valid F) (hG : Valid G) :
    Apart κ F G → Apart (κ - (κ - 1) / (mu (lead 0) F * (start0 * cloak F))) (rest ZEROS F) (rest ZEROS G)
  | ⟨c, c0, x, y⟩ => by
    --> ⊢ Apart (κ - (κ - 1) / (mu (lead 0) F * (start0 * cloak F))) (rest ZEROS F) (rest ZEROS G)
    have f {F} (hF : Valid F) (c : ℝ) : fill (c • F) = c • F := by rw [fill_linear.2, hF.filled]
    have x1 := x.spark hF.filled (f hG c)
    --> x1 : Le ((rest LEAD (c • G) false 1 0 - rest LEAD F false 1 0) • rest (ZEROS - LEAD) spark) (rest ZEROS (c • G) - rest ZEROS F)
    have y1 := y.spark (f hG c) (f hF κ)
    --> y1 : Le ((rest LEAD (κ • F) false 1 0 - rest LEAD (c • G) false 1 0) • rest (ZEROS - LEAD) spark) (rest ZEROS (κ • F) - rest ZEROS (c • G))
    have x2 := sub_nonneg.2 (x.rest LEAD).tail
    --> x2 : 0 ≤ rest LEAD (c • G) false 1 0 - rest LEAD F false 1 0
    have y2 := sub_nonneg.2 (y.rest LEAD).tail
    --> y2 : 0 ≤ rest LEAD (κ • F) false 1 0 - rest LEAD (c • G) false 1 0
    have ⟨H0, H⟩ := le_cloak hF
    --> H0 : 0 < cloak F;  H : Le (rest ZEROS F) (cloak F • rest (ZEROS - LEAD) spark)
    have m : _ ≤ _ * (_ * rest LEAD F false 1 0) := mu_lead hF
    --> m : 1 ≤ mu (lead 0) F * (start0 * rest LEAD F false 1 0)
    have y0 := (hF.rest LEAD).pos false 1
    --> y0 : 0 < rest LEAD F false 1 0
    have k1 := sub_nonneg.2 (one_le hF ⟨c, c0, x, y⟩)
    --> k1 : 0 ≤ κ - 1
    simp only [Le, rest_smul, Pi.smul_apply, Pi.sub_apply, smul_eq_mul] at x1 y1 x2 y2 H
    --> H : ∀ (o : Bool) (s k : ℕ), k < NA → s ≤ depth k → rest ZEROS F o s k ≤ cloak F * rest (ZEROS - LEAD) spark o s k
    --> x1 : ∀ (o : Bool) (s k : ℕ), k < NA → s ≤ depth k → (c * rest LEAD G false 1 0 - rest LEAD F false 1 0) * rest (ZEROS - LEAD) spark o s k ≤ c * rest ZEROS G o s k - rest ZEROS F o s k
    --> y1 : ∀ (o : Bool) (s k : ℕ), k < NA → s ≤ depth k → (κ * rest LEAD F false 1 0 - c * rest LEAD G false 1 0) * rest (ZEROS - LEAD) spark o s k ≤ κ * rest ZEROS F o s k - c * rest ZEROS G o s k
    --> x2 : 0 ≤ c * rest LEAD G false 1 0 - rest LEAD F false 1 0
    --> y2 : 0 ≤ κ * rest LEAD F false 1 0 - c * rest LEAD G false 1 0
    generalize rest LEAD F false 1 0 = p, rest LEAD G false 1 0 = q at *
    --> p q : ℝ;  m : 1 ≤ mu (lead 0) F * (start0 * p);  y0 : 0 < p
    --> x1 : ∀ (o : Bool) (s k : ℕ), k < NA → s ≤ depth k → (c * q - p) * rest (ZEROS - LEAD) spark o s k ≤ …
    --> y1 : ∀ (o : Bool) (s k : ℕ), k < NA → s ≤ depth k → (κ * p - c * q) * rest (ZEROS - LEAD) spark o s k ≤ …
    --> x2 : 0 ≤ c * q - p;  y2 : 0 ≤ κ * p - c * q
    have : 0 < mu (lead 0) F := pos_of_mul_pos_left (one_pos.trans_le m) (by positivity)
    refine mono (κ := κ - (κ - 1) * p / cloak F) (hF.rest _) (by field_simp; /-> ⊢ (κ * cloak F - (κ - 1) * p) * mu (lead 0) F * start0 ≤ κ * cloak F * mu (lead 0) F * start0 - (κ - 1) -/ linear_combination (κ - 1) * m)
      ⟨c / (1 + (c * q - p) / cloak F), by positivity, ?_, ?_⟩
    --> ⊢ Le (rest ZEROS F) ((c / (1 + (c * q - p) / cloak F)) • rest ZEROS G)
    all_goals
      intro o s k hk hs
      have a := add_le_add (mul_le_mul_of_nonneg_left (x1 o s k hk hs) H0.le) (mul_le_mul_of_nonneg_left (H o s k hk hs) x2)
      have b := add_le_add (mul_le_mul_of_nonneg_left (y1 o s k hk hs) H0.le) (mul_le_mul_of_nonneg_left (H o s k hk hs) y2)
      dsimp
      field_simp
    --> o : Bool;  s k : ℕ;  hk : k < NA;  hs : s ≤ depth k
    --> a : cloak F * ((c * q - p) * rest (ZEROS - LEAD) spark o s k) + (c * q - p) * rest ZEROS F o s k ≤ cloak F * (c * rest ZEROS G o s k - rest ZEROS F o s k) + (c * q - p) * (cloak F * rest (ZEROS - LEAD) spark o s k)
    --> b : cloak F * ((κ * p - c * q) * rest (ZEROS - LEAD) spark o s k) + (κ * p - c * q) * rest ZEROS F o s k ≤ cloak F * (κ * rest ZEROS F o s k - c * rest ZEROS G o s k) + (κ * p - c * q) * (cloak F * rest (ZEROS - LEAD) spark o s k)
    --> ⊢ rest ZEROS F o s k * (cloak F + (c * q - p)) ≤ c * cloak F * rest ZEROS G o s k
    · linear_combination a
    --> o : Bool;  s k : ℕ;  hk : k < NA;  hs : s ≤ depth k
    --> a : cloak F * ((c * q - p) * rest (ZEROS - LEAD) spark o s k) + (c * q - p) * rest ZEROS F o s k ≤ cloak F * (c * rest ZEROS G o s k - rest ZEROS F o s k) + (c * q - p) * (cloak F * rest (ZEROS - LEAD) spark o s k)
    --> b : cloak F * ((κ * p - c * q) * rest (ZEROS - LEAD) spark o s k) + (κ * p - c * q) * rest ZEROS F o s k ≤ cloak F * (κ * rest ZEROS F o s k - c * rest ZEROS G o s k) + (κ * p - c * q) * (cloak F * rest (ZEROS - LEAD) spark o s k)
    --> ⊢ c * cloak F ^ 2 * rest ZEROS G o s k ≤ (cloak F + (c * q - p)) * (cloak F * κ - p * (κ - 1)) * rest ZEROS F o s k
    · linear_combination cloak F * b + (c * q - p) * (a + b)

def Far (w : W) : Set ℝ := {κ | ∀ t k, Apart κ (fut 0 0 w) (fut t k w)}
def xi (w : W) : ℝ := sInf (Far w)

theorem far_cons (h : κ ∈ Far w) : theta * κ ∈ Far (b :: w) := fun t k => (h t _).next (valid_fut ..) _ b
theorem far_length : ∀ w, theta ^ w.length ∈ Far w
  | [] => fun _ _ => .refl
  | _ :: w => pow_succ' theta _ ▸ far_cons (far_length w)

theorem one_le_far (κ) (h : κ ∈ Far w) : 1 ≤ κ := (h 0 0).one_le (valid_fut ..)
theorem xi_le (h : κ ∈ Far w) : xi w ≤ κ := csInf_le ⟨1, one_le_far⟩ h

theorem le_xi (f : ℝ → ℝ) (h : ∀ κ ∈ Far w, c ≤ f κ) (hf : Continuous f := by fun_prop) : c ≤ f (xi w) :=
  closure_minimal h (isClosed_le continuous_const hf) (csInf_mem_closure ⟨_, far_length w⟩ ⟨1, one_le_far⟩)

theorem one_le_xi (w) : 1 ≤ xi w := le_xi id one_le_far
theorem xi_cons : xi (b :: w) ≤ theta * xi w := le_xi _ fun _ h => xi_le (far_cons h)

theorem xi_append : ∀ v, xi (v ++ w) ≤ theta ^ v.length * xi w
  | [] => by simp
  | _ :: v => by grw [List.cons_append, xi_cons, xi_append v, ← mul_assoc, ← pow_succ']; /-> ⊢ theta ^ (v.length + 1) * xi w ≤ theta ^ (head✝ :: v).length * xi w -/ rfl

theorem spark_le (n) : ∃ c > 0, ∀ t k w, n ≤ w.length → Dom ⊤ (c / size (fut t k w)) (rest n spark) (fut t k w) := by
  have ⟨K, K0, h⟩ := bounded
  --> K : ℝ;  K0 : K > 0;  h : ∀ (F : Val), Valid F → Bounded K F
  induction n with
  | zero =>
    --> ⊢ ∃ c > 0, ∀ (t : Fin 3) (k : ℕ) (w : W), 0 ≤ List.length w → Dom ⊤ (c / size (fut t k w)) (rest 0 spark) (fut t k w)
    refine ⟨K, K0, fun t k w _ o o' s a ha _ => ?_⟩
    --> t : Fin 3;  k : ℕ;  w : W;  x✝¹ : 0 ≤ List.length w;  o o' : Bool;  s a : ℕ;  ha : a < NA;  x✝ : ⊤ s a
    --> ⊢ rest 0 spark o s a ≤ K / size (fut t k w) * fut t k w o' s a
    have hF := valid_fut t k w
    --> hF : Valid (fut t k w)
    generalize fut t k w = F at hF
    --> F : Val;  hF : Valid F  ⊢ rest 0 spark o s a ≤ K / size F * F o' s a
    have z := tame_size.pos hF
    --> z : 0 < size F
    have g (o o' s a) : 1 * seed 0 o s a ≤ K / size F * F o' s a := by
      simp [seed.eq]
      --> ⊢ (if o = 0 ∧ s = 1 ∧ a = 0 then 1 else 0) ≤ K / size F * F o' s a
      split_ifs with e
      --> e : o = 0 ∧ s = 1 ∧ a = 0  ⊢ 1 ≤ K / size F * F o' s a
      · grw [e.2.1, e.2.2, div_mul_eq_mul_div, one_le_div z, size, h F hF 41 (by simp) 0 NA_pos _ o']
        --> ⊢ K * F o' 41 0 ≤ K * F o' 1 0
        exact mul_le_mul_of_nonneg_left (hF.anti _ (by simp)) K0.le
      --> e : ¬(o = 0 ∧ s = 1 ∧ a = 0)  ⊢ 0 ≤ K / size F * F o' s a
      · given [hF.nonneg o' s a] positivity
    simpa [hF.filled, rest, spark] using fill_all (A := (seed 0 ·)) closed_top ha (fun _ => g o o' s a) fun _ _ _ _ _ => g ..
  | succ n ih =>
    --> ih : ∃ c > 0, ∀ (t : Fin 3) (k : ℕ) (w : W), n ≤ List.length w → Dom ⊤ (c / size (fut t k w)) (rest n spark) (fut t k w)
    --> ⊢ ∃ c > 0, ∀ (t : Fin 3) (k : ℕ) (w : W), n + 1 ≤ List.length w → Dom ⊤ (c / size (fut t k w)) (rest (n + 1) spark) (fut t k w)
    have ⟨c, _, g⟩ := ih
    --> c : ℝ;  left✝ : c > 0
    --> g : ∀ (t : Fin 3) (k : ℕ) (w : W), n ≤ List.length w → Dom ⊤ (c / size (fut t k w)) (rest n spark) (fut t k w)
    refine ⟨K * c / tt 2, by positivity, fun | t, k, b :: w, hw, o, o', s, a, ha, _ => ?_⟩
    --> t : Fin 3;  k : ℕ;  b : Bool;  w : List Bool;  hw : n + 1 ≤ (b :: w).length;  o o' : Bool;  s a : ℕ
    --> ha : a < NA;  x✝ : ⊤ s a
    --> ⊢ rest (n + 1) spark o s a ≤ K * c / tt 2 / size (fut t k (b :: w)) * fut t k (b :: w) o' s a
    refine ((g t _ w (by simpa using hw)).next closed_top (spark_nonneg n) o o' s a ha (by simp)).trans_eq' (by rw [rest_succ]) |>.trans
      (mul_le_mul_of_nonneg_right ?_ ((valid_fut t k (b :: w)).nonneg ..))
    --> ⊢ c / size (fut t (k - 1) w) / tt 2 ≤ K * c / tt 2 / size (fut t k (b :: w))
    have hF := valid_fut t (k - 1) w
    --> hF : Valid (fut t (k - 1) w)
    have := tame_size.pos hF
    --> this : 0 < size (fut t (k - 1) w)
    have := tame_size.pos (valid_fut t k (b :: w))
    --> this : 0 < size (fut t k (b :: w))
    field_simp
    --> ⊢ size (fut t k (b :: w)) ≤ size (fut t (k - 1) w) * K
    exact (mul_le_of_le_one_left (hF.nonneg ..) (pow_mem ..).2).trans ((h _ hF _ (by simp) 0 NA_pos _ false).trans_eq (mul_comm ..))

theorem bdd_xi : Bdd xi := by
  have ⟨K, K0, h⟩ := bounded
  --> K : ℝ;  K0 : K > 0;  h : ∀ (F : Val), Valid F → Bounded K F
  have ⟨c, c0, g⟩ := spark_le (ZEROS - LEAD)
  --> c : ℝ;  c0 : c > 0
  --> g : ∀ (t : Fin 3) (k : ℕ) (w : W), ZEROS - LEAD ≤ List.length w → Dom ⊤ (c / size (fut t k w)) (rest (ZEROS - LEAD) spark) (fut t k w)
  obtain ⟨M, M0, m⟩ := ((eventually_gt_atTop 0).and (eventually_lt fun k hk => eventually_all.2 fun o =>
    eventually_lt fun d hd => large K (later_pos hk o hd))).exists
  --> M : ℝ;  M0 : 0 < M
  --> m : ∀ i < NA, ∀ (i_1 : Bool), ∀ i_2 < depth i, K ≤ M * later 0 (ZEROS - LEAD) i_1.toNat (i_2 + 1) i
  refine .of_le (b := max (theta ^ (ZEROS - LEAD)) ((M * c) ^ 2)) one_le_xi fun w => le_max_iff.2 ?_
  --> w : W  ⊢ xi w ≤ theta ^ (ZEROS - LEAD) ∨ xi w ≤ (M * c) ^ 2
  refine (le_total w.length (ZEROS - LEAD)).imp (fun l => (xi_le (far_length w)).trans (pow_le_pow_right₀ one_lt_theta.le l)) fun l => xi_le fun t k => ?_
  --> l : ZEROS - LEAD ≤ List.length w;  t : Fin 3;  k : ℕ  ⊢ Apart ((M * c) ^ 2) (fut 0 0 w) (fut t k w)
  have le {F} (hF : Valid F) (t k) : Le F ((M * c * size F / size (fut t k w)) • fut t k w) := by
    have := tame_size.pos hF
    --> this : 0 < size F
    generalize e : _ / size (fut t k w) = x
    --> x : ℝ;  e : M * c * size F / size (fut t k w) = x  ⊢ Le F (x • fut t k w)
    rw [← hF.filled, ← (valid_fut t k w).filled, ← fill_linear.2]
    --> ⊢ Le (fill F) (fill (x • fut t k w))
    refine .fill fun o s a ha hs => ?_
    --> o : Bool;  s a : ℕ;  ha : a < NA;  hs : s < depth a  ⊢ F o (s + 1) a ≤ (x • fut t k w) o (s + 1) a
    grw [h F hF _ (by given [(fact.parents.2.2 a ha).1] omega) a ha o false, show F false 41 0 = size F from rfl, m a ha o s hs, later_le le_rfl ha, g t k w l o o _ a ha trivial, ← e]
    --> ⊢ M * (c / size (fut t k w) * fut t k w o (s + 1) a) * size F ≤ ((M * c * size F / size (fut t k w)) • fut t k w) o (s + 1) a
    exact le_of_eq (by dsimp; /-> ⊢ … = M * c * size F / size (fut t k w) * fut t k w o (s + 1) a -/ ring)
  have := tame_size.pos (valid_fut t k w)
  --> this : 0 < size (fut t k w)
  have := tame_size.pos (valid_fut 0 0 w)
  --> this : 0 < size (fut 0 0 w)
  refine ⟨_, ?_, le (valid_fut ..) t k, fun o s a ha hs => ?_⟩
  --> ⊢ M * c * size (fut 0 0 w) / size (fut t k w) > 0
  · positivity
  --> o : Bool;  s a : ℕ;  ha : a < NA;  hs : s ≤ depth a
  --> ⊢ ((M * c * size (fut 0 0 w) / size (fut t k w)) • fut t k w) o s a ≤ ((M * c) ^ 2 • fut 0 0 w) o s a
  dsimp
  --> ⊢ M * c * size (fut 0 0 w) / size (fut t k w) * fut t k w o s a ≤ (M * c) ^ 2 * fut 0 0 w o s a
  grw [le (valid_fut t k w) 0 0 o s a ha hs]
  --> ⊢ … * ((M * c * size (fut t k w) / size (fut 0 0 w)) • fut 0 0 w) o s a ≤ (M * c) ^ 2 * fut 0 0 w o s a
  exact le_of_eq (by dsimp; /-> ⊢ … * (M * c * size (fut t k w) / size (fut 0 0 w) * fut 0 0 w o s a) = (M * c) ^ 2 * fut 0 0 w o s a -/ field)

theorem apart_zeros (t n k w) : Apart (theta ^ n) (rest n (fut t (k - n) w)) (fut t k (.replicate n false ++ w)) := by
  induction n generalizing k with
  --> ⊢ Apart (theta ^ 0) (rest 0 (fut t (k - 0) w)) (fut t k (List.replicate 0 false ++ w))
  | zero => exact .refl
  | succ n ih =>
    --> ih : ∀ (k : ℕ), Apart (theta ^ n) (rest n (fut t (k - n) w)) (fut t k (List.replicate n false ++ w))
    --> ⊢ Apart (theta ^ (n + 1)) (rest (n + 1) (fut t (k - (n + 1)) w)) (fut t k (List.replicate (n + 1) false ++ w))
    rw [pow_succ', rest_succ, ← Nat.sub_sub, Nat.sub_right_comm]
    --> ⊢ Apart (theta * theta ^ n) (step 0 false (rest n (fut t (k - 1 - n) w))) …
    exact (ih _).next (valid_fut ..) _ _

theorem xi_zeros (w) : xi (.replicate ZEROS false ++ w) ≤ theta ^ ZEROS * (xi w - (xi w - 1) / (mu (lead 0) (fut 0 0 w) * (start0 * cloak (fut 0 0 w)))) := by
  have e (n) : fut 0 0 (.replicate n false ++ w) = rest n (fut 0 0 w) := by induction n; rfl; /-> a✝ : fut 0 0 (List.replicate n✝ false ++ w) = rest n✝ (fut 0 0 w)  ⊢ fut 0 0 (List.replicate (n✝ + 1) false ++ w) = rest (n✝ + 1) (fut 0 0 w) -/ simp [List.replicate, fut, rest_succ, *]
  exact le_xi (fun x => _ * (x - (x - 1) / _)) fun κ h => xi_le fun t k =>
    e _ ▸ ((h t _).forget (valid_fut ..) (valid_fut ..)).trans (by positivity) (apart_zeros ..)

theorem exists_slow : ∃ S : Slow, 1.6 * margin * gain * S.mean ≤ 1 ∧ ∀ t k w, Apart (1 + S.ω w) (fut 0 0 w) (fut t k w) := by
  have ⟨m, a, b, _, g⟩ := fact.mixing
  --> m : theta ≤ margin;  a : stay + leave - leave / hull < 1
  --> b : (stay + leave) * (1 + XI) - leave * (XI - cushion) / hull ≤ 1 + XI;  left✝ : 0 < gain
  --> g : 1.6 * margin * gain * (XI + cushion) ≤ 1
  have := sub_pos.2 one_lt_margin
  --> this : 0 < margin - 1
  have c0 : 0 < cushion := cushion.eq ▸ div_pos (sub_pos.2 one_lt_theta) this
  have c1 : cushion * (margin - 1) = theta - 1 := by rw [cushion.eq]; /-> ⊢ (theta - 1) / (margin - 1) * (margin - 1) = theta - 1 -/ field
  have B := bdd_xi
  --> B : Bdd xi
  have E1 := le_E B one_le_xi
  --> E1 : 1 ≤ E xi
  let S : Slow := ⟨fun w => xi w - 1 + cushion, E xi - 1 + cushion, fun w => by linarith only [one_le_xi w, c0], by linarith only [E1, c0],
    fun b w => by nlinarith only [@xi_cons b w _, one_le_xi w, m, c1], _, by fun_prop, by simp [E_add, E_sub], fun _ => le_rfl⟩
  refine ⟨S, ?_, fun t k w => ?_⟩
  swap
  --> t : Fin 3;  k : ℕ;  w : W
  · have ⟨κ, h, l⟩ := exists_lt_of_csInf_lt ⟨_, far_length w⟩ (show xi w < 1 + (xi w - 1 + cushion) by linarith)
    --> κ : ℝ;  h : κ ∈ Far w;  l : κ < 1 + (xi w - 1 + cushion)
    exact (h t k).mono (valid_fut ..) l.le
  --> ⊢ 1.6 * margin * gain * S.mean ≤ 1
  suffices E xi - 1 ≤ XI by grw [← g, ← this]
  have H := light_cloak (S := S) 0 0
  --> H : Under (fun w => S.ω w * (mu (lead 0) (fut 0 0 w) * (fun x => start0 * cloak x) (fut 0 0 w))) (S.mean * (hull - 1e-3))
  have pos (w) : 0 < mu (lead 0) (fut 0 0 w) * (start0 * cloak (fut 0 0 w)) := have hF := valid_fut 0 0 w
    mul_pos (pos_of_mul_pos_left (one_pos.trans_le (mu_lead hF)) (mul_pos start0_pos ((hF.rest _).pos ..)).le) (mul_pos start0_pos (le_cloak hF).1)
  have h0 : 0 < hull := by
    have := (H.mono (g := fun _ => 0) (fun w => mul_nonneg (S.nonneg w) (pos w).le) le_rfl).le (.const 0)
    --> this : (E fun x => 0) ≤ S.mean * (hull - 1e-3)
    nlinarith only [E_const 0, this, S.pos]
  replace H := H.mono (b := S.mean * hull) (fun _ => le_rfl) (by gcongr; /-> ⊢ hull - 1e-3 ≤ hull -/ norm_num)
  --> H : Under (fun x => S.ω x * (mu (lead 0) (fut 0 0 x) * (fun x => start0 * cloak x) (fut 0 0 x))) (S.mean * hull)
  have split (n) : E xi ≤ (∑ j ∈ range n, 0.04 * 0.96 ^ j * theta ^ (j + 1)) * E xi + 0.96 ^ n * E fun w => xi (.replicate n false ++ w) := by
    induction n with
    --> ⊢ E xi ≤ (∑ j ∈ range 0, 4e-2 * 0.96 ^ j * theta ^ (j + 1)) * E xi + 0.96 ^ 0 * E fun w => xi (List.replicate 0 false ++ w)
    | zero => simp
    | succ n ih =>
      --> ih : E xi ≤ (∑ j ∈ range n, 4e-2 * 0.96 ^ j * theta ^ (j + 1)) * E xi + 0.96 ^ n * E fun w => xi (List.replicate n false ++ w)
      --> ⊢ E xi ≤ (∑ j ∈ range (n + 1), 4e-2 * 0.96 ^ j * theta ^ (j + 1)) * E xi + 0.96 ^ (n + 1) * E fun w => xi (List.replicate (n + 1) false ++ w)
      have := E_mono (by fun_prop) (by fun_prop) fun w => xi_append (w := w) (.replicate n false ++ [true])
      --> this : (E fun w => xi (List.replicate n false ++ [true] ++ w)) ≤ E fun w => theta ^ List.length (List.replicate n false ++ [true]) * xi w
      rw [E_step (B.comp fun w : W => List.replicate n false ++ w)] at ih
      --> ih : E xi ≤ … + 0.96 ^ n * ∑ b, RD.pb b * E fun w => xi (List.replicate n false ++ b :: w)
      simp [E_mul, sum_range_succ, List.replicate_succ'] at this ih ⊢
      --> this : (E fun w => xi (List.replicate n false ++ true :: w)) ≤ theta ^ (n + 1) * E xi
      --> ih : E xi ≤ … + 0.96 ^ n * ((25⁻¹ * E fun w => xi (List.replicate n false ++ true :: w)) + 24 / 25 * E fun w => xi (List.replicate n false ++ false :: w))
      --> ⊢ E xi ≤ (∑ j ∈ range n, 4e-2 * 0.96 ^ j * theta ^ (j + 1) + 4e-2 * 0.96 ^ n * theta ^ (n + 1)) * E xi + 0.96 ^ (n + 1) * E fun w => xi (List.replicate n false ++ false :: w)
      linear_combination ih + 0.04 * 0.96 ^ n * this
  have z := (((Bdd.under (f := fun w => xi w - 2 / hull * (xi w - 1)) (by fun_prop)).add (H.mul (sq_nonneg hull⁻¹))).mul
    (pow_pos theta_pos ZEROS).le).mono (fun w => (xi_zeros w).trans ?_) le_rfl |>.le (by fun_prop)
  --> z : (E fun w => xi (List.replicate ZEROS false ++ w)) ≤ theta ^ ZEROS * ((E fun w => xi w - 2 / hull * (xi w - 1)) + hull⁻¹ ^ 2 * (S.mean * hull))
  · have := split ZEROS
    --> this : E xi ≤ (∑ j ∈ range ZEROS, 4e-2 * 0.96 ^ j * theta ^ (j + 1)) * E xi + 0.96 ^ ZEROS * E fun w => xi (List.replicate ZEROS false ++ w)
    grw [z, ← stay.eq, ← mul_assoc, ← leave.eq] at this
    --> this : E xi ≤ stay * E xi + leave * ((E fun w => xi w - 2 / hull * (xi w - 1)) + hull⁻¹ ^ 2 * (S.mean * hull))
    simp only [E_sub, E_mul, E_const, S] at this
    --> this : E xi ≤ stay * E xi + leave * (E xi - 2 / hull * (E xi - 1) + hull⁻¹ ^ 2 * ((E xi - 1 + cushion) * hull))
    rw [← mul_le_mul_iff_right₀ (sub_pos.2 a)]
    --> ⊢ (1 - (stay + leave - leave / hull)) * (E xi - 1) ≤ (1 - (stay + leave - leave / hull)) * XI
    field_simp at this b ⊢
    --> this : E xi * hull ≤ E xi * stay * hull + leave * (E xi * hull - 2 * (E xi - 1) + (E xi - 1 + cushion))
    --> b : hull * (stay + leave) * (1 + XI) - leave * (XI - cushion) ≤ hull * (1 + XI)
    --> ⊢ (E xi - 1) * (hull - (hull * (stay + leave) - leave)) ≤ XI * (hull - (hull * (stay + leave) - leave))
    linarith only [this, b]
  --> w : W
  --> ⊢ theta ^ ZEROS * (xi w - (xi w - 1) / (mu (lead 0) (fut 0 0 w) * (start0 * cloak (fut 0 0 w)))) ≤ theta ^ ZEROS * (xi w - 2 / hull * (xi w - 1) + hull⁻¹ ^ 2 * (S.ω w * (mu (lead 0) (fut 0 0 w) * (fun x => start0 * cloak x) (fut 0 0 w))))
  specialize pos w
  --> pos : 0 < mu (lead 0) (fut 0 0 w) * (start0 * cloak (fut 0 0 w))
  have := sub_nonneg.2 (one_le_xi w)
  --> this : 0 ≤ xi w - 1
  dsimp only [S]
  --> ⊢ … ≤ theta ^ ZEROS * (xi w - 2 / hull * (xi w - 1) + hull⁻¹ ^ 2 * ((xi w - 1 + cushion) * (mu (lead 0) (fut 0 0 w) * (start0 * cloak (fut 0 0 w)))))
  generalize mu _ _ * _ = x at pos
  --> x : ℝ;  pos : 0 < x
  --> ⊢ theta ^ ZEROS * (xi w - (xi w - 1) / x) ≤ theta ^ ZEROS * (xi w - 2 / hull * (xi w - 1) + hull⁻¹ ^ 2 * ((xi w - 1 + cushion) * x))
  clear * - pos this c0 h0
  have : 0 ≤ ((xi w - 1) * (x - hull) ^ 2 / x + cushion * x) / hull ^ 2 := by positivity
  gcongr
  --> ⊢ xi w - (xi w - 1) / x ≤ xi w - 2 / hull * (xi w - 1) + hull⁻¹ ^ 2 * ((xi w - 1 + cushion) * x)
  exact sub_nonneg.1 (this.trans_eq (by field))

end Numerics

end
end

section -- U.Scalar


/-! The value of a root as a function of the ratio of its sides, and how it moves. -/
noncomputable section
namespace RD
open Finset Real

def score (m : Bool) (q : ℝ) : ℝ := if m then log (24 + q) - log 25 - 0.04 * log q else log q
def dscore (m : Bool) (q : ℝ) : ℝ := if m then q / (24 + q) - 0.04 else 1
def bow (q : ℝ) : ℝ := 24 * q / (24 + q) ^ 2

structure Near (u x y : ℝ) : Prop where
  left : 0 < x
  right : 0 < y
  le_left : |y - x| ≤ u * x
  le_right : |y - x| ≤ u * y

variable {m : Bool} {q q' r r' u v x y x' y' z c d χ j ε κ a a' b b' g l P Q P' Q' d' χ' : ℝ}

theorem bow_pos (h : 0 < q) : 0 < bow q := by unfold bow; /-> ⊢ 0 < 24 * q / (24 + q) ^ 2 -/ positivity

theorem score_tangent (m : Bool) (hx : 0 < x) (hy : 0 < y) : dscore m x * (log y - log x) ≤ score m y - score m x := by
  have := strictConcaveOn_log_Ioi.concaveOn.2 (x := 1) (by simp) (div_pos hy hx)
    (by positivity : 0 ≤ 24 / (24 + x)) (by positivity : 0 ≤ x / (24 + x)) (by field)
  --> this : (24 / (24 + x)) • log 1 + (x / (24 + x)) • log (y / x) ≤ log ((24 / (24 + x)) • 1 + (x / (24 + x)) • (y / x))
  simp only [smul_eq_mul] at this
  --> this : 24 / (24 + x) * log 1 + x / (24 + x) * log (y / x) ≤ log (24 / (24 + x) * 1 + x / (24 + x) * (y / x))
  rw [show _ + _ * (y / x) = (24 + y) / (24 + x) by field] at this
  --> this : 24 / (24 + x) * log 1 + x / (24 + x) * log (y / x) ≤ log ((24 + y) / (24 + x))
  simp (disch := positivity) only [log_div, log_one] at this
  --> this : 24 / (24 + x) * 0 + x / (24 + x) * (log y - log x) ≤ log (24 + y) - log (24 + x)
  unfold score dscore
  --> ⊢ (if m = true then x / (24 + x) - 4e-2 else 1) * (log y - log x) ≤ (if m = true then log (24 + y) - log 25 - 4e-2 * log y else log y) - if m = true then log (24 + x) - log 25 - 4e-2 * log x else log x
  split <;> linarith

theorem score_lip (hx : 0 < x) (hy : 0 < y) (h : |dscore m x| * |log y - log x| ≤ c) (h' : |dscore m y| * |log y - log x| ≤ c) :
    |score m y - score m x| ≤ c := by
  rw [← abs_mul, abs_le] at h h'
  --> h : -c ≤ dscore m x * (log y - log x) ∧ dscore m x * (log y - log x) ≤ c
  --> h' : -c ≤ dscore m y * (log y - log x) ∧ dscore m y * (log y - log x) ≤ c
  exact abs_le.2 ⟨by linarith [score_tangent m hx hy], by linarith [score_tangent m hy hx]⟩

theorem score_le_log (hx : 0 < x) (hy : 0 < y) : |score m y - score m x| ≤ |log y - log x| := by
  have this {x} (h : 0 < x) : |dscore m x| ≤ 1 := by
    cases m <;> norm_num [dscore, abs_le]
    --> ⊢ 1 / 25 ≤ x / (24 + x) + 1 ∧ x / (24 + x) ≤ 26 / 25
    constructor <;> field_simp <;> linarith
  exact score_lip hx hy (by grw [this hx, one_mul]) (by grw [this hy, one_mul])

theorem log_curve (ha : 0 < a) (hb : 0 < b) (e : a + b = 1) (hx : 0 ≤ x) :
    log (1 + a * x) - a * log (1 + x) ≤ a * b * (x ^ 2 / (2 + x)) := by
  have D (x : ℝ) (hx : 0 ≤ x) :=
    ((((hasDerivAt_pow 2 x).fun_div ((hasDerivAt_id' x).const_add 2) (by positivity)).const_mul (a * b)).fun_sub
    ((((hasDerivAt_id' x).const_mul a).const_add 1).log (by positivity))).fun_add
    ((((hasDerivAt_id' x).const_add 1).log (by positivity)).const_mul a)
  --> D : ∀ (x : ℝ), 0 ≤ x → HasDerivAt (fun i => a * b * (i ^ 2 / (2 + i)) - log (1 + a * i) + a * log (1 + i)) (a * b * ((↑2 * x ^ (2 - 1) * (2 + x) - x ^ 2 * 1) / (2 + x) ^ 2) - a * 1 / (1 + a * x) + a * (1 / (1 + x))) x
  have := monotoneOn_of_hasDerivWithinAt_nonneg (convex_Ici 0) (fun x hx => (D x hx).continuousAt.continuousWithinAt)
    (fun x hx => (D x (interior_subset hx)).hasDerivWithinAt) (fun x hx => ?_) Set.self_mem_Ici hx hx
  --> this : (fun i => a * b * (i ^ 2 / (2 + i)) - log (1 + a * i) + a * log (1 + i)) 0 ≤ (fun i => a * b * (i ^ 2 / (2 + i)) - log (1 + a * i) + a * log (1 + i)) x
  · norm_num at this
    --> this : 0 ≤ a * b * (x ^ 2 / (2 + x)) - log (1 + a * x) + a * log (1 + x)
    linarith
  --> hx✝ : 0 ≤ x✝;  hx : x ∈ interior (Set.Ici 0)
  --> ⊢ 0 ≤ a * b * ((↑2 * x ^ (2 - 1) * (2 + x) - x ^ 2 * 1) / (2 + x) ^ 2) - a * 1 / (1 + a * x) + a * (1 / (1 + x))
  have : 0 ≤ x := interior_subset hx
  refine le_of_le_of_eq (b := a * b * x ^ 2 * (1 + a * (4 + x) * (1 + x)) / ((1 + a * x) * (1 + x) * (2 + x) ^ 2)) (by positivity) ?_
  --> ⊢ a * b * x ^ 2 * (1 + a * (4 + x) * (1 + x)) / ((1 + a * x) * (1 + x) * (2 + x) ^ 2) = …
  norm_num [eq_sub_of_add_eq' e]
  --> ⊢ a * (1 - a) * x ^ 2 * (1 + a * (4 + x) * (1 + x)) / … = a * (1 - a) * ((2 * x * (2 + x) - x ^ 2) / (2 + x) ^ 2) - a / (1 + a * x) + a * (1 + x)⁻¹
  field

namespace Near

theorem nonneg (h : Near u x y) : 0 ≤ u := nonneg_of_mul_nonneg_left ((abs_nonneg _).trans h.3) h.1

theorem box (hl : 0 < l) (hx : l ≤ x) (hy : l ≤ y) (h : |y - x| ≤ u * l) : Near u x y :=
  have := nonneg_of_mul_nonneg_left ((abs_nonneg _).trans h) hl
  ⟨hl.trans_le hx, hl.trans_le hy, by grw [h, hx], by grw [h, hy]⟩

theorem of_div (h : Near u x y) (hq : 0 < q) (e : q' / q = y / x) : Near u q q' := …  -- left out, as it's much like another proof

theorem scale (h : Near u x y) (hr : 0 < r) : Near u r (r * (y / x)) := h.of_div hr (by field)

protected theorem log : Near u x y → |log y - log x| ≤ u := …  -- left out, as it's much like another proof

theorem slope : Near u x y → |dscore m y| ≤ |dscore m x| + bow x * u
  | h@⟨hx, hy, h1, h2⟩ => by
    --> ⊢ |dscore m y| ≤ |dscore m x| + bow x * u
    cases m <;> simp [dscore]
    --> ⊢ 0 ≤ bow x * u
    · exact mul_nonneg (bow_pos hx).le h.nonneg
    --> ⊢ |y / (24 + y) - 4e-2| ≤ |x / (24 + x) - 4e-2| + bow x * u
    grw [abs_sub_le _ (x / (24 + x)), add_comm, show y / (24 + y) - _ = (y - x) / ((24 + x) * (24 + y) / 24) by field,
      add_le_add_iff_left, abs_div, abs_of_pos (a := _ / _) (by positivity), bow]
    --> ⊢ |y - x| / ((24 + x) * (24 + y) / 24) ≤ 24 * x / (24 + x) ^ 2 * u
    field_simp
    --> ⊢ |y - x| * (24 + x) ≤ x * (24 + y) * u
    nlinarith

theorem mixed (h : Near u 1 q) (g : Near v r r') (m : Bool) :
    |score m (r' * q) - score m r' - (score m (r * q) - score m r)| ≤ bow r * v * u := by
  obtain ⟨-, hq, h1, h2⟩ := h
  --> hq : 0 < q;  h1 : |q - 1| ≤ u * 1;  h2 : |q - 1| ≤ u * q
  obtain ⟨hr, hr', g1, g2⟩ := g
  --> hr : 0 < r;  hr' : 0 < r';  g1 : |r' - r| ≤ v * r;  g2 : |r' - r| ≤ v * r'
  have k {a b} (g : |r' - r| ≤ a) (h : |q - 1| ≤ b) : |(24 + r' * q) * (24 + r) - (24 + r') * (24 + r * q)| ≤ |24| * (a * b) := by
    grw [← mul_le_mul g h (abs_nonneg _) ((abs_nonneg _).trans g), ← abs_mul, ← abs_mul]
    --> ⊢ |(24 + r' * q) * (24 + r) - (24 + r') * (24 + r * q)| ≤ |24 * ((r' - r) * (q - 1))|
    exact le_of_eq congr(|$(by ring)|)
  have : Near (bow r * v * u) ((24 + r') * (24 + r * q)) ((24 + r' * q) * (24 + r)) := by
    rw [Nat.abs_ofNat] at k
    --> k : ∀ {a b : ℝ}, |r' - r| ≤ a → |q - 1| ≤ b → |(24 + r' * q) * (24 + r) - (24 + r') * (24 + r * q)| ≤ 24 * (a * b)
    refine ⟨by positivity, by positivity, ?_, ?_⟩ <;> generalize |(24 + r' * q) * _ - _| = x at * <;> rw [bow] <;> field_simp
    --> x : ℝ;  k : ∀ {a b : ℝ}, |r' - r| ≤ a → |q - 1| ≤ b → x ≤ 24 * (a * b)
    --> ⊢ x * (24 + r) ^ 2 ≤ 24 * r * v * u * (24 + r') * (24 + r * q)
    · linear_combination 576 * k g1 h1 + 24 * r * k g1 h2 + 24 * r * k g2 h1 + r ^ 2 * k g2 h2
    --> x : ℝ;  k : ∀ {a b : ℝ}, |r' - r| ≤ a → |q - 1| ≤ b → x ≤ 24 * (a * b)
    --> ⊢ x * (24 + r) ≤ 24 * r * v * u * (24 + r' * q)
    · linear_combination 24 * k g1 h1 + r * k g2 h2
  cases m
  --> ⊢ |score false (r' * q) - score false r' - (score false (r * q) - score false r)| ≤ bow r * v * u
  · simpa [score, log_mul, hq.ne', hr.ne', hr'.ne'] using this.nonneg
  --> ⊢ |score true (r' * q) - score true r' - (score true (r * q) - score true r)| ≤ bow r * v * u
  convert this.log using 2
  --> ⊢ … = log ((24 + r' * q) * (24 + r)) - log ((24 + r') * (24 + r * q))
  simp (disch := positivity) only [score, log_mul, if_true]
  --> ⊢ log (24 + r' * q) - log 25 - 4e-2 * (log r' + log q) - (log (24 + r') - log 25 - 4e-2 * log r') - (log (24 + r * q) - log 25 - 4e-2 * (log r + log q) - (log (24 + r) - log 25 - 4e-2 * log r)) = log (24 + r' * q) + log (24 + r) - (log (24 + r') + log (24 + r * q))
  ring

end Near

/-- Rounding both sides up. -/
theorem score_round (hx : 0 < x) (hy : 0 < y) (h : x' ∈ Set.Icc x (x + u * x)) (g : y' ∈ Set.Icc y (y + u * y)) :
    |score m (y' / x') - score m (y / x)| ≤ u := by
  have k {x x'} (hx : 0 < x) (h : x' ∈ Set.Icc x (x + u * x)) := And.intro (log_le_log hx h.1)
    (le_of_abs_le (Near.box (u := u) hx le_rfl h.1 (by grind)).log)
  --> k : ∀ {x x' : ℝ}, 0 < x → x' ∈ Set.Icc x (x + u * x) → log x ≤ log x' ∧ log x' - log x ≤ u
  have := hx.trans_le h.1
  --> this : 0 < x'
  have := hy.trans_le g.1
  --> this : 0 < y'
  grw [score_le_log (by positivity) (by positivity), abs_le]
  --> ⊢ -u ≤ log (y' / x') - log (y / x) ∧ log (y' / x') - log (y / x) ≤ u
  simp (disch := positivity) only [log_div]
  --> ⊢ -u ≤ log y' - log x' - (log y - log x) ∧ log y' - log x' - (log y - log x) ≤ u
  constructor <;> linarith [k hx h, k hy g]

structure Pair (P Q d χ : ℝ) : Prop where
  left : 0 ≤ P
  right : 0 ≤ Q
  dist : |Q - P| ≤ d
  chi : ∀ s, 2 * s * d ≤ χ + s ^ 2 * (P + Q)

structure Twin (ε P Q P' Q' d j : ℝ) : Prop where
  nonneg : 0 ≤ j
  left : |P' - P| ≤ 1.13 * ε * P + j
  right : |Q' - Q| ≤ 1.13 * ε * Q + j
  dist : |Q' - P' - (Q - P)| ≤ ε * d + j

theorem Twin.clamp (he : 0 ≤ ε) (hP : 0 ≤ P) (hQ : 0 ≤ Q) (hd : 0 ≤ d) :
    Twin ε P Q P' Q' d j → ∃ x y, Twin ε P Q x y d 0 ∧ |P' - x| + |Q' - y| ≤ 5 * j
  | ⟨h0, h1, h2, h3⟩ => by
    --> ⊢ ∃ x y, Twin ε P Q x y d 0 ∧ |P' - x| + |Q' - y| ≤ 5 * j
    have k {x y a j : ℝ} (ha : 0 ≤ a) (hj : 0 ≤ j) (h : |y - x| ≤ a + j) : ∃ z, |z - x| ≤ a ∧ |y - z| ≤ j ∧ |z| ≤ max |x| |y| :=
      ⟨max (x - a) (min (x + a) y), by grind⟩
    obtain ⟨x, a1, a2, -⟩ := k (by positivity) h0 h1
    --> x : ℝ;  a1 : |x - P| ≤ 1.13 * ε * P;  a2 : |P' - x| ≤ j
    obtain ⟨y, b1, b2, -⟩ := k (by positivity) h0 h2
    --> y : ℝ;  b1 : |y - Q| ≤ 1.13 * ε * Q;  b2 : |Q' - y| ≤ j
    have e : |y - Q - (x - P)| ≤ ε * d + 3 * j := by rw [abs_le] at *; constructor <;> linarith
    rcases le_total |x - P| |y - Q| with h | h
    --> h : |x - P| ≤ |y - Q|
    · obtain ⟨z, c1, c2, c3⟩ := k (by positivity) (by positivity) e
      --> z : ℝ;  c1 : |z - (x - P)| ≤ ε * d;  c2 : |y - Q - z| ≤ 3 * j;  c3 : |z| ≤ max |x - P| |y - Q|
      grw [h, max_self, b1] at c3
      --> c3 : |z| ≤ 1.13 * ε * Q
      refine ⟨x, Q + z, ⟨le_rfl, ?_, ?_, ?_⟩, (add_le_add a2 (?_ : _ ≤ 4 * j)).trans ?_⟩ <;> simp only [abs_le] at * <;> and_intros <;> linarith
    --> h : |y - Q| ≤ |x - P|
    · obtain ⟨z, c1, c2, c3⟩ := k (by positivity) (by positivity) (abs_sub_comm .. |>.trans_le e)
      --> z : ℝ;  c1 : |z - (y - Q)| ≤ ε * d;  c2 : |x - P - z| ≤ 3 * j;  c3 : |z| ≤ max |y - Q| |x - P|
      grw [h, max_self, a1] at c3
      --> c3 : |z| ≤ 1.13 * ε * P
      refine ⟨P + z, y, ⟨le_rfl, ?_, ?_, ?_⟩, (add_le_add (?_ : _ ≤ 4 * j) b2).trans ?_⟩ <;> simp only [abs_le] at * <;> and_intros <;> linarith

namespace Pair
variable (h : Pair P Q d χ)
include h

theorem nonneg : 0 ≤ d ∧ 0 ≤ χ := ⟨(abs_nonneg _).trans h.dist, by simpa using h.chi 0⟩

theorem sq_le : d ^ 2 ≤ χ * (P + Q) := by
  have := discrim_le_zero (a := P + Q) (b := -2 * d) (c := χ) fun s => by linarith [h.chi s]
  --> this : discrim (P + Q) (-2 * d) χ ≤ 0
  rw [discrim] at this
  --> this : (-2 * d) ^ 2 - 4 * (P + Q) * χ ≤ 0
  linarith

theorem signed (s : ℝ) : 2 * s * (Q - P) ≤ χ + s ^ 2 * (P + Q) := by
  grw [← sq_abs, ← h.chi, ← h.dist, mul_assoc, mul_assoc, ← abs_mul, ← le_abs_self]

theorem move (hr : 0 < r) (hl : 0 < l) (hP : l ≤ P) (hQ : l ≤ Q) : |score m (r * (Q / P)) - score m r| ≤ (|dscore m r| * d + bow r * χ) / l := by
  have n : Near (d / l) P Q := .box hl hP hQ (h.dist.trans_eq (by field))
  have ⟨P0, Q0, _, _⟩ := n
  --> P0 : 0 < P;  Q0 : 0 < Q;  le_left✝ : |Q - P| ≤ d / l * P;  le_right✝ : |Q - P| ≤ d / l * Q
  have := bow_pos hr
  --> this : 0 < bow r
  have := h.nonneg.2
  --> this : 0 ≤ χ
  have k {a b P Q} (ha : 0 < a) (hb : 0 < b) (e : a + b = 1) (hP : l ≤ P) (hQ : P ≤ Q) (h : (Q - P) ^ 2 ≤ χ * (P + Q)) :
      log (b * P + a * Q) - b * log P - a * log Q ≤ a * b * (χ / l) := by
    have := hl.trans_le hP
    --> this : 0 < P
    have := this.trans_le hQ
    --> this : 0 < Q
    refine le_trans (le_of_eq ?_) ((log_curve (x := Q / P - 1) ha hb e (by field_simp; linarith)).trans ?_)
    --> ⊢ log (b * P + a * Q) - b * log P - a * log Q = log (1 + a * (Q / P - 1)) - a * log (1 + (Q / P - 1))
    · rw [show 1 + a * _ = (b * P + a * Q) / P by grind, add_sub_cancel]
      --> ⊢ log (b * P + a * Q) - b * log P - a * log Q = log ((b * P + a * Q) / P) - a * log (Q / P)
      simp (disch := positivity) only [log_div]
      --> ⊢ log (b * P + a * Q) - b * log P - a * log Q = log (b * P + a * Q) - log P - a * (log Q - log P)
      linear_combination -log P * e
    --> ⊢ a * b * ((Q / P - 1) ^ 2 / (2 + (Q / P - 1))) ≤ a * b * (χ / l)
    · grw [hP]
      --> ⊢ a * b * ((Q / P - 1) ^ 2 / (2 + (Q / P - 1))) ≤ a * b * (χ / P)
      rw [show 2 + (Q / P - 1) = (P + Q) / P by field]
      --> ⊢ a * b * ((Q / P - 1) ^ 2 / ((P + Q) / P)) ≤ a * b * (χ / P)
      field_simp
      --> ⊢ (Q - P) ^ 2 ≤ (P + Q) * χ
      linarith
  have s : (Q - P) ^ 2 ≤ χ * (P + Q) := by grw [← h.sq_le, ← h.dist, sq_abs]
  have c : log (24 / (24 + r) * P + r / (24 + r) * Q) - 24 / (24 + r) * log P - r / (24 + r) * log Q ≤ bow r * χ / l := by
    unfold bow
    --> ⊢ … ≤ 24 * r / (24 + r) ^ 2 * χ / l
    rcases le_total P Q with g | g
    --> g : P ≤ Q
    · exact (k (by positivity) (by positivity) (by field) hP g s).trans_eq (by field)
    --> g : Q ≤ P
    · rw [add_comm, sub_right_comm]
      --> ⊢ log (r / (24 + r) * Q + 24 / (24 + r) * P) - r / (24 + r) * log Q - 24 / (24 + r) * log P ≤ 24 * r / (24 + r) ^ 2 * χ / l
      exact (k (by positivity) (by positivity) (by field) hQ g (by linarith)).trans_eq (by field)
  rw [show _ * P + _ * Q = (24 + r * (Q / P)) * P / (24 + r) by field, show 24 / (24 + r) = 1 - r / (24 + r) by field] at c
  --> c : log ((24 + r * (Q / P)) * P / (24 + r)) - (1 - r / (24 + r)) * log P - r / (24 + r) * log Q ≤ bow r * χ / l
  have a := score_tangent m hr (n.scale hr).2
  --> a : dscore m r * (log (r * (Q / P)) - log r) ≤ score m (r * (Q / P)) - score m r
  have b : |dscore m r * (log Q - log P)| ≤ |dscore m r| * d / l := by grw [abs_mul, n.log, mul_div_assoc]
  have p : 0 ≤ bow r * χ / l := by positivity
  rw [abs_le] at b ⊢
  --> b : -(|dscore m r| * d / l) ≤ dscore m r * (log Q - log P) ∧ dscore m r * (log Q - log P) ≤ |dscore m r| * d / l
  --> ⊢ -((|dscore m r| * d + bow r * χ) / l) ≤ score m (r * (Q / P)) - score m r ∧ score m (r * (Q / P)) - score m r ≤ (|dscore m r| * d + bow r * χ) / l
  generalize |dscore m r| = x at *
  --> x : ℝ;  b : -(x * d / l) ≤ dscore m r * (log Q - log P) ∧ dscore m r * (log Q - log P) ≤ x * d / l
  --> ⊢ -((x * d + bow r * χ) / l) ≤ score m (r * (Q / P)) - score m r ∧ score m (r * (Q / P)) - score m r ≤ (x * d + bow r * χ) / l
  cases m <;> simp (disch := positivity) only [score, dscore, log_mul, log_div, add_div, Bool.false_eq_true, ↓reduceIte] at a b c ⊢ <;>
    constructor <;> linarith only [a, b, c, p]

theorem tilt (g : Pair P' Q' d' χ') (hz : 0 ≤ z) (hr : 0 < r) (hl : 0 < l) (hP : l ≤ x) (hQ : l ≤ y) (ex : P + P' = x) (ey : Q + Q' = y) :
    |dscore m (r * (y / x))| * |log ((y + z * Q) * x) - log ((x + z * P) * y)| ≤
      z * ((|dscore m r| * (d + d') + 8 / 7 * bow r * (χ + χ')) / l) := by
  have n : Near (|y - x| / l) x y := .box hl hP hQ (le_of_eq (by field))
  have ⟨x0, y0, _, _⟩ := n
  --> x0 : 0 < x;  y0 : 0 < y;  le_left✝ : |y - x| ≤ |y - x| / l * x;  le_right✝ : |y - x| ≤ |y - x| / l * y
  have ⟨p, q, h1, _⟩ := h
  --> p : 0 ≤ P;  q : 0 ≤ Q;  h1 : |Q - P| ≤ d;  chi✝ : ∀ (s : ℝ), 2 * s * d ≤ χ + s ^ 2 * (P + Q)
  have ⟨p', q', g1, _⟩ := g
  --> p' : 0 ≤ P';  q' : 0 ≤ Q';  g1 : |Q' - P'| ≤ d'
  --> chi✝ : ∀ (s : ℝ), 2 * s * d' ≤ χ' + s ^ 2 * (P' + Q')
  have ⟨_, _⟩ := h.nonneg
  --> left✝ : 0 ≤ d;  right✝ : 0 ≤ χ
  have ⟨_, _⟩ := g.nonneg
  --> left✝ : 0 ≤ d';  right✝ : 0 ≤ χ'
  have := bow_pos hr
  --> this : 0 < bow r
  set D := Q * P' - P * Q' with e
  grw [(n.scale hr).slope, (Near.box (u := z * |D| / (x * y)) (mul_pos x0 y0) ?_ ?_ ?_).log]
  rotate_left
  --> ⊢ x * y ≤ (x + z * P) * y
  · grw [← p]; /-> ⊢ x * y ≤ (x + z * 0) * y -/ linarith
  --> ⊢ x * y ≤ (y + z * Q) * x
  · grw [← q]; /-> ⊢ x * y ≤ (y + z * 0) * x -/ linarith
  --> ⊢ |(y + z * Q) * x - (x + z * P) * y| ≤ z * |D| / (x * y) * (x * y)
  · rw [show (y + z * Q) * x - _ = z * D by subst ex ey; ring, abs_mul, abs_of_nonneg hz]
    --> ⊢ z * |D| ≤ z * |D| / (x * y) * (x * y)
    exact le_of_eq (by field)
  --> ⊢ (|dscore m r| + bow r * (|y - x| / l)) * (z * |D| / (x * y)) ≤ …
  have a1 : |D| ≤ (d + d') * x := by
    grw [show D = (Q - P) * P' - (Q' - P') * P by ring, abs_sub, abs_mul, abs_mul, h1, g1, abs_of_nonneg p, abs_of_nonneg p', add_mul]
    --> ⊢ d * P' + d' * P ≤ d * x + d' * x
    gcongr <;> linarith
  have a2 : |D| ≤ (d + d') * y := by
    grw [show D = (Q - P) * Q' - (Q' - P') * Q by ring, abs_sub, abs_mul, abs_mul, h1, g1, abs_of_nonneg q, abs_of_nonneg q', add_mul]
    --> ⊢ d * Q' + d' * Q ≤ d * y + d' * y
    gcongr <;> linarith
  have b : |y - x| * |D| ≤ (χ + χ') * (x + y) ^ 2 / 8 := by
    have k (s : ℝ) : 2 * s * (y - x) * D * 4 + (y - x) ^ 2 * ((x + y) - s ^ 2 * 4 * (P + Q) * (P' + Q') / (x + y)) ≤ (χ + χ') * (x + y) ^ 2 := by
      have := add_le_add (h.signed ((y - x) * (x + y + 2 * s * (P' + Q')) / (x + y) ^ 2)) (g.signed ((y - x) * (x + y - 2 * s * (P + Q)) / (x + y) ^ 2))
      --> this : 2 * ((y - x) * (x + y + 2 * s * (P' + Q')) / (x + y) ^ 2) * (Q - P) + 2 * ((y - x) * (x + y - 2 * s * (P + Q)) / (x + y) ^ 2) * (Q' - P') ≤ χ + ((y - x) * (x + y + 2 * s * (P' + Q')) / (x + y) ^ 2) ^ 2 * (P + Q) + (χ' + ((y - x) * (x + y - 2 * s * (P + Q)) / (x + y) ^ 2) ^ 2 * (P' + Q'))
      rw [add_add_add_comm χ, ← sub_le_iff_le_add] at this
      --> this : … - (… + …) ≤ χ + χ'
      grw [← this]
      --> ⊢ … ≤ (2 * ((y - x) * (x + y + 2 * s * (P' + Q')) / (x + y) ^ 2) * (Q - P) + 2 * ((y - x) * (x + y - 2 * s * (P + Q)) / (x + y) ^ 2) * (Q' - P') - (((y - x) * (x + y + 2 * s * (P' + Q')) / (x + y) ^ 2) ^ 2 * (P + Q) + ((y - x) * (x + y - 2 * s * (P + Q)) / (x + y) ^ 2) ^ 2 * (P' + Q'))) * (x + y) ^ 2
      field_simp
      --> ⊢ (y - x) * (x + y) * (2 * s * D * 4 * (x + y) + (y - x) * ((x + y) ^ 2 - s ^ 2 * 4 * (P + Q) * (P' + Q'))) ≤ (y - x) * (2 * (x + y) ^ 2 * ((x + y + 2 * s * (P' + Q')) * (Q - P) + (x + y - 2 * s * (P + Q)) * (Q' - P')) - (y - x) * ((P + Q) * (x + y + 2 * s * (P' + Q')) ^ 2 + (P' + Q') * (x + y - 2 * s * (P + Q)) ^ 2))
      subst ex ey
      --> hP : l ≤ P + P';  x0 : 0 < P + P';  a1 : |D| ≤ (d + d') * (P + P');  hQ : l ≤ Q + Q';  y0 : 0 < Q + Q'
      --> a2 : |D| ≤ (d + d') * (Q + Q');  n : Near (|Q + Q' - (P + P')| / l) (P + P') (Q + Q')
      --> le_left✝ : |Q + Q' - (P + P')| ≤ |Q + Q' - (P + P')| / l * (P + P')
      --> le_right✝ : |Q + Q' - (P + P')| ≤ |Q + Q' - (P + P')| / l * (Q + Q')  ⊢ (long)
      exact le_of_eq (by ring)
    have : 0 ≤ (y - x) ^ 2 * ((x + y) - 4 * (P + Q) * (P' + Q') / (x + y)) :=
      mul_nonneg (sq_nonneg _) (by field_simp; subst ex ey; linarith [sq_nonneg (P + Q - P' - Q')])
    rw [← abs_mul, abs_le]
    --> ⊢ -((χ + χ') * (x + y) ^ 2 / 8) ≤ (y - x) * D ∧ (y - x) * D ≤ (χ + χ') * (x + y) ^ 2 / 8
    exact ⟨by linear_combination (k (-1) + this) / 8, by linear_combination (k 1 + this) / 8⟩
  have c : |y - x| * (d + d') ≤ (χ + χ') * (x + y) := by
    have s : Pair x y (d + d') (χ + χ') := ⟨x0.le, y0.le, by grind, fun s => by subst ex ey; linarith [h.chi s, g.chi s]⟩
    grw [s.dist, ← sq, s.sq_le]
  have C : 0 ≤ χ + χ' := by positivity
  have k : |y - x| * |D| ≤ 8 / 7 * (χ + χ') * (x * y) := by
    rcases le_total (7 * x) y with i | i
    --> i : 7 * x ≤ y
    · linear_combination |y - x| * a1 + x * c + (χ + χ') * x / 7 * i
    --> i : y ≤ 7 * x
    rcases le_total (7 * y) x with j | j
    --> j : 7 * y ≤ x
    · linear_combination |y - x| * a2 + y * c + (χ + χ') * y / 7 * j
    --> j : x ≤ 7 * y
    linear_combination b + (χ + χ') / 56 * mul_nonneg (sub_nonneg.2 i) (sub_nonneg.2 j)
  field_simp
  --> ⊢ (|dscore m r| * l + bow r * |y - x|) * z * |D| * 7 ≤ y * x * z * (|dscore m r| * (d + d') * 7 + bow r * 8 * (χ + χ'))
  linear_combination 7 * z * |dscore m r| * |D| * hQ + 7 * z * |dscore m r| * y * a1 + 7 * z * bow r * k

theorem twin (t : Twin ε P Q P' Q' d j) (e0 : 0 ≤ ε) (e1 : ε ≤ 0.001) (hr : Near v r r') (hl : 0 < l)
    (hP : l ≤ P) (hQ : l ≤ Q) (hP' : l ≤ P') (hQ' : l ≤ Q') :
    |score m (r' * (Q' / P')) - score m r' - (score m (r * (Q / P)) - score m r)| ≤
      ((2.14 * ε * |dscore m r| + 1.004 * bow r * v) * d + 4.3 * ε * bow r * χ + 5.1 * j) / l := by
  have ⟨d0, c0⟩ := h.nonneg
  --> d0 : 0 ≤ d;  c0 : 0 ≤ χ
  obtain ⟨x, y, ⟨-, t1, t2, t3⟩, c⟩ := t.clamp e0 h.1 h.2 d0
  --> x y : ℝ;  c : |P' - x| + |Q' - y| ≤ 5 * j;  t1 : |x - P| ≤ 1.13 * ε * P + 0
  --> t2 : |y - Q| ≤ 1.13 * ε * Q + 0;  t3 : |y - x - (Q - P)| ≤ ε * d + 0
  have k {P x} (h : l ≤ P) (t : |x - P| ≤ 1.13 * ε * P + 0) : 0 < P ∧ 0 < x ∧ 0.998 * P ≤ x := by
    have := hl.trans_le h
    --> this : 0 < P
    grw [e1, abs_le] at t
    --> t : -(1.13 * 1e-3 * P + 0) ≤ x - P ∧ x - P ≤ 1.13 * 1e-3 * P + 0
    and_intros <;> linarith
  have ⟨P0, x0, x1⟩ := k hP t1
  --> P0 : 0 < P;  x0 : 0 < x;  x1 : 0.998 * P ≤ x
  have ⟨Q0, y0, y1⟩ := k hQ t2
  --> Q0 : 0 < Q;  y0 : 0 < y;  y1 : 0.998 * Q ≤ y
  have := hl.trans_le hP'
  --> this : 0 < P'
  have := hl.trans_le hQ'
  --> this : 0 < Q'
  have r0 := hr.1
  --> r0 : 0 < r
  have := hr.2
  --> this : 0 < r'
  have := bow_pos r0
  --> this : 0 < bow r
  have n {x y d} (hx : 0.998 * l ≤ x) (hy : 0.998 * l ≤ y) (h : |y - x| ≤ 1.001 * d) : Near (1.004 * d / l) x y :=
    .box (by positivity) hx hy (by field_simp; /-> h✝ : Pair P Q d✝ χ;  t : Twin ε P Q P' Q' d✝ j;  d0 : 0 ≤ d✝;  c : |P' - x✝| + |Q' - y✝| ≤ 5 * j;  t1 : |x✝ - P| ≤ 1.13 * ε * P + 0;  t2 : |y✝ - Q| ≤ 1.13 * ε * Q + 0;  t3 : |y✝ - x✝ - (Q - P)| ≤ ε * d✝ + 0;  x0 : 0 < x✝;  x1 : 0.998 * P ≤ x✝;  y0 : 0 < y✝;  y1 : 0.998 * Q ≤ y✝;  hx : 0.998 * l ≤ x;  hy : 0.998 * l ≤ y;  h : |y - x| ≤ 1.001 * d  ⊢ |y - x| ≤ 1.004 * d * 0.998 -/ linarith [abs_nonneg (y - x)])
  have n1 := @n P Q d (by linarith) (by linarith) (by linarith [h.dist])
  --> n1 : Near (1.004 * d / l) P Q
  have n2 := @n x y d (by linarith) (by linarith) (by grw [e1] at t3; /-> t3 : |y - x - (Q - P)| ≤ 1e-3 * d + 0  ⊢ |y - x| ≤ 1.001 * d -/ linarith [h.dist, abs_sub_abs_le_abs_sub (y - x) (Q - P)])
  --> n2 : Near (1.004 * d / l) x y
  have a1 : |score m (r' * (Q' / P')) - score m (r' * (y / x))| ≤ 1.004 * (5 * j) / l := by
    grw [score_le_log (by positivity) (by positivity), ← c, mul_add, add_div, ← (@n x P' _ ?_ ?_ ?_).log, ← (@n y Q' _ ?_ ?_ ?_).log, add_comm, ← abs_sub]
    --> ⊢ |log (r' * (Q' / P')) - log (r' * (y / x))| ≤ |log Q' - log y - (log P' - log x)|
    · simp (disch := positivity) only [log_mul, log_div]
      --> ⊢ |log r' + (log Q' - log P') - (log r' + (log y - log x))| ≤ |log Q' - log y - (log P' - log x)|
      exact le_of_eq congr(|$(by ring)|)
    --> ⊢ 0.998 * l ≤ y
    all_goals linarith [abs_nonneg (P' - x), abs_nonneg (Q' - y)]
  have a2 := (n2.of_div one_pos (div_one _)).mixed hr m
  --> a2 : |score m (r' * (y / x)) - score m r' - (score m (r * (y / x)) - score m r)| ≤ bow r * v * (1.004 * d / l)
  have s {A B} (A0 : 0 < A) (e : P * Q = A * B) (h : |y * P - x * Q| ≤ 2.13 * ε * d * B) :
      |log (r * (y / x)) - log (r * (Q / P))| * A ≤ 2.14 * ε * d := by
    refine (le_div_iff₀ A0).1 ((Near.box (l := 0.998 * (P * Q)) (x := x * Q) (y := y * P) (by positivity)
      (by linear_combination Q * x1) (by linear_combination P * y1) ?_).of_div (by positivity) (by field)).log
    --> ⊢ |y * P - x * Q| ≤ 2.14 * ε * d / A * (0.998 * (P * Q))
    rw [e, show 2.14 * ε * d / A * _ = 2.14 * 0.998 * ε * d * B by field]
    --> ⊢ |y * P - x * Q| ≤ 2.14 * 0.998 * ε * d * B
    linarith [abs_nonneg (y * P - x * Q)]
  have s1 := s P0 rfl (by
    --> ⊢ |y * P - x * Q| ≤ 2.13 * ε * d * Q
    grw [show y * P - x * Q = (y - x - (Q - P)) * Q - (y - Q) * (Q - P) by ring, abs_sub, abs_mul, abs_mul, t3, t2, h.dist, abs_of_pos Q0]
    --> ⊢ (ε * d + 0) * Q + (1.13 * ε * Q + 0) * d ≤ 2.13 * ε * d * Q
    linarith)
  --> s1 : |log (r * (y / x)) - log (r * (Q / P))| * P ≤ 2.14 * ε * d
  have s2 := s Q0 (mul_comm ..) (by
    --> ⊢ |y * P - x * Q| ≤ 2.13 * ε * d * P
    grw [show y * P - x * Q = (y - x - (Q - P)) * P - (x - P) * (Q - P) by ring, abs_sub, abs_mul, abs_mul, t3, t1, h.dist, abs_of_pos P0]
    --> ⊢ (ε * d + 0) * P + (1.13 * ε * P + 0) * d ≤ 2.13 * ε * d * P
    linarith)
  --> s2 : |log (r * (y / x)) - log (r * (Q / P))| * Q ≤ 2.14 * ε * d
  have a3 := score_lip (m := m) (c := (|dscore m r| + bow r * (1.004 * d / l)) * |log (r * (y / x)) - log (r * (Q / P))|)
    (n1.scale r0).2 (n2.scale r0).2 (by grw [(n1.scale r0).slope]) (by grw [(n2.scale r0).slope])
  --> a3 : |score m (r * (y / x)) - score m (r * (Q / P))| ≤ (|dscore m r| + bow r * (1.004 * d / l)) * |log (r * (y / x)) - log (r * (Q / P))|
  have D0 := abs_nonneg (log (r * (y / x)) - log (r * (Q / P)))
  --> D0 : 0 ≤ |log (r * (y / x)) - log (r * (Q / P))|
  generalize |log _ - _| = D at *
  --> D : ℝ
  --> s : ∀ {A B : ℝ}, 0 < A → P * Q = A * B → |y * P - x * Q| ≤ 2.13 * ε * d * B → D * A ≤ 2.14 * ε * d
  --> s1 : D * P ≤ 2.14 * ε * d;  s2 : D * Q ≤ 2.14 * ε * d
  --> a3 : |score m (r * (y / x)) - score m (r * (Q / P))| ≤ (|dscore m r| + bow r * (1.004 * d / l)) * D
  --> D0 : 0 ≤ D
  have s3 : D * d ≤ 4.28 * ε * χ := le_of_mul_le_mul_right (by linear_combination d * (s1 + s2) + 4.28 * ε * h.sq_le) (add_pos P0 Q0)
  refine le_trans (le_of_eq congr(|$(by ring)|)) (((abs_add_three ..).trans (add_le_add_three a1 a2 a3)).trans ?_)
  --> ⊢ 1.004 * (5 * j) / l + bow r * v * (1.004 * d / l) + (|dscore m r| + bow r * (1.004 * d / l)) * D ≤ …
  field_simp
  --> ⊢ 1.004 * (5 * j + bow r * v * d) + (l * |dscore m r| + 1.004 * bow r * d) * D ≤ d * (|dscore m r| * 2.14 * ε + 1.004 * bow r * v) + bow r * ε * 4.3 * χ + j * 5.1
  linear_combination |dscore m r| * (s1 + D * hP) + 1.004 * bow r * s3 + 0.08 * t.1 + 0.00288 * ε * bow r * c0

end Pair
end RD

end
end

section -- U.Family


/-! The sides of a root are weighted sums of items, and the errors in its value are at most weighted sums of their costs. -/
noncomputable section
namespace RD
open Finset Real

abbrev Lanes (α : Type) := Fin 3 → Bool → α

def Lanes.both (z : Lanes ℝ) (t : Fin 3) : ℝ := z t false + z t true
def Lanes.off (z : Lanes ℝ) (a : Fin 3 → ℝ) (t : Fin 3) : ℝ := z t true - a t * z.both t

@[mk_iff] structure Item (τ : Fin 3) (a : Fin 3 → ℝ) (ε : ℝ) (z : Lanes ℝ) (d χ j : ℝ) : Prop where
  sides : ∀ y, 0 ≤ z 0 y
  nonneg : 0 ≤ j
  dist : |z.off a 0| ≤ d
  chi : ∀ s, 2 * s * d ≤ χ + s ^ 2 * z.both 0
  side : ∀ y, |z τ y - z 0 y| ≤ ε * z 0 y + j
  twin : |z.off a τ - z.off a 0| ≤ ε * d + j

/-- The kind of root, the twin, the centres, the spread, and the price of the linear term. -/
structure View where
  m : Bool
  τ : Fin 3
  a : Fin 3 → ℝ
  (ε κ : ℝ)
  ε_pos : 0 < ε
  κ_pos : 0 < κ

variable {τ : Fin 3} {a : Fin 3 → ℝ} {ε d χ j g A C S l l' ζ : ℝ} {z : Lanes ℝ} (V : View)

theorem Item.signs (h : Item τ a ε z d χ j) : 0 ≤ d ∧ 0 ≤ χ ∧ 0 ≤ j := ⟨(abs_nonneg _).trans h.dist, by simpa using h.chi 0, h.nonneg⟩

def View.costs (z : Lanes ℝ) : Set ℝ := {c | ∃ d χ j, Item V.τ V.a V.ε z d χ j ∧ c = χ + V.κ * d + 11184810 * j}
def View.cost (z : Lanes ℝ) : ℝ := sInf (V.costs z)

theorem View.costs_nonneg : ∀ c ∈ V.costs z, 0 ≤ c
  | _, ⟨_, _, _, h, rfl⟩ => by have ⟨_, _, _⟩ := h.signs; have := V.κ_pos; /-> left✝¹ : 0 ≤ w✝²;  left✝ : 0 ≤ w✝¹;  right✝ : 0 ≤ w✝;  this : 0 < V.κ  ⊢ 0 ≤ w✝¹ + V.κ * w✝² + 11184810 * w✝ -/ positivity

theorem View.cost_nonneg (z) : 0 ≤ V.cost z := Real.sInf_nonneg V.costs_nonneg

theorem View.cost_mem (hz : ∀ y, 0 ≤ z 0 y) : V.cost z ∈ V.costs z := by
  have k := V.κ_pos
  --> k : 0 < V.κ
  have := V.ε_pos
  --> this : 0 < V.ε
  have x := hz false
  --> x : 0 ≤ z 0 false
  have y := hz true
  --> y : 0 ≤ z 0 true
  have m : 0 ≤ z.both 0 := add_nonneg x y
  let P (p : ℝ × ℝ × ℝ) := Item V.τ V.a V.ε z p.1 p.2.1 p.2.2
  let f (p : ℝ × ℝ × ℝ) := p.2.1 + V.κ * p.1 + 11184810 * p.2.2
  obtain ⟨p, hp⟩ : ∃ p, P p := by
    refine ⟨((1 + |V.a 0|) * z.both 0, (1 + |V.a 0|) ^ 2 * z.both 0, ‖z V.τ - z 0‖ ⊔ |z.off V.a V.τ - z.off V.a 0|), hz, by simp, ?_,
      fun s => by linarith [mul_nonneg (sq_nonneg (1 + |V.a 0| - s)) m],
      fun y => le_add_of_nonneg_of_le (mul_nonneg this.le (hz y)) (le_sup_of_le_left (norm_le_pi_norm (z V.τ - z 0) y)),
      le_add_of_nonneg_of_le (by positivity) le_sup_right⟩
    --> ⊢ |z.off V.a 0| ≤ ((1 + |V.a 0|) * z.both 0, (1 + |V.a 0|) ^ 2 * z.both 0, max ‖z V.τ - z 0‖ |z.off V.a V.τ - z.off V.a 0|).1
    grw [Lanes.off, abs_sub, abs_mul, abs_of_nonneg y, abs_of_nonneg m, Lanes.both]
    --> ⊢ z 0 true + |V.a 0| * (z 0 false + z 0 true) ≤ ((1 + |V.a 0|) * (z 0 false + z 0 true), (1 + |V.a 0|) ^ 2 * (z 0 false + z 0 true), max ‖z V.τ - z 0‖ |z.off V.a V.τ - (z 0 true - V.a 0 * (z 0 false + z 0 true))|).1
    linarith
  have c : IsCompact ({q | P q} ∩ {q | f q ≤ f p}) := by
    refine (isCompact_Icc (a := 0) (b := (f p / V.κ, f p, f p))).of_isClosed_subset ?_ fun q ⟨h, (g : q.2.1 + V.κ * q.1 + 11184810 * q.2.2 ≤ f p)⟩ => ?_
    --> ⊢ IsClosed ({q | P q} ∩ {q | f q ≤ f p})
    · simp only [P, item_iff, Set.ofPred_and, Set.ofPred_forall]
      --> ⊢ IsClosed ((⋂ i, {x | 0 ≤ z 0 i}) ∩ ({a | 0 ≤ a.2.2} ∩ ({a | |z.off V.a 0| ≤ a.1} ∩ ((⋂ i, {x | 2 * i * x.1 ≤ x.2.1 + i ^ 2 * z.both 0}) ∩ ((⋂ i, {x | |z V.τ i - z 0 i| ≤ V.ε * z 0 i + x.2.2}) ∩ {a | |z.off V.a V.τ - z.off V.a 0| ≤ V.ε * a.1 + a.2.2})))) ∩ {q | f q ≤ f p})
      repeat' with_reducible first | apply IsClosed.inter | refine isClosed_iInter fun _ => ?_
      --> x✝ : Bool  ⊢ IsClosed {x | 0 ≤ z 0 x✝}
      all_goals exact isClosed_le (by fun_prop) (by fun_prop)
    --> q : ℝ × ℝ × ℝ;  x✝ : q ∈ {q | P q} ∩ {q | f q ≤ f p};  h : q ∈ {q | P q}
    --> g : q.2.1 + V.κ * q.1 + 11184810 * q.2.2 ≤ f p  ⊢ q ∈ Set.Icc 0 (f p / V.κ, f p, f p)
    · have ⟨a, _, _⟩ := h.signs
      --> a : 0 ≤ q.1;  left✝ : 0 ≤ q.2.1;  right✝ : 0 ≤ q.2.2
      refine ⟨h.signs, (le_div_iff₀ k).2 ?_, ?_, ?_⟩ <;> linarith [mul_nonneg k.le a]
  obtain ⟨q, ⟨a, b⟩, h⟩ := c.exists_isMinOn (f := f) ⟨p, hp, le_refl (f p)⟩ (by fun_prop)
  --> q : ℝ × ℝ × ℝ;  h : IsMinOn f ({q | P q} ∩ {q | f q ≤ f p}) q;  a : q ∈ {q | P q}
  --> b : q ∈ {q | f q ≤ f p}
  refine IsLeast.csInf_mem (a := f q) ⟨⟨_, _, _, a, rfl⟩, ?_⟩
  --> ⊢ f q ∈ lowerBounds (V.costs z)
  rintro _ ⟨d, χ, j, g, rfl⟩
  --> d χ j : ℝ;  g : Item V.τ V.a V.ε z d χ j  ⊢ f q ≤ χ + V.κ * d + 11184810 * j
  exact (le_total (f p) (f (d, χ, j))).elim b.out.trans fun l => h ⟨g, l⟩

/-- `D` bounds the distance from other centres. -/
def View.Moved (a : Fin 3 → ℝ) (D : ℝ) : Prop :=
  |V.a V.τ - a V.τ| ≤ 1 ∧ |V.a 0 - a 0| + |V.a V.τ + a 0 - (V.a 0 + a V.τ)| * (1 / V.ε + 1) ≤ D

variable {V}

theorem View.Moved.nonneg {D : ℝ} (h : V.Moved a D) : 0 ≤ D := by have := V.ε_pos; /-> this : 0 < V.ε -/ exact le_trans (by positivity) h.2

theorem Item.cost_le {D : ℝ} (h : Item V.τ a ε z d χ j) (he : ε ≤ V.ε) (hD : V.Moved a D) :
    V.cost z ≤ χ + 2 ^ 25 * j + (V.κ + 2 * D) * d + (V.κ + D) * D * z.both 0 := by
  have ⟨d0, _, j0⟩ := h.signs
  --> d0 : 0 ≤ d;  left✝ : 0 ≤ χ;  j0 : 0 ≤ j
  have e := V.ε_pos
  --> e : 0 < V.ε
  have m : 0 ≤ z.both 0 := add_nonneg (h.1 _) (h.1 _)
  have s (y) : |z V.τ y - z 0 y| ≤ V.ε * z 0 y + j := by have := h.1 y; /-> this : 0 ≤ z 0 y -/ grw [h.side, he]
  refine csInf_le_of_le ⟨0, V.costs_nonneg⟩ ⟨d + D * z.both 0, χ + 2 * D * d + D ^ 2 * z.both 0, 3 * j,
    ⟨h.1, by positivity, ?_, fun s => by linarith [h.chi (s - D)], fun y => by linarith [s y], ?_⟩, rfl⟩ (by linarith)
  --> ⊢ |z.off V.a 0| ≤ d + D * z.both 0
  · grw [show z.off V.a 0 = z.off a 0 - (V.a 0 - a 0) * z.both 0 by unfold Lanes.off; ring, abs_sub, abs_mul, h.dist, abs_of_nonneg m,
      le_of_add_le_of_nonneg_left hD.2 (by positivity)]
  --> ⊢ |z.off V.a V.τ - z.off V.a 0| ≤ V.ε * (d + D * z.both 0) + 3 * j
  · rw [show z.off V.a V.τ - _ = z.off a V.τ - z.off a 0 - (V.a V.τ - a V.τ) * (z V.τ false - z 0 false + (z V.τ true - z 0 true)) -
      (V.a V.τ + a 0 - (V.a 0 + a V.τ)) * z.both 0 by unfold Lanes.off Lanes.both; /-> ⊢ z V.τ true - V.a V.τ * (z V.τ false + z V.τ true) - (z 0 true - V.a 0 * (z 0 false + z 0 true)) = z V.τ true - a V.τ * (z V.τ false + z V.τ true) - (z 0 true - a 0 * (z 0 false + z 0 true)) - … - (V.a V.τ + a 0 - (V.a 0 + a V.τ)) * (z 0 false + z 0 true) -/ ring]
    --> ⊢ |z.off a V.τ - z.off a 0 - (V.a V.τ - a V.τ) * (z V.τ false - z 0 false + (z V.τ true - z 0 true)) - (V.a V.τ + a 0 - (V.a 0 + a V.τ)) * z.both 0| ≤ V.ε * (d + D * z.both 0) + 3 * j
    grw [abs_sub, abs_sub, abs_mul, abs_mul, h.twin, he, abs_add_le, s, s, abs_of_nonneg m, ← hD.2]
    --> ⊢ V.ε * d + j + |V.a V.τ - a V.τ| * (V.ε * z 0 false + j + (V.ε * z 0 true + j)) + |V.a V.τ + a 0 - (V.a 0 + a V.τ)| * z.both 0 ≤ V.ε * (d + (|V.a 0 - a 0| + |V.a V.τ + a 0 - (V.a 0 + a V.τ)| * (1 / V.ε + 1)) * z.both 0) + 3 * j
    have := abs_add_le (V.a 0 - a 0) (V.a V.τ + a 0 - (V.a 0 + a V.τ))
    --> this : |V.a 0 - a 0 + (V.a V.τ + a 0 - (V.a 0 + a V.τ))| ≤ |V.a 0 - a 0| + |V.a V.τ + a 0 - (V.a 0 + a V.τ)|
    rw [show V.a 0 - a 0 + _ = V.a V.τ - a V.τ by ring] at this
    --> this : |V.a V.τ - a V.τ| ≤ |V.a 0 - a 0| + |V.a V.τ + a 0 - (V.a 0 + a V.τ)|
    rw [Lanes.both] at m ⊢
    --> m : 0 ≤ z 0 false + z 0 true
    --> ⊢ … + |V.a V.τ + a 0 - (V.a 0 + a V.τ)| * (z 0 false + z 0 true) ≤ V.ε * (d + … * (z 0 false + z 0 true)) + 3 * j
    field_simp
    --> ⊢ … ≤ V.ε * d + (z 0 false + z 0 true) * (V.ε * |V.a 0 - a 0| + |V.a V.τ + a 0 - (V.a 0 + a V.τ)| * (1 + V.ε)) + j * 3
    linear_combination V.ε * (z 0 false + z 0 true) * this + 2 * j * hD.1

def View.r (V : View) (t : Fin 3) : ℝ := V.a t / (1 - V.a t)
def View.centre (V : View) (t : Fin 3) : ℝ := score V.m (V.r t)

structure Rates (V : View) (g A C : ℝ) : Prop where
  pos : 0 < g
  left : g ≤ V.a 0
  right : g ≤ 1 - V.a 0
  slope : |dscore V.m (V.r 0)| ≤ A * g
  curve : bow (V.r 0) ≤ C * g ^ 2

theorem Rates.signs (h : Rates V g A C) : 0 < g ∧ 0 < V.a 0 ∧ 0 < 1 - V.a 0 ∧ 0 < V.r 0 ∧ 0 ≤ A ∧ 0 < C :=
  have a := h.1.trans_le h.2
  have b := h.1.trans_le h.3
  ⟨h.1, a, b, div_pos a b, nonneg_of_mul_nonneg_left ((abs_nonneg _).trans h.4) h.1, pos_of_mul_pos_left ((bow_pos (div_pos a b)).trans_le h.5) (sq_nonneg g)⟩

theorem Rates.pair (R : Rates V g A C) (h : Item τ V.a ε z d χ j) : Pair (V.a 0 * z 0 false) ((1 - V.a 0) * z 0 true) d (χ / g) := by
  have ⟨_, a, b, _⟩ := R.signs
  --> left✝ : 0 < g;  a : 0 < V.a 0;  b : 0 < 1 - V.a 0;  right✝ : 0 < V.r 0 ∧ 0 ≤ A ∧ 0 < C
  refine ⟨mul_nonneg a.le (h.1 _), mul_nonneg b.le (h.1 _), h.dist.trans_eq' congr(|$(by unfold Lanes.off Lanes.both; ring)|), fun s => ?_⟩
  --> s : ℝ  ⊢ 2 * s * d ≤ χ / g + s ^ 2 * (V.a 0 * z 0 false + (1 - V.a 0) * z 0 true)
  have c := h.chi (s * g)
  --> c : 2 * (s * g) * d ≤ χ + (s * g) ^ 2 * z.both 0
  rw [Lanes.both] at c
  --> c : 2 * (s * g) * d ≤ χ + (s * g) ^ 2 * (z 0 false + z 0 true)
  field_simp
  --> ⊢ 2 * s * d * g ≤ χ + s ^ 2 * g * (V.a 0 * z 0 false + (1 - V.a 0) * z 0 true)
  linear_combination c + s ^ 2 * (mul_le_mul_of_nonneg_right R.2 (h.1 false) + mul_le_mul_of_nonneg_right R.3 (h.1 true)) * g

theorem Rates.floor (R : Rates V g A C) (hl : 0 < l) (h : ∀ y, l ≤ z 0 y) : 0 < z 0 false ∧ 0 < z 0 true ∧
    g * l ≤ V.a 0 * z 0 false ∧ g * l ≤ (1 - V.a 0) * z 0 true ∧ V.r 0 * ((1 - V.a 0) * z 0 true / (V.a 0 * z 0 false)) = z 0 true / z 0 false :=
  have ⟨_, a, b, _⟩ := R.signs
  ⟨hl.trans_le (h _), hl.trans_le (h _), mul_le_mul R.2 (h _) hl.le a.le, mul_le_mul R.3 (h _) hl.le b.le, by unfold View.r; /-> ⊢ V.a 0 / (1 - V.a 0) * ((1 - V.a 0) * z 0 true / (V.a 0 * z 0 false)) = z 0 true / z 0 false -/ field⟩

def Lanes.value (z : Lanes ℝ) (m : Bool) (t : Fin 3) : ℝ := score m (z t true / z t false)

theorem Rates.twin (R : Rates V g A C) (h : Item V.τ V.a V.ε z d χ j) (he : V.ε ≤ 0.001) (ha : 8 * |V.a V.τ - V.a 0| ≤ V.ε * g)
    (hl : 0 < l) (h0 : ∀ y, l ≤ z 0 y) (h1 : ∀ y, 1.001 * l ≤ z V.τ y) :
    |z.value V.m V.τ - V.centre V.τ - (z.value V.m 0 - V.centre 0)| ≤
      ((2.14 * V.ε * A + 1.01 * C * |V.a V.τ - V.a 0| / g) * d + 4.3 * V.ε * C * χ + 5.1 / g * j) / l := by
  have ⟨g0, a, b, r, _, _⟩ := R.signs
  --> g0 : 0 < g;  a : 0 < V.a 0;  b : 0 < 1 - V.a 0;  r : 0 < V.r 0;  left✝ : 0 ≤ A;  right✝ : 0 < C
  have ⟨_, _, p, q, e⟩ := R.floor hl h0
  --> left✝¹ : 0 < z 0 false;  left✝ : 0 < z 0 true;  p : g * l ≤ V.a 0 * z 0 false
  --> q : g * l ≤ (1 - V.a 0) * z 0 true
  --> e : V.r 0 * ((1 - V.a 0) * z 0 true / (V.a 0 * z 0 false)) = z 0 true / z 0 false
  have ⟨_, _, j0⟩ := h.signs
  --> left✝¹ : 0 ≤ d;  left✝ : 0 ≤ χ;  j0 : 0 ≤ j
  have e0 := V.ε_pos
  --> e0 : 0 < V.ε
  have k {a a'} (y) (ga : g ≤ a) (ha : 8 * |a' - a| ≤ V.ε * g) (a1 : g ≤ 1 - a) :
      0 < a' ∧ 0.9998 * g ≤ a' ∧ g * l ≤ a' * z V.τ y ∧ |a' * z V.τ y - a * z 0 y| ≤ 1.13 * V.ε * (a * z 0 y) + j := by
    have c : |a' - a| ≤ g / 8000 := by grw [he] at ha; /-> ha : 8 * |a' - a| ≤ 1e-3 * g -/ linarith only [ha]
    rw [abs_le] at c
    --> c : -(g / 8000) ≤ a' - a ∧ a' - a ≤ g / 8000
    have x := h.1 y
    --> x : 0 ≤ z 0 y
    have u : 0.9998 * g ≤ a' := by linarith only [c, ga, g0]
    have v : 0 < a' := by linarith only [u, g0]
    refine ⟨v, u, by grw [← h1, ← u]; linarith only [mul_pos g0 hl], ?_⟩
    --> ⊢ |a' * z V.τ y - a * z 0 y| ≤ 1.13 * V.ε * (a * z 0 y) + j
    grw [show a' * _ - _ = a' * (z V.τ y - z 0 y) + (a' - a) * z 0 y by ring, abs_add_le, abs_mul, abs_mul, h.side, abs_of_pos v, abs_of_nonneg x]
    --> ⊢ a' * (V.ε * z 0 y + j) + |a' - a| * z 0 y ≤ 1.13 * V.ε * (a * z 0 y) + j
    linear_combination z 0 y / 8 * ha + j * (c.2 + a1 + 7999 / 8000 * g0) + V.ε * z 0 y * (c.2 + 0.13 * ga + 0.004875 * g0)
  have ⟨a', a1, a2, a3⟩ := k false R.2 ha R.3
  --> a' : 0 < V.a V.τ;  a1 : 0.9998 * g ≤ V.a V.τ;  a2 : g * l ≤ V.a V.τ * z V.τ false
  --> a3 : |V.a V.τ * z V.τ false - V.a 0 * z 0 false| ≤ 1.13 * V.ε * (V.a 0 * z 0 false) + j
  have ⟨b', b1, b2, b3⟩ := k (a' := 1 - V.a V.τ) true R.3 (by rwa [sub_sub_sub_cancel_left, abs_sub_comm]) (by simpa using R.2)
  --> b' : 0 < 1 - V.a V.τ;  b1 : 0.9998 * g ≤ 1 - V.a V.τ;  b2 : g * l ≤ (1 - V.a V.τ) * z V.τ true
  --> b3 : |(1 - V.a V.τ) * z V.τ true - (1 - V.a 0) * z 0 true| ≤ 1.13 * V.ε * ((1 - V.a 0) * z 0 true) + j
  have n : Near (|V.a V.τ - V.a 0| / (0.9998 * g * g)) (V.r 0) (V.r V.τ) :=
    (Near.box (by positivity) (mul_le_mul b1 R.2 g0.le b'.le) (mul_le_mul a1 R.3 g0.le a'.le)
      (by field_simp; exact le_of_eq congr(|$(by ring)|))).of_div r (by unfold View.r; /-> ⊢ V.a V.τ / (1 - V.a V.τ) / (V.a 0 / (1 - V.a 0)) = V.a V.τ * (1 - V.a 0) / ((1 - V.a V.τ) * V.a 0) -/ field)
  have := (R.pair h).twin (m := V.m) ⟨j0, a3, b3, h.twin.trans_eq' congr(|$(by unfold Lanes.off Lanes.both; ring)|)⟩ e0.le he n (mul_pos g0 hl) p q a2 b2
  --> this : |score V.m (V.r V.τ * ((1 - V.a V.τ) * z V.τ true / (V.a V.τ * z V.τ false))) - score V.m (V.r V.τ) - (score V.m (V.r 0 * ((1 - V.a 0) * z 0 true / (V.a 0 * z 0 false))) - score V.m (V.r 0))| ≤ ((2.14 * V.ε * |dscore V.m (V.r 0)| + 1.004 * bow (V.r 0) * (|V.a V.τ - V.a 0| / (0.9998 * g * g))) * d + 4.3 * V.ε * bow (V.r 0) * (χ / g) + 5.1 * j) / (g * l)
  rw [e, show V.r V.τ * _ = z V.τ true / z V.τ false by unfold View.r; field] at this
  --> this : |score V.m (z V.τ true / z V.τ false) - score V.m (V.r V.τ) - (score V.m (z 0 true / z 0 false) - score V.m (V.r 0))| ≤ …
  refine this.trans ?_
  --> ⊢ ((2.14 * V.ε * |dscore V.m (V.r 0)| + 1.004 * bow (V.r 0) * (|V.a V.τ - V.a 0| / (0.9998 * g * g))) * d + 4.3 * V.ε * bow (V.r 0) * (χ / g) + 5.1 * j) / (g * l) ≤ …
  grw [R.slope, R.curve, show (1.01 : ℝ) ≥ 1.004 / 0.9998 by norm_num]
  --> ⊢ ((2.14 * V.ε * (A * g) + 1.004 * (C * g ^ 2) * …) * d + 4.3 * V.ε * (C * g ^ 2) * (χ / g) + 5.1 * j) / (g * l) ≤ ((2.14 * V.ε * A + 1.004 / 0.9998 * C * |V.a V.τ - V.a 0| / g) * d + 4.3 * V.ε * C * χ + 5.1 / g * j) / l
  exact le_of_eq (by field)

variable {ι : Type} {s : Finset ι} {w w' : ι → ℝ} {z : ι → Lanes ℝ} {d χ j : ι → ℝ}

def dot (s : Finset ι) (w f : ι → ℝ) : ℝ := ∑ i ∈ s, w i * f i
def weigh (s : Finset ι) (w : ι → ℝ) (z : ι → Lanes ℝ) : Lanes ℝ := fun t y => dot s w (z · t y)

theorem Item.sum (h : ∀ i, Item τ a ε (z i) (d i) (χ i) (j i)) (hw : ∀ i ∈ s, 0 ≤ w i) :
    Item τ a ε (weigh s w z) (dot s w d) (dot s w χ) (dot s w j) := by
  have k {f g : ι → ℝ} (h : ∀ i, f i ≤ g i) : dot s w f ≤ dot s w g := sum_le_sum fun i hi => mul_le_mul_of_nonneg_left (h i) (hw i hi)
  have k' {f g : ι → ℝ} (h : ∀ i, |f i| ≤ g i) : |dot s w f| ≤ dot s w g :=
    (abs_sum_le_sum_abs ..).trans (le_trans (sum_le_sum fun i hi => by simp [abs_of_nonneg, hw i hi]) (k h))
  have a (f g) : dot s w (fun i => f i + g i) = dot s w f + dot s w g ∧ dot s w (fun i => f i - g i) = dot s w f - dot s w g := by
    simp [dot, mul_add, mul_sub, sum_add_distrib]
  --> ⊢ Item τ a✝ ε (weigh s w z) (dot s w d) (dot s w χ) (dot s w j)
  have b (c f) : dot s w (c * f ·) = c * dot s w f := by simp [dot, mul_sum, mul_left_comm]
  have := And.intro (fun y => k (h · |>.1 y)) <| And.intro (k (h · |>.2)) <| And.intro (k' (h · |>.3)) <|
    And.intro (fun y => k (h · |>.4 y)) <| And.intro (fun y => k' (h · |>.5 y)) (k' (h · |>.6))
  --> this : (∀ (y : Bool), (dot s w fun x => 0) ≤ dot s w fun x => z x 0 y) ∧ (dot s w fun x => 0) ≤ dot s w j ∧ |dot s w fun x => (z x).off a✝ 0| ≤ dot s w d ∧ (∀ (y : ℝ), (dot s w fun x => 2 * y * d x) ≤ dot s w fun x => χ x + y ^ 2 * (z x).both 0) ∧ (∀ (y : Bool), |dot s w fun x => z x τ y - z x 0 y| ≤ dot s w fun x => ε * z x 0 y + j x) ∧ |dot s w fun x => (z x).off a✝ τ - (z x).off a✝ 0| ≤ dot s w fun x => ε * d x + j x
  simpa only [item_iff, Lanes.off, Lanes.both, weigh, a, b, show dot s w (fun _ => 0) = 0 by simp [dot]] using this

def Within (s : Finset ι) (ζ : ℝ) (w w' : ι → ℝ) : Prop := 0 ≤ ζ ∧ ∃ c > 0, ∀ i ∈ s, 0 ≤ w i ∧ w i ≤ c * w' i ∧ c * w' i ≤ (1 + ζ) * w i

theorem Within.nonneg : Within s ζ w w' → ∀ i ∈ s, 0 ≤ w i | ⟨_, _, _, h⟩, i, hi => (h i hi).1

theorem Within.symm : Within s ζ w w' → Within s ζ w' w
  | ⟨z, c, c0, h⟩ => ⟨z, (1 + ζ) / c, by positivity, fun i hi => have ⟨a, b, _⟩ := h i hi
    ⟨nonneg_of_mul_nonneg_right (a.trans b) c0, by field_simp; linarith, by field_simp; /-> ⊢ w i ≤ c * w' i -/ linarith⟩⟩

theorem Within.refl (h : ∀ i, 0 ≤ w i) : Within s 0 w w := ⟨le_rfl, 1, by simp [h]⟩

theorem Within.mul {x y} (e : (1 + x) * (1 + y) ≤ 1 + ζ) : Within s x d j → Within s y w w' → Within s ζ (d * w) (j * w')
  | ⟨x, a, a0, h⟩, ⟨y, b, b0, k⟩ => ⟨by linarith [mul_nonneg x y], a * b, mul_pos a0 b0, fun i hi => by
    --> ⊢ 0 ≤ (d * w) i ∧ (d * w) i ≤ a * b * (j * w') i ∧ a * b * (j * w') i ≤ (1 + ζ) * (d * w) i
    have ⟨p, q, r⟩ := h i hi
    --> p : 0 ≤ d i;  q : d i ≤ a * j i;  r : a * j i ≤ (1 + x✝) * d i
    have ⟨u, v, w⟩ := k i hi
    --> k : ∀ i ∈ s, 0 ≤ w✝ i ∧ w✝ i ≤ b * w' i ∧ b * w' i ≤ (1 + y✝) * w✝ i;  u : 0 ≤ w✝ i
    --> v : w✝ i ≤ b * w' i;  w : b * w' i ≤ (1 + y✝) * w✝ i
    --> ⊢ 0 ≤ (d * w✝) i ∧ (d * w✝) i ≤ a * b * (j * w') i ∧ a * b * (j * w') i ≤ (1 + ζ) * (d * w✝) i
    dsimp
    --> ⊢ 0 ≤ d i * w✝ i ∧ d i * w✝ i ≤ a * b * (j i * w' i) ∧ a * b * (j i * w' i) ≤ (1 + ζ) * (d i * w✝ i)
    refine ⟨mul_nonneg p u, by linarith [mul_le_mul q v u (p.trans q)], ?_⟩
    --> ⊢ a * b * (j i * w' i) ≤ (1 + ζ) * (d i * w✝ i)
    linear_combination mul_le_mul r w (u.trans v) (by linarith) + mul_le_mul_of_nonneg_right e (mul_nonneg p u)⟩

def pull (m : Bool) (z z' : Lanes ℝ) : ℝ := |dscore m (z 0 true / z 0 false)| * |log (z' 0 true / z' 0 false) - log (z 0 true / z 0 false)|

theorem Within.pos (W : Within s ζ w w') (hz : ∀ i y, 0 ≤ z i 0 y) (hl : 0 < l) (h0 : ∀ y, l ≤ weigh s w z 0 y) :
    ∃ c > 0, (∀ y, l / c ≤ weigh s w' z 0 y) ∧ ∀ i ∈ s, w' i ≤ (1 + ζ) / c * w i := by
  obtain ⟨_, c, c0, h⟩ := W
  --> left✝ : 0 ≤ ζ;  c : ℝ;  c0 : c > 0;  h : ∀ i ∈ s, 0 ≤ w i ∧ w i ≤ c * w' i ∧ c * w' i ≤ (1 + ζ) * w i
  refine ⟨c, c0, fun y => ?_, fun i hi => by field_simp; /-> i : ι;  hi : i ∈ s  ⊢ w' i * c ≤ (1 + ζ) * w i -/ linarith [h i hi]⟩
  --> y : Bool  ⊢ l / c ≤ weigh s w' z 0 y
  grw [h0 y, weigh, dot, sum_div]
  --> ⊢ ∑ i ∈ s, w i * z i 0 y / c ≤ weigh s w' z 0 y
  exact sum_le_sum fun i hi => by field_simp; /-> i : ι;  hi : i ∈ s  ⊢ w i * z i 0 y ≤ z i 0 y * c * w' i -/ linarith [mul_le_mul_of_nonneg_right (h i hi).2.1 (hz i y)]

theorem Within.lip {m} (W : Within s ζ w w') (hz : ∀ i y, 0 ≤ z i 0 y) (hl : 0 < l) (h0 : ∀ y, l ≤ weigh s w z 0 y)
    (a : pull m (weigh s w z) (weigh s w' z) ≤ S) (b : pull m (weigh s w' z) (weigh s w z) ≤ S) : |(weigh s w' z).value m 0 - (weigh s w z).value m 0| ≤ S :=
  have ⟨_, c, h, _⟩ := W.pos hz hl h0
  have p y := hl.trans_le (h0 y)
  have q y := (div_pos hl c).trans_le (h y)
  score_lip (div_pos (p _) (p _)) (div_pos (q _) (q _)) a (by rwa [abs_sub_comm])

section
variable (R : Rates V g A C) (h : ∀ i, Item τ V.a ε (z i) (d i) (χ i) (j i)) (W : Within s ζ w w') (hl : 0 < l) (h0 : ∀ y, l ≤ weigh s w z 0 y)
include R h W hl h0

theorem Rates.near : pull V.m (weigh s w z) (weigh s w' z) ≤ ζ * ((A * dot s w d + 8 / 7 * C * dot s w χ) / l) := by
  have ⟨g0, a, b, r, _, _⟩ := R.signs
  --> g0 : 0 < g;  a : 0 < V.a 0;  b : 0 < 1 - V.a 0;  r : 0 < V.r 0;  left✝ : 0 ≤ A;  right✝ : 0 < C
  have ⟨_, _, p, q, e⟩ := R.floor hl h0
  --> left✝¹ : 0 < weigh s w z 0 false;  left✝ : 0 < weigh s w z 0 true
  --> p : g * l ≤ V.a 0 * weigh s w z 0 false;  q : g * l ≤ (1 - V.a 0) * weigh s w z 0 true
  --> e : V.r 0 * ((1 - V.a 0) * weigh s w z 0 true / (V.a 0 * weigh s w z 0 false)) = weigh s w z 0 true / weigh s w z 0 false
  have ⟨_, c, k, _⟩ := W.pos (h · |>.1) hl h0
  --> c : w✝ > 0;  k : ∀ (y : Bool), l / w✝ ≤ weigh s w' z 0 y;  right✝ : ∀ i ∈ s, w' i ≤ (1 + ζ) / w✝ * w i
  have := (div_pos hl c).trans_le (k false)
  --> this : 0 < weigh s w' z 0 false
  have := (div_pos hl c).trans_le (k true)
  --> this : 0 < weigh s w' z 0 true
  obtain ⟨z0, c, c0, W⟩ := W
  --> z0 : 0 ≤ ζ;  c : ℝ;  c0 : c > 0;  W : ∀ i ∈ s, 0 ≤ w i ∧ w i ≤ c * w' i ∧ c * w' i ≤ (1 + ζ) * w i
  have (i) (hi : i ∈ s) : ∃ u, (0 ≤ u ∧ u ≤ w i) ∧ w i + ζ * u = c * w' i :=
    intermediate_value_Icc (W i hi).1 (f := (w i + ζ * ·)) (by fun_prop) (by simpa [add_mul] using (W i hi).2)
  choose! u hu eu using this
  --> this : 0 < weigh s w' z 0 true;  u : ι → ℝ;  hu : ∀ i ∈ s, 0 ≤ u i ∧ u i ≤ w i
  --> eu : ∀ i ∈ s, w i + ζ * u i = c * w' i
  have := (R.pair (.sum h (hu · · |>.1))).tilt (m := V.m) (R.pair (.sum h fun i hi => sub_nonneg.2 (hu i hi).2)) z0 r (mul_pos g0 hl) p q
  have f (f) : dot s u f + dot s (fun i => w i - u i) f = dot s w f := by simp [dot, sub_mul]
  have f' (f) : dot s w f + ζ * dot s u f = c * dot s w' f := by simp +contextual [dot, mul_sum, ← sum_add_distrib, ← mul_assoc, ← add_mul, eu]
  simp only [e, mul_left_comm ζ, ← mul_add, ← add_div] at this
  unfold pull weigh at *
  --> h0 : ∀ (y : Bool), l ≤ dot s w fun x => z x 0 y;  left✝¹ : 0 < dot s w fun x => z x 0 false
  --> left✝ : 0 < dot s w fun x => z x 0 true;  p : g * l ≤ V.a 0 * dot s w fun x => z x 0 false
  --> q : g * l ≤ (1 - V.a 0) * dot s w fun x => z x 0 true
  --> e : V.r 0 * (((1 - V.a 0) * dot s w fun x => z x 0 true) / (V.a 0 * dot s w fun x => z x 0 false)) = (dot s w fun x => z x 0 true) / dot s w fun x => z x 0 false
  --> k : ∀ (y : Bool), l / w✝ ≤ dot s w' fun x => z x 0 y;  this✝¹ : 0 < dot s w' fun x => z x 0 false
  --> this✝ : 0 < dot s w' fun x => z x 0 true
  --> ⊢ |dscore V.m ((dot s w fun x => z x 0 true) / dot s w fun x => z x 0 false)| * |log ((dot s w' fun x => z x 0 true) / dot s w' fun x => z x 0 false) - log ((dot s w fun x => z x 0 true) / dot s w fun x => z x 0 false)| ≤ …
  simp only [f, f'] at this
  --> this : True → True → |dscore V.m ((dot s w fun x => z x 0 true) / dot s w fun x => z x 0 false)| * |log ((1 - V.a 0) * (c * dot s w' fun x => z x 0 true) * (V.a 0 * dot s w fun x => z x 0 false)) - log (V.a 0 * (c * dot s w' fun x => z x 0 false) * ((1 - V.a 0) * dot s w fun x => z x 0 true))| ≤ ζ * ((|dscore V.m (V.r 0)| * dot s w d + 8 / 7 * bow (V.r 0) * (dot s w χ / g)) / (g * l))
  refine le_trans (le_of_eq ?_) ((this trivial trivial).trans ?_)
  --> ⊢ … = |dscore V.m ((dot s w fun x => z x 0 true) / dot s w fun x => z x 0 false)| * |log ((1 - V.a 0) * (c * dot s w' fun x => z x 0 true) * (V.a 0 * dot s w fun x => z x 0 false)) - log (V.a 0 * (c * dot s w' fun x => z x 0 false) * ((1 - V.a 0) * dot s w fun x => z x 0 true))|
  · simp (disch := positivity) only [log_mul, log_div]
    --> ⊢ … * |log (dot s w' fun x => z x 0 true) - log (dot s w' fun x => z x 0 false) - (log (dot s w fun x => z x 0 true) - log (dot s w fun x => z x 0 false))| = … * |log (1 - V.a 0) + (log c + log (dot s w' fun x => z x 0 true)) + (log (V.a 0) + log (dot s w fun x => z x 0 false)) - (log (V.a 0) + (log c + log (dot s w' fun x => z x 0 false)) + (log (1 - V.a 0) + log (dot s w fun x => z x 0 true)))|
    exact congr(_ * |$(by ring)|)
  --> ⊢ ζ * ((|dscore V.m (V.r 0)| * dot s w d + 8 / 7 * bow (V.r 0) * (dot s w χ / g)) / (g * l)) ≤ …
  · have ⟨_, _, _⟩ := (Item.sum h (W · · |>.1)).signs
    --> left✝¹ : 0 ≤ dot s w d;  left✝ : 0 ≤ dot s w χ;  right✝ : 0 ≤ dot s w j
    grw [R.slope, R.curve]
    --> ⊢ ζ * ((A * g * dot s w d + 8 / 7 * (C * g ^ 2) * (dot s w χ / g)) / (g * l)) ≤ …
    exact le_of_eq (by field)

theorem Rates.far : pull V.m (weigh s w' z) (weigh s w z) ≤ (1 + ζ) * (ζ * ((A * dot s w d + 8 / 7 * C * dot s w χ) / l)) := by
  have ⟨_, _, _, _, _, _⟩ := R.signs
  --> left✝⁴ : 0 < g;  left✝³ : 0 < V.a 0;  left✝² : 0 < 1 - V.a 0;  left✝¹ : 0 < V.r 0;  left✝ : 0 ≤ A
  --> right✝ : 0 < C
  have ⟨c, c0, a, b⟩ := W.pos (h · |>.1) hl h0
  --> c : ℝ;  c0 : c > 0;  a : ∀ (y : Bool), l / c ≤ weigh s w' z 0 y
  --> b : ∀ i ∈ s, w' i ≤ (1 + ζ) / c * w i
  have k {f} (h : ∀ i, 0 ≤ f i) : dot s w' f ≤ (1 + ζ) / c * dot s w f := by
    simpa only [dot, mul_sum, mul_assoc] using sum_le_sum fun i hi => mul_le_mul_of_nonneg_right (b i hi) (h i)
  have := W.1
  --> this : 0 ≤ ζ
  grw [R.near h W.symm (div_pos hl c0) a, k (h · |>.signs.1), k (h · |>.signs.2.1)]
  --> ⊢ ζ * ((A * ((1 + ζ) / c * dot s w d) + 8 / 7 * C * ((1 + ζ) / c * dot s w χ)) / (l / c)) ≤ …
  exact le_of_eq (by field)

theorem Rates.tilt : |(weigh s w' z).value V.m 0 - (weigh s w z).value V.m 0| ≤ (1 + ζ) * (ζ * ((A * dot s w d + 8 / 7 * C * dot s w χ) / l)) :=
  have n := R.near h W hl h0
  W.lip (h · |>.1) hl h0 (n.trans (le_mul_of_one_le_left (le_trans (by unfold pull; positivity) n) (by simpa using W.1))) (R.far h W hl h0)

end

def View.price (V : View) (s : Finset ι) (w : ι → ℝ) (z : ι → Lanes ℝ) : ℝ := dot s w fun i => V.cost (z i)

def Plain (V : View) (S : ℝ) : Prop := ∃ g, Rates V g (S * V.κ) S

def Fancy (V : View) (ζ S : ℝ) : Prop := ∃ g A C, Rates V g A C ∧ V.ε ≤ 0.001 ∧ 8 * |V.a V.τ - V.a 0| ≤ V.ε * g ∧
  C * (4.5 * V.ε + 19 / 16 * ζ) + 1 / g / 2 ^ 21 ≤ S ∧ A * (2.25 * V.ε + 17 / 16 * ζ) + 1.07 * C * |V.a V.τ - V.a 0| / g ≤ S * V.κ

variable (hz : ∀ i y, 0 ≤ z i 0 y)
include hz

theorem View.items (V : View) (hw : ∀ i ∈ s, 0 ≤ w i) : ∃ d χ j : ι → ℝ, (∀ i, Item V.τ V.a V.ε (z i) (d i) (χ i) (j i)) ∧
    V.price s w z = dot s w χ + V.κ * dot s w d + 11184810 * dot s w j ∧ 0 ≤ dot s w d ∧ 0 ≤ dot s w χ ∧ 0 ≤ dot s w j := by
  choose d χ j h e using fun i => V.cost_mem (hz i)
  --> d χ j : ι → ℝ;  h : ∀ (i : ι), Item V.τ V.a V.ε (z i) (d i) (χ i) (j i)
  --> e : ∀ (i : ι), V.cost (z i) = χ i + V.κ * d i + 11184810 * j i
  exact ⟨d, χ, j, h, by simp [price, dot, e, mul_add, sum_add_distrib, mul_sum, mul_left_comm], (Item.sum h hw).signs⟩

variable (hl : 0 < l) (h0 : ∀ y, l ≤ weigh s w z 0 y)
include hl h0

theorem Plain.move (P : Plain V S) (hw : ∀ i ∈ s, 0 ≤ w i) : |(weigh s w z).value V.m 0 - V.centre 0| ≤ S * V.price s w z / l := by
  have ⟨d, χ, j, h, f, _, _, j0⟩ := V.items hz hw
  --> d χ j : ι → ℝ;  h : ∀ (i : ι), Item V.τ V.a V.ε (z i) (d i) (χ i) (j i)
  --> f : V.price s w z = dot s w χ + V.κ * dot s w d + 11184810 * dot s w j;  left✝¹ : 0 ≤ dot s w d
  --> left✝ : 0 ≤ dot s w χ;  j0 : 0 ≤ dot s w j
  have ⟨g, R⟩ := P
  --> g : ℝ;  R : Rates V g (S * V.κ) S
  have ⟨g0, _, _, r, _, _⟩ := R.signs
  --> g0 : 0 < g;  left✝² : 0 < V.a 0;  left✝¹ : 0 < 1 - V.a 0;  r : 0 < V.r 0;  left✝ : 0 ≤ S * V.κ
  --> right✝ : 0 < S
  have ⟨_, _, p, q, e⟩ := R.floor hl h0
  --> left✝¹ : 0 < weigh s w z 0 false;  left✝ : 0 < weigh s w z 0 true
  --> p : g * l ≤ V.a 0 * weigh s w z 0 false;  q : g * l ≤ (1 - V.a 0) * weigh s w z 0 true
  --> e : V.r 0 * ((1 - V.a 0) * weigh s w z 0 true / (V.a 0 * weigh s w z 0 false)) = weigh s w z 0 true / weigh s w z 0 false
  refine (e ▸ (R.pair (.sum h hw)).move r (mul_pos g0 hl) p q).trans ?_
  --> ⊢ (|dscore V.m (V.r 0)| * dot s w d + bow (V.r 0) * (dot s w χ / g)) / (g * l) ≤ S * V.price s w z / l
  grw [R.slope, R.curve, f, ← j0]
  --> ⊢ (S * V.κ * g * dot s w d + S * g ^ 2 * (dot s w χ / g)) / (g * l) ≤ S * (dot s w χ + V.κ * dot s w d + 11184810 * 0) / l
  exact le_of_eq (by field)

theorem Plain.pulls (P : Plain V S) (W : Within s ζ w w') : pull V.m (weigh s w z) (weigh s w' z) ≤ ζ * (8 / 7 * (S * V.price s w z / l)) ∧
    pull V.m (weigh s w' z) (weigh s w z) ≤ (1 + ζ) * (ζ * (8 / 7 * (S * V.price s w z / l))) := by
  have ⟨d, χ, j, h, f, d0, _, j0⟩ := V.items hz W.nonneg
  --> d χ j : ι → ℝ;  h : ∀ (i : ι), Item V.τ V.a V.ε (z i) (d i) (χ i) (j i)
  --> f : V.price s w z = dot s w χ + V.κ * dot s w d + 11184810 * dot s w j;  d0 : 0 ≤ dot s w d
  --> left✝ : 0 ≤ dot s w χ;  j0 : 0 ≤ dot s w j
  have ⟨g, R⟩ := P
  --> g : ℝ;  R : Rates V g (S * V.κ) S
  have ⟨_, _, _, _, a, _⟩ := R.signs
  --> left✝³ : 0 < g;  left✝² : 0 < V.a 0;  left✝¹ : 0 < 1 - V.a 0;  left✝ : 0 < V.r 0;  a : 0 ≤ S * V.κ
  --> right✝ : 0 < S
  have := W.1
  --> this : 0 ≤ ζ
  have : S * V.κ * dot s w d + 8 / 7 * S * dot s w χ ≤ 8 / 7 * (S * V.price s w z) := by grw [f, ← j0]; /-> ⊢ S * V.κ * dot s w d + 8 / 7 * S * dot s w χ ≤ 8 / 7 * (S * (dot s w χ + V.κ * dot s w d + 11184810 * 0)) -/ linarith [mul_nonneg a d0]
  rw [mul_div (8 / 7)]
  --> ⊢ … ≤ ζ * (8 / 7 * (S * V.price s w z) / l) ∧ … ≤ (1 + ζ) * (ζ * (8 / 7 * (S * V.price s w z) / l))
  exact ⟨by grw [R.near h W hl h0, this], by grw [R.far h W hl h0, this]⟩

theorem Plain.tilt (P : Plain V S) (W : Within s ζ w w') (h : ζ ≤ 0.001) :
    |(weigh s w' z).value V.m 0 - (weigh s w z).value V.m 0| ≤ 1.15 * ζ * (S * V.price s w z / l) := by
  have ⟨a, b⟩ := P.pulls hz hl h0 W
  --> a : pull V.m (weigh s w z) (weigh s w' z) ≤ ζ * (8 / 7 * (S * V.price s w z / l))
  --> b : pull V.m (weigh s w' z) (weigh s w z) ≤ (1 + ζ) * (ζ * (8 / 7 * (S * V.price s w z / l)))
  have p := mul_nonneg W.1 ((abs_nonneg _).trans (P.move hz hl h0 W.nonneg))
  --> p : 0 ≤ ζ * (S * V.price s w z / l)
  exact W.lip hz hl h0 (by linarith) (by linarith [mul_le_mul_of_nonneg_right h p])

theorem Plain.influence (P : Plain V S) (W : Within s ζ w w') (hl' : 0 < l') (h1 : ∀ y, l' ≤ weigh s w' z 0 y) :
    |(weigh s w' z).value V.m 0 - (weigh s w z).value V.m 0| ≤ 0.8 * (ζ * (S * V.price s w z / l) + ζ * (S * V.price s w' z / l')) := by
  have a := P.move hz hl h0 W.nonneg
  --> a : |(weigh s w z).value V.m 0 - V.centre 0| ≤ S * V.price s w z / l
  have b := P.move hz hl' h1 W.symm.nonneg
  --> b : |(weigh s w' z).value V.m 0 - V.centre 0| ≤ S * V.price s w' z / l'
  have ⟨a1, a2⟩ := P.pulls hz hl h0 W
  --> a1 : pull V.m (weigh s w z) (weigh s w' z) ≤ ζ * (8 / 7 * (S * V.price s w z / l))
  --> a2 : pull V.m (weigh s w' z) (weigh s w z) ≤ (1 + ζ) * (ζ * (8 / 7 * (S * V.price s w z / l)))
  have ⟨b1, b2⟩ := P.pulls hz hl' h1 W.symm
  --> b1 : pull V.m (weigh s w' z) (weigh s w z) ≤ ζ * (8 / 7 * (S * V.price s w' z / l'))
  --> b2 : pull V.m (weigh s w z) (weigh s w' z) ≤ (1 + ζ) * (ζ * (8 / 7 * (S * V.price s w' z / l')))
  generalize S * V.price s w z / l = x, S * V.price s w' z / l' = y at *
  --> x y : ℝ;  a : |(weigh s w z).value V.m 0 - V.centre 0| ≤ x
  --> b : |(weigh s w' z).value V.m 0 - V.centre 0| ≤ y
  --> a1 : pull V.m (weigh s w z) (weigh s w' z) ≤ ζ * (8 / 7 * x)
  --> a2 : pull V.m (weigh s w' z) (weigh s w z) ≤ (1 + ζ) * (ζ * (8 / 7 * x))
  --> b1 : pull V.m (weigh s w' z) (weigh s w z) ≤ ζ * (8 / 7 * y)
  --> b2 : pull V.m (weigh s w z) (weigh s w' z) ≤ (1 + ζ) * (ζ * (8 / 7 * y))
  --> ⊢ |(weigh s w' z).value V.m 0 - (weigh s w z).value V.m 0| ≤ 0.8 * (ζ * x + ζ * y)
  have x0 := (abs_nonneg _).trans a
  --> x0 : 0 ≤ x
  have y0 := (abs_nonneg _).trans b
  --> y0 : 0 ≤ y
  have := W.1
  --> this : 0 ≤ ζ
  rcases le_total ζ 1.25 with h | h
  --> h : ζ ≤ 1.25
  · refine W.lip hz hl h0 ?_ ?_ <;> linarith [mul_nonneg this x0, mul_nonneg this y0,
      mul_le_mul_of_nonneg_right h (mul_nonneg this x0), mul_le_mul_of_nonneg_right h (mul_nonneg this y0)]
  --> h : 1.25 ≤ ζ
  · grw [abs_sub_le _ (V.centre 0), b, abs_sub_comm, a, ← h]
    --> ⊢ y + x ≤ 0.8 * (1.25 * x + 1.25 * y)
    linarith only

theorem Fancy.tilt {x} (P : Fancy V x S) (W : Within s ζ w w') (h : ζ ≤ 0.001) (hx : 90 * ζ ≤ x) :
    |(weigh s w' z).value V.m 0 - (weigh s w z).value V.m 0| ≤ 1 / 90 * (S * V.price s w z / l) := by
  have ⟨d, χ, j, k, f, d0, c0, j0⟩ := V.items hz W.nonneg
  --> d χ j : ι → ℝ;  k : ∀ (i : ι), Item V.τ V.a V.ε (z i) (d i) (χ i) (j i)
  --> f : V.price s w z = dot s w χ + V.κ * dot s w d + 11184810 * dot s w j;  d0 : 0 ≤ dot s w d
  --> c0 : 0 ≤ dot s w χ;  j0 : 0 ≤ dot s w j
  have ⟨g, A, C, R, _, _, a, b⟩ := P
  --> g A C : ℝ;  R : Rates V g A C;  left✝¹ : V.ε ≤ 1e-3;  left✝ : 8 * |V.a V.τ - V.a 0| ≤ V.ε * g
  --> a : C * (4.5 * V.ε + 19 / 16 * x) + 1 / g / 2 ^ 21 ≤ S
  --> b : A * (2.25 * V.ε + 17 / 16 * x) + 1.07 * C * |V.a V.τ - V.a 0| / g ≤ S * V.κ
  have ⟨_, _, _, _, A0, C0⟩ := R.signs
  --> left✝³ : 0 < g;  left✝² : 0 < V.a 0;  left✝¹ : 0 < 1 - V.a 0;  left✝ : 0 < V.r 0;  A0 : 0 ≤ A
  --> C0 : 0 < C
  have z := W.1
  --> hz : ∀ (i : ι) (y : Bool), 0 ≤ z✝ i 0 y;  h0 : ∀ (y : Bool), l ≤ weigh s w z✝ 0 y
  --> k : ∀ (i : ι), Item V.τ V.a V.ε (z✝ i) (d i) (χ i) (j i)
  --> f : V.price s w z✝ = dot s w χ + V.κ * dot s w d + 11184810 * dot s w j;  z : 0 ≤ ζ
  --> ⊢ |(weigh s w' z✝).value V.m 0 - (weigh s w z✝).value V.m 0| ≤ 1 / 90 * (S * V.price s w z✝ / l)
  grw [← hx, ← V.ε_pos.le] at a b
  --> a : C * (4.5 * 0 + 19 / 16 * (90 * ζ)) + 1 / g / 2 ^ 21 ≤ S
  --> b : A * (2.25 * 0 + 17 / 16 * (90 * ζ)) + 1.07 * C * |V.a V.τ - V.a 0| / g ≤ S * V.κ
  replace a := le_of_add_le_of_nonneg_left a (by positivity)
  --> a : C * (4.5 * 0 + 19 / 16 * (90 * ζ)) ≤ S
  replace b := le_of_add_le_of_nonneg_left b (by positivity)
  --> b : A * (2.25 * 0 + 17 / 16 * (90 * ζ)) ≤ S * V.κ
  have : 0 ≤ S := le_trans (by positivity) a
  grw [R.tilt k W hl h0, f, ← j0, show 1 + ζ ≤ 1.001 by linarith only [h]]
  --> ⊢ 1.001 * (ζ * ((A * dot s w d + 8 / 7 * C * dot s w χ) / l)) ≤ 1 / 90 * (S * (dot s w χ + V.κ * dot s w d + 11184810 * 0) / l)
  field_simp
  --> ⊢ 1.001 * ζ * (A * dot s w d * 7 + 8 * C * dot s w χ) * 90 ≤ 7 * S * (dot s w χ + dot s w d * V.κ + 11184810 * 0)
  linarith only [mul_le_mul_of_nonneg_right a c0, mul_le_mul_of_nonneg_right b d0, mul_nonneg z (mul_nonneg A0 d0), mul_nonneg z (mul_nonneg C0.le c0)]

theorem Fancy.twin (P : Fancy V ζ S) (W : Within s (1.01 * ζ) w w') (h : ζ ≤ 0.004) (h1 : ∀ y, 1.001 * l ≤ weigh s w z V.τ y) :
    |(weigh s w z).value V.m V.τ - (weigh s w' z).value V.m 0 - (V.centre V.τ - V.centre 0)| ≤ S * V.price s w z / (1.01 * l) := by
  have ⟨d, χ, j, k, f, d0, c0, j0⟩ := V.items hz W.nonneg
  --> d χ j : ι → ℝ;  k : ∀ (i : ι), Item V.τ V.a V.ε (z i) (d i) (χ i) (j i)
  --> f : V.price s w z = dot s w χ + V.κ * dot s w d + 11184810 * dot s w j;  d0 : 0 ≤ dot s w d
  --> c0 : 0 ≤ dot s w χ;  j0 : 0 ≤ dot s w j
  have ⟨g, A, C, R, e, ha, a, b⟩ := P
  --> g A C : ℝ;  R : Rates V g A C;  e : V.ε ≤ 1e-3;  ha : 8 * |V.a V.τ - V.a 0| ≤ V.ε * g
  --> a : C * (4.5 * V.ε + 19 / 16 * ζ) + 1 / g / 2 ^ 21 ≤ S
  --> b : A * (2.25 * V.ε + 17 / 16 * ζ) + 1.07 * C * |V.a V.τ - V.a 0| / g ≤ S * V.κ
  have ⟨_, _, _, _, _, _⟩ := R.signs
  --> left✝⁴ : 0 < g;  left✝³ : 0 < V.a 0;  left✝² : 0 < 1 - V.a 0;  left✝¹ : 0 < V.r 0;  left✝ : 0 ≤ A
  --> right✝ : 0 < C
  have := V.ε_pos
  --> this : 0 < V.ε
  have : 0 ≤ ζ := by linarith only [W.1]
  refine le_trans (le_of_eq congr(|$(by ring)|)) (((abs_sub ..).trans (add_le_add (R.twin (.sum k W.nonneg) e ha hl h0 h1) (R.tilt k W hl h0))).trans ?_)
  --> ⊢ ((2.14 * V.ε * A + 1.01 * C * |V.a V.τ - V.a 0| / g) * dot s w d + 4.3 * V.ε * C * dot s w χ + 5.1 / g * dot s w j) / l + (1 + 1.01 * ζ) * (1.01 * ζ * ((A * dot s w d + 8 / 7 * C * dot s w χ) / l)) ≤ S * V.price s w z / (1.01 * l)
  rw [f, mul_add S, mul_add S, ← mul_assoc S]
  --> ⊢ … ≤ (S * dot s w χ + S * V.κ * dot s w d + S * (11184810 * dot s w j)) / (1.01 * l)
  grw [← b, ← mul_le_mul_of_nonneg_right a c0, ← le_of_add_le_of_nonneg_right a (by positivity), show 1 + 1.01 * ζ ≤ 1.01 by linarith only [h], ← sub_nonneg]
  --> ⊢ 0 ≤ ((C * (4.5 * V.ε + 19 / 16 * ζ) + 1 / g / 2 ^ 21) * dot s w χ + (A * (2.25 * V.ε + 17 / 16 * ζ) + 1.07 * C * |V.a V.τ - V.a 0| / g) * dot s w d + 1 / g / 2 ^ 21 * (11184810 * dot s w j)) / (1.01 * l) - (… + 1.01 * …)
  ring_nf
  --> ⊢ 0 ≤ C * V.ε * dot s w χ * l⁻¹ * (157 / 1010) + C * ζ * dot s w χ * l⁻¹ * (17523 / 1767500) + C * g⁻¹ * |V.a V.τ - V.a 0| * dot s w d * l⁻¹ * (499 / 10100) + V.ε * A * dot s w d * l⁻¹ * (443 / 5050) + ζ * A * dot s w d * l⁻¹ * (32199 / 1010000) + g⁻¹ * dot s w χ * l⁻¹ * (25 / 52953088) + g⁻¹ * dot s w j * l⁻¹ * (23898753 / 132382720)
  positivity

end RD

end
end

section -- U.Cover



/-! The mass of a state as a sum over items, and the mean weights of items and of rounding errors. -/
noncomputable section
namespace Numerics
open Finset Real RD

def gate (v : ℕ → ℕ) (g : ℕ) : ℝ := if g < NRAW then v g else
  (∑ i ∈ range (nl g), lco (lfirst g + i) * if lsrc (lfirst g + i) < g then gate v (lsrc (lfirst g + i)) else 0) / 1073741824

abbrev Slot := Bool × (_ : ℕ) × ℕ
def slots : Finset Slot := univ ×ˢ (range NX).sigma fun x => range (wlag x)
def Slot.port (i : Slot) : ℕ := Numerics.port (wsrc i.2.1) i.2.2
def Slot.share (F : Val) (i : Slot) : ℝ := ∑ k ∈ range NA, remains i.2.1 k * F i.1 (span i.2.1 - i.2.2) k

structure Node where
  e : Bool → ℕ → ℕ
  v : Bool → ℕ → Lanes (ℕ → ℕ)

def lanes (v : Lanes (ℕ → ℕ)) (g : ℕ) : Lanes ℝ := fun t y => gate (v t y) g
def Node.lane (N : Node) (t : Fin 3) (y : Bool) : State := ⟨N.e, (N.v · · t y)⟩
def Node.items (N : Node) (i : Slot) : Lanes ℝ := lanes (N.v i.1 i.port) (wsrc i.2.1)
def Node.worth (N : Node) (t : Fin 3) (F : Val) : Slot → ℝ := (fun i => tt t ^ N.e i.1 i.port) * Slot.share F
def Node.value (N : Node) (m : Bool) (t : Fin 3) (F : Val) : ℝ := score m ((N.lane t true).mass t F / (N.lane t false).mass t F)

def pile (f : ℕ → ℝ) (B : ℕ) : ℝ := (if 0 < B ∧ bhead B ≠ B then pile f (B - 1) else 0) +
  ∑ i ∈ range (bcount B), ex (bscale B) * irho (bfirst B + i) * f (igate (bfirst B + i))

def tab (e : Bool → ℕ → ℕ) (f : Val) (u : ℕ) (b o : Bool) (n : ℕ) : ℝ := pile (f o (pport (eword n))) (ebundle n) / octave 224 *
  (ex (efactor n) * ex (lg (cell u (o ^^ b) (ecell n))) / (ex LT ^ e o (pport (eword n)) * ex LT ^ (o ^^ b).toNat))

def Above (u ic : ℕ) (f : Val → ℝ) : Prop := u < NU ∧ ∀ F, Valid F → 1 ≤ ex ic * mu u F * f F
def Small (e : Val → ℝ) (c : ℝ) : Prop := ∀ t k, Under (fun w => e (fut t k w)) c
def Rounded (e f g : Val → ℝ) : Prop := ∀ F, Valid F → 0 < f F ∧ g F ∈ Set.Icc (f F) (f F + e F * f F)

variable {v : ℕ → ℕ} {g x y k l u n B ic : ℕ} {F G : Val} {N : Node} {t t' : Fin 3} {o b : Bool} {S : Slow} {c : ℝ}

theorem gate_raw (h : g < NRAW) : gate v g = v g := by rw [gate, if_pos h]

theorem gate_nonneg (v g) : 0 ≤ gate v g := by
  induction g using Nat.strong_induction_on with | _ g ih
  --> ih : ∀ m < g, 0 ≤ gate v m
  rw [gate]
  --> ⊢ 0 ≤ if g < NRAW then ↑(v g) else (∑ i ∈ range (nl g), ↑(lco (lfirst g + i)) * if lsrc (lfirst g + i) < g then gate v (lsrc (lfirst g + i)) else 0) / 1073741824
  exact ite_nonneg (by simp) (div_nonneg (sum_ge_zero fun _ _ => mul_nonneg (by simp) (by split; exacts [ih _ ‹_›, le_rfl])) (by simp))

theorem Node.nonneg (N : Node) (i y) : 0 ≤ N.items i 0 y := gate_nonneg ..

theorem octave_eq (n) : octave n = ex (8192 * n) := by simp [ex_lit, octave.eq]
theorem octave_pos (n) : 0 < octave n := octave_eq n ▸ ex_pos _
positive octave _, octave_pos

theorem sum_slots (f : Slot → ℝ) : ∑ i ∈ slots, f i = ∑ o, ∑ x ∈ range NX, ∑ l ∈ range (wlag x), f ⟨o, x, l⟩ := by
  simp only [slots, sum_product, sum_sigma]

theorem mem_slots {i : Slot} (h : i ∈ slots) : i.2.1 < NX ∧ i.2.2 < wlag i.2.1 := by simpa [slots] using h

variable [Fact Facts]

theorem gate_eq (h : NRAW ≤ g) (hg : g < NG) : gate v g = (∑ i ∈ range (nl g), lco (lfirst g + i) * gate v (lsrc (lfirst g + i))) / 1073741824 := by
  rw [gate, if_neg h.not_gt, sum_same fun i hi => by rw [if_pos (local_mem hg hi).2.2.1]]

theorem remains_eq (hx : x < NX) : remains x k = meaning x k - ∑ y ∈ range NY, taken x k y := by
  rw [remains.eq, sum_listed _ (fact.takers x hx) fun y h => by rw [taken.eq, if_neg h]]

theorem feeds_feature (hy : y < NY) : lwire y = NX ∧ ldst y < NRAW ∨ lwire y < NX ∧ ∃ n < NF, ldst y = NRAW + n := by
  have ⟨a, _, _, _, _, h⟩ := fact.locals y hy
  --> a : ldst y < NG;  left✝³ : lfirst (ldst y) ≤ y;  left✝² : y < lfirst (ldst y) + nl (ldst y)
  --> left✝¹ : lsrc y < ldst y;  left✝ : kind (lsrc y) = kind (ldst y)
  --> h : if ldst y < NRAW then lwire y = NX else lwire y < NX ∧ wsrc (lwire y) = lsrc y ∧ wlag (lwire y) = wlag (outlet y) ∧ span (lwire y) = span (outlet y) ∧ life (ldst y) ≤ life (lsrc y)
  split_ifs at h with c
  --> c : ldst y < NRAW;  h : lwire y = NX
  exacts [.inl ⟨h, c⟩, .inr ⟨h.1, ldst y - NRAW, by given [NG.eq] omega⟩]

theorem remains_deep (hx : x < NX) (hk : k < NA) : span x ≤ depth k ∨ remains x k = 0 := by
  have ⟨_, a, b⟩ := fact.meanings x hx k hk
  --> left✝ : 0 ≤ meaning x k;  a : 0 ≤ remains x k;  b : span x ≤ depth k ∨ meaning x k = 0
  refine b.imp_right fun e => a.antisymm' ?_
  --> e : meaning x k = 0  ⊢ remains x k ≤ 0
  rw [remains_eq hx, e, sub_nonpos]
  --> ⊢ 0 ≤ ∑ y ∈ range NY, taken x k y
  refine sum_ge_zero fun y hy => ?_
  --> y : ℕ;  hy : y < NY  ⊢ 0 ≤ taken x k y
  rw [taken.eq]
  --> ⊢ 0 ≤ if lwire y = x then ↑(lco y) / 1073741824 * meaning (outlet y) k else 0
  obtain h | ⟨_, n, hn, h⟩ := feeds_feature hy
  --> h : lwire y = NX ∧ ldst y < NRAW
  · simp [h, hx.ne']
  --> left✝ : lwire y < NX;  n : ℕ;  hn : n < NF;  h : ldst y = NRAW + n
  · given [(fact.meanings (outlet y) (by simpa [outlet.eq, NX.eq, h]) k hk).1] positivity

theorem sum_remains {U : ℕ → ℝ} (h : ∀ n < NF, U (NW + n) = ∑ y ∈ range NY, if ldst y = NRAW + n then lco y / 1073741824 * U (lwire y) else 0) :
    ∑ x ∈ range NX, remains x k * U x = ∑ x ∈ range NW, meaning x k * U x := by
  rw [sum_same fun x hx => by rw [remains_eq hx, sub_mul, sum_mul], sum_sub_distrib, sum_comm, sub_eq_iff_eq_add]
  --> ⊢ ∑ x ∈ range NX, meaning x k * U x = ∑ x ∈ range NW, meaning x k * U x + ∑ y ∈ range NY, ∑ x ∈ range NX, taken x k y * U x
  nth_rw 1 [NX.eq]
  --> ⊢ ∑ x ∈ range (NW + NF), meaning x k * U x = …
  rw [sum_range_add, add_right_inj, sum_same fun n hn => by rw [h n hn, mul_sum], sum_comm]
  --> ⊢ (∑ y ∈ range NY, ∑ x ∈ range NF, meaning (NW + x) k * if ldst y = NRAW + x then ↑(lco y) / 1073741824 * U (lwire y) else 0) = …
  refine sum_same fun y hy => ?_
  --> y : ℕ;  hy : y < NY  ⊢ (∑ x ∈ range NF, …) = ∑ x ∈ range NX, taken x k y * U x
  obtain ⟨a, b⟩ | ⟨a, n, hn, b⟩ := feeds_feature hy
  --> a : lwire y = NX;  b : ldst y < NRAW
  · simp [taken.eq, a, (b.trans_le le_self_add).ne]
  --> a : lwire y < NX;  n : ℕ;  hn : n < NF;  b : ldst y = NRAW + n
  · simp [taken.eq, a, b, hn, outlet.eq]
    --> ⊢ meaning (NW + n) k * (↑(lco y) / 1073741824 * U (lwire y)) = ↑(lco y) / 1073741824 * meaning (NW + n) k * U (lwire y)
    ring

theorem State.mass_eq (X : State) :
    X.mass t F = ∑ i ∈ slots, tt t ^ X.e i.1 i.port * i.share F * gate (X.v i.1 i.port) (wsrc i.2.1) := by
  rw [sum_slots, mass, link]
  --> ⊢ ∑ o, ∑ x ∈ range NW, ∑ l ∈ range (wlag x), X.real t o (port (wsrc x) l) (wsrc x) * hold (raw F) o (span x - l) x = ∑ o, ∑ x ∈ range NX, ∑ l ∈ range (wlag x), tt ↑t ^ X.e (o, ⟨x, l⟩).1 (Slot.port (o, ⟨x, l⟩)) * Slot.share F (o, ⟨x, l⟩) * gate (X.v (o, ⟨x, l⟩).1 (Slot.port (o, ⟨x, l⟩))) (wsrc (o, ⟨x, l⟩).2.fst)
  refine sum_congr rfl fun o _ => ?_
  --> o : Bool;  x✝ : o ∈ univ
  --> ⊢ ∑ x ∈ range NW, ∑ l ∈ range (wlag x), X.real t o (port (wsrc x) l) (wsrc x) * hold (raw F) o (span x - l) x = ∑ x ∈ range NX, ∑ l ∈ range (wlag x), tt ↑t ^ X.e (o, ⟨x, l⟩).1 (Slot.port (o, ⟨x, l⟩)) * Slot.share F (o, ⟨x, l⟩) * gate (X.v (o, ⟨x, l⟩).1 (Slot.port (o, ⟨x, l⟩))) (wsrc (o, ⟨x, l⟩).2.fst)
  let U (k x) := ∑ l ∈ range (wlag x), tt t ^ X.e o (port (wsrc x) l) * F o (span x - l) k * gate (X.v o (port (wsrc x) l)) (wsrc x)
  refine Eq.trans ?_ ((sum_same (n := NA) fun k _ => (sum_remains (k := k) (U := U k) fun n hn => ?_).symm).trans ?_)
  --> ⊢ … = ∑ i ∈ range NA, ∑ x ∈ range NW, meaning x i * U i x
  · refine (sum_same fun x hx => ?_).trans sum_comm
    --> x : ℕ;  hx : x < NW  ⊢ … = ∑ y ∈ range NA, meaning x y * U y x
    simp only [hold, raw, sum_phi (lab_lt hx), meaning.eq, if_pos hx, U, gate_raw (wsrc_raw hx), mul_sum, real]
    --> ⊢ ∑ l ∈ range (wlag x), ∑ i ∈ range NA, tt ↑t ^ X.e o (port (wsrc x) l) * ↑(X.v o (port (wsrc x) l) (wsrc x)) * (worth x * (phi (lab (wdst x)) i * F o (span x - l) i)) = ∑ x_1 ∈ range NA, ∑ i ∈ range (wlag x), worth x * phi (lab (wdst x)) x_1 * (tt ↑t ^ X.e o (port (wsrc x) i) * F o (span x - i) x_1 * ↑(X.v o (port (wsrc x) i) (wsrc x)))
    exact sum_comm.trans (sum_same fun _ _ => sum_same fun _ _ => by ring)
  --> k : ℕ;  x✝ : k < NA;  n : ℕ;  hn : n < NF
  --> ⊢ U k (NW + n) = ∑ y ∈ range NY, if ldst y = NRAW + n then ↑(lco y) / 1073741824 * U k (lwire y) else 0
  · have hg : NRAW + n < NG := by simpa [NG.eq]
    rw [← sum_locals hg]
    --> ⊢ U k (NW + n) = ∑ i ∈ range (nl (NRAW + n)), ↑(lco (lfirst (NRAW + n) + i)) / 1073741824 * U k (lwire (lfirst (NRAW + n) + i))
    simp only [U, fact.lags.2 n hn, gate_eq le_self_add hg, sum_div, mul_sum]
    refine sum_comm.trans (sum_same fun i hi => ?_)
    --> i : ℕ;  hi : i < nl (NRAW + n)  ⊢ (long)
    have ⟨a, b, _, c⟩ := local_mem hg hi
    --> a : lfirst (NRAW + n) + i < NY;  b : ldst (lfirst (NRAW + n) + i) = NRAW + n
    --> left✝ : lsrc (lfirst (NRAW + n) + i) < NRAW + n
    --> c : kind (lsrc (lfirst (NRAW + n) + i)) = kind (NRAW + n)  ⊢ (long)
    have h := (fact.locals _ a).2.2.2.2.2
    simp [b, outlet.eq] at h
    --> h : lwire (lfirst (NRAW + n) + i) < NX ∧ wsrc (lwire (lfirst (NRAW + n) + i)) = lsrc (lfirst (NRAW + n) + i) ∧ wlag (lwire (lfirst (NRAW + n) + i)) = wlag (NW + n) ∧ span (lwire (lfirst (NRAW + n) + i)) = span (NW + n) ∧ life (NRAW + n) ≤ life (lsrc (lfirst (NRAW + n) + i))
    --> ⊢ (long)
    simp only [h, port.eq, c]
    --> ⊢ ∑ x ∈ range (wlag (NW + n)), tt ↑t ^ X.e o (11 * kind (NRAW + n) + x) * F o (span (NW + n) - x) k * (↑(lco (lfirst (NRAW + n) + i)) * gate (X.v o (11 * kind (NRAW + n) + x)) (lsrc (lfirst (NRAW + n) + i)) / 1073741824) = ∑ x ∈ range (wlag (NW + n)), … * (tt ↑t ^ X.e o (11 * kind (NRAW + n) + x) * F o (span (NW + n) - x) k * gate (X.v o (11 * kind (NRAW + n) + x)) (lsrc (lfirst (NRAW + n) + i)))
    exact sum_same fun _ _ => by ring
  --> ⊢ ∑ i ∈ range NA, ∑ x ∈ range NX, remains x i * U i x = …
  · refine sum_comm.trans (sum_same fun x hx => ?_)
    --> x : ℕ;  hx : x < NX  ⊢ ∑ x_1 ∈ range NA, remains x x_1 * U x_1 x = …
    simp only [U, Slot.share, Slot.port, mul_sum, sum_mul]
    --> ⊢ ∑ x_1 ∈ range NA, ∑ i ∈ range (wlag x), remains x x_1 * (tt ↑t ^ X.e o (port (wsrc x) i) * F o (span x - i) x_1 * gate (X.v o (port (wsrc x) i)) (wsrc x)) = ∑ l ∈ range (wlag x), ∑ i ∈ range NA, tt ↑t ^ X.e o (port (wsrc x) l) * (remains x i * F o (span x - l) i) * gate (X.v o (port (wsrc x) l)) (wsrc x)
    exact sum_comm.trans (sum_same fun _ _ => sum_same fun _ _ => by ring)

theorem Node.mass_eq : (N.lane t b).mass t' F = weigh slots (N.worth t' F) N.items t b := State.mass_eq _
theorem Node.value_eq : N.value b t F = (weigh slots (N.worth t F) N.items).value b t := by simp only [value, mass_eq, Lanes.value]

theorem Valid.share_nonneg (hF : Valid F) {i} (hi : i ∈ slots) : 0 ≤ i.share F :=
  sum_ge_zero fun k hk => mul_nonneg (fact.meanings _ (mem_slots hi).1 k hk).2.1 (hF.nonneg ..)

theorem Valid.worth_nonneg (hF : Valid F) (i) (hi : i ∈ slots) : 0 ≤ N.worth t F i := mul_nonneg (by positivity) (hF.share_nonneg hi)

theorem Apart.within (hF : Valid F) : Apart c F G → Within slots (c - 1) (Slot.share F) (Slot.share G)
  | h@⟨e, e0, a, b⟩ => ⟨sub_nonneg.2 (h.one_le hF), e, e0, fun i hi => ⟨hF.share_nonneg hi, by
    --> ⊢ Slot.share F i ≤ e * Slot.share G i ∧ e * Slot.share G i ≤ (1 + (c - 1)) * Slot.share F i
    have hx := (mem_slots hi).1
    --> hx : i.2.fst < NX
    simp only [Slot.share, mul_sum, mul_left_comm _ (remains ..), add_sub_cancel]
    --> ⊢ ∑ k ∈ range NA, remains i.2.fst k * F i.1 (span i.2.fst - i.2.snd) k ≤ ∑ x ∈ range NA, remains i.2.fst x * (e * G i.1 (span i.2.fst - i.2.snd) x) ∧ ∑ x ∈ range NA, remains i.2.fst x * (e * G i.1 (span i.2.fst - i.2.snd) x) ≤ ∑ x ∈ range NA, remains i.2.fst x * (c * F i.1 (span i.2.fst - i.2.snd) x)
    constructor <;> refine sum_mono fun k hk => (remains_deep hx hk).elim
      (fun _ => mul_le_mul_of_nonneg_left ?_ (fact.meanings _ hx k hk).2.1) (by simp +contextual)
    --> k : ℕ;  hk : k < NA;  x✝ : span i.2.fst ≤ depth k
    --> ⊢ F i.1 (span i.2.fst - i.2.snd) k ≤ e * G i.1 (span i.2.fst - i.2.snd) k
    exacts [a _ _ k hk (by omega), b _ _ k hk (by omega)]⟩⟩

theorem le_pile {f : ℕ → ℝ} (hf : ∀ g, 0 ≤ f g) (hB : B < NB) :
    ∑ x ∈ range NX, (if 0 < wlag x ∧ bhead B ≤ bundle (item x) ∧ bundle (item x) ≤ B then need x * f (wsrc x) else 0) ≤ pile f B / octave 224 := by
  induction B using Nat.strong_induction_on with | _ B ih
  --> ih : ∀ m < B, m < NB → (∑ x ∈ range NX, if 0 < wlag x ∧ bhead m ≤ bundle (item x) ∧ bundle (item x) ≤ m then need x * f (wsrc x) else 0) ≤ pile f m / octave 224
  have ⟨_, _, a, b⟩ := fact.bundles B hB
  --> left✝¹ : 0 < bcount B;  left✝ : bcount B ≤ 96
  --> a : bhead B = B ∨ 0 < B ∧ bhead B = bhead (B - 1) ∧ bfirst B = bfirst (B - 1) + bcount (B - 1) ∧ bkind B = bkind (B - 1) ∧ blife B ≤ blife (B - 1)
  --> b : ∀ i < bcount B, holds B (bfirst B + i) = 1
  have p (x hx g) := mul_nonneg (fact.covers x hx).1 (hf g)
  --> p : ∀ x < NX, ∀ (g : ℕ), 0 ≤ need x * f g
  have : ∑ x ∈ range NX, (if 0 < wlag x ∧ bundle (item x) = B then need x * f (wsrc x) else 0) ≤
      ∑ i ∈ range (bcount B), ex (bscale B) * irho (bfirst B + i) * f (igate (bfirst B + i)) / octave 224 := by
    trans ∑ i ∈ range (bcount B), (∑ x ∈ range NX, if item x = bfirst B + i then need x else 0) * f (igate (bfirst B + i))
    --> ⊢ … ≤ ∑ i ∈ range (bcount B), (∑ x ∈ range NX, if item x = bfirst B + i then need x else 0) * f (igate (bfirst B + i))
    · simp only [sum_mul, ite_mul, zero_mul]
      --> ⊢ … ≤ ∑ x ∈ range (bcount B), ∑ x_1 ∈ range NX, if item x_1 = bfirst B + x then need x_1 * f (igate (bfirst B + x)) else 0
      refine (sum_mono fun x hx => ?_).trans_eq sum_comm
      --> x : ℕ;  hx : x < NX
      --> ⊢ (if 0 < wlag x ∧ bundle (item x) = B then need x * f (wsrc x) else 0) ≤ ∑ y ∈ range (bcount B), if item x = bfirst B + y then need x * f (igate (bfirst B + y)) else 0
      split_ifs with h
      swap; /-> h : ¬(0 < wlag x ∧ bundle (item x) = B)  ⊢ 0 ≤ ∑ y ∈ range (bcount B), if item x = bfirst B + y then need x * f (igate (bfirst B + y)) else 0 -/ exact sum_ge_zero fun _ _ => ite_nonneg (p x hx _) le_rfl
      --> h : 0 < wlag x ∧ bundle (item x) = B  ⊢ need x * f (wsrc x) ≤ …
      have ⟨_, a, b, c, _⟩ := yes (covers.eq ..) (h.2 ▸ (fact.covers x hx).2 0 h.1)
      --> a : bfirst B ≤ item x;  b : item x < bfirst B + bcount B;  c : igate (item x) = wsrc x
      --> right✝ : entry B 0 < NE ∧ pport (eword (entry B 0)) = port (wsrc x) 0 ∧ bhead (ebundle (entry B 0)) ≤ B ∧ B ≤ ebundle (entry B 0) ∧ ∀ o < 2, affords x o (ecell (entry B 0)) (span x - 0 - 1) (need x * ex (efactor (entry B 0))) = 1
      obtain ⟨i, e⟩ := Nat.exists_eq_add_of_le a
      --> i : ℕ;  e : item x = bfirst B + i
      exact le_trans (by simp [← e, c]) (le_sum (i := i) (by omega) fun _ _ => ite_nonneg (p x hx _) le_rfl)
    --> ⊢ ∑ i ∈ range (bcount B), (∑ x ∈ range NX, if item x = bfirst B + i then need x else 0) * f (igate (bfirst B + i)) ≤ …
    · refine sum_mono fun i hi => (le_div_iff₀ (octave_pos _)).2 ?_
      --> i : ℕ;  hi : i < bcount B  ⊢ … * octave 224 ≤ …
      linarith only [mul_le_mul_of_nonneg_right (yes (holds.eq ..) (b i hi)).2.2.2.2.2 (hf (igate (bfirst B + i)))]
  grw [pile, add_div, sum_div, ← this]
  --> ⊢ … ≤ (if 0 < B ∧ bhead B ≠ B then pile f (B - 1) else 0) / octave 224 + ∑ x ∈ range NX, if 0 < wlag x ∧ bundle (item x) = B then need x * f (wsrc x) else 0
  split_ifs with h
  --> h : 0 < B ∧ bhead B ≠ B  ⊢ … ≤ pile f (B - 1) / octave 224 + …
  on_goal 1 => grw [← ih _ (by omega) (by omega), ← sum_add_distrib]
  on_goal 2 => rw [zero_div, zero_add]
  --> ⊢ … ≤ ∑ x ∈ range NX, ((if 0 < wlag x ∧ bhead (B - 1) ≤ bundle (item x) ∧ bundle (item x) ≤ B - 1 then need x * f (wsrc x) else 0) + …)
  all_goals exact sum_mono fun x hx => by specialize p x hx (wsrc x); clear * - a h p; grind

theorem light_price (S) (hu : u < NU) {f : Val} (hf : ∀ o p g, 0 ≤ f o p g) :
    Light S u (fun F => dot slots (N.worth t (step t' b F)) fun i => f i.1 i.port (wsrc i.2.1)) (∑ o, ∑ n ∈ range NE, tab N.e f u b o n) := by
  have C (x hx l hl) := yes (covers.eq ..) ((fact.covers x hx).2 l hl)
  simp only [dot, sum_slots]
  --> ⊢ Light S u (fun F => ∑ x, ∑ x_1 ∈ range NX, ∑ x_2 ∈ range (wlag x_1), N.worth t (step t' b F) (x, ⟨x_1, x_2⟩) * f x (Slot.port (x, ⟨x_1, x_2⟩)) (wsrc x_1)) …
  refine .sum fun o _ => ?_
  --> o : Bool;  x✝ : o ∈ univ
  --> ⊢ Light S u (fun F => ∑ x ∈ range NX, ∑ x_1 ∈ range (wlag x), N.worth t (step t' b F) (o, ⟨x, x_1⟩) * f o (Slot.port (o, ⟨x, x_1⟩)) (wsrc x)) (∑ n ∈ range NE, tab N.e f u b o n)
  let K (n) := ex (efactor n) * ex (lg (cell u (o ^^ b) (ecell n))) / (ex LT ^ N.e o (pport (eword n)) * ex LT ^ (o ^^ b).toNat)
  refine .le (c := ∑ x ∈ range NX, ∑ l ∈ range (wlag x), ∑ n ∈ range NE,
    (if entry (bundle (item x)) l = n then need x * f o (pport (eword n)) (wsrc x) else 0) * K n) (.range fun x hx => .range fun l hl => ?_) ?_
  --> x : ℕ;  hx : x < NX;  l : ℕ;  hl : l < wlag x
  --> ⊢ Light S u (fun F => N.worth t (step t' b F) (o, ⟨x, l⟩) * f o (Slot.port (o, ⟨x, l⟩)) (wsrc x)) (∑ n ∈ range NE, (if entry (bundle (item x)) l = n then need x * f o (pport (eword n)) (wsrc x) else 0) * K n)
  · have ⟨_, _, _, _, e, p, _, _, h⟩ := C x hx l hl
    --> left✝⁵ : bundle (item x) < NB;  left✝⁴ : bfirst (bundle (item x)) ≤ item x
    --> left✝³ : item x < bfirst (bundle (item x)) + bcount (bundle (item x))
    --> left✝² : igate (item x) = wsrc x;  e : entry (bundle (item x)) l < NE
    --> p : pport (eword (entry (bundle (item x)) l)) = port (wsrc x) l
    --> left✝¹ : bhead (ebundle (entry (bundle (item x)) l)) ≤ bundle (item x)
    --> left✝ : bundle (item x) ≤ ebundle (entry (bundle (item x)) l)
    --> h : ∀ o < 2, affords x o (ecell (entry (bundle (item x)) l)) (span x - l - 1) (need x * ex (efactor (entry (bundle (item x)) l))) = 1
    have ⟨h, k⟩ := yes (affords.eq ..) (h _ (bit_lt (o ^^ b)))
    --> h : ∀ q < NQ, 0 < level (o ^^ b).toNat (ecell (entry (bundle (item x)) l)) (span x - l - 1) q
    --> k : ∑ q ∈ range NQ, burden 0 x q / ↑(level (o ^^ b).toNat (ecell (entry (bundle (item x)) l)) (span x - l - 1) q) ≤ need x * ex (efactor (entry (bundle (item x)) l))
    have s := fact.lags.1 x hx
    --> s : wlag x ≤ life (wsrc x) ∧ wlag x ≤ span x ∧ span x < 42
    have := hf o (port (wsrc x) l) (wsrc x)
    --> this : 0 ≤ f o (port (wsrc x) l) (wsrc x)
    refine ((light_cell S hu (by omega) (fact.meanings x hx · · |>.2.1) h).mul
      (x := (ex LT)⁻¹ ^ N.e o (port (wsrc x) l) * (ex LT)⁻¹ ^ (o ^^ b).toNat * f o (port (wsrc x) l) (wsrc x)) (by positivity)).mono hu (fun F hF => ?_) ?_
    --> F : Val;  hF : Valid F
    --> ⊢ … ≤ (ex LT)⁻¹ ^ N.e o (port (wsrc x) l) * (ex LT)⁻¹ ^ (o ^^ b).toNat * f o (port (wsrc x) l) (wsrc x) * ∑ k ∈ range NA, remains x k * F (o ^^ b) (span x - l - 1) k
    · have : 0 ≤ ∑ k ∈ range NA, remains x k * F (o ^^ b) (span x - l - 1) k :=
        sum_ge_zero fun k hk => mul_nonneg (fact.meanings x hx k hk).2.1 (hF.nonneg ..)
      nth_grw 1 [← tt_le t, ← tt_le t']
      --> ⊢ … ≤ tt ↑t ^ N.e o (port (wsrc x) l) * tt ↑t' ^ (o ^^ b).toNat * f o (port (wsrc x) l) (wsrc x) * …
      dsimp [Node.worth, Slot.share, Slot.port]
      --> ⊢ (tt ↑t ^ N.e o (port (wsrc x) l) * ∑ k ∈ range NA, remains x k * step t' b F o (span x - l) k) * f o (port (wsrc x) l) (wsrc x) ≤ …
      rw [show span x - l = span x - l - 1 + 1 by omega]
      --> ⊢ (tt ↑t ^ N.e o (port (wsrc x) l) * ∑ k ∈ range NA, remains x k * step t' b F o (span x - l - 1 + 1) k) * f o (port (wsrc x) l) (wsrc x) ≤ … * ∑ k ∈ range NA, remains x k * F (o ^^ b) (span x - l - 1 + 1 - 1) k
      simp only [step_succ, mul_left_comm (remains ..), ← mul_sum, Nat.add_sub_cancel]
      --> ⊢ tt ↑t ^ N.e o (port (wsrc x) l) * (tt ↑t' ^ (o ^^ b).toNat * ∑ i ∈ range NA, remains x i * F (o ^^ b) (span x - l - 1) i) * f o (port (wsrc x) l) (wsrc x) ≤ … * ∑ x_1 ∈ range NA, remains x x_1 * F (o ^^ b) (span x - l - 1) x_1
      linarith only
    --> ⊢ (ex LT)⁻¹ ^ N.e o (port (wsrc x) l) * (ex LT)⁻¹ ^ (o ^^ b).toNat * f o (port (wsrc x) l) (wsrc x) * ((∑ q ∈ range NQ, (∑ k ∈ range NA, if family k = q then rho k * remains x k else 0) / ↑(level (o ^^ b).toNat (ecell (entry (bundle (item x)) l)) (span x - l - 1) q)) * ex (lg (cell u (o ^^ b).toNat (ecell (entry (bundle (item x)) l))))) ≤ ∑ n ∈ range NE, …
    · simp only [burden.eq, if_true] at k
      --> k : ∑ x_1 ∈ range NQ, (∑ x_2 ∈ range NA, if family x_2 = x_1 then rho x_2 * remains x x_2 else 0) / ↑(level (o ^^ b).toNat (ecell (entry (bundle (item x)) l)) (span x - l - 1) x_1) ≤ …
      grw [k]
      --> ⊢ … * (need x * ex (efactor (entry (bundle (item x)) l)) * …) ≤ …
      simp [e, K, p]
      --> ⊢ (ex LT ^ N.e o (port (wsrc x) l))⁻¹ * (ex LT ^ (o ^^ b).toNat)⁻¹ * f o (port (wsrc x) l) (wsrc x) * … ≤ need x * f o (port (wsrc x) l) (wsrc x) * (ex (efactor (entry (bundle (item x)) l)) * ex (lg (cell u (o ^^ b).toNat (ecell (entry (bundle (item x)) l)))) / (ex LT ^ N.e o (port (wsrc x) l) * ex LT ^ (o ^^ b).toNat))
      exact le_of_eq (by ring)
  --> ⊢ ∑ x ∈ range NX, ∑ l ∈ range (wlag x), ∑ n ∈ range NE, (if entry (bundle (item x)) l = n then need x * f o (pport (eword n)) (wsrc x) else 0) * K n ≤ ∑ n ∈ range NE, tab N.e f u b o n
  simp only [sum_comm (t := range NE), ← sum_mul]
  --> ⊢ ∑ x ∈ range NE, (∑ i ∈ range NX, ∑ i_1 ∈ range (wlag i), if entry (bundle (item i)) i_1 = x then need i * f o (pport (eword x)) (wsrc i) else 0) * K x ≤ ∑ n ∈ range NE, tab N.e f u b o n
  refine sum_mono fun n hn => mul_le_mul_of_nonneg_right ((sum_mono fun x hx => ?_).trans (le_pile (hf o _) (fact.entries.2.2.2.2 n hn).1)) (by positivity)
  --> n : ℕ;  hn : n < NE;  x : ℕ;  hx : x < NX
  --> ⊢ (∑ i ∈ range (wlag x), if entry (bundle (item x)) i = n then need x * f o (pport (eword n)) (wsrc x) else 0) ≤ if 0 < wlag x ∧ bhead (ebundle n) ≤ bundle (item x) ∧ bundle (item x) ≤ ebundle n then need x * f o (pport (eword n)) (wsrc x) else 0
  by_cases h : ∃ l < wlag x, entry (bundle (item x)) l = n
  --> h : ∃ l < wlag x, entry (bundle (item x)) l = n
  · obtain ⟨l, hl, rfl⟩ := h
    --> l : ℕ;  hl : l < wlag x;  hn : entry (bundle (item x)) l < NE
    --> ⊢ (∑ i ∈ range (wlag x), if entry (bundle (item x)) i = entry (bundle (item x)) l then need x * f o (pport (eword (entry (bundle (item x)) l))) (wsrc x) else 0) ≤ if 0 < wlag x ∧ bhead (ebundle (entry (bundle (item x)) l)) ≤ bundle (item x) ∧ bundle (item x) ≤ ebundle (entry (bundle (item x)) l) then need x * f o (pport (eword (entry (bundle (item x)) l))) (wsrc x) else 0
    rw [sum_eq_single l (fun i hi e => if_neg fun h => e ?_) (by simp [hl])]
    --> ⊢ (if entry (bundle (item x)) l = entry (bundle (item x)) l then … else 0) ≤ …
    · simp [C x hx l hl, hl.pos]
    --> i : ℕ;  hi : i ∈ range (wlag x);  e : i ≠ l
    --> h : entry (bundle (item x)) i = entry (bundle (item x)) l  ⊢ i = l
    · simpa [h, C x hx l hl, port.eq] using (C x hx i (mem_range.1 hi)).2.2.2.2.2.1.symm
  --> h : ¬∃ l < wlag x, entry (bundle (item x)) l = n
  · exact (sum_eq_zero fun l hl => if_neg fun e => h ⟨l, mem_range.1 hl, e⟩).trans_le (ite_nonneg (mul_nonneg (fact.covers x hx).1 (hf ..)) le_rfl)

theorem light_hold (S) (hu : u < NU) (o : Bool) (hx : x < NW) (l) :
    Light S u (fun F => hold (raw F) o (span x - l) x) (heft x o l * (ex (top (2 * u + o)) / octave 1152)) := by
  have h := hx.trans_le NW_le
  --> h : x < NX
  refine (light_cell S hu ?s (fact.meanings x h · · |>.1) ((fact.grains o (bit_lt o)).1 (span x - l) ?s)).mono hu (fun F _ => ?_) ?_
  --> ⊢ span x - l < 42
  · given [fact.lags.1 x h] omega
  --> F : Val;  x✝ : Valid F
  --> ⊢ hold (raw F) o (span x - l) x ≤ ∑ k ∈ range NA, meaning x k * F o (span x - l) k
  · simp [hold, raw, sum_phi (lab_lt hx), meaning.eq, hx, mul_sum, mul_assoc]
  --> ⊢ (∑ q ∈ range NQ, (∑ k ∈ range NA, if family k = q then rho k * meaning x k else 0) / ↑(level o.toNat 0 (span x - l) q)) * ex (lg (cell u o.toNat 0)) ≤ heft x o.toNat l * …
  · have := bit_lt o
    --> this : o.toNat < 2
    simp only [heft.eq, burden.eq, top.eq, one_ne_zero, if_false, show (2 * u + o) / 2 = u ∧ (2 * u + o) % 2 = o by omega]
    --> ⊢ … ≤ (∑ q ∈ range NQ, (∑ k ∈ range NA, if family k = q then rho k * meaning x k else 0) / ↑(level o.toNat 0 (span x - l) q)) * octave 1152 * (ex (lg (cell u o.toNat 0)) / octave 1152)
    exact le_of_eq (by field)

/-- Rounding errors of the two kinds of gate. -/
theorem light_grains (hu : u < NU) {f : ℕ → Val → ℝ} {a : ℕ → ℝ} (e g : ℕ → ℕ) (t : Fin 3) (hc : 0 ≤ c)
    (hf : ∀ x < NW, Light S u (f x) (a x * c)) (h : ∀ k < 2, (∑ x ∈ range NW, if kind (wsrc x) = k then a x else 0) ≤ ex (g k)) :
    Light S u (∑ x ∈ range NW, tt t ^ e (kind (wsrc x)) * f x ·) (ex (plus (g 0 - LT * e 0) (g 1 - LT * e 1)) * c) := by
  refine (Light.range fun x hx => (hf x hx).mul (by positivity)).le ?_
  --> ⊢ ∑ i ∈ range NW, tt ↑t ^ e (kind (wsrc i)) * (a i * c) ≤ ex (plus (g 0 - LT * e 0) (g 1 - LT * e 1)) * c
  simp only [← mul_assoc, ← sum_mul]
  --> ⊢ (∑ i ∈ range NW, tt ↑t ^ e (kind (wsrc i)) * a i) * c ≤ ex (plus (g 0 - LT * e 0) (g 1 - LT * e 1)) * c
  have this (k) : tt t ^ e k * ex (g k) ≤ ex (g k - LT * e k) := by grw [← ex_sub, tt_le, ex_mul, inv_pow, inv_mul_eq_div]
  grw [← le_plus, ← this, ← this, ← h 0 two_pos, ← h 1 one_lt_two, mul_sum, mul_sum, ← sum_add_distrib]
  --> ⊢ … ≤ (∑ x ∈ range NW, ((tt ↑t ^ e 0 * if kind (wsrc x) = 0 then a x else 0) + tt ↑t ^ e 1 * if kind (wsrc x) = 1 then a x else 0)) * c
  gcongr with x hx
  --> x : ℕ;  hx : x ∈ range NW  ⊢ tt ↑t ^ e (kind (wsrc x)) * a x ≤ … + …
  obtain ⟨_ | _, k⟩ := exists_bit (fact.gates _ (wsrc_lt ((mem_range.1 hx).trans_le NW_le))).1 <;> simp [k]

theorem light_noise (hu : u < NU) (X : State) (t) : Light S u (X.noise t) (∑ o : Bool, ex (fuzz u o (X.e o 0) (X.e o 11)) / octave 1152) := by
  unfold State.noise
  --> ⊢ Light S u (fun F => ∑ o, ∑ x ∈ range NW, tt ↑t ^ X.e o (11 * kind (wsrc x)) * ↑(err (wsrc x)) * hold (raw F) o (span x) x) …
  simp only [mul_assoc]
  --> ⊢ Light S u (fun F => ∑ x, ∑ x_1 ∈ range NW, tt ↑t ^ X.e x (11 * kind (wsrc x_1)) * (↑(err (wsrc x_1)) * hold (raw F) x (span x_1) x_1)) …
  refine .sum fun o _ => (light_grains hu (X.e o <| 11 * ·) (grains o) t (c := ex (top (2 * u + o)) / octave 1152) (by positivity)
    (fun x hx => ((light_hold S hu o hx 0).mul (Nat.cast_nonneg _)).le (mul_assoc ..).ge) ((fact.grains o (bit_lt o)).2 · · |>.1)).le ?_
  --> o : Bool;  x✝ : o ∈ univ
  --> ⊢ ex (plus (grains o.toNat 0 - LT * X.e o (11 * 0)) (grains o.toNat 1 - LT * X.e o (11 * 1))) * (ex (top (2 * u + o.toNat)) / octave 1152) ≤ …
  rw [fuzz.eq, ex_add]
  --> ⊢ … ≤ ex (top (2 * u + o.toNat)) * ex (plus (grains o.toNat 0 - LT * X.e o 0) (grains o.toNat 1 - LT * X.e o 11)) / octave 1152
  exact le_of_eq (by ring)

theorem light_blur (hu : u < NU) (e : ℕ → ℕ → ℕ) (t : Fin 3) :
    Light S u (fun F => ∑ o : Bool, ∑ x ∈ range NW, tt t ^ e o (kind (wsrc x)) * ∑ l ∈ range (wlag x), 6 * hold (raw F) o (span x - l) x)
      (∑ o : Bool, ex (plus (grains o 2 - LT * e o 0) (grains o 3 - LT * e o 1)) * (ex (top (2 * u + o)) / octave 1152)) :=
  .sum fun o _ => light_grains hu (a := fun x => ∑ l ∈ range (wlag x), 6 * heft x o l) (e o) (grains o <| 2 + ·) t (by positivity)
    (fun x hx => (Light.range fun l _ => (light_hold S hu o hx l).mul (by simp)).le (by simp only [sum_mul, mul_assoc, le_rfl]))
    fun k hk => by simpa using ((fact.grains o (bit_lt o)).2 k hk).2

theorem le_amount (a ic) : ex ic * (ex a / octave 1152) ≤ amount (a + ic - 8388608) := by
  grw [amount_eq, ← ex_sub, ex_add, ← octave.eq, octave_eq, octave_eq, div_div, ← ex_add 8388608, mul_comm (ex a), mul_div_assoc]

variable {f f' e : Val → ℝ}

theorem Light.small (h : Light .one u f c) (ic) : Small (fun F => ex ic * (mu u F * f F)) (ex ic * c) :=
  fun t k => by simpa using (h t k).mul (ex_pos ic).le

namespace Above
variable (h : Above u ic f)
include h

theorem pos (hF : Valid F) : 0 < ex ic * mu u F ∧ 0 < f F :=
  (pos_and_pos_or_neg_and_neg_of_mul_pos (one_pos.trans_le (h.2 F hF))).resolve_right fun e => e.1.not_ge (by given [h.1] positivity)

theorem mono (hn : ic ≤ n) : Above u n f := ⟨h.1, fun F hF => by given [h.1, (h.pos hF).2] grw [← hn, h.2 F hF]⟩

theorem next (t) (b : Bool) : Above (nx (2 * u + b)) (after u b ic) fun F => f (step t b F) :=
  ⟨nx_lt h.1 b, fun F hF => (h.2 _ (hF.next t b)).trans (mul_le_mul_of_nonneg_right (mu_after hF h.1 ic) (h.pos (hF.next t b)).2.le)⟩

theorem round (k : ∀ F, Valid F → f' F - f F ∈ Set.Icc 0 (e F)) : Above u ic f' ∧ Rounded (fun F => ex ic * (mu u F * e F)) f f' := by
  refine ⟨⟨h.1, fun F hF => ?_⟩, fun F hF => ⟨(h.pos hF).2, ?_, ?_⟩⟩ <;> have ⟨a, b⟩ := k F hF <;> nlinarith only [a, b, h.2 F hF, (h.pos hF).1]

end Above

theorem Above.tame {X} (h : Above u ic fun F => X (raw F)) (s : Super X) : Tame fun F => X (raw F) := by
  have ⟨K, K0, a⟩ := mu_bounded
  --> K : ℝ;  K0 : K ≥ 0
  --> a : ∀ (F : Val), Valid F → ∀ u < NU, ∀ (o : Bool), ∀ s < 42, ∀ k < NA, mu u F * F o s k ≤ K
  have ⟨M, M0, b⟩ := bounded
  --> M : ℝ;  M0 : M > 0;  b : ∀ (F : Val), Valid F → Bounded M F
  refine ⟨(ex ic * (K + 1))⁻¹, by positivity, M * X (raw 1), fun F hF => ?_⟩
  --> F : Val;  hF : Valid F
  --> ⊢ (ex ic * (K + 1))⁻¹ * size F ≤ (fun F => X (raw F)) F ∧ (fun F => X (raw F)) F ≤ M * X (raw 1) * size F
  have z := tame_size.pos hF
  --> z : 0 < size F
  have p : 0 < X (raw F) := (h.pos hF).2
  constructor
  --> ⊢ (ex ic * (K + 1))⁻¹ * size F ≤ (fun F => X (raw F)) F
  · have k : mu u F * size F ≤ K + 1 := (a F hF u h.1 _ _ (by simp) _ NA_pos).trans (by simp)
    field_simp
    --> ⊢ size F ≤ ex ic * (K + 1) * X (raw F)
    linear_combination size F * h.2 F hF + ex ic * X (raw F) * k
  --> ⊢ (fun F => X (raw F)) F ≤ M * X (raw 1) * size F
  · rw [mul_right_comm, ← inv_mul_le_iff₀ (by positivity)]
    --> ⊢ (M * size F)⁻¹ * (fun F => X (raw F)) F ≤ X (raw 1)
    refine le_trans (by simp) (s (a := (M * size F)⁻¹) (f := raw F) (g := 0) (by positivity) le_rfl fun o d hd j _ => ?_)
    --> o : Bool;  d : ℕ;  hd : d < 41;  j : ℕ;  x✝ : j < NC
    --> ⊢ (M * size F)⁻¹ * raw F o (d + 1) j + 0 * 0 o (d + 1) j ≤ raw 1 o (d + 1) j
    simp only [raw, mul_sum, zero_mul, add_zero]
    --> ⊢ ∑ i ∈ range NA, (M * size F)⁻¹ * (|phi j i| * F o (d + 1) i) ≤ ∑ k ∈ range NA, |phi j k| * 1 o (d + 1) k
    refine sum_mono fun k hk => ?_
    --> k : ℕ;  hk : k < NA  ⊢ (M * size F)⁻¹ * (|phi j k| * F o (d + 1) k) ≤ |phi j k| * 1 o (d + 1) k
    grw [show F o _ k ≤ M * size F from b F hF (d + 1) (by omega) k hk o false]
    --> ⊢ (M * size F)⁻¹ * (|phi j k| * (M * size F)) ≤ |phi j k| * 1 o (d + 1) k
    exact le_of_eq (by dsimp; /-> ⊢ (M * size F)⁻¹ * (|phi j k| * (M * size F)) = |phi j k| * 1 -/ field)

end Numerics

end
end

section -- U.Core


/-! The growth rate is a sum over the splits and the roots of the core. -/
noncomputable section
namespace Numerics
open Finset Real RD

def vector (n : ℕ) (t : Fin 3) (e : ℕ) : State := ⟨fun o p => expo n o p + e, (stored n t ·)⟩
def combo (c : ℕ) (t : Fin 3) (R : Val) : ℝ := ∑ m ∈ range (count c), coef (begin c + m) t * link ((vector (begin c + m) t 0).real t) R
def normed (c : ℕ) (t : Fin 3) (F : Val) : ℝ := tt t ^ 32 / norm c * combo c t (raw F)
def height (c : ℕ) (t : Fin 3) : ℝ := E fun w => log (combo c t (raw (fut t 0 w)))
def rootMean (t τ : Fin 3) (k j : ℕ) : ℝ := E fun w => score (j < NS) (normed (side j 1) t (fut τ k w) / normed (side j 0) t (fut τ k w))
def overall (f : ℕ → ℝ) : ℝ := ∑ j ∈ range NR, likely (tally (2 * NS + j)) * f j

def cooked (c t o p e g m : ℕ) : ℕ :=
  mulhi (mulhi (weight c m t) (power (3 * (expo (begin c + m) o p + 32 - e) + t))) (stored (begin c + m) t o p g) + 6

def rootNode (j : ℕ) : Node := ⟨(«rexp» j ·), fun o p t y g => ∑ m ∈ range (count (side j y)), cooked (side j y) t o p («rexp» j o p) g m⟩

variable [Fact Facts] {c m n i j v e p : ℕ} {t : Fin 3} {o b : Bool} {F : Val}

theorem vector_mass : (vector n t e).mass t F = tt t ^ e * link ((vector n t 0).real t) (raw F) := by
  simp only [State.mass, link, State.real, vector, mul_sum, pow_add, pow_zero, mul_one, mul_assoc, mul_left_comm (tt t ^ e)]

theorem norm_pos (hc : c < NK) : 0 < norm c := (fact.combos c hc).2.2.2.2.2.1
theorem coef_pos (hc : c < NK) (hm : m < count c) (t : Fin 3) : 0 < coef (begin c + m) t := ((fact.combos c hc).2.2.2.2.2.2.2 m hm t t.2).1
positive norm _, norm_pos
positive coef _ _, coef_pos

theorem super_combo (hc : c < NK) (t) : Super (combo c t) := by
  unfold combo
  --> ⊢ Super fun R => ∑ m ∈ range (count c), coef (begin c + m) ↑t * link ((vector (begin c + m) t 0).real t) R
  exact .sum fun m hm => (super_link ..).mul (coef_pos hc (mem_range.1 hm) t).le

theorem low_le (hn : n < NS + NR) (hi : i < NH) (t) : low n o i ≤ link ((vector n t 0).real t) (test o i) := by
  have P (p) {x} (hx : x < NW) (l) : 0 ≤ (vector n t 0).real t p (port (wsrc x) l) (wsrc x) * hold (test o i) p (span x - l) x := by
    unfold hold test
    --> ⊢ 0 ≤ … * (worth x * if p = o ∧ span x - l = slot i then lens i (lab (wdst x)) else 0)
    given [worth_pos hx, ((fact.feeds i hi).2.2.2.2.2 _ (lab_lt hx)).1] positivity
  have Q (p x hx) := sum_ge_zero (n := wlag x) fun l _ => @P p x hx l
  --> Q : ∀ (p : Bool), ∀ x < NW, 0 ≤ ∑ i_1 ∈ range (wlag x), (vector n t 0).real t p (port (wsrc x) i_1) (wsrc x) * hold (test o i) p (span x - i_1) x
  have S (m hm) := yes (sees.eq ..) (fact.sights i hi m hm).1
  --> S : ∀ m < sights0 i, sights i m % 4294967296 < PROBES ∧ seen i m / 64 < NW ∧ seen i m % 64 < wlag (seen i m / 64) ∧ span (seen i m / 64) = slot i + seen i m % 64 ∧ ↑(sights i m / 4294967296) ≤ 4294967296 * (worth (seen i m / 64) * lens i (lab (wdst (seen i m / 64))))
  grw [link, ← single_le_sum (fun p _ => sum_ge_zero (Q p)) (mem_univ o), low.eq, Nat.cast_sum]
  --> ⊢ ∑ x ∈ range (sights0 i), ↑(times (sights i x / 4294967296) (probed n o.toNat (sights i x % 4294967296))) ≤ ∑ i_1 ∈ range NW, ∑ i_2 ∈ range (wlag i_1), (vector n t 0).real t o (port (wsrc i_1) i_2) (wsrc i_1) * hold (test o i) o (span i_1 - i_2) i_1
  refine le_trans ?_ (sum_le_sum_of_subset_of_nonneg (image_subset_iff.2 fun m hm => mem_range.2 (S m (mem_range.1 hm)).2.1)
    fun x hx _ => Q o x (mem_range.1 hx))
  --> ⊢ … ≤ ∑ i_1 ∈ image (fun m => seen i m / 64) (range (sights0 i)), …
  rw [sum_image fun a ha b hb e => by given [(fact.sights i hi a (mem_range.1 ha)).2 b, (fact.sights i hi b (mem_range.1 hb)).2 a] omega]
  --> ⊢ … ≤ ∑ x ∈ range (sights0 i), ∑ i_1 ∈ range (wlag (seen i x / 64)), (vector n t 0).real t o (port (wsrc (seen i x / 64)) i_1) (wsrc (seen i x / 64)) * hold (test o i) o (span (seen i x / 64) - i_1) (seen i x / 64)
  refine sum_mono fun m hm => ?_
  --> m : ℕ;  hm : m < sights0 i
  --> ⊢ ↑(times (sights i m / 4294967296) (probed n o.toNat (sights i m % 4294967296))) ≤ ∑ i_1 ∈ range (wlag (seen i m / 64)), (vector n t 0).real t o (port (wsrc (seen i m / 64)) i_1) (wsrc (seen i m / 64)) * hold (test o i) o (span (seen i m / 64) - i_1) (seen i m / 64)
  have ⟨_, hx, hl, s, w⟩ := S m hm
  --> left✝ : sights i m % 4294967296 < PROBES;  hx : seen i m / 64 < NW
  --> hl : seen i m % 64 < wlag (seen i m / 64);  s : span (seen i m / 64) = slot i + seen i m % 64
  --> w : ↑(sights i m / 4294967296) ≤ 4294967296 * (worth (seen i m / 64) * lens i (lab (wdst (seen i m / 64))))
  grw [← le_sum hl fun l _ => P o hx l, (times_bounds ..).1, w, probed.eq, ← seen.eq]
  --> ⊢ 4294967296 * (worth (seen i m / 64) * lens i (lab (wdst (seen i m / 64)))) * ↑(glance n o.toNat (port (wsrc (seen i m / 64)) (seen i m % 64)) (wsrc (seen i m / 64))) / 2 ^ 32 ≤ (vector n t 0).real t o (port (wsrc (seen i m / 64)) (seen i m % 64)) (wsrc (seen i m / 64)) * hold (test o i) o (span (seen i m / 64) - seen i m % 64) (seen i m / 64)
  generalize seen i m / 64 = x, seen i m % 64 = l at *
  --> x l : ℕ;  hx : x < NW;  hl : l < wlag x;  s : span x = slot i + l
  --> w : ↑(sights i m / 4294967296) ≤ 4294967296 * (worth x * lens i (lab (wdst x)))
  --> ⊢ 4294967296 * (worth x * lens i (lab (wdst x))) * ↑(glance n o.toNat (port (wsrc x) l) (wsrc x)) / 2 ^ 32 ≤ (vector n t 0).real t o (port (wsrc x) l) (wsrc x) * hold (test o i) o (span x - l) x
  have := worth_pos hx
  --> this : 0 < worth x
  have := ((fact.feeds i hi).2.2.2.2.2 _ (lab_lt hx)).1
  --> this : 0 ≤ lens i (lab (wdst x))
  have e := fact.expos n hn o (bit_lt o) _ (Nat.lt_succ_of_lt (port_mem (hx.trans_le NW_le) hl).1)
  --> e : expo n o.toNat (port (wsrc x) l) ≤ 90
  have k (f : ℕ → ℕ) : min (f 0) (min (f 1) (f 2)) ≤ f t := by fin_cases t <;> simp
  grw [glance.eq, (mulhi_bounds ..).1, (fact.powers _ (e.trans_lt (by simp)) 2 (by simp)).1, ONE.eq, (tt_mem t).1, k (stored n · o (port (wsrc x) l) (wsrc x))]
  --> ⊢ … * (tt ↑t ^ expo n o.toNat (port (wsrc x) l) * 2 ^ 64 * ↑(stored n (↑t) o.toNat (port (wsrc x) l) (wsrc x)) / 2 ^ 64) / 2 ^ 32 ≤ …
  simp [State.real, vector, hold, test, s]
  --> ⊢ … ≤ tt ↑t ^ expo n o.toNat (port (wsrc x) l) * ↑(stored n (↑t) o.toNat (port (wsrc x) l) (wsrc x)) * (worth x * lens i (lab (wdst x)))
  linarith only

theorem above_normed (hc : c < NK) (t) : Above (cls c) (icc c) (normed c t) := by
  have ⟨_, _, hu, _, n, _, f, w⟩ := fact.combos c hc
  --> left✝³ : source c < NK;  left✝² : sink (source c) = c;  hu : cls c < NU;  left✝¹ : 0 < count c
  --> n : begin c + count c ≤ NS + NR;  left✝ : 0 < norm c;  f : 1 ≤ ↑(floors c) * (ex (icc c) * tt 2 ^ 32)
  --> w : ∀ m < count c, ∀ t < 3, 0 < coef (begin c + m) t ∧ coef (begin c + m) t ≤ norm c ∧ ↑(weight c m t) ≤ coef (begin c + m) t / norm c * ONE ∧ coef (begin c + m) t / norm c * ONE ≤ ↑(weight c m t + 2)
  have : (0 : ℝ) < floors c := pos_of_mul_pos_left (one_pos.trans_le f) (by positivity)
  have h : InClass (cls c) ((floors c * norm c)⁻¹ * combo c t ·) := by
    refine ⟨(super_combo hc t).mul (by positivity), fun o i hi => ?_⟩
    --> o : Bool;  i : ℕ;  hi : i < NH
    --> ⊢ ↑(vec (cls c) o.toNat i) ≤ (↑(floors c) * norm c)⁻¹ * combo c t (test o i)
    rw [le_inv_mul_iff₀ (by positivity), mul_right_comm, ← Nat.cast_mul]
    --> ⊢ ↑(floors c * vec (cls c) o.toNat i) * norm c ≤ combo c t (test o i)
    grw [fact.floors c hc o (bit_lt o) i hi, Nat.cast_sum, sum_mul]
    --> ⊢ ∑ i_1 ∈ range (count c), ↑(times (lightest c i_1) (low (begin c + i_1) o.toNat i)) * norm c ≤ combo c t (test o i)
    refine sum_mono fun m hm => ?_
    --> m : ℕ;  hm : m < count c
    --> ⊢ ↑(times (lightest c m) (low (begin c + m) o.toNat i)) * norm c ≤ coef (begin c + m) ↑t * link ((vector (begin c + m) t 0).real t) (test o i)
    have k : lightest c m ≤ weight c m t / 4294967296 := by rw [lightest.eq]; gcongr; /-> ⊢ min (weight c m 0) (min (weight c m 1) (weight c m 2)) ≤ weight c m ↑t -/ fin_cases t <;> simp
    grw [(times_bounds ..).1, ← low_le (by omega) hi, k, Nat.cast_div_le, (w m hm t t.2).2.2.1, ONE.eq]
    --> ⊢ coef (begin c + m) ↑t / norm c * 2 ^ 64 / ↑4294967296 * ↑(low (begin c + m) o.toNat i) / 2 ^ 32 * norm c ≤ coef (begin c + m) ↑t * ↑(low (begin c + m) o.toNat i)
    exact le_of_eq (by push_cast; /-> ⊢ … / 4294967296 * ↑(low (begin c + m) o.toNat i) / 2 ^ 32 * norm c = … -/ field)
  refine ⟨hu, fun F hF => ?_⟩
  --> F : Val;  hF : Valid F  ⊢ 1 ≤ ex (icc c) * mu (cls c) F * normed c t F
  grw [(tt_mem t).1] at f
  --> f : 1 ≤ ↑(floors c) * (ex (icc c) * tt ↑t ^ 32)
  exact (one_le_mul_of_one_le_of_one_le f (h.one_le hF hu)).trans_eq (by unfold normed; /-> ⊢ ↑(floors c) * (ex (icc c) * tt ↑t ^ 32) * (mu (cls c) F * ((↑(floors c) * norm c)⁻¹ * combo c t (raw F))) = ex (icc c) * mu (cls c) F * (tt ↑t ^ 32 / norm c * combo c t (raw F)) -/ field)

theorem rate_combo (hc : c < NK) (t) : ∑ b, RD.pb b * E (fun w => log (combo c t (raw (fut t 0 (b :: w))))) - height c t = growth t := by
  have := ((above_normed hc t).tame ((super_combo hc t).mul (c := tt t ^ 32 / norm c) (by positivity))).mul (c := (tt t ^ 32 / norm c)⁻¹) (by positivity)
  --> this : Tame fun x => (tt ↑t ^ 32 / norm c)⁻¹ * (tt ↑t ^ 32 / norm c * combo c t (raw x))
  simp (disch := positivity) only [inv_mul_cancel_left₀] at this
  --> this : Tame fun x => combo c t (raw x)
  exact (rate_eq _).symm.trans (rate_congr (this.bdd_log tame_size t 0))

theorem steps_vector (h : splits m b n e = 1) (t) : Steps t b (vector m t 32) (vector n t e) := by
  replace h (o : Bool) := yes (splits.eq ..) h o (bit_lt o)
  --> h : ∀ (o : Bool), (∀ p < 52, p = 10 ∨ expo n o.toNat (p + 1) + e = expo m ((o.toNat + b.toNat) % 2) p + 32 + o.toNat ∧ ∀ t < 3, handle n t o.toNat (p + 1) = handle m t ((o.toNat + b.toNat) % 2) p) ∧ ∀ t < 3, ∀ k < 2, solves n t o.toNat k = 1
  have s (o k : Bool) := yes (solves.eq ..) ((h o).2 t t.2 k (bit_lt k))
  simp only [bit_xor, ← stored.eq] at h s
  --> h : ∀ (o : Bool), (∀ p < 52, p = 10 ∨ expo n o.toNat (p + 1) + e = expo m (o ^^ b).toNat p + 32 + o.toNat ∧ ∀ t < 3, handle n t o.toNat (p + 1) = handle m t (o ^^ b).toNat p) ∧ …
  refine ⟨fun o p hp z => ?_, fun o k p hp z => ?_, fun o k g hg z => ?_⟩ <;> dsimp only [vector]
  --> o : Bool;  p : ℕ;  hp : p < 52;  z : p ≠ 10
  --> ⊢ expo n o.toNat (p + 1) + e = expo m (o ^^ b).toNat p + 32 + o.toNat ∧ stored n (↑t) o.toNat (p + 1) = stored m (↑t) (o ^^ b).toNat p
  · have ⟨a, b⟩ := ((h o).1 p hp).resolve_left z
    --> h : ∀ (o : Bool), (∀ p < 52, p = 10 ∨ expo n o.toNat (p + 1) + e = expo m (o ^^ b✝).toNat p + 32 + o.toNat ∧ ∀ t < 3, handle n t o.toNat (p + 1) = handle m t (o ^^ b✝).toNat p) ∧ …
    --> a : expo n o.toNat (p + 1) + e = expo m (o ^^ b✝).toNat p + 32 + o.toNat
    --> b : ∀ t < 3, handle n t o.toNat (p + 1) = handle m t (o ^^ b✝).toNat p
    --> ⊢ expo n o.toNat (p + 1) + e = expo m (o ^^ b✝).toNat p + 32 + o.toNat ∧ stored n (↑t) o.toNat (p + 1) = stored m (↑t) (o ^^ b✝).toNat p
    exact ⟨a, by simp [funext_iff, stored.eq, b]⟩
  --> o k : Bool;  p : ℕ;  hp : p < 53;  z : k = true → Old p
  --> ⊢ least p + (expo n (o ^^ k).toNat (11 * k.toNat) + e) ≤ expo n o.toNat p + e + 4
  · have := ((s o k).1 p hp).resolve_left fun h => h.2 (z (by simpa using h.1))
    --> this : least p + expo n (o ^^ k).toNat (11 * k.toNat) ≤ expo n o.toNat p + 4
    omega
  --> o k : Bool;  g : ℕ;  hg : g < NRAW;  z : kind g = k.toNat
  --> ⊢ stored n (↑t) (o ^^ k).toNat (11 * k.toNat) g = combine ({ e := fun o p => expo n o.toNat p + e, v := fun x => stored n (↑t) x.toNat }.wire t o (expo n (o ^^ k).toNat (11 * k.toNat) + e)) (stored n (↑t) (o ^^ k).toNat (11 * k.toNat)) g
  · have this (o p g) : spill (stored n t o p g) = 0 := by rewrite [spill.eq, stored.eq]; /-> ⊢ pool (handle n (↑t) o p + spot g) % 9223372036854775808 / 4294967296 / 4294967296 = 0 -/ omega
    simp only [((s o k).2 g hg).neg_resolve_left z, combine, State.wire, wired, scaled.eq, this, if_true, add_right_comm _ e, Nat.add_sub_add_right]

theorem Rounded.log {e f g : Val → ℝ} {c : ℝ} (h : Rounded e f g) (s : Small e c) (t) :
    E (fun w => log (g (fut t 0 w)) - log (f (fut t 0 w))) ∈ Set.Icc 0 c := by
  have u := (s t 0).mono (fun w => have ⟨a, b⟩ := h _ (valid_fut t 0 w); (Near.box a le_rfl b.1 (by grind)).log) le_rfl
  --> u : Under (fun w => |Real.log (g (fut t 0 w)) - Real.log (f (fut t 0 w))|) c
  exact ⟨le_E u.bdd fun w => have ⟨a, b⟩ := h _ (valid_fut t 0 w); sub_nonneg.2 (log_le_log a b.1), le_of_abs_le u.abs⟩

theorem split_mem (hv : v < NS) (b : Bool) (t : Fin 3) : height (2 * v + b) t - E (fun w => log (combo (source v) t (raw (fut t 0 (b :: w))))) -
    log (coef (begin (2 * v + b)) t * tt t ^ 32 / (coef (begin (source v)) t * tt t ^ shift (2 * v + b))) ∈ Set.Icc 0 (defect (2 * v + b) 0 + defect (2 * v + b) 1) := by
  have ⟨c0, h⟩ := fact.splits.2.2 v hv
  --> c0 : count (source v) = 1
  --> h : ∀ b < 2, count (2 * v + b) = 1 ∧ «extends» (source v) b (2 * v + b) = 1 ∧ splits (begin (source v)) b (begin (2 * v + b)) (shift (2 * v + b)) = 1
  have ⟨c1, _, s⟩ := h b (bit_lt b)
  --> c1 : count (2 * v + b.toNat) = 1;  left✝ : «extends» (source v) b.toNat (2 * v + b.toNat) = 1
  --> s : splits (begin (source v)) b.toNat (begin (2 * v + b.toNat)) (shift (2 * v + b.toNat)) = 1
  have ⟨k0, k1, k⟩ : v < NK ∧ 2 * v + b < NK ∧ (2 * v + b) / 2 = v ∧ (2 * v + b) % 2 = b := by given [NK.eq, bit_lt b] omega
  replace k0 := (fact.combos v k0).1
  --> k0 : source v < NK
  have p0 := coef_pos (m := 0) k0 c0.ge t
  --> p0 : 0 < coef (begin (source v) + 0) ↑t
  have p1 := coef_pos (m := 0) k1 c1.ge t
  --> p1 : 0 < coef (begin (2 * v + b.toNat) + 0) ↑t
  rw [add_zero] at p0 p1
  --> p0 : 0 < coef (begin (source v)) ↑t;  p1 : 0 < coef (begin (2 * v + b.toNat)) ↑t
  have ⟨a, r⟩ := ((above_normed k0 t).next t b).round (e := (vector (begin (2 * v + b)) t (shift (2 * v + b))).noise t)
    (f' := fun F => coef (begin (source v)) t / norm (source v) * (vector (begin (2 * v + b)) t (shift (2 * v + b))).mass t F) fun F hF => by
    --> F : Val;  hF : Valid F
    --> ⊢ coef (begin (source v)) ↑t / norm (source v) * (vector (begin (2 * v + b.toNat)) t (shift (2 * v + b.toNat))).mass t F - normed (source v) t (step t b F) ∈ Set.Icc 0 ((vector (begin (2 * v + b.toNat)) t (shift (2 * v + b.toNat))).noise t F)
    have ⟨x, y⟩ := (steps_vector s t).mass hF
    --> x : 0 ≤ (vector (begin (2 * v + b.toNat)) t (shift (2 * v + b.toNat))).mass t F - (vector (begin (source v)) t 32).mass t (step t b F)
    --> y : (vector (begin (2 * v + b.toNat)) t (shift (2 * v + b.toNat))).mass t F - (vector (begin (source v)) t 32).mass t (step t b F) ≤ (vector (begin (2 * v + b.toNat)) t (shift (2 * v + b.toNat))).noise t F
    have := div_le_one_of_le₀ ((fact.combos _ k0).2.2.2.2.2.2.2 0 c0.ge t t.2).2.1 (norm_pos k0).le
    --> this : coef (begin (source v) + 0) ↑t / norm (source v) ≤ 1
    convert Set.mem_Icc.2 ⟨mul_nonneg (div_pos p0 (norm_pos k0)).le x, (mul_le_of_le_one_left x this).trans y⟩
    --> ⊢ … = coef (begin (source v)) ↑t / norm (source v) * (….mass t F - (vector (begin (source v)) t 32).mass t (step t b F))
    simp [normed, combo, c0, vector_mass]
    --> ⊢ … * (tt ↑t ^ shift (2 * v + b.toNat) * link ((vector (begin (2 * v + b.toNat)) t 0).real t) (raw F)) - tt ↑t ^ 32 / norm (source v) * (coef (begin (source v)) ↑t * link ((vector (begin (source v)) t 0).real t) (raw (step t b F))) = … * (tt ↑t ^ shift (2 * v + b.toNat) * link ((vector (begin (2 * v + b.toNat)) t 0).real t) (raw F) - tt ↑t ^ 32 * link ((vector (begin (source v)) t 0).real t) (raw (step t b F)))
    ring
  --> a : Above (nx (2 * cls (source v) + b.toNat)) (after (cls (source v)) b.toNat (icc (source v))) fun F => coef (begin (source v)) ↑t / norm (source v) * (vector (begin (2 * v + b.toNat)) t (shift (2 * v + b.toNat))).mass t F
  --> r : Rounded (fun F => ex (after (cls (source v)) b.toNat (icc (source v))) * (mu (nx (2 * cls (source v) + b.toNat)) F * (vector (begin (2 * v + b.toNat)) t (shift (2 * v + b.toNat))).noise t F)) (fun F => normed (source v) t (step t b F)) fun F => coef (begin (source v)) ↑t / norm (source v) * (vector (begin (2 * v + b.toNat)) t (shift (2 * v + b.toNat))).mass t F
  convert Set.Icc_subset_Icc_right ?_ (r.log ((light_noise a.1 _ t).small _) t)
  --> ⊢ … = E fun w => log (coef (begin (source v)) ↑t / norm (source v) * (vector (begin (2 * v + b.toNat)) t (shift (2 * v + b.toNat))).mass t (fut t 0 w)) - log (normed (source v) t (step t b (fut t 0 w)))
  · rw [← E_const (log _), height, ← E_sub, ← E_sub]
    --> ⊢ (E fun w => log (combo (2 * v + b.toNat) t (raw (fut t 0 w))) - … - …) = …
    congr with w
    --> w : W
    --> ⊢ log (combo (2 * v + b.toNat) t (raw (fut t 0 w))) - log (combo (source v) t (raw (fut t 0 (b :: w)))) - log (coef (begin (2 * v + b.toNat)) ↑t * tt ↑t ^ 32 / (coef (begin (source v)) ↑t * tt ↑t ^ shift (2 * v + b.toNat))) = log (coef (begin (source v)) ↑t / norm (source v) * (vector (begin (2 * v + b.toNat)) t (shift (2 * v + b.toNat))).mass t (fut t 0 w)) - log (normed (source v) t (step t b (fut t 0 w)))
    have ⟨x, y, _⟩ := r _ (valid_fut t 0 w)
    --> x : 0 < (fun F => normed (source v) t (step t b F)) (fut t 0 w)
    --> y : (fun F => normed (source v) t (step t b F)) (fut t 0 w) ≤ (fun F => coef (begin (source v)) ↑t / norm (source v) * (vector (begin (2 * v + b.toNat)) t (shift (2 * v + b.toNat))).mass t F) (fut t 0 w)
    replace y := (x.trans_le y).ne'
    --> y : (fun F => coef (begin (source v)) ↑t / norm (source v) * (vector (begin (2 * v + b.toNat)) t (shift (2 * v + b.toNat))).mass t F) (fut t 0 w) ≠ 0
    replace x := x.ne'
    --> x : (fun F => normed (source v) t (step t b F)) (fut t 0 w) ≠ 0
    simp only [normed, combo, c0, c1, vector_mass, fut, sum_range_one, add_zero, mul_ne_zero_iff, if_true, Nat.zero_sub] at x y ⊢
    --> x : tt ↑t ^ 32 / norm (source v) ≠ 0 ∧ coef (begin (source v)) ↑t ≠ 0 ∧ link ((vector (begin (source v)) t 0).real t) (raw (step t b (fut t 0 w))) ≠ 0
    --> y : … ≠ 0 ∧ tt ↑t ^ shift (2 * v + b.toNat) ≠ 0 ∧ link ((vector (begin (2 * v + b.toNat)) t 0).real t) (raw (fut t 0 w)) ≠ 0
    --> ⊢ (long)
    have := x.2.2
    --> this : link ((vector (begin (source v)) t 0).real t) (raw (step t b (fut t 0 w))) ≠ 0  ⊢ (long)
    have := y.2.2
    --> this : link ((vector (begin (2 * v + b.toNat)) t 0).real t) (raw (fut t 0 w)) ≠ 0  ⊢ (long)
    simp (disch := positivity) only [log_mul, log_div]
    ring
  --> ⊢ ex (after (cls (source v)) b.toNat (icc (source v))) * ∑ o, ex (fuzz (nx (2 * cls (source v) + b.toNat)) o.toNat ((vector (begin (2 * v + b.toNat)) t (shift (2 * v + b.toNat))).e o 0) ((vector (begin (2 * v + b.toNat)) t (shift (2 * v + b.toNat))).e o 11)) / octave 1152 ≤ defect (2 * v + b.toNat) 0 + defect (2 * v + b.toNat) 1
  · simp only [defect.eq, k, mul_sum]
    rewrite [Fintype.sum_bool, add_comm]
    exact add_le_add (le_amount ..) (le_amount ..)

theorem side_lt (hj : j < NR) (y) : side j y < NK := by
  have := NK.eq
  --> this : NK = 2 * NS + NR
  rw [side.eq]
  --> ⊢ (if y = 0 then source (NS + j) else if j < NS then source (NS + NR + j) else 2 * NS + j) < NK
  split_ifs
  --> h✝ : y = 0  ⊢ source (NS + j) < NK
  exacts [(fact.combos _ (by omega)).1, (fact.combos _ (by omega)).1, by omega]

theorem likely_extends (h : «extends» c b n = 1) : likely (tally n) = RD.pb b * likely (tally c) := by
  have ⟨a, e⟩ := yes (extends.eq ..) h
  --> a : tally c % 1024 < 256;  e : tally n = tally c + 1 + 1023 * b.toNat
  rw [e, likely_step b (by omega)]

theorem root_eq (hj : j < NR) (t) : likely (tally (2 * NS + j)) * height (2 * NS + j) t =
    likely (tally (2 * NS + j)) * rootMean t t 0 j + likely (tally (side j 0)) * height (side j 0) t +
    if j < NS then likely (tally (side j 1)) * height (side j 1) t + (log 25 - 0.96 * log 24) * likely (tally (2 * NS + j)) else 0 := by
  have ⟨_, n, h⟩ := fact.roots j hj
  --> left✝ : cls (side j 1) = cls (side j 0)
  --> n : norm (side j 0) = ↑(if j < NS then 24 else 1) * norm (side j 1)
  --> h : if j < NS then (∀ y < 2, «extends» (2 * NS + j) y (side j y) = 1) ∧ begin (2 * NS + j) = begin (side j 0) ∧ begin (side j 1) = begin (side j 0) + count (side j 0) ∧ count (2 * NS + j) = count (side j 0) + count (side j 1) else tally (side j 0) = tally (2 * NS + j)
  have P (y w) : 0 < combo (side j y) t (raw (fut t 0 w)) :=
    pos_of_mul_pos_right ((above_normed (side_lt hj y) t).pos (valid_fut ..)).2 (by given [side_lt hj y] positivity)
  have := side_lt hj 1
  --> this : side j 1 < NK
  have e (F) : normed (side j 1) t F / normed (side j 0) t F = (if j < NS then 24 else 1 : ℕ) * combo (side j 1) t (raw F) / combo (side j 0) t (raw F) := by
    simp only [normed, n, field]
  simp only [rootMean, e]
  --> ⊢ … = (likely (tally (2 * NS + j)) * E fun w => score (decide (j < NS)) (↑(if j < NS then 24 else 1) * combo (side j 1) t (raw (fut t 0 w)) / combo (side j 0) t (raw (fut t 0 w)))) + … + …
  split_ifs at h ⊢ with c
  --> c : j < NS
  --> h : (∀ y < 2, «extends» (2 * NS + j) y (side j y) = 1) ∧ begin (2 * NS + j) = begin (side j 0) ∧ begin (side j 1) = begin (side j 0) + count (side j 0) ∧ count (2 * NS + j) = count (side j 0) + count (side j 1)
  --> ⊢ … = (likely (tally (2 * NS + j)) * E fun w => score (decide (j < NS)) (↑24 * … / …)) + … + (… + …)
  · have a (R) : combo (2 * NS + j) t R = combo (side j 0) t R + combo (side j 1) t R := by simp only [combo, h.2, sum_range_add, add_assoc]
    have b {x y : ℝ} (hx : 0 < x) (hy : 0 < y) : score true (24 * y / x) = log (x + y) - 0.96 * log x - 0.04 * log y - (log 25 - 0.96 * log 24) := by
      rw [score, if_pos rfl, show 24 + 24 * y / x = 24 * (x + y) / x by field]
      --> ⊢ log (24 * (x + y) / x) - log 25 - 4e-2 * log (24 * y / x) = …
      simp (disch := positivity) only [log_mul, log_div]
      --> ⊢ log 24 + log (x + y) - log x - log 25 - 4e-2 * (log 24 + log y - log x) = …
      linarith only
    have p (b : Bool) := likely_extends (h.1 b (bit_lt b))
    --> p : ∀ (b : Bool), likely (tally (side j b.toNat)) = RD.pb b * likely (tally (2 * NS + j))
    simp at p
    --> p : likely (tally (side j 0)) = 24 / 25 * likely (tally (2 * NS + j)) ∧ likely (tally (side j 1)) = 25⁻¹ * likely (tally (2 * NS + j))
    simp [c, b, P, E_sub, E_mul, height, a, p]
    linarith only
  --> c : ¬j < NS;  h : tally (side j 0) = tally (2 * NS + j)
  --> ⊢ … = (likely (tally (2 * NS + j)) * E fun w => score (decide (j < NS)) (↑1 * … / …)) + … + 0
  · simp [c, score, log_div, (P _ _).ne', E_sub, height, h]
    --> ⊢ (likely (tally (2 * NS + j)) * E fun w => log (combo (2 * NS + j) t (raw (fut t 0 w)))) = likely (tally (2 * NS + j)) * ((E fun w => log (combo (side j 1) t (raw (fut t 0 w)))) - E fun w => log (combo (side j 0) t (raw (fut t 0 w)))) + likely (tally (2 * NS + j)) * E fun w => log (combo (side j 0) t (raw (fut t 0 w)))
    simp [side.eq, c]
    --> ⊢ … = likely (tally (2 * NS + j)) * ((E fun w => log (combo (2 * NS + j) t (raw (fut t 0 w)))) - E fun w => log (combo (source (NS + j)) t (raw (fut t 0 w)))) + likely (tally (2 * NS + j)) * E fun w => log (combo (source (NS + j)) t (raw (fut t 0 w)))
    ring

theorem volume_pos : 0 < volume := volume.eq ▸ sum_pos (fun _ _ => likely_pos _) (by simp [fact.splits.1.ne'])

theorem flow (t : Fin 3) : -(growth t * volume + drift t + base + overall (rootMean t t 0)) ∈ Set.Icc 0 slack := by
  have pairs (n) (f : ℕ → ℕ → ℝ) : ∑ c ∈ range (2 * n), f c (c / 2) = ∑ v ∈ range n, ∑ b : Bool, f (2 * v + b) v := by
    induction n <;> simp [mul_add, sum_range_succ, Nat.mul_add_div, *]
    --> a✝ : ∑ c ∈ range (2 * n✝), f c (c / 2) = ∑ v ∈ range n✝, ∑ b, f (2 * v + b.toNat) v
    --> ⊢ ∑ v ∈ range n✝, (f (2 * v + 1) v + f (2 * v) v) + f (2 * n✝) n✝ + f (2 * n✝ + 1) n✝ = ∑ v ∈ range n✝, (f (2 * v + 1) v + f (2 * v) v) + (f (2 * n✝ + 1) n✝ + f (2 * n✝) n✝)
    ring
  have i : Set.InjOn source (range NK) := Set.LeftInvOn.injOn fun c hc => (fact.combos c (mem_range.1 hc)).2.1
  have e := sum_image (f := fun c => likely (tally c) * height c t) i
  --> e : ∑ x ∈ image source (range NK), likely (tally x) * height x t = ∑ x ∈ range NK, likely (tally (source x)) * height (source x) t
  rw [eq_of_subset_of_card_le (image_subset_iff.2 fun c hc => mem_range.2 (fact.combos c (mem_range.1 hc)).1) (card_image_of_injOn i).ge, NK.eq,
    sum_range_add, sum_same (n := NR) fun j hj => root_eq hj t, show 2 * NS + NR = NS + NR + NS by ring, sum_range_add, sum_range_add,
    sum_add_distrib, sum_add_distrib, ← sum_filter, show filter (· < NS) (range NR) = range NS by given [fact.splits.2.1] grind,
    sum_add_distrib, ← mul_sum, ← base.eq] at e
  simp +contextual only [side.eq, if_true, one_ne_zero, if_false, ← mem_range] at e
  convert Set.mem_Icc.2 ⟨sum_ge_zero fun v hv => Fintype.sum_nonneg fun b : Bool => mul_nonneg (likely_pos (tally (2 * v + b))).le (split_mem hv b t).1,
    sum_mono fun v hv => sum_le_sum fun b _ => mul_le_mul_of_nonneg_left (split_mem hv b t).2 (likely_pos _).le⟩
  --> ⊢ slack = ∑ i ∈ range NS, ∑ i_1, likely (tally (2 * i + i_1.toNat)) * (defect (2 * i + i_1.toNat) 0 + defect (2 * i + i_1.toNat) 1)
  · exact slack.eq.trans (pairs NS fun c _ => likely (tally c) * (defect c 0 + defect c 1))
  --> ⊢ … = ∑ i ∈ range NS, ∑ i_1, likely (tally (2 * i + i_1.toNat)) * ((height (2 * i + i_1.toNat) t - E fun w => log (combo (source i) t (raw (fut t 0 (i_1 :: w))))) - log (coef (begin (2 * i + i_1.toNat)) ↑t * tt ↑t ^ 32 / (coef (begin (source i)) ↑t * tt ↑t ^ shift (2 * i + i_1.toNat))))
  have : ∑ v ∈ range NS, ∑ b : Bool, likely (tally (2 * v + b)) * E (fun w => log (combo (source v) t (raw (fut t 0 (b :: w))))) =
      growth t * volume + ∑ v ∈ range NS, likely (tally (source v)) * height (source v) t := by
    rw [volume.eq, mul_sum, ← sum_add_distrib]
    --> ⊢ … = ∑ x ∈ range NS, (growth t * likely (tally (source x)) + likely (tally (source x)) * height (source x) t)
    refine sum_same fun v hv => ?_
    --> v : ℕ;  hv : v < NS
    --> ⊢ (∑ b, …) = growth t * likely (tally (source v)) + likely (tally (source v)) * height (source v) t
    simp [fun b : Bool => likely_extends ((fact.splits.2.2 v hv).2 b (bit_lt b)).2.1, ← rate_combo (fact.combos v (by given [NK.eq] omega)).1]
    --> ⊢ ((25⁻¹ * likely (tally (source v)) * E fun w => log (combo (source v) t (raw (fut t 0 (true :: w))))) + 24 / 25 * likely (tally (source v)) * E fun w => log (combo (source v) t (raw (fut t 0 (false :: w))))) = (((25⁻¹ * E fun w => log (combo (source v) t (raw (fut t 0 (true :: w))))) + 24 / 25 * E fun w => log (combo (source v) t (raw (fut t 0 (false :: w))))) - height (source v) t) * likely (tally (source v)) + …
    ring
  simp only [mul_sub, sum_sub_distrib, this, overall]
  linarith only [e, drift.eq t, pairs NS fun c _ => likely (tally c) * height c t,
    pairs NS fun c v => likely (tally c) * log (coef (begin c) t * tt t ^ 32 / (coef (begin (source v)) t * tt t ^ shift c))]

theorem cooked_mem (hc : c < NK) (hm : m < count c) (hp : p < 53) (he : e ≤ expo (begin c + m) o p + 32) (g) :
    cooked c t o p e g m - tt t ^ 32 / norm c * (coef (begin c + m) t * (vector (begin c + m) t 0).real t o p g) / tt t ^ e ∈ Set.Icc 0 6 := by
  have ⟨_, _, _, _, n, _, _, w⟩ := fact.combos c hc
  --> left✝⁵ : source c < NK;  left✝⁴ : sink (source c) = c;  left✝³ : cls c < NU;  left✝² : 0 < count c
  --> n : begin c + count c ≤ NS + NR;  left✝¹ : 0 < norm c
  --> left✝ : 1 ≤ ↑(floors c) * (ex (icc c) * tt 2 ^ 32)
  --> w : ∀ m < count c, ∀ t < 3, 0 < coef (begin c + m) t ∧ coef (begin c + m) t ≤ norm c ∧ ↑(weight c m t) ≤ coef (begin c + m) t / norm c * ONE ∧ coef (begin c + m) t / norm c * ONE ≤ ↑(weight c m t + 2)
  have ⟨_, w1, w2, w3⟩ := w m hm t t.2
  --> left✝ : 0 < coef (begin c + m) ↑t;  w1 : coef (begin c + m) ↑t ≤ norm c
  --> w2 : ↑(weight c m ↑t) ≤ coef (begin c + m) ↑t / norm c * ONE
  --> w3 : coef (begin c + m) ↑t / norm c * ONE ≤ ↑(weight c m ↑t + 2)
  have := fact.expos (begin c + m) (by omega) o (bit_lt o) p hp
  --> this : expo (begin c + m) o.toNat p ≤ 90
  have ⟨p2, p3⟩ := fact.powers (expo (begin c + m) o p + 32 - e) (by omega) t t.2
  --> p2 : ↑(power (3 * (expo (begin c + m) o.toNat p + 32 - e) + ↑t)) ≤ tt ↑t ^ (expo (begin c + m) o.toNat p + 32 - e) * ONE
  --> p3 : tt ↑t ^ (expo (begin c + m) o.toNat p + 32 - e) * ONE ≤ ↑(power (3 * (expo (begin c + m) o.toNat p + 32 - e) + ↑t)) + 1
  have k {a b x : ℕ} {u v : ℝ} (u1 : u ≤ 1) (a1 : a ≤ u * ONE) (a2 : u * ONE ≤ (a + 2 : ℕ)) (v0 : 0 ≤ v) (v1 : v ≤ 1) (b1 : b ≤ v * ONE)
      (b2 : v * ONE ≤ b + 1) (hx : x < 2 ^ 63) : (mulhi (mulhi a b) x + 6 : ℕ) - u * v * x ∈ Set.Icc 0 6 := by
    push_cast [ONE.eq] at a1 a2 b1 b2 ⊢
    --> a1 : ↑a ≤ u * 2 ^ 64;  a2 : u * 2 ^ 64 ≤ ↑a + 2;  b1 : ↑b ≤ v * 2 ^ 64;  b2 : v * 2 ^ 64 ≤ ↑b + 1
    --> ⊢ ↑(mulhi (mulhi a b) x) + 6 - u * v * ↑x ∈ Set.Icc 0 6
    have ⟨m1, m2⟩ := mulhi_bounds a b
    --> m1 : ↑(mulhi a b) ≤ ↑a * ↑b / 2 ^ 64;  m2 : ↑a * ↑b / 2 ^ 64 ≤ ↑(mulhi a b) + 3
    have ⟨n1, n2⟩ := mulhi_bounds (mulhi a b) x
    --> n1 : ↑(mulhi (mulhi a b) x) ≤ ↑(mulhi a b) * ↑x / 2 ^ 64
    --> n2 : ↑(mulhi a b) * ↑x / 2 ^ 64 ≤ ↑(mulhi (mulhi a b) x) + 3
    rify at hx
    --> hx : ↑x < 2 ^ 63
    constructor
    --> ⊢ 0 ≤ ↑(mulhi (mulhi a b) x) + 6 - u * v * ↑x
    · linear_combination n2 + x / 2 ^ 64 * (m2 + v * a2 + 2 * v1 + a / 2 ^ 64 * b2 + a1 / 2 ^ 64 + u1) + 6 / 2 ^ 64 * hx
    --> ⊢ ↑(mulhi (mulhi a b) x) + 6 - u * v * ↑x ≤ 6
    · linear_combination n1 + x / 2 ^ 64 * (m1 + v * a1 + a / 2 ^ 64 * b1)
  convert k (x := stored (begin c + m) t o p g) (div_le_one_of_le₀ w1 (by positivity)) w2 w3 (by positivity) (pow_le_one₀ (tt_pos t).le (tt_le_one t)) p2 p3
    (by rewrite [stored.eq]; omega) using 2
  --> ⊢ ↑(cooked c (↑t) o.toNat p e g m) = ↑(mulhi (mulhi (weight c m ↑t) (power (3 * (expo (begin c + m) o.toNat p + 32 - e) + ↑t))) (stored (begin c + m) (↑t) o.toNat p g) + 6)
  · rfl
  --> ⊢ … = coef (begin c + m) ↑t / norm c * tt ↑t ^ (expo (begin c + m) o.toNat p + 32 - e) * ↑(stored (begin c + m) (↑t) o.toNat p g)
  rw [pow_sub₀ _ (tt_pos t).ne' he, State.real, vector]
  --> ⊢ tt ↑t ^ 32 / norm c * (coef (begin c + m) ↑t * (tt ↑t ^ { e := fun o p => expo (begin c + m) o.toNat p + 0, v := fun x => stored (begin c + m) (↑t) x.toNat }.e o p * ↑({ e := fun o p => expo (begin c + m) o.toNat p + 0, v := fun x => stored (begin c + m) (↑t) x.toNat }.v o p g))) / tt ↑t ^ e = coef (begin c + m) ↑t / norm c * (tt ↑t ^ (expo (begin c + m) o.toNat p + 32) * (tt ↑t ^ e)⁻¹) * …
  field

theorem root_mass (hj : j < NR) (t) : ∃ e, Light .one (cls (side j 0)) e (∑ o : Bool, ex (blur j o) / octave 1152) ∧
    ∀ y F, Valid F → ((rootNode j).lane t y).mass t F - normed (side j y) t F ∈ Set.Icc 0 (e F) := by
  refine ⟨_, ((light_blur (fact.combos _ (side_lt hj 0)).2.2.1 (lowest j) t).mul (ex_pos (lg (max (count (side j 0)) (count (side j 1)) - 1))).le).le ?_, fun y F hF => ?_⟩
  --> ⊢ ex (lg (max (count (side j 0)) (count (side j 1)) - 1)) * ∑ o, ex (plus (grains o.toNat 2 - LT * lowest j o.toNat 0) (grains o.toNat 3 - LT * lowest j o.toNat 1)) * (ex (top (2 * cls (side j 0) + o.toNat)) / octave 1152) ≤ ∑ o, ex (blur j o.toNat) / octave 1152
  · simp only [blur.eq, ex_add, mul_sum]
    --> ⊢ ∑ i, … * (ex (plus (grains i.toNat 2 - LT * lowest j i.toNat 0) (grains i.toNat 3 - LT * lowest j i.toNat 1)) * (ex (top (2 * cls (side j 0) + i.toNat)) / octave 1152)) ≤ ∑ x, ex (top (2 * cls (side j 0) + x.toNat)) * ex (lg (max (count (side j 0)) (count (side j 1)) - 1)) * ex (plus (grains x.toNat 2 - LT * lowest j x.toNat 0) (grains x.toNat 3 - LT * lowest j x.toNat 1)) / octave 1152
    exact sum_le_sum fun _ _ => le_of_eq (by ring)
  --> y : Bool;  F : Val;  hF : Valid F
  --> ⊢ … ∈ Set.Icc 0 (ex (lg (max (count (side j 0)) (count (side j 1)) - 1)) * ∑ o, ∑ x ∈ range NW, tt ↑t ^ lowest j o.toNat (kind (wsrc x)) * ∑ l ∈ range (wlag x), 6 * hold (raw F) o (span x - l) x)
  have S {ι : Type} {s : Finset ι} {f g : ι → ℝ} (h : ∀ i ∈ s, f i ∈ Set.Icc 0 (g i)) : ∑ i ∈ s, f i ∈ Set.Icc 0 (∑ i ∈ s, g i) :=
    ⟨sum_nonneg (h · · |>.1), sum_le_sum (h · · |>.2)⟩
  simp only [State.mass, normed, combo, link, mul_sum, sum_comm (s := range (count _)), ← sum_sub_distrib]
  refine S fun o _ => S fun x hx => S fun l hl => ?_
  --> o : Bool;  x✝ : o ∈ univ;  x : ℕ;  hx : x ∈ range NW;  l : ℕ;  hl : l ∈ range (wlag x)
  --> ⊢ ((rootNode j).lane t y).real t o (port (wsrc x) l) (wsrc x) * hold (raw F) o (span x - l) x - ∑ i ∈ range (count (side j y.toNat)), tt ↑t ^ 32 / norm (side j y.toNat) * (coef (begin (side j y.toNat) + i) ↑t * ((vector (begin (side j y.toNat) + i) t 0).real t o (port (wsrc x) l) (wsrc x) * hold (raw F) o (span x - l) x)) ∈ Set.Icc 0 (… * (… * (6 * hold (raw F) o (span x - l) x)))
  rw [mem_range] at hx hl
  --> hx : x < NW;  hl : l < wlag x
  have ⟨hp, k⟩ : port (wsrc x) l < 53 ∧ min (port (wsrc x) l / 11) 1 = kind (wsrc x) := by
    given [port.eq (wsrc x) l, fact.lags.1 x (hx.trans_le NW_le), (fact.gates _ ((wsrc_raw hx).trans_le NRAW_le)).imp_right (·.1)] omega
  generalize port (wsrc x) l = p at hp k
  --> p : ℕ;  hp : p < 53;  k : min (p / 11) 1 = kind (wsrc x)
  --> ⊢ ((rootNode j).lane t y).real t o p (wsrc x) * hold (raw F) o (span x - l) x - ∑ i ∈ range (count (side j y.toNat)), tt ↑t ^ 32 / norm (side j y.toNat) * (… * (… t o p (wsrc x) * hold (raw F) o (span x - l) x)) ∈ …
  have ⟨_, lo, _, c⟩ := fact.cooks j hj y (bit_lt y) t t.2 o (bit_lt o) p hp
  --> left✝¹ : count (side j y.toNat) ≤ 20;  lo : lowest j o.toNat (min (p / 11) 1) ≤ «rexp» j o.toNat p
  --> left✝ : if p < 11 then «rexp» j o.toNat (p - 1) ≤ «rexp» j o.toNat p else «rexp» j o.toNat (min (p - 11) 10) ≤ «rexp» j o.toNat p + 4
  --> c : cooks j (side j y.toNat) (↑t) o.toNat p (dish (sides (2 * j + y.toNat)) (↑t) (64 * o.toNat + p)) = 1
  have ⟨a, b⟩ := S fun m hm => cooked_mem (t := t) (side_lt hj y) (mem_range.1 hm) hp ((yes (cooks.eq ..) c).2 m (mem_range.1 hm)).1 (wsrc x)
  --> a : 0 ≤ ∑ i ∈ range (count (side j y.toNat)), (↑(cooked (side j y.toNat) (↑t) o.toNat p («rexp» j o.toNat p) (wsrc x) i) - tt ↑t ^ 32 / norm (side j y.toNat) * (coef (begin (side j y.toNat) + i) ↑t * (vector (begin (side j y.toNat) + i) t 0).real t o p (wsrc x)) / tt ↑t ^ «rexp» j o.toNat p)
  --> b : ∑ i ∈ range (count (side j y.toNat)), (↑(cooked (side j y.toNat) (↑t) o.toNat p («rexp» j o.toNat p) (wsrc x) i) - tt ↑t ^ 32 / norm (side j y.toNat) * (coef (begin (side j y.toNat) + i) ↑t * (vector (begin (side j y.toNat) + i) t 0).real t o p (wsrc x)) / tt ↑t ^ «rexp» j o.toNat p) ≤ ∑ i ∈ range (count (side j y.toNat)), 6
  have q : 0 ≤ tt t ^ «rexp» j o p * hold (raw F) o (span x - l) x := by positivity
  convert Set.mem_Icc.2 ⟨mul_nonneg q a, (mul_le_mul_of_nonneg_left b q).trans ?_⟩
  --> ⊢ … = tt ↑t ^ «rexp» j o.toNat p * hold (raw F) o (span x - l) x * ∑ i ∈ range (count (side j y.toNat)), (↑(cooked (side j y.toNat) (↑t) o.toNat p («rexp» j o.toNat p) (wsrc x) i) - tt ↑t ^ 32 / norm (side j y.toNat) * (coef (begin (side j y.toNat) + i) ↑t * (vector (begin (side j y.toNat) + i) t 0).real t o p (wsrc x)) / tt ↑t ^ «rexp» j o.toNat p)
  · simp only [State.real, rootNode, Node.lane, Nat.cast_sum, mul_sum, sum_mul, ← sum_sub_distrib]
    exact sum_same fun _ _ => by field
  --> ⊢ tt ↑t ^ «rexp» j o.toNat p * hold (raw F) o (span x - l) x * ∑ i ∈ range (count (side j y.toNat)), 6 ≤ … * …
  · grw [← lt_lg, ← Nat.cast_add_one, ← le_tsub_add, ← show count (side j y) ≤ max (count (side j 0)) (count (side j 1)) by cases y <;> simp,
      pow_le_pow_of_le_one (tt_pos t).le (tt_le_one t) lo]
    --> ⊢ tt ↑t ^ lowest j o.toNat (min (p / 11) 1) * hold (raw F) o (span x - l) x * … ≤ ↑(count (side j y.toNat)) * …
    simp [k]
    --> ⊢ … * hold (raw F) o (span x - l) x * (↑(count (side j y.toNat)) * 6) ≤ ↑(count (side j y.toNat)) * (tt ↑t ^ lowest j o.toNat (kind (wsrc x)) * (6 * hold (raw F) o (span x - l) x))
    linarith only

end Numerics

end
end

section -- U.Leaf


/-! The tree below a root. The true values of its leaves form martingales, which are near the centres of any sound record. -/
noncomputable section
namespace Numerics
open Finset Real RD

def solved (w : ℕ → ℕ) (g : ℕ) : ℕ := combine w (fun i => if i < g then solved w i else 0) g

namespace Node
variable (N : Node)

def age (b : Bool) : Node := ⟨fun o p => N.e (o ^^ b) (p - 1) + o, fun o p => N.v (o ^^ b) (p - 1)⟩

def put (k : Bool) (e : Bool → ℕ) : Node where
  e o p := if p = 11 * k.toNat then e o else N.e o p
  v o p := if p = 11 * k.toNat then fun t y => solved ((N.lane t y).wire t (o ^^ k) (e o)) else N.v o p

def peak (o : Bool) (p k : ℕ) : ℕ := max (N.v o p 0 false (gauge k)) (N.v o p 0 true (gauge k))
def lazy : Node := N.put true fun o => N.e (!o) 9
def choice (o : Bool) : ℕ := regauge (N.e o 1 + 4096) (N.e o 11 + 4096) (N.peak o 1 0) (N.peak o 11 1)
def eager : Node := N.put false (N.choice · - 4096)
@[irreducible] def next (b : Bool) : Node := (N.age b).lazy.eager

def Fits : Prop := ∀ o k : Bool, ∀ p < 53, (k → Old p) → least p + N.e (o ^^ k) (11 * k) ≤ N.e o p + 4
def Ranged : Prop := ∃ lo < 900, ∀ o, ∀ p < 53, lo ≤ N.e o p ∧ N.e o p ≤ lo + 90

theorem next_copy (b o : Bool) {p} (h : p ≠ 10) : (N.next b).e o (p + 1) = N.e (o ^^ b) p + o ∧ (N.next b).v o (p + 1) = N.v (o ^^ b) p := by
  simp [next, eager, lazy, put, age, h]

theorem next_lazy (b o) : (N.next b).e o 11 = (N.next b).e (!o) 9 := by simp [next, eager, lazy, put]
theorem next_eager (b o) : (N.next b).e o 0 = (N.next b).choice o - 4096 := by
  have h (M : Node) (p) : M.eager.e o (p + 1) = M.e o (p + 1) ∧ M.eager.peak o (p + 1) = M.peak o (p + 1) := ⟨rfl, rfl⟩
  rewrite [next, choice, (h _ 0).1, (h _ 0).2, (h _ 10).1, (h _ 10).2, eager, show ∀ (M : Node) e, (M.put false e).e o 0 = e o from fun _ _ => rfl, choice]
  --> ⊢ regauge ((N.age b).lazy.e o 1 + 4096) ((N.age b).lazy.e o 11 + 4096) ((N.age b).lazy.peak o 1 0) ((N.age b).lazy.peak o 11 1) - 4096 = regauge ((N.age b).lazy.e o (0 + 1) + 4096) ((N.age b).lazy.e o (10 + 1) + 4096) ((N.age b).lazy.peak o (0 + 1) 0) ((N.age b).lazy.peak o (10 + 1) 1) - 4096
  rfl

end Node

def tree (j : ℕ) : W → Node
  | [] => rootNode j
  | b :: v => (tree j v).next b

section
variable (t τ : Fin 3) (k j : ℕ)
def leafMean (v : W) (b : Bool) : ℝ := E fun w => (tree j v).value (j < NS) t (fut τ (k - v.length) (b :: w))
def nodeMean (v : W) : ℝ := ∑ b, RD.pb b * leafMean t τ k j v b

def truth : W → ℝ
  | [] => rootMean t τ k j
  | b :: v => truth v - nodeMean t τ k j v + leafMean t τ k j v b
end

structure Record where
  (j u ic acc bend : ℕ)
  v : W
  raw : ℕ → ℕ
  c : ℕ → ℝ

namespace Record
variable (R : Record) (run : ℕ) (V : View) (S : ℝ)

abbrev node : Node := tree R.j R.v
def floor (F : Val) : ℝ := (ex R.ic * mu R.u F)⁻¹
def risk (t : Fin 3) (F : Val) : ℝ := S * V.price slots (R.node.worth t F) R.node.items / R.floor F

structure Sane : Prop where
  above : ∀ t y, Above R.u R.ic ((R.node.lane t y).mass t)
  near : ∀ t τ k, τ = t ∧ k = 0 ∨ t = 0 ∧ k = K1 → |truth t τ k R.j R.v - nodeMean t τ k R.j R.v| ≤ amount R.acc

structure Priced : Prop extends R.Sane where
  m : V.m = decide (R.j < NS)
  pos : 0 < S
  centre : V.centre 0 = R.c 0 ∧ V.centre V.τ = R.c V.τ
  plain : run = 0 → Plain V S
  fancy : run = 1 → Fancy V ((90 + (K1 - R.v.length) : ℕ) * (STEP / 16777216)) S ∧ R.node.Ranged ∧ |R.c 1 + R.c 2 - 2 * R.c 0| ≤ amount R.bend
  le : ∀ b : Bool, S * ex (after R.u b R.ic) *
    ∑ o, ∑ n ∈ range NE, tab R.node.e (fun o p g => V.cost (lanes (R.node.v o p) g)) (nx (2 * R.u + b)) b o n ≤ amount (R.raw b)

def Sound : Prop := ∀ τ : Fin 3, τ ≤ 2 * run → ∃ V S, V.τ = τ ∧ R.Priced run V S

end Record

def sigma (run ch : ℕ) : ℝ := if ch = 0 then 1 else -run

structure Truth (run ch : ℕ) where
  Y : ℕ → W → ℝ
  mean : ∀ j v, Y j v = ∑ b, RD.pb b * Y j (b :: v) := by intros; simp [truth, nodeMean]; ring
  near : ∀ R : Record, R.Sound run → ∀ b : Bool, |Y R.j (b :: R.v) - sigma run ch * if run = 0 then R.c 0 else R.c 1 - R.c 0| ≤
    amount (R.raw b) + (amount R.acc * ex (stress run ch) + amount R.bend)

variable [Fact Facts] {N : Node} {R : Record} {V : View} {S x y : ℝ} {g run u ic n : ℕ} {F G : Val} {b : Bool}

theorem combine_congr {w w' v v' : ℕ → ℕ} (hg : g < NG) (a : ∀ x < NW, wdst x = g → w x = w' x) (b : ∀ i < g, kind i = kind g → v i = v' i) :
    combine w v g = combine w' v' g := by
  rw [combine, combine, sum_same fun i hi => (wire_mem hg hi).elim (a _), sum_same (n := nl g) fun i hi => by rw [(local_mem hg hi).2.2.elim (b _)]]

theorem Node.next_gate (N : Node) (b t y) (o k : Bool) (hg : g < NRAW) (hk : kind g = k) : (N.next b).v (o ^^ k) (11 * k) t y g =
    combine (((N.next b).lane t y).wire t o ((N.next b).e (o ^^ k) (11 * k))) ((N.next b).v (o ^^ k) (11 * k) t y) g := by
  rewrite [next, eager]
  --> ⊢ ((N.age b).lazy.put false fun x => (N.age b).lazy.choice x - 4096).v (o ^^ k) (11 * k.toNat) t y g = combine ((((N.age b).lazy.put false fun x => (N.age b).lazy.choice x - 4096).lane t y).wire t o (((N.age b).lazy.put false fun x => (N.age b).lazy.choice x - 4096).e (o ^^ k) (11 * k.toNat))) (((N.age b).lazy.put false fun x => (N.age b).lazy.choice x - 4096).v (o ^^ k) (11 * k.toNat) t y) g
  generalize (fun o => (N.age b).lazy.choice o - 4096) = e
  --> e : Bool → ℕ
  --> ⊢ ((N.age b).lazy.put false e).v (o ^^ k) (11 * k.toNat) t y g = combine ((((N.age b).lazy.put false e).lane t y).wire t o (((N.age b).lazy.put false e).e (o ^^ k) (11 * k.toNat))) (((N.age b).lazy.put false e).v (o ^^ k) (11 * k.toNat) t y) g
  cases k <;> simp [lazy, put] <;> rw [solved] <;> refine combine_congr (hg.trans_le NRAW_le) (fun x hx e => ?_) fun i hi _ => if_pos hi
  --> hk : kind g = false.toNat;  x : ℕ;  hx : x < NW;  e : wdst x = g  ⊢ (long)
  all_goals have ⟨_, _, _, _, _, _, _, a, c, _⟩ := fact.wires x hx
  --> left✝⁶ : wdst x < NIN;  left✝⁵ : wfirst (wdst x) ≤ x;  left✝⁴ : x < wfirst (wdst x) + nw (wdst x)
  --> left✝³ : wsrc x < NRAW;  left✝² : span x = wlag x + hor (wdst x);  left✝¹ : 0 < span x
  --> left✝ : wid x < COEFS;  a : 0 < wport x
  --> c : kind (wdst x) = 0 ∨ wport x = 9 ∨ wport x = 10 ∨ 20 ≤ wport x
  --> right✝ : lowe (wid x) ≤ least (wport x)  ⊢ (long)
  · simp [State.wire, lane, a.ne']
  --> hk : kind g = true.toNat;  left✝⁶ : wdst x < NIN;  left✝⁵ : wfirst (wdst x) ≤ x
  --> left✝⁴ : x < wfirst (wdst x) + nw (wdst x);  left✝³ : wsrc x < NRAW
  --> left✝² : span x = wlag x + hor (wdst x);  left✝¹ : 0 < span x;  left✝ : wid x < COEFS
  --> a : 0 < wport x;  c : kind (wdst x) = 0 ∨ wport x = 9 ∨ wport x = 10 ∨ 20 ≤ wport x
  --> right✝ : lowe (wid x) ≤ least (wport x)  ⊢ (long)
  · simp [State.wire, lane, a.ne', show wport x ≠ 11 by simp [e, hk] at c; /-> c : wport x = 9 ∨ wport x = 10 ∨ 20 ≤ wport x -/ omega]

theorem Node.Fits.steps (h : (N.next b).Fits) (t y) : Steps t b (N.lane t y) ((N.next b).lane t y) :=
  ⟨fun o p _ h => by simp [lane, N.next_copy b o h], h, fun _ _ _ => N.next_gate _ _ _ _ _⟩

theorem round_mean {f g : Bool → Val → ℝ} {e} {a : Bool → ℕ} (h : ∀ y, Above u ic (f y)) (k : ∀ y F, Valid F → g y F - f y F ∈ Set.Icc 0 (e F))
    (l : Light .one u e (∑ o, ex (a o) / octave 1152)) {p q} (hp : a false = p) (hq : a true = q) (m t n) :
    |E (fun w => score m (g true (fut t n w) / g false (fut t n w))) - E fun w => score m (f true (fut t n w) / f false (fut t n w))| ≤
      amount (plus p q + ic - 8388608) := by
  rewrite [← E_sub, ← hp, ← hq]
  --> ⊢ |E fun w => … - …| ≤ amount (plus (a false) (a true) + ic - 8388608)
  refine ((l.small ic t n).mono (fun w => ?_) (le_trans ?_ (le_amount ..))).abs
  --> w : W  ⊢ |…| ≤ (fun F => ex ic * (mu u F * e F)) (fut t n w)
  · have r (y) := ((h y).round (k y)).2 _ (valid_fut t n w)
    --> r : ∀ (y : Bool), 0 < f y (fut t n w) ∧ g y (fut t n w) ∈ Set.Icc (f y (fut t n w)) (f y (fut t n w) + (fun F => ex ic * (mu u F * e F)) (fut t n w) * f y (fut t n w))
    exact score_round (r _).1 (r _).1 (r _).2 (r _).2
  --> ⊢ ex ic * ∑ o, ex (a o) / octave 1152 ≤ ex ic * (ex (plus (a false) (a true)) / octave 1152)
  · grw [← le_plus, ← sum_div, Fintype.sum_bool, add_comm]

theorem nodeMean_eq {t j v} (h : ∀ y, Above u ic (((tree j v).lane t y).mass t)) (τ k) :
    nodeMean t τ k j v = E fun w => (tree j v).value (j < NS) t (fut τ (k - v.length) w) := by
  have T (y) := (h y).tame (super_link _ t)
  --> T : ∀ (y : Bool), Tame fun F => link (((tree j v).lane t y).real t) (raw F)
  refine (E_step ((T true).bdd (T false) (φ := score (j < NS)) (fun x hx => ?_) τ _)).symm
  --> x : ℝ;  hx : 0 < x  ⊢ ContinuousAt (score (decide (j < NS))) x
  unfold score
  --> ⊢ ContinuousAt (fun q => if decide (j < NS) = true then log (24 + q) - log 25 - 4e-2 * log q else log q) x
  split <;> fun_prop (disch := positivity)

theorem sane_root (hj : R.j < NR) (hv : R.v = []) (hu : R.u = cls (side R.j 0)) (hi : ∀ y : Bool, icc (side R.j y) ≤ R.ic)
    (ha : plus (plus (blur R.j 0) (blur R.j 1) + R.ic - 8388608) 0 ≤ R.acc) : R.Sane := by
  obtain ⟨j, u, ic, acc, _, v, _⟩ := R
  --> j u ic acc bend✝ : ℕ;  v : W;  raw✝ : ℕ → ℕ;  c✝ : ℕ → ℝ
  --> hj : { j := j, u := u, ic := ic, acc := acc, bend := bend✝, v := v, raw := raw✝, c := c✝ }.j < NR
  --> hv : { j := j, u := u, ic := ic, acc := acc, bend := bend✝, v := v, raw := raw✝, c := c✝ }.v = []
  --> hu : { j := j, u := u, ic := ic, acc := acc, bend := bend✝, v := v, raw := raw✝, c := c✝ }.u = cls (side { j := j, u := u, ic := ic, acc := acc, bend := bend✝, v := v, raw := raw✝, c := c✝ }.j 0)
  --> hi : ∀ (y : Bool), icc (side { j := j, u := u, ic := ic, acc := acc, bend := bend✝, v := v, raw := raw✝, c := c✝ }.j y.toNat) ≤ { j := j, u := u, ic := ic, acc := acc, bend := bend✝, v := v, raw := raw✝, c := c✝ }.ic
  --> ha : plus (plus (blur { j := j, u := u, ic := ic, acc := acc, bend := bend✝, v := v, raw := raw✝, c := c✝ }.j 0) (blur { j := j, u := u, ic := ic, acc := acc, bend := bend✝, v := v, raw := raw✝, c := c✝ }.j 1) + { j := j, u := u, ic := ic, acc := acc, bend := bend✝, v := v, raw := raw✝, c := c✝ }.ic - 8388608) 0 ≤ { j := j, u := u, ic := ic, acc := acc, bend := bend✝, v := v, raw := raw✝, c := c✝ }.acc
  --> ⊢ { j := j, u := u, ic := ic, acc := acc, bend := bend✝, v := v, raw := raw✝, c := c✝ }.Sane
  dsimp only at hv hu
  --> hv : v = [];  hu : u = cls (side j 0)
  subst hv hu
  --> hj : { j := j, u := cls (side j 0), ic := ic, acc := acc, bend := bend✝, v := [], raw := raw✝, c := c✝ }.j < NR
  --> hi : ∀ (y : Bool), icc (side { j := j, u := cls (side j 0), ic := ic, acc := acc, bend := bend✝, v := [], raw := raw✝, c := c✝ }.j y.toNat) ≤ { j := j, u := cls (side j 0), ic := ic, acc := acc, bend := bend✝, v := [], raw := raw✝, c := c✝ }.ic
  --> ⊢ { j := j, u := cls (side j 0), ic := ic, acc := acc, bend := bend✝, v := [], raw := raw✝, c := c✝ }.Sane
  have a (t) (y : Bool) : Above (cls (side j 0)) ic (normed (side j y) t) := by
    convert (above_normed (side_lt hj y) t).mono (hi y) using 1
    --> ⊢ cls (side j 0) = cls (side { j := j, u := cls (side j 0), ic := ic, acc := acc, bend := bend✝, v := [], raw := raw✝, c := c✝ }.j y.toNat)
    cases y; /-> ⊢ cls (side j 0) = cls (side … false.toNat) -/ exacts [rfl, (fact.roots j hj).1.symm]
  choose e l k using root_mass hj
  --> e : Fin 3 → Val → ℝ
  --> l : ∀ (t : Fin 3), Light Slow.one (cls (side { j := j, u := cls (side j 0), ic := ic, acc := acc, bend := bend✝, v := [], raw := raw✝, c := c✝ }.j 0)) (e t) (∑ o, ex (blur { j := j, u := cls (side j 0), ic := ic, acc := acc, bend := bend✝, v := [], raw := raw✝, c := c✝ }.j o.toNat) / octave 1152)
  --> k : ∀ (t : Fin 3) (y : Bool) (F : Val), Valid F → ((rootNode { j := j, u := cls (side j 0), ic := ic, acc := acc, bend := bend✝, v := [], raw := raw✝, c := c✝ }.j).lane t y).mass t F - normed (side { j := j, u := cls (side j 0), ic := ic, acc := acc, bend := bend✝, v := [], raw := raw✝, c := c✝ }.j y.toNat) t F ∈ Set.Icc 0 (e t F)
  have c (t y) := ((a t y).round (k t y)).1
  --> c : ∀ (t : Fin 3) (y : Bool), Above (cls (side j 0)) ic (((rootNode { j := j, u := cls (side j 0), ic := ic, acc := acc, bend := bend✝, v := [], raw := raw✝, c := c✝ }.j).lane t y).mass t)
  refine ⟨c, fun t τ n _ => le_trans ?_ ((amount_plus ..).trans (amount_mono ha))⟩
  --> t τ : Fin 3;  n : ℕ;  x✝ : τ = t ∧ n = 0 ∨ t = 0 ∧ n = K1  ⊢ (long)
  rewrite [nodeMean_eq (v := []) (c t), abs_sub_comm]
  exact le_add_of_le_of_nonneg (round_mean (a t) (k t) (l t) rfl rfl ..) (amount_pos _).le

theorem theta_pow (h : n ≤ 990) : theta ^ n ≤ 1 + 1.01 * (n * (STEP / 16777216)) := by
  have ⟨_, _, _, _, _, a, b, _⟩ := fact.slopes
  --> left✝⁴ : 0 < tt 2;  left✝³ : tt 2 < tt 0;  left✝² : tt 0 < tt 1;  left✝¹ : tt 1 ≤ theta * tt 0
  --> left✝ : tt 0 ≤ theta * tt 2;  a : theta ≤ 1 + ↑STEP / 16777216;  b : STEP ≤ 128
  --> right✝ : K1 ≤ 400 ∧ tt 1 * ex LT ≤ 1 ∧ ↑TL ≤ tt 2 * 4294967296
  induction n with
  --> h : 0 ≤ 990  ⊢ theta ^ 0 ≤ 1 + 1.01 * (↑0 * (↑STEP / 16777216))
  | zero => simp
  | succ n ih =>
    --> ih : n ≤ 990 → theta ^ n ≤ 1 + 1.01 * (↑n * (↑STEP / 16777216));  h : n + 1 ≤ 990
    --> ⊢ theta ^ (n + 1) ≤ 1 + 1.01 * (↑(n + 1) * (↑STEP / 16777216))
    have : (n * STEP : ℝ) ≤ 990 * 128 := by gcongr <;> norm_cast; /-> ⊢ n ≤ 990 -/ omega
    grw [pow_succ, ih (by omega), a]
    --> ⊢ (1 + 1.01 * (↑n * (↑STEP / 16777216))) * (1 + ↑STEP / 16777216) ≤ 1 + 1.01 * (↑(n + 1) * (↑STEP / 16777216))
    push_cast
    --> ⊢ (1 + 1.01 * (↑n * (↑STEP / 16777216))) * (1 + ↑STEP / 16777216) ≤ 1 + 1.01 * ((↑n + 1) * (↑STEP / 16777216))
    nlinarith only [this, STEP.cast_nonneg (α := ℝ)]

theorem apart_fut (t k w) : Apart (theta ^ k) (fut t k w) (fut t 0 w) := by
  induction k generalizing w with
  --> ⊢ Apart (theta ^ 0) (fut t 0 w) (fut t 0 w)
  | zero => exact .refl
  | succ k ih =>
    --> ih : ∀ (w : W), Apart (theta ^ k) (fut t k w) (fut t 0 w)
    --> ⊢ Apart (theta ^ (k + 1)) (fut t (k + 1) w) (fut t 0 w)
    cases w
    --> ⊢ Apart (theta ^ (k + 1)) (fut t (k + 1) []) (fut t 0 [])
    exacts [Apart.refl.mono (valid_fut ..) (one_le_pow₀ one_lt_theta.le), pow_succ' theta k ▸ (ih _).next (valid_fut ..) ..]

theorem Apart.worth (hF : Valid F) (h : Apart (1 + x) F G) (N : Node) : Within slots x (N.worth 0 F) (N.worth 0 G) :=
  .mul (by simp) (.refl fun _ => by positivity) (h.within hF)

theorem Slot.port_lt {i} (h : i ∈ slots) : i.port < 53 := Nat.lt_succ_of_lt ((mem_slots h).elim port_mem).1

theorem Node.Ranged.within (h : N.Ranged) (t : Fin 3) : Within slots (theta ^ 90 - 1) (fun i => tt t ^ N.e i.1 i.port) fun i => tt 0 ^ N.e i.1 i.port := by
  obtain ⟨lo, _, h⟩ := h
  --> lo : ℕ;  left✝ : lo < 900;  h : ∀ (o : Bool), ∀ p < 53, lo ≤ N.e o p ∧ N.e o p ≤ lo + 90
  have k {x y : ℝ} (hx : 0 < x) (a : x ≤ y) (b : y ≤ theta * x) : Within slots (theta ^ 90 - 1) (fun i => x ^ N.e i.1 i.port) fun i => y ^ N.e i.1 i.port := by
    have := hx.trans_le a
    --> this : 0 < y
    refine ⟨sub_nonneg.2 (one_le_pow₀ one_lt_theta.le), x ^ lo / y ^ lo, by positivity, fun i hi => ?_⟩
    --> i : Slot;  hi : i ∈ slots
    --> ⊢ 0 ≤ (fun i => x ^ N.e i.1 i.port) i ∧ (fun i => x ^ N.e i.1 i.port) i ≤ x ^ lo / y ^ lo * (fun i => y ^ N.e i.1 i.port) i ∧ x ^ lo / y ^ lo * (fun i => y ^ N.e i.1 i.port) i ≤ (1 + (theta ^ 90 - 1)) * (fun i => x ^ N.e i.1 i.port) i
    have ⟨p, q⟩ := h i.1 _ (i.port_lt hi)
    --> p : lo ≤ N.e i.1 i.port;  q : N.e i.1 i.port ≤ lo + 90
    obtain ⟨n, e⟩ := Nat.exists_eq_add_of_le p
    --> n : ℕ;  e : N.e i.1 i.port = lo + n
    simp only [e, pow_add, add_sub_cancel]
    --> ⊢ 0 ≤ x ^ lo * x ^ n ∧ x ^ lo * x ^ n ≤ x ^ lo / y ^ lo * (y ^ lo * y ^ n) ∧ x ^ lo / y ^ lo * (y ^ lo * y ^ n) ≤ theta ^ 90 * (x ^ lo * x ^ n)
    refine ⟨by positivity, ?_, ?_⟩ <;> field_simp
    --> ⊢ x ^ n ≤ y ^ n
    · gcongr
    --> ⊢ y ^ n ≤ theta ^ 90 * x ^ n
    · grw [b, mul_pow, pow_le_pow_right₀ one_lt_theta.le (show n ≤ 90 by omega), mul_comm]
  exact (le_total (tt t) (tt 0)).elim (k (tt_pos t) · (tt_near t).2) fun h => (k t0_pos h (tt_near t).1).symm

namespace Record

theorem Sane.floor_pos (h : R.Sane) (hF : Valid F) : 0 < R.floor F := inv_pos.2 ((h.1 0 true).pos hF).1

theorem Sane.floor_le (h : R.Sane) (hF : Valid F) (t y) : R.floor F ≤ weigh slots (R.node.worth t F) R.node.items t y :=
  ((inv_le_iff_one_le_mul₀' ((h.1 t y).pos hF).1).2 ((h.1 t y).2 F hF)).trans_eq Node.mass_eq

theorem Sane.same (h : R.Sane) (t) : |truth t t 0 R.j R.v - nodeMean t t 0 R.j R.v| ≤ amount R.acc := h.2 _ _ _ (by simp)
theorem Sane.cross (h : R.Sane) (t) : |truth 0 t K1 R.j R.v - nodeMean 0 t K1 R.j R.v| ≤ amount R.acc := h.2 _ _ _ (by simp)

namespace Priced

theorem slow (h : R.Priced run V S) (Z : Slow) (t t' b τ k) : Under (fun w => Z.ω w * R.risk V S t (step t' b (fut τ k w))) (Z.mean * amount (R.raw b)) := by
  have hu := (h.above 0 b).1
  --> hu : R.u < NU
  have := h.pos
  --> this : 0 < S
  refine ((light_price (N := R.node) (t := t) (t' := t') (b := b) Z (nx_lt hu b) (fun o p g => V.cost_nonneg (lanes (R.node.v o p) g)) τ k).mul
    (c := S * ex (after R.u b R.ic)) (by positivity)).mono (fun w => ?_) (by grw [mul_left_comm, h.le])
  --> w : W
  --> ⊢ … ≤ S * ex (after R.u b.toNat R.ic) * (Z.ω w * (mu (nx (2 * R.u + b.toNat)) (fut τ k w) * (fun F => dot slots (R.node.worth t (step t' b F)) fun i => V.cost (lanes (R.node.v i.1 i.port) (wsrc i.2.fst))) (fut τ k w)))
  have hF := valid_fut τ k w
  --> hF : Valid (fut τ k w)
  have : 0 ≤ V.price slots (R.node.worth t (step t' b (fut τ k w))) R.node.items :=
    sum_nonneg fun i hi => mul_nonneg ((hF.next ..).worth_nonneg i hi) (V.cost_nonneg _)
  grw [risk, floor, div_inv_eq_mul, mu_after hF hu]
  --> ⊢ Z.ω w * (S * V.price slots (R.node.worth t (step t' b (fut τ k w))) R.node.items * (ex (after R.u b.toNat R.ic) * …)) ≤ S * ex (after R.u b.toNat R.ic) * (Z.ω w * (mu (nx (2 * R.u + b.toNat)) (fut τ k w) * …))
  unfold View.price Node.items
  --> ⊢ Z.ω w * ((S * dot slots … …) * (ex (after R.u b.toNat R.ic) * mu (nx (2 * R.u + b.toNat)) (fut τ k w))) ≤ S * ex (after R.u b.toNat R.ic) * (Z.ω w * (mu (nx (2 * R.u + b.toNat)) (fut τ k w) * (fun F => dot slots (R.node.worth t (step t' b F)) fun i => V.cost (lanes (R.node.v i.1 i.port) (wsrc i.2.fst))) (fut τ k w)))
  linarith only

theorem under (h : R.Priced run V S) (t t' b τ k) : Under (fun w => R.risk V S t (step t' b (fut τ k w))) (amount (R.raw b)) := by
  simpa using h.slow .one t t' b τ k

theorem move (h : R.Priced 0 V S) (b) : |leafMean 0 0 0 R.j R.v b - R.c 0| ≤ amount (R.raw b) := by
  rw [← E_const (R.c 0), leafMean, ← E_sub]
  --> ⊢ |E fun w => (tree R.j R.v).value (decide (R.j < NS)) 0 (fut 0 (0 - List.length R.v) (b :: w)) - R.c 0| ≤ amount (R.raw b.toNat)
  refine ((h.under 0 0 b 0 0).mono (fun w => ?_) le_rfl).abs
  --> w : W  ⊢ |…| ≤ R.risk V S 0 (step 0 b (fut 0 0 w))
  have hF := valid_fut 0 0 (b :: w)
  --> hF : Valid (fut 0 0 (b :: w))
  rw [Node.value_eq, ← h.m, ← h.centre.1, Nat.zero_sub]
  --> ⊢ |(weigh slots ((tree R.j R.v).worth 0 (fut 0 0 (b :: w))) (tree R.j R.v).items).value V.m 0 - V.centre 0| ≤ R.risk V S 0 (step 0 b (fut 0 0 w))
  exact (h.plain rfl).move R.node.nonneg (h.floor_pos hF) (h.floor_le hF 0) hF.worth_nonneg

theorem influence (h : R.Priced 0 V S) (τ b) : gain * |leafMean 0 τ K1 R.j R.v b - leafMean 0 0 0 R.j R.v b| ≤ amount (R.raw b) := by
  have ⟨Z, g, a⟩ := exists_slow
  --> Z : Slow;  g : 1.6 * margin * gain * Z.mean ≤ 1
  --> a : ∀ (t : Fin 3) (k : ℕ) (w : W), Apart (1 + Z.ω w) (fut 0 0 w) (fut t k w)
  have s (τ k) : Under (fun w => Z.ω (b :: w) * R.risk V S 0 (fut τ k (b :: w))) (margin * (Z.mean * amount (R.raw b))) := by
    refine ((h.slow Z 0 (if k = 0 then τ else 0) b τ (k - 1)).mul margin_pos.le).mono (fun w => ?_) le_rfl
    --> w : W  ⊢ … ≤ margin * (Z.ω w * R.risk V S 0 (step (if k = 0 then τ else 0) b (fut τ (k - 1) w)))
    have hF := valid_fut τ k (b :: w)
    --> hF : Valid (fut τ k (b :: w))
    exact (mul_le_mul_of_nonneg_right (Z.slow b w) ((abs_nonneg _).trans
      ((h.plain rfl).move R.node.nonneg (h.floor_pos hF) (h.floor_le hF 0) hF.worth_nonneg))).trans_eq (mul_assoc ..)
  have := fact.mixing.2.2.2.1
  --> this : 0 < gain
  rw [leafMean, leafMean, ← E_sub, Nat.zero_sub]
  --> ⊢ gain * |E fun w => (tree R.j R.v).value (decide (R.j < NS)) 0 (fut τ (K1 - List.length R.v) (b :: w)) - (tree R.j R.v).value (decide (R.j < NS)) 0 (fut 0 0 (b :: w))| ≤ amount (R.raw b.toNat)
  generalize K1 - _ = k
  --> k : ℕ
  --> ⊢ gain * |E fun w => (tree R.j R.v).value (decide (R.j < NS)) 0 (fut τ k (b :: w)) - …| ≤ amount (R.raw b.toNat)
  refine (mul_le_mul_of_nonneg_left ((((s 0 0).add (s τ k)).mul (c := 0.8) (by norm_num)).mono (fun w => ?_) le_rfl).abs this.le).trans
    (by linear_combination amount (R.raw b) * g)
  --> w : W
  --> ⊢ |…| ≤ 0.8 * (Z.ω (b :: w) * R.risk V S 0 (fut 0 0 (b :: w)) + Z.ω (b :: w) * R.risk V S 0 (fut τ k (b :: w)))
  have hF := valid_fut 0 0 (b :: w)
  --> hF : Valid (fut 0 0 (b :: w))
  have hG := valid_fut τ k (b :: w)
  --> hG : Valid (fut τ k (b :: w))
  rw [Node.value_eq, Node.value_eq, ← h.m]
  --> ⊢ |(weigh slots ((tree R.j R.v).worth 0 (fut τ k (b :: w))) (tree R.j R.v).items).value V.m 0 - (weigh slots ((tree R.j R.v).worth 0 (fut 0 0 (b :: w))) (tree R.j R.v).items).value V.m 0| ≤ …
  exact (h.plain rfl).influence R.node.nonneg (h.floor_pos hF) (h.floor_le hF 0) ((a τ k _).worth hF _) (h.floor_pos hG) (h.floor_le hG 0)

theorem switch (h : R.Priced run V S) (hr : run < 2) (τ b) : |E (fun w => R.node.value (R.j < NS) 0 (step τ b (fut τ 0 w))) -
    E fun w => R.node.value (R.j < NS) 0 (step 0 b (fut τ 0 w))| ≤ amount (R.raw b - spare run) := by
  rw [← E_sub]
  --> ⊢ |E fun w => … - …| ≤ amount (R.raw b.toNat - spare run)
  refine (((h.under 0 0 b τ 0).mul (c := 1 / ex (spare run)) (by positivity)).mono (fun w => ?_) ?_).abs
  swap; grw [amount_eq, amount_eq, ← ex_sub]; /-> ⊢ 1 / ex (spare run) * (ex (R.raw b.toNat) / 2 ^ 128) ≤ ex (R.raw b.toNat) / ex (spare run) / 2 ^ 128 -/ exact le_of_eq (by ring)
  --> w : W  ⊢ |…| ≤ 1 / ex (spare run) * R.risk V S 0 (step 0 b (fut τ 0 w))
  have hF := (valid_fut τ 0 w).next 0 b
  --> hF : Valid (step 0 b (fut τ 0 w))
  have a := Apart.worth (x := theta - 1) hF (by simpa using Apart.refl.next (valid_fut τ 0 w) τ b) R.node
  --> a : Within slots (theta - 1) (R.node.worth 0 (step 0 b (fut τ 0 w))) (R.node.worth 0 (step τ b (fut τ 0 w)))
  have ⟨_, _, _, _, _, t, s, _⟩ := fact.slopes
  --> left✝⁴ : 0 < tt 2;  left✝³ : tt 2 < tt 0;  left✝² : tt 0 < tt 1;  left✝¹ : tt 1 ≤ theta * tt 0
  --> left✝ : tt 0 ≤ theta * tt 2;  t : theta ≤ 1 + ↑STEP / 16777216;  s : STEP ≤ 128
  --> right✝ : K1 ≤ 400 ∧ tt 1 * ex LT ≤ 1 ∧ ↑TL ≤ tt 2 * 4294967296
  have ⟨_, _, _, _, _, s0, s1⟩ := fact.rules
  --> left✝⁴ : ∀ k < 2, gauge k < NRAW ∧ kind (gauge k) = k ∧ 0 < life (gauge k) ∧ 0 < budget k
  --> left✝³ : stress 0 0 = 0;  left✝² : 2 * gain ≤ ex (stress 0 1);  left✝¹ : stress 1 0 = 8192
  --> left✝ : stress 1 1 = 8192;  s0 : 1.15 * (theta - 1) * ex (spare 0) ≤ 1;  s1 : ex (spare 1) ≤ 90
  have z : theta - 1 ≤ 0.001 := by grw [t, s]; /-> ⊢ 1 + ↑128 / 16777216 - 1 ≤ 1e-3 -/ norm_num
  have p : 0 ≤ R.risk V S 0 (step 0 b (fut τ 0 w)) :=
    div_nonneg (mul_nonneg h.pos.le (sum_nonneg fun i hi => mul_nonneg (hF.worth_nonneg i hi) (V.cost_nonneg _))) (h.floor_pos hF).le
  rw [Node.value_eq, Node.value_eq, ← h.m]
  --> ⊢ |(weigh slots (R.node.worth 0 (step τ b (fut τ 0 w))) R.node.items).value V.m 0 - (weigh slots (R.node.worth 0 (step 0 b (fut τ 0 w))) R.node.items).value V.m 0| ≤ …
  interval_cases run
  --> h : R.Priced 0 V S;  hr : 0 < 2  ⊢ … ≤ 1 / ex (spare 0) * R.risk V S 0 (step 0 b (fut τ 0 w))
  · exact ((h.plain rfl).tilt R.node.nonneg (h.floor_pos hF) (h.floor_le hF 0) a z).trans (mul_le_mul_of_nonneg_right ((le_div_iff₀ (ex_pos _)).2 s0) p)
  --> h : R.Priced 1 V S;  hr : 1 < 2  ⊢ … ≤ 1 / ex (spare 1) * R.risk V S 0 (step 0 b (fut τ 0 w))
  · refine ((h.fancy rfl).1.tilt R.node.nonneg (h.floor_pos hF) (h.floor_le hF 0) a z ?_).trans (mul_le_mul_of_nonneg_right (by gcongr) p)
    --> ⊢ 90 * (theta - 1) ≤ ↑(90 + (K1 - List.length R.v)) * (↑STEP / 16777216)
    grw [t, ← Nat.le_add_right]
    --> ⊢ 90 * (1 + ↑STEP / 16777216 - 1) ≤ ↑90 * (↑STEP / 16777216)
    simp

theorem twin (h : R.Priced 1 V S) (b) : |leafMean V.τ V.τ 0 R.j R.v b - leafMean 0 V.τ K1 R.j R.v b - (R.c V.τ - R.c 0)| ≤ amount (R.raw b) := by
  rw [← E_const (R.c _ - _), leafMean, leafMean, ← E_sub, ← E_sub, Nat.zero_sub]
  --> ⊢ |E fun w => (tree R.j R.v).value (decide (R.j < NS)) V.τ (fut V.τ 0 (b :: w)) - (tree R.j R.v).value (decide (R.j < NS)) 0 (fut V.τ (K1 - List.length R.v) (b :: w)) - (R.c ↑V.τ - R.c 0)| ≤ amount (R.raw b.toNat)
  refine ((h.under V.τ V.τ b V.τ 0).mono (fun w => ?_) le_rfl).abs
  --> w : W  ⊢ |…| ≤ R.risk V S V.τ (step V.τ b (fut V.τ 0 w))
  have hF := valid_fut V.τ 0 (b :: w)
  --> hF : Valid (fut V.τ 0 (b :: w))
  have ⟨f, r, _⟩ := h.fancy rfl
  --> f : Fancy V (↑(90 + (K1 - List.length R.v)) * (↑STEP / 16777216)) S;  r : R.node.Ranged
  --> right✝ : |R.c 1 + R.c 2 - 2 * R.c 0| ≤ amount R.bend
  have ⟨_, _, _, _, _, _, s, k, _⟩ := fact.slopes
  --> left✝⁵ : 0 < tt 2;  left✝⁴ : tt 2 < tt 0;  left✝³ : tt 0 < tt 1;  left✝² : tt 1 ≤ theta * tt 0
  --> left✝¹ : tt 0 ≤ theta * tt 2;  left✝ : theta ≤ 1 + ↑STEP / 16777216;  s : STEP ≤ 128;  k : K1 ≤ 400
  --> right✝ : tt 1 * ex LT ≤ 1 ∧ ↑TL ≤ tt 2 * 4294967296
  have l := h.floor_pos hF
  --> l : 0 < R.floor (fut V.τ 0 (b :: w))
  have n : 90 + (K1 - R.v.length) ≤ 490 := by omega
  rw [Node.value_eq, Node.value_eq, ← h.m, ← h.centre.1, ← h.centre.2]
  --> ⊢ |(weigh slots ((tree R.j R.v).worth V.τ (fut V.τ 0 (b :: w))) (tree R.j R.v).items).value V.m V.τ - (weigh slots ((tree R.j R.v).worth 0 …) (tree R.j R.v).items).value V.m 0 - (V.centre V.τ - V.centre 0)| ≤ …
  refine (f.twin (w := R.node.worth V.τ _) R.node.nonneg (div_pos l (b := 1.01) (by norm_num)) (fun y => ?_)
    (.mul ?_ (r.within V.τ) ((apart_fut V.τ _ (b :: w)).within (valid_fut ..)).symm) (by grw [n, s]; /-> ⊢ ↑490 * (↑128 / 16777216) ≤ 4e-3 -/ norm_num)
    fun y => by field_simp; linarith only [h.floor_le hF V.τ y, l]).trans_eq (by rw [mul_div_cancel₀ _ (by norm_num)]; /-> ⊢ S * V.price slots (R.node.worth V.τ (fut V.τ 0 (b :: w))) R.node.items / R.floor (fut V.τ 0 (b :: w)) = … -/ rfl)
  --> y : Bool
  --> ⊢ R.floor (fut V.τ 0 (b :: w)) / 1.01 ≤ weigh slots (R.node.worth V.τ (fut V.τ 0 (b :: w))) R.node.items 0 y
  · grw [h.floor_le hF 0 y, weigh, dot, sum_div]
    --> ⊢ ∑ i ∈ slots, R.node.worth 0 (fut V.τ 0 (b :: w)) i * R.node.items i 0 y / 1.01 ≤ …
    refine sum_le_sum fun i hi => ?_
    --> i : Slot;  hi : i ∈ slots
    --> ⊢ … ≤ R.node.worth V.τ (fut V.τ 0 (b :: w)) i * (fun x => R.node.items x 0 y) i
    have ⟨_, _, e⟩ := r
    --> w✝ : ℕ;  left✝ : w✝ < 900;  e : ∀ (o : Bool), ∀ p < 53, w✝ ≤ R.node.e o p ∧ R.node.e o p ≤ w✝ + 90
    replace e : R.node.e i.1 i.port ≤ 990 := by given [e i.1 _ (i.port_lt hi)] omega
    have := hF.share_nonneg hi
    --> this : 0 ≤ Slot.share (fut V.τ 0 (b :: w)) i
    have := R.node.nonneg i y
    --> this : 0 ≤ R.node.items i 0 y
    dsimp [Node.worth]
    --> ⊢ tt 0 ^ R.node.e i.1 i.port * Slot.share (fut V.τ 0 (b :: w)) i * R.node.items i 0 y / 1.01 ≤ tt ↑V.τ ^ R.node.e i.1 i.port * Slot.share (fut V.τ 0 (b :: w)) i * R.node.items i 0 y
    grw [(tt_near V.τ).2, mul_pow, show theta ^ R.node.e i.1 i.port ≤ 1.01 by grw [theta_pow e, e, s]; /-> ⊢ 1 + 1.01 * (↑990 * (↑128 / 16777216)) ≤ 1.01 -/ norm_num]
    --> ⊢ 1.01 * tt ↑V.τ ^ R.node.e i.1 i.port * Slot.share (fut V.τ 0 (b :: w)) i * R.node.items i 0 y / 1.01 ≤ …
    exact le_of_eq (by ring)
  --> ⊢ (1 + (theta ^ 90 - 1)) * (1 + (theta ^ (K1 - List.length R.v) - 1)) ≤ 1 + 1.01 * (↑(90 + (K1 - List.length R.v)) * (↑STEP / 16777216))
  · grw [← theta_pow (by omega), pow_add, add_sub_cancel, add_sub_cancel]

end Priced

theorem Sound.next {Q : Record} (h : R.Sound run) (hr : run < 2) (hj : Q.j = R.j) (hv : Q.v = b :: R.v) (hu : Q.u = nx (2 * R.u + b))
    (hi : after R.u b R.ic ≤ Q.ic) (f : Q.node.Fits)
    (ha : plus (plus (fuzz Q.u 0 (Q.node.e false 0) (Q.node.e false 11)) (fuzz Q.u 1 (Q.node.e true 0) (Q.node.e true 11)) + Q.ic - 8388608)
      (if R.v.length < K1 then R.acc else plus R.acc (R.raw b - spare run)) ≤ Q.acc) : Q.Sane := by
  obtain ⟨j, u, ic, acc, _, v, _⟩ := Q
  --> j u ic acc : ℕ;  v : W;  raw✝ : ℕ → ℕ;  c✝ : ℕ → ℝ
  --> hj : { j := j, u := u, ic := ic, acc := acc, bend := bend✝, v := v, raw := raw✝, c := c✝ }.j = R.j
  --> hv : { j := j, u := u, ic := ic, acc := acc, bend := bend✝, v := v, raw := raw✝, c := c✝ }.v = b :: R.v
  --> hu : { j := j, u := u, ic := ic, acc := acc, bend := bend✝, v := v, raw := raw✝, c := c✝ }.u = nx (2 * R.u + b.toNat)
  --> hi : after R.u b.toNat R.ic ≤ { j := j, u := u, ic := ic, acc := acc, bend := bend✝, v := v, raw := raw✝, c := c✝ }.ic
  --> f : { j := j, u := u, ic := ic, acc := acc, bend := bend✝, v := v, raw := raw✝, c := c✝ }.node.Fits
  --> ⊢ { j := j, u := u, ic := ic, acc := acc, bend := bend✝, v := v, raw := raw✝, c := c✝ }.Sane
  obtain ⟨V, S, -, h⟩ := h 0 (by simp)
  --> V : View;  S : ℝ;  h : R.Priced run V S
  dsimp only [node] at hj hv hu hi f ha
  --> hj : j = R.j;  hv : v = b :: R.v;  hu : u = nx (2 * R.u + b.toNat);  hi : after R.u b.toNat R.ic ≤ ic
  --> f : (tree j v).Fits
  --> ha : plus (plus (fuzz u 0 ((tree j v).e false 0) ((tree j v).e false 11)) (fuzz u 1 ((tree j v).e true 0) ((tree j v).e true 11)) + ic - 8388608) … ≤ acc
  subst hj hv hu
  --> f : (tree R.j (b :: R.v)).Fits
  --> ha : plus (plus (fuzz (nx (2 * R.u + b.toNat)) 0 ((tree R.j (b :: R.v)).e false 0) ((tree R.j (b :: R.v)).e false 11)) (fuzz (nx (2 * R.u + b.toNat)) 1 ((tree R.j (b :: R.v)).e true 0) ((tree R.j (b :: R.v)).e true 11)) + ic - 8388608) … ≤ acc
  --> ⊢ { j := R.j, u := nx (2 * R.u + b.toNat), ic := ic, acc := acc, bend := bend✝, v := b :: R.v, raw := raw✝, c := c✝ }.Sane
  rewrite [tree] at f ha
  --> f : ((tree R.j R.v).next b).Fits
  --> ha : plus (plus (fuzz (nx (2 * R.u + b.toNat)) 0 (((tree R.j R.v).next b).e false 0) (((tree R.j R.v).next b).e false 11)) (fuzz (nx (2 * R.u + b.toNat)) 1 (((tree R.j R.v).next b).e true 0) (((tree R.j R.v).next b).e true 11)) + ic - 8388608) … ≤ acc
  have a (t y) := ((h.above t y).next t b).mono hi
  --> a : ∀ (t : Fin 3) (y : Bool), Above (nx (2 * R.u + b.toNat)) ic fun F => (R.node.lane t y).mass t (step t b F)
  have k (t y F) := (Node.Fits.steps f t y).mass (F := F)
  --> k : ∀ (t : Fin 3) (y : Bool) (F : Val), Valid F → (((tree R.j R.v).next b).lane t y).mass t F - ((tree R.j R.v).lane t y).mass t (step t b F) ∈ Set.Icc 0 ((((tree R.j R.v).next b).lane t y).noise t F)
  have c (t y) := ((a t y).round (k t y)).1
  --> c : ∀ (t : Fin 3) (y : Bool), Above (nx (2 * R.u + b.toNat)) ic ((((tree R.j R.v).next b).lane t y).mass t)
  refine ⟨c, fun t τ n e => le_trans ?_ ((amount_plus ..).trans (amount_mono ha))⟩
  --> t τ : Fin 3;  n : ℕ;  e : τ = t ∧ n = 0 ∨ t = 0 ∧ n = K1  ⊢ (long)
  rewrite [nodeMean_eq (v := b :: R.v) (c t), abs_sub_comm]
  have := round_mean (e := ((R.node.next b).lane t b).noise t) (a t) (k t) (light_noise (a t b).1 _ t) rfl rfl (R.j < NS) τ (n - (b :: R.v).length)
  simp only [show ∀ N : Node, (N.lane t b).e = N.e from fun _ => (rfl), Bool.toNat_false, Bool.toNat_true] at this
  refine (abs_sub_le ..).trans (add_le_add this ?_)
  --> ⊢ |(E fun w => score (decide (R.j < NS)) ((R.node.lane t true).mass t (step t b (fut τ (n - (b :: R.v).length) w)) / (R.node.lane t false).mass t (step t b (fut τ (n - (b :: R.v).length) w)))) - truth t τ n ….j { j := R.j, u := nx (2 * R.u + b.toNat), ic := ic, acc := acc, bend := bend✝, v := b :: R.v, raw := raw✝, c := c✝ }.v| ≤ amount (if List.length R.v < K1 then R.acc else plus R.acc (R.raw b.toNat - spare run))
  change |E (fun w => R.node.value _ t (step t b (fut τ (n - R.v.length - 1) w))) - _| ≤ _
  --> ⊢ |(E fun w => R.node.value (decide (R.j < NS)) t (step t b (fut τ (n - List.length R.v - 1) w))) - …| ≤ …
  grw [abs_sub_comm, truth, add_sub_assoc, abs_add_le, h.near t τ n e]
  --> ⊢ amount R.acc + |leafMean t τ n … R.v b - E fun w => R.node.value (decide (R.j < NS)) t (step t b (fut τ (n - List.length R.v - 1) w))| ≤ …
  split_ifs with g
  --> g : List.length R.v < K1  ⊢ … ≤ amount R.acc
  · obtain ⟨rfl, rfl⟩ | ⟨rfl, rfl⟩ := e <;> simp [leafMean, fut, Nat.sub_ne_zero_of_lt g]
  --> g : ¬List.length R.v < K1  ⊢ … ≤ amount (plus R.acc (R.raw b.toNat - spare run))
  grw [← amount_plus, ← h.switch hr τ b]
  --> ⊢ … ≤ amount R.acc + |(E fun w => R.node.value (decide (R.j < NS)) 0 (step τ b (fut τ 0 w))) - E fun w => R.node.value (decide (R.j < NS)) 0 (step 0 b (fut τ 0 w))|
  obtain ⟨rfl, rfl⟩ | ⟨rfl, rfl⟩ := e <;> simp [leafMean, fut, show K1 - R.v.length = 0 by omega]

end Record

def Truth.value : Truth 0 0 where
  Y := truth 0 0 0
  near R h b := by
    --> ⊢ |truth 0 0 0 R.j (b :: R.v) - sigma 0 0 * if 0 = 0 then R.c 0 else R.c 1 - R.c 0| ≤ amount (R.raw b.toNat) + (amount R.acc * ex (stress 0 0) + amount R.bend)
    obtain ⟨V, S, -, h⟩ := h 0 le_rfl
    --> h : R.Priced 0 V S
    grw [fact.rules.2.1, ex_zero, mul_one, ← (amount_pos R.bend).le, add_zero, ← h.move b, ← h.same 0, ← abs_add_le]
    --> ⊢ … ≤ |leafMean 0 0 0 R.j R.v b - R.c 0 + (truth 0 0 0 R.j R.v - nodeMean 0 0 0 R.j R.v)|
    exact le_of_eq congr(|$(by simp [truth, sigma]; ring)|)

def Truth.influence (τ : Fin 3) (s : ℝ) (hs : |s| = 1) : Truth 0 1 where
  Y j v := s * gain * (truth 0 τ K1 j v - truth 0 0 0 j v)
  near R h b := by
    --> ⊢ |s * gain * (truth 0 τ K1 R.j (b :: R.v) - truth 0 0 0 R.j (b :: R.v)) - sigma 0 1 * if 0 = 0 then R.c 0 else R.c 1 - R.c 0| ≤ amount (R.raw b.toNat) + (amount R.acc * ex (stress 0 1) + amount R.bend)
    obtain ⟨V, S, -, h⟩ := h 0 le_rfl
    --> h : R.Priced 0 V S
    have g := fact.mixing.2.2.2.1
    --> g : 0 < gain
    simp [sigma, hs, abs_of_pos g, truth]
    --> ⊢ gain * |truth 0 τ K1 R.j R.v - nodeMean 0 τ K1 R.j R.v + leafMean 0 τ K1 R.j R.v b - (truth 0 0 0 R.j R.v - nodeMean 0 0 0 R.j R.v + leafMean 0 0 0 R.j R.v b)| ≤ …
    grw [add_sub_add_comm, abs_add_le, abs_sub, h.same, h.cross, ← h.influence τ b, ← fact.rules.2.2.1]
    --> ⊢ gain * (amount R.acc + amount R.acc + |leafMean 0 τ K1 R.j R.v b - leafMean 0 0 0 R.j R.v b|) ≤ gain * |leafMean 0 τ K1 R.j R.v b - leafMean 0 0 0 R.j R.v b| + (amount R.acc * (2 * gain) + amount R.bend)
    linarith only [amount_pos R.bend]

def Truth.twin (τ : Fin 3) (hτ : τ ≠ 0) (ch : Bool) : Truth 1 ch where
  Y j v := sigma 1 ch * (3 - 2 * τ.val) * (truth τ τ 0 j v - truth 0 τ K1 j v)
  near R h b := by
    --> ⊢ |sigma 1 ch.toNat * (3 - 2 * ↑↑τ) * (truth τ τ 0 R.j (b :: R.v) - truth 0 τ K1 R.j (b :: R.v)) - sigma 1 ch.toNat * if 1 = 0 then R.c 0 else R.c 1 - R.c 0| ≤ amount (R.raw b.toNat) + (amount R.acc * ex (stress 1 ch.toNat) + amount R.bend)
    obtain ⟨V, S, e, h⟩ := h τ τ.is_le
    --> e : V.τ = τ;  h : R.Priced 1 V S
    have := And.intro (And.intro (e ▸ h.twin b) (h.fancy rfl).2.2) (And.intro (h.same τ) (h.cross τ))
    --> this : (|leafMean τ τ 0 R.j R.v b - leafMean 0 τ K1 R.j R.v b - (R.c ↑τ - R.c 0)| ≤ amount (R.raw b.toNat) ∧ |R.c 1 + R.c 2 - 2 * R.c 0| ≤ amount R.bend) ∧ |truth τ τ 0 R.j R.v - nodeMean τ τ 0 R.j R.v| ≤ amount R.acc ∧ |truth 0 τ K1 R.j R.v - nodeMean 0 τ K1 R.j R.v| ≤ amount R.acc
    obtain rfl | rfl : τ = 1 ∨ τ = 2 := by omega
    --> ⊢ |sigma 1 ch.toNat * (3 - 2 * ↑↑1) * (truth 1 1 0 R.j (b :: R.v) - truth 0 1 K1 R.j (b :: R.v)) - …| ≤ …
    all_goals cases ch <;> norm_num [sigma, truth, fact.rules, ex_lit, abs_le] at this ⊢ <;> constructor <;> linarith only [this]

end Numerics

end
end

section -- U.Tape


/-! What the words of a block compute: headers, copies, gates and imports. -/
noncomputable section
namespace Numerics
open Finset RD

scoped notation "EXP" => (17179869184 : ℕ)
scoped notation "P24" => (16777216 : ℕ)
scoped notation "P32" => (4294967296 : ℕ)
scoped notation "P48" => (281474976710656 : ℕ)
scoped notation "P54" => (18014398509481984 : ℕ)
scoped notation "UNIT" => (9223372036854775808 : ℕ)

def coin (d : Chance.Draw) (pos : ℕ) : ℕ := Chance.randint (Chance.part d pos) 0 P32

variable {run start stop : ℕ} {L : Log run start stop} {c : Cx run start stop} {a v own e fin i pos h D g l n q x y : ℕ}

theorem digits (x B a b : ℕ) (h : a + B * b = x ∧ a < B := by omega) : x / B = b ∧ x % B = a := (Nat.div_mod_unique h.2.pos).2 h

theorem ite_more (p : Prop) {_ : Decidable p} (a b : ℕ) : (if p then a + b else a) = a + if p then b else 0 := by split <;> rfl

theorem sum_first {M : Type} [AddCommMonoid M] (f : ℕ → M) (a m n : ℕ) :
    ∑ i ∈ Ico a n, f i = (∑ i ∈ range m, if i < n - a then f (a + i) else 0) + ∑ i ∈ Ico (a + m) n, f i := by
  induction m with
  --> ⊢ ∑ i ∈ Ico a n, f i = (∑ i ∈ range 0, if i < n - a then f (a + i) else 0) + ∑ i ∈ Ico (a + 0) n, f i
  | zero => simp
  | succ m ih =>
    --> ih : ∑ i ∈ Ico a n, f i = (∑ i ∈ range m, if i < n - a then f (a + i) else 0) + ∑ i ∈ Ico (a + m) n, f i
    --> ⊢ ∑ i ∈ Ico a n, f i = (∑ i ∈ range (m + 1), if i < n - a then f (a + i) else 0) + ∑ i ∈ Ico (a + (m + 1)) n, f i
    rw [ih, sum_range_succ, add_assoc, ← add_assoc a]
    --> ⊢ (∑ i ∈ range m, if i < n - a then f (a + i) else 0) + ∑ i ∈ Ico (a + m) n, f i = (∑ x ∈ range m, if x < n - a then f (a + x) else 0) + ((if m < n - a then f (a + m) else 0) + ∑ i ∈ Ico (a + m + 1) n, f i)
    split
    --> h✝ : m < n - a
    --> ⊢ … = (∑ i ∈ range m, if i < n - a then f (a + i) else 0) + (f (a + m) + ∑ i ∈ Ico (a + m + 1) n, f i)
    · rw [← sum_eq_sum_Ico_succ_bot (by omega)]
    --> h✝ : ¬m < n - a
    --> ⊢ … = (∑ i ∈ range m, if i < n - a then f (a + i) else 0) + (0 + ∑ i ∈ Ico (a + m + 1) n, f i)
    · rw [Ico_eq_empty (by omega), Ico_eq_empty (by omega), zero_add]

theorem chunk {f : ℕ → ℕ} (m) (hx : x = ∑ i ∈ range m, if i < n - a then f (a + i) else 0) (hy : y = ∑ i ∈ Ico (a + m) n, f i) :
    (if n ≤ a then 0 else x + y) = ∑ i ∈ Ico a n, f i := by
  split
  --> h✝ : n ≤ a  ⊢ 0 = ∑ i ∈ Ico a n, f i
  · simp [*]
  --> h✝ : ¬n ≤ a  ⊢ x + y = ∑ i ∈ Ico a n, f i
  · rw [hx, hy, ← sum_first]

theorem Cx.locals_eq (hq : q < 65536) (hn : n ≤ 60) : c.locals q n = ∑ i ∈ Ico 0 n, c.term (q + (71 - (12 + i))) := by
  have e (q) : c.locals_term q = c.term q := by rw [locals_term.eq, term.eq]
  rewrite [locals.eq]
  --> ⊢ (if n ≤ 0 then 0 else c.locals_some (q + 48) n + if n ≤ 12 then 0 else c.locals_some (q + 36) (n - 12) + if n ≤ 24 then 0 else c.locals_some (q + 24) (n - 24) + if n ≤ 36 then 0 else c.locals_some (q + 12) (n - 36) + if n ≤ 48 then 0 else c.locals_some (q + 0) (n - 48) + 0) = …
  iterate 5
    refine chunk 12 ?_ ?_
    · rewrite [locals_some.eq, Nat.mod_eq_of_lt (by omega)]
      simp only [ite_more]
      simp [e, sum_range_succ, add_assoc q]
  --> ⊢ 0 = ∑ i ∈ Ico (48 + 12) n, c.term (q + (71 - (12 + i)))
  simp [hn]

theorem Cx.wires_eq (hq : q < 65536) (hn : n ≤ 21) : c.wires h (q + 79) n = ∑ i ∈ Ico 0 n, c.term_1 h (q + (72 + (7 + i))) := by
  have e (q) : c.wires_term h q = c.term_1 h q := by rw [wires_term.eq, term_1.eq]
  rewrite [wires.eq]
  --> ⊢ (if n ≤ 0 then 0 else c.wires_some h (q + 79 + 0) n + if n ≤ 7 then 0 else c.wires_some h (q + 79 + 7) (n - 7) + if n ≤ 14 then 0 else c.wires_some h (q + 79 + 14) (n - 14) + 0) = …
  iterate 3
    refine chunk 7 ?_ ?_
    · rewrite [wires_some.eq, Nat.mod_eq_of_lt (by omega)]
      simp only [ite_more]
      simp [e, sum_range_succ, add_assoc q]
  --> ⊢ 0 = ∑ i ∈ Ico (14 + 7) n, c.term_1 h (q + (72 + (7 + i)))
  simp [hn]

theorem Cx.gather_eq (hq : q < 2147483648) (hn : n ≤ 20) : c.gather g q n = ∑ i ∈ Ico 0 n, c.gather_term g (q + i) := by
  rewrite [gather.eq]
  --> ⊢ (if n ≤ 0 then 0 else c.gather_some g (q + 0) n + if n ≤ 5 then 0 else c.gather_some g (q + 5) (n - 5) + if n ≤ 10 then 0 else c.gather_some g (q + 10) (n - 10) + if n ≤ 15 then 0 else c.gather_some g (q + 15) (n - 15) + 0) = …
  iterate 4
    refine chunk 5 ?_ ?_
    · rewrite [gather_some.eq, Nat.mod_eq_of_lt (by omega)]
      simp only [ite_more]
      simp [sum_range_succ, add_assoc q]
  --> ⊢ 0 = ∑ i ∈ Ico (15 + 5) n, c.gather_term g (q + i)
  simp [hn]

theorem staged (f : ℕ → ℕ) (m n) : ∑ i ∈ range n, f i =
    (∑ i ∈ range m, if i < n then f i else 0) + if m < n then ∑ i ∈ Ico 0 (n - m), f (m + i) else 0 := by
  rw [range_eq_Ico, sum_first f 0 m n]
  --> ⊢ (∑ i ∈ range m, if i < n - 0 then f (0 + i) else 0) + ∑ i ∈ Ico (0 + m) n, f i = …
  simp +contextual [sum_Ico_eq_sum_range]

def Live (p k n : ℕ) : Prop := 11 * k ≤ p ∧ p < 11 * k + n
def Made (v g : ℕ) : Prop := g < NG ∧ v < 55 ∧ Live (home v) (kind g) (if v < 53 then life g else 1)

theorem Made.source [Fact Facts] (h : Made v g) (hg : ¬g < NRAW) (hi : i < nl g) : Made v (lsrc (lfirst g + i)) := by
  have ⟨a, b, c, d⟩ := local_mem h.1 hi
  --> a : lfirst g + i < NY;  b : ldst (lfirst g + i) = g;  c : lsrc (lfirst g + i) < g
  --> d : kind (lsrc (lfirst g + i)) = kind g
  have := (fact.locals _ a).2.2.2.2.2
  --> this : if ldst (lfirst g + i) < NRAW then lwire (lfirst g + i) = NX else lwire (lfirst g + i) < NX ∧ wsrc (lwire (lfirst g + i)) = lsrc (lfirst g + i) ∧ wlag (lwire (lfirst g + i)) = wlag (outlet (lfirst g + i)) ∧ span (lwire (lfirst g + i)) = span (outlet (lfirst g + i)) ∧ life (ldst (lfirst g + i)) ≤ life (lsrc (lfirst g + i))
  grind [Made, Live]

@[simp] theorem bit_div (n) (b : Bool) : (2 * n + b.toNat) / 2 = n := by given [bit_lt b] omega
@[simp] theorem bit_mod (n) (b : Bool) : (2 * n + b.toNat) % 2 = b := by given [bit_lt b] omega

namespace Log

theorem tape_eq (L : Log run start stop) (pos) : L.tape pos = @rule run start stop (coin L.dice pos) pos fun y _ => L.tape y := by
  rewrite [tape.eq, coin]
  --> ⊢ play.tape run start stop L.dice pos = rule (Chance.randint (Chance.part L.dice pos) 0 4294967296) pos fun y x => play.tape run start stop L.dice y
  exact tape_rule pos

theorem causal {M : Log run start stop} (h : ∀ i < n, coin M.dice i = coin L.dice i) (i) (hi : i < n) : M.tape i = L.tape i := by
  induction i using Nat.strong_induction_on with | _ i ih
  --> ih : ∀ m < i, m < n → M.tape m = L.tape m
  rewrite [tape_eq, L.tape_eq, h i hi]
  --> ⊢ (rule (coin L.dice i) i fun y x => M.tape y) = rule (coin L.dice i) i fun y x => L.tape y
  exact congrArg _ (funext₂ fun y hy => ih y hy (lt_trans hy hi))

structure Word (L : Log run start stop) (c : Cx run start stop) (pos h D : ℕ) : Prop where
  pos_eq : c.pos = pos
  look : ∀ i < pos, c.look i 0 = L.tape i
  plain : ∀ n, D % 256 = n → ¬n < 128 → L.tape pos = if n = 132 then D / 256 else if n = 133 then c.look (owner h + D / 256) 0
    else if n = 134 then if h < P54 then h else h - 18014398509481983 else c.other_some h D
  gate : ∀ a ≤ 72, ∀ b ≤ 28, ∀ q < 65536, D / P48 = q → D % 65536 = a + 256 * b →
    L.tape pos = 4 * (∑ i ∈ range b, c.term_1 h (q + (72 + i)) + ∑ i ∈ range a, c.term (q + (71 - i)))

theorem exists_word (p : pos ≠ 0) (hh : L.tape ((pos - 1) / 64 * 64) = h) (hD : rom (262144 + 64 * (h % 4096) + pos % 64) = D) : ∃ c, L.Word c pos h D := by
  obtain ⟨c, rfl, l, e⟩ : ∃ c : Cx run start stop, c.pos = pos ∧ (∀ i < pos, c.look i 0 = L.tape i) ∧ L.tape pos = c.word :=
    ⟨⟨coin L.dice pos, pos, L.tape⟩, rfl, fun _ h => dif_pos h, by rewrite [word_rule]; /-> ⊢ L.tape pos = rule { coin := coin L.dice pos, pos := pos, tape := L.tape }.coin { coin := coin L.dice pos, pos := pos, tape := L.tape }.pos fun y a => { coin := coin L.dice pos, pos := pos, tape := L.tape }.tape y -/ exact L.tape_eq pos⟩
  --> ⊢ ∃ c_1, L.Word c_1 c.pos h D
  rewrite [Cx.word.eq] at e
  simp only [p, if_false, l _ (show (c.pos - 1) / 64 * 64 < c.pos by omega), hh, hD, ite_more] at e
  refine ⟨c, rfl, l, fun n a b => e.trans ?_, fun a ha b hb q hq k _ => e.trans ?_⟩ <;> clear e hh hD
  --> n : ℕ;  a : D % 256 = n;  b : ¬n < 128  ⊢ (long)
  · rw [a, if_neg b, Cx.other.eq]
  --> a : ℕ;  ha : a ≤ 72;  b : ℕ;  hb : b ≤ 28;  q : ℕ;  hq : q < 65536;  k : D / 281474976710656 = q
  --> x✝ : D % 65536 = a + 256 * b  ⊢ (long)
  · have : D % 256 = a ∧ D / 256 % 256 = b ∧ a < 128 := by clear k; omega
    rewrite [staged _ 7 b, staged _ 12 a, ← c.locals_eq hq (by omega), ← c.wires_eq hq (by omega)]
    simp only [this, k, if_true, sum_range_succ, sum_range_zero, Nat.reduceAdd, Nat.reduceSub]

structure Block (L : Log run start stop) (a v own e fin : ℕ) : Prop where
  bounds : run < 2 ∧ v < 59 ∧ a % 64 = 0 ∧ e < 16384 ∧ own < a ∧ a + extent run v ≤ fin ∧ fin ≤ P24 ∧ 64 ≤ extent run v
  head : L.tape a = head run v + 65536 * own + 1099511627776 * e

theorem Block.of (h : L.block a v own e fin = 1) (k : run < 2 ∧ v < 59 ∧ fin ≤ P24 := by omega) : L.Block a v own e fin :=
  have ⟨a, b, c, d, e⟩ := yes (block.eq ..) h
  ⟨⟨k.1, k.2.1, a, c, d, e, k.2.2, extent.eq .. ▸ Nat.le_mul_of_pos_right _ (Nat.add_one_pos _)⟩, b⟩

def lane (L : Log run start stop) (a l g : ℕ) : ℕ := L.tape (a + (goff run g + l))
@[irreducible] def finish (L : Log run start stop) (a : ℕ) : ℕ := a + 64 * (L.tape a / P54 + 1)

/-- A wire reads through the table entry at `i`. -/
def Reads (L : Log run start stop) (a i e l x w : ℕ) : Prop := i < a ∧ L.tape i % EXP + (goff run (wsrc x) + l) < a ∧ e ≤ L.tape i / EXP ∧
  L.tape i / EXP < 32768 ∧ w = wired (3 * wid x + (l / 2 + 1024 * (L.tape i / EXP - e))) (L.lane (L.tape i % EXP) l (wsrc x))

namespace Block
variable [Fact Facts] (B : L.Block a v own e fin)
include B

theorem shape : ∃ lo n, lo + n < 4096 ∧ Numerics.head run v = lo + P54 * n ∧ extent run v = 64 * (n + 1) ∧
    (∀ i, order run v i = rom (262144 + 64 * lo + i)) ∧ ∀ k < n, order run v (64 * k) = 134 := by
  have ⟨x, _, y⟩ := fact.heads run B.1.1 v B.1.2.1
  --> x : 64 * (Numerics.head run v % 18014398509481984) + extent run v ≤ 262144
  --> left✝ : extent run v < 65536
  --> y : ∀ i < Numerics.head run v / 18014398509481984, order run v (64 * i) = 134
  have := extent.eq run v
  --> this : extent run v = 64 * (Numerics.head run v / 18014398509481984 + 1)
  refine ⟨_, _, ?_, (Nat.mod_add_div ..).symm, this, fun i => ?_, y⟩
  --> ⊢ Numerics.head run v % 18014398509481984 + Numerics.head run v / 18014398509481984 < 4096
  · omega
  --> i : ℕ  ⊢ order run v i = rom (262144 + 64 * (Numerics.head run v % 18014398509481984) + i)
  · rw [order.eq, ← Nat.mod_mod_of_dvd _ (show 65536 ∣ P54 by norm_num), Nat.mod_eq_of_lt (b := 65536) (by omega)]

omit [Fact Facts] in
theorem fields (hx : x < 4096) (k : h = x + P54 * n + 65536 * own + 1099511627776 * e) :
    h % 4096 = x ∧ owner h = own ∧ h / 1099511627776 % 16384 = e ∧ h / P54 = n := by
  have := B.1
  --> this : run < 2 ∧ v < 59 ∧ a % 64 = 0 ∧ e < 16384 ∧ own < a ∧ a + extent run v ≤ fin ∧ fin ≤ 16777216 ∧ 64 ≤ extent run v
  rewrite [owner.eq, (digits h 65536 x (own + P24 * (e + 16384 * n))).1, (digits h 1099511627776 (x + 65536 * own) (e + 16384 * n)).1,
    (digits h P54 (x + 65536 * own + 1099511627776 * e) n).1]
  --> ⊢ h % 4096 = x ∧ (own + 16777216 * (e + 16384 * n)) % 16777216 = own ∧ (e + 16384 * n) % 16384 = e ∧ n = n
  omega

theorem header : owner (L.tape a) = own ∧ L.finish a = a + extent run v := by
  have ⟨lo, n, _, x, y, _⟩ := B.shape
  --> lo n : ℕ;  left✝ : lo + n < 4096;  x : Numerics.head run v = lo + 18014398509481984 * n
  --> y : extent run v = 64 * (n + 1)
  --> right✝ : (∀ (i : ℕ), order run v i = rom (262144 + 64 * lo + i)) ∧ ∀ k < n, order run v (64 * k) = 134
  have ⟨_, o, _, p⟩ := B.fields (by omega) (x ▸ B.head)
  --> left✝¹ : L.tape a % 4096 = lo;  o : owner (L.tape a) = own
  --> left✝ : L.tape a / 1099511627776 % 16384 = e;  p : L.tape a / 18014398509481984 = n
  exact ⟨o, by rw [finish, p, y]⟩

theorem tight : L.Block a v own e (L.finish a) := ⟨by given [B.1, B.header.2] omega, B.2⟩

theorem word (hi : inside run v i = 1) : ∃ c h, L.Word c (a + i) h (order run v i) ∧ owner h = own ∧ h / 1099511627776 % 16384 = e := by
  have ⟨lo, n, _, x, y, o, z⟩ := B.shape
  --> lo n : ℕ;  left✝ : lo + n < 4096;  x : Numerics.head run v = lo + 18014398509481984 * n
  --> y : extent run v = 64 * (n + 1);  o : ∀ (i : ℕ), order run v i = rom (262144 + 64 * lo + i)
  --> z : ∀ k < n, order run v (64 * k) = 134
  have b := B.1.2.2.1
  --> b : a % 64 = 0
  have H (k) (hk : k ≤ n) : L.tape (a + 64 * k) = lo + k + P54 * (n - k) + 65536 * own + 1099511627776 * e := by
    induction k with
    --> hk : 0 ≤ n
    --> ⊢ L.tape (a + 64 * 0) = lo + 0 + 18014398509481984 * (n - 0) + 65536 * own + 1099511627776 * e
    | zero => simpa [x] using B.head
    | succ k ih =>
      --> ih : k ≤ n → L.tape (a + 64 * k) = lo + k + 18014398509481984 * (n - k) + 65536 * own + 1099511627776 * e
      --> hk : k + 1 ≤ n
      --> ⊢ L.tape (a + 64 * (k + 1)) = lo + (k + 1) + 18014398509481984 * (n - (k + 1)) + 65536 * own + 1099511627776 * e
      specialize ih (by omega)
      --> ih : L.tape (a + 64 * k) = lo + k + 18014398509481984 * (n - k) + 65536 * own + 1099511627776 * e
      have ⟨c, w⟩ := exists_word (L := L) (pos := a + 64 * (k + 1)) (h := L.tape (a + 64 * k)) (D := 134) (by omega) (congrArg _ (by omega))
        (by rewrite [← z k hk, o, (B.fields (by omega) ih).1]; clear * - b; /-> ⊢ rom (262144 + 64 * (lo + k) + (a + 64 * (k + 1)) % 64) = rom (262144 + 64 * lo + 64 * k) -/ exact congrArg _ (by omega))
      --> c : Cx run start stop;  w : L.Word c (a + 64 * (k + 1)) (L.tape (a + 64 * k)) 134
      rewrite [w.plain 134 rfl (by simp), if_neg (by simp), if_neg (by simp), if_pos rfl, if_neg] <;> omega
  obtain ⟨p, q, -⟩ := yes (inside.eq ..) hi
  --> p : 0 < i % 64;  q : i < extent run v
  have ⟨r, s, t, _⟩ := B.fields (by omega) (H (i / 64) (by omega))
  --> r : L.tape (a + 64 * (i / 64)) % 4096 = lo + i / 64;  s : owner (L.tape (a + 64 * (i / 64))) = own
  --> t : L.tape (a + 64 * (i / 64)) / 1099511627776 % 16384 = e
  --> right✝ : L.tape (a + 64 * (i / 64)) / 18014398509481984 = n - i / 64
  refine (exists_word ?_ (congrArg _ ?_) (by rewrite [o, r]; clear * - b; exact congrArg _ (by omega))).imp fun c w => ⟨_, w, s, t⟩ <;> clear * - b p <;> omega

theorem inside (hi : inside run v i = 1) : a + i < fin ∧ fin ≤ P24 ∧ i < 65536 ∧ order run v i / P48 < 65536 := by
  have ⟨_, p, q⟩ := yes (inside.eq ..) hi
  --> left✝ : 0 < i % 64;  p : i < extent run v;  q : order run v i / 281474976710656 < 65536
  given [B.1, (fact.heads run B.1.1 v B.1.2.1).2.1] omega

theorem code (m : Made v g) (hl : l < width run) : Numerics.inside run v (goff run g + l) = 1 ∧
    if v < 53 ∧ g < NRAW then order run v (goff run g + l) = 128 + 256 * l + 65536 * spot g else computes run g l (order run v (goff run g + l)) = 1 :=
  (fact.computes g m.1 run B.1.1 v m.2.1).neg_resolve_left m.2.2 l hl

theorem copy {o : Bool} (hv : v = 57 + o) (hi : i < 52) (h : i ≠ 10) : L.tape (a + (i + 2)) = L.tape (own + i) := by
  have b := B.1
  --> b : run < 2 ∧ v < 59 ∧ a % 64 = 0 ∧ e < 16384 ∧ own < a ∧ a + extent run v ≤ fin ∧ fin ≤ 16777216 ∧ 64 ≤ extent run v
  have k := hv ▸ ((fact.totals run b.1 o (bit_lt o)).2 i hi).resolve_left h
  --> k : order run v (i + 2) = 133 + 256 * i
  obtain ⟨c, h, w, o, -⟩ := B.word (i := i + 2) (by rw [inside.eq, k, if_pos (by omega)])
  --> hv : v = 57 + o✝.toNat;  c : Cx run start stop;  h : ℕ
  --> w : L.Word c (a + (i + 2)) h (order run v (i + 2));  o : owner h = own
  rw [w.plain 133 (by omega) (by simp), if_neg (by simp), if_pos rfl, o, (digits _ 256 133 i).1, w.look _ (by omega)]

theorem gate (m : Made v g) (hl : l < width run) (hv : ¬(v < 53 ∧ g < NRAW)) {f : ℕ → ℕ}
    (hf : ∀ x < NW, wdst x = g → L.Reads a (own + (wport x - 9 * kind g)) e l x (f x)) : L.lane a l g = combine f (L.lane a l) g := by
  have ⟨hi, k⟩ := B.code m hl
  --> hi : Numerics.inside run v (goff run g + l) = 1
  --> k : if v < 53 ∧ g < NRAW then order run v (goff run g + l) = 128 + 256 * l + 65536 * spot g else computes run g l (order run v (goff run g + l)) = 1
  have ⟨c, h, w, o, he⟩ := B.word hi
  --> c : Cx run start stop;  h : ℕ;  w : L.Word c (a + (goff run g + l)) h (order run v (goff run g + l))
  --> o : owner h = own;  he : h / 1099511627776 % 16384 = e
  have ⟨a1, a2, a3, hq⟩ := B.inside hi
  --> a1 : a + (goff run g + l) < fin;  a2 : fin ≤ 16777216;  a3 : goff run g + l < 65536
  --> hq : order run v (goff run g + l) / 281474976710656 < 65536
  have ⟨d, n1, n2, p, q⟩ := yes (computes.eq ..) (cast (if_neg hv) k)
  --> d : order run v (goff run g + l) % 65536 = nl g + 256 * nw g;  n1 : nw g ≤ 28;  n2 : nl g ≤ 72
  --> p : ∀ i < nl g, rom (order run v (goff run g + l) / 281474976710656 + (71 - i)) = lco (lfirst g + i) * 17179869184 + (4294967296 + goff run (lsrc (lfirst g + i)) - goff run g) ∧ goff run (lsrc (lfirst g + i)) < goff run g
  --> q : ∀ i < nw g, rom (order run v (goff run g + l) / 281474976710656 + (72 + i)) = goff run (wsrc (wfirst g + i)) + l + 16777216 * (3 * wid (wfirst g + i) + l / 2) + 72057594037927936 * (wport (wfirst g + i) - 9 * kind g)
  rewrite [lane, w.gate _ n2 _ n1 _ hq rfl d, combine]
  --> ⊢ 4 * (∑ i ∈ range (nw g), c.term_1 h (order run v (goff run g + l) / 281474976710656 + (72 + i)) + ∑ i ∈ range (nl g), c.term (order run v (goff run g + l) / 281474976710656 + (71 - i))) = 4 * (∑ i ∈ range (nw g), f (wfirst g + i) + ∑ i ∈ range (nl g), (times (lco (lfirst g + i)) (L.lane a l (lsrc (lfirst g + i))) + 1))
  refine congr(4 * ($(sum_same fun i hi => ?_) + $(sum_same fun i hi => ?_))) <;> clear d hq k
  --> i : ℕ;  hi : i < nw g
  --> ⊢ c.term_1 h (order run v (goff run g + l) / 281474976710656 + (72 + i)) = f (wfirst g + i)
  · have ⟨hx, k⟩ := wire_mem m.1 hi
    --> hx : wfirst g + i < NW;  k : wdst (wfirst g + i) = g
    replace q := q i hi
    --> q : rom (order run v (goff run g + l) / 281474976710656 + (72 + i)) = goff run (wsrc (wfirst g + i)) + l + 16777216 * (3 * wid (wfirst g + i) + l / 2) + 72057594037927936 * (wport (wfirst g + i) - 9 * kind g)
    generalize wfirst g + i = x at hx k q
    --> x : ℕ;  hx : x < NW;  k : wdst x = g
    --> q : … = goff run (wsrc x) + l + 16777216 * (3 * wid x + l / 2) + 72057594037927936 * (wport x - 9 * kind g)
    --> ⊢ c.term_1 h (order run v (goff run g + l) / 281474976710656 + (72 + i)) = f x
    have ⟨r1, r2, r3, r4, r⟩ := hf x hx k
    --> r1 : own + (wport x - 9 * kind g) < a
    --> r2 : L.tape (own + (wport x - 9 * kind g)) % 17179869184 + (goff run (wsrc x) + l) < a
    --> r3 : e ≤ L.tape (own + (wport x - 9 * kind g)) / 17179869184
    --> r4 : L.tape (own + (wport x - 9 * kind g)) / 17179869184 < 32768
    --> r : f x = wired (3 * wid x + (l / 2 + 1024 * (L.tape (own + (wport x - 9 * kind g)) / 17179869184 - e))) (L.lane (L.tape (own + (wport x - 9 * kind g)) % 17179869184) l (wsrc x))
    have : 3 * wid x + l / 2 < 1024 := by given [(fact.wires x hx).2.2.2.2.2.2.1, fact.mults.1, width.eq run, B.1.1] omega
    generalize wport x - 9 * kind g = p at *
    --> p : ℕ;  q : … = … + 72057594037927936 * p;  r1 : own + p < a
    --> r2 : L.tape (own + p) % 17179869184 + (goff run (wsrc x) + l) < a
    --> r3 : e ≤ L.tape (own + p) / 17179869184;  r4 : L.tape (own + p) / 17179869184 < 32768
    --> r : f x = wired (3 * wid x + (l / 2 + 1024 * (L.tape (own + p) / 17179869184 - e))) (L.lane (L.tape (own + p) % 17179869184) l (wsrc x))
    simp only [Cx.term_1.eq, he, o]
    clear he
    rewrite [(digits _ 72057594037927936 (goff run (wsrc x) + l + P24 * (3 * wid x + l / 2)) p).1, w.look (own + p) (by omega)]
    --> ⊢ scaled (((rom … + L.tape (own + p)) / 16777216 + (4294967296 - 1024 * e)) % 4294967296) (mult (((rom (order run v (goff run g + l) / 281474976710656 + (72 + i)) + L.tape (own + p)) / 16777216 + (4294967296 - 1024 * e)) % 4294967296)) (c.look ((rom (order run v (goff run g + l) / 281474976710656 + (72 + i)) + L.tape (own + p)) % 16777216) 0) + 3 = f x
    have E := Nat.mod_add_div (L.tape (own + p)) EXP
    --> E : L.tape (own + p) % 17179869184 + 17179869184 * (L.tape (own + p) / 17179869184) = L.tape (own + p)
    generalize L.tape (own + p) % EXP = y, L.tape (own + p) / EXP = z at *
    --> y z : ℕ;  r2 : y + (goff run (wsrc x) + l) < a;  r3 : e ≤ z;  r4 : z < 32768
    --> r : f x = wired (3 * wid x + (l / 2 + 1024 * (z - e))) (L.lane y l (wsrc x))
    --> E : y + 17179869184 * z = L.tape (own + p)
    have d := digits (rom (order run v (goff run g + l) / P48 + (72 + i)) + L.tape (own + p)) P24 (y + (goff run (wsrc x) + l)) (3 * wid x + l / 2 + 1024 * z + P32 * p)
    --> d : (rom (order run v (goff run g + l) / 281474976710656 + (72 + i)) + L.tape (own + p)) / 16777216 = 3 * wid x + l / 2 + 1024 * z + 4294967296 * p ∧ (rom (order run v (goff run g + l) / 281474976710656 + (72 + i)) + L.tape (own + p)) % 16777216 = y + (goff run (wsrc x) + l)
    rewrite [d.1, d.2]
    --> ⊢ scaled ((3 * wid x + l / 2 + 1024 * z + 4294967296 * p + (4294967296 - 1024 * e)) % 4294967296) (mult ((3 * wid x + l / 2 + 1024 * z + 4294967296 * p + (4294967296 - 1024 * e)) % 4294967296)) (c.look (y + (goff run (wsrc x) + l)) 0) + 3 = f x
    clear d E q
    rw [w.look _ (by omega), (digits _ P32 (3 * wid x + (l / 2 + 1024 * (z - e))) (p + 1)).2, r, wired, lane]
  --> i : ℕ;  hi : i < nl g
  --> ⊢ c.term (order run v (goff run g + l) / 281474976710656 + (71 - i)) = times (lco (lfirst g + i)) (L.lane a l (lsrc (lfirst g + i))) + 1
  · clear he
    have ⟨r, s⟩ := p i hi
    --> r : rom (order run v (goff run g + l) / 281474976710656 + (71 - i)) = lco (lfirst g + i) * 17179869184 + (4294967296 + goff run (lsrc (lfirst g + i)) - goff run g)
    --> s : goff run (lsrc (lfirst g + i)) < goff run g
    simp only [Cx.term.eq, w.pos_eq, digits (rom (order run v (goff run g + l) / P48 + (71 - i))) EXP
      (P32 + goff run (lsrc (lfirst g + i)) - goff run g) (lco (lfirst g + i)), ← Nat.add_mod]
    --> ⊢ times (lco (lfirst g + i)) (c.look ((a + (goff run g + l) + rom …) % 4294967296) 0) + 1 = …
    rw [(digits _ P32 (a + (goff run (lsrc (lfirst g + i)) + l)) (4 * lco (lfirst g + i) + 1)).2, w.look _ (by omega), lane]

theorem imported {o y : Bool} {t : Fin 3} {j} (m : Made v g) (hl : 2 * t.val + y < width run) (hv : v < 53 ∧ g < NRAW) (he : e = 64 * o + v)
    (ho : own + SEED < a) (hs : L.tape (own + SEED) = j) (hj : j < NR) : L.lane a (2 * t + y) g = (rootNode j).v o v t y g := by
  have ⟨hi, k⟩ := B.code m hl
  --> hi : Numerics.inside run v (goff run g + (2 * ↑t + y.toNat)) = 1
  --> k : if v < 53 ∧ g < NRAW then order run v (goff run g + (2 * ↑t + y.toNat)) = 128 + 256 * (2 * ↑t + y.toNat) + 65536 * spot g else computes run g (2 * ↑t + y.toNat) (order run v (goff run g + (2 * ↑t + y.toNat))) = 1
  have ⟨c, h, w, o1, o2⟩ := B.word hi
  --> c : Cx run start stop;  h : ℕ
  --> w : L.Word c (a + (goff run g + (2 * ↑t + y.toNat))) h (order run v (goff run g + (2 * ↑t + y.toNat)))
  --> o1 : owner h = own;  o2 : h / 1099511627776 % 16384 = e
  rewrite [if_pos hv] at k
  --> k : order run v (goff run g + (2 * ↑t + y.toNat)) = 128 + 256 * (2 * ↑t + y.toNat) + 65536 * spot g
  have y1 := bit_lt y
  --> y1 : y.toNat < 2
  generalize order .. = D at k w
  --> D : ℕ;  k : D = 128 + 256 * (2 * ↑t + y.toNat) + 65536 * spot g
  --> w : L.Word c (a + (goff run g + (2 * ↑t + y.toNat))) h D
  have d : D % 256 = 128 ∧ D / 256 % 256 = 2 * t.val + y ∧ D / 65536 = spot g := by clear * - k y1; omega
  have ⟨n, _, _, C⟩ := fact.cooks j hj y y1 t t.2 o (bit_lt o) v hv.1
  --> n : count (side j y.toNat) ≤ 20;  left✝¹ : lowest j o.toNat (min (v / 11) 1) ≤ rexp j o.toNat v
  --> left✝ : if v < 11 then rexp j o.toNat (v - 1) ≤ rexp j o.toNat v else rexp j o.toNat (min (v - 11) 10) ≤ rexp j o.toNat v + 4
  --> C : cooks j (side j y.toNat) (↑t) o.toNat v (dish (sides (2 * j + y.toNat)) (↑t) (64 * o.toNat + v)) = 1
  have ⟨q, C⟩ := yes (cooks.eq ..) C
  --> q : dish (sides (2 * j + y.toNat)) (↑t) (64 * o.toNat + v) < 2147483648
  have s : sides (2 * j + y) % 256 = count (side j y) := by rewrite [sides.eq, bit_div, bit_mod]; /-> ⊢ (384 * plates (2 * j + y.toNat) * 256 + count (side j y.toNat)) % 256 = count (side j y.toNat) -/ omega
  rewrite [lane, w.plain _ d.1 (by simp), Cx.other_some.eq]
  simp +decide only [↓reduceIte, d, Cx.origin.eq, o1, o2, w.look _ (Nat.lt_add_right _ ho), hs, he, bit_div, bit_mod, s, c.gather_eq q n, ← range_eq_Ico, rootNode]
  --> ⊢ ∑ x ∈ range (count (side j y.toNat)), c.gather_term (spot g) (dish (sides (2 * j + y.toNat)) (↑t) (64 * o.toNat + v) + x) = ∑ m ∈ range (count (side j y.toNat)), cooked (side j y.toNat) (↑t) o.toNat v (rexp j o.toNat v) g m
  exact sum_same fun m hm => by simp only [Cx.gather_term.eq, (C m hm).2, cooked, stored.eq]

theorem rounded (hl : l < width run) {V : ℕ → ℕ} (h : ∀ g < NRAW, Made v g → L.lane a l g = V g) (m : Made v g) :
    L.lane a l g - Numerics.gate V g ∈ Set.Icc (0 : ℝ) (if g < NRAW then 0 else err g) := by
  induction g using Nat.strong_induction_on with | _ g ih
  --> ih : ∀ m < g, Made v m → ↑(L.lane a l m) - Numerics.gate V m ∈ Set.Icc 0 (if m < NRAW then 0 else ↑(err m))
  split_ifs with hg
  --> hg : g < NRAW  ⊢ ↑(L.lane a l g) - Numerics.gate V g ∈ Set.Icc 0 0
  · simp [h g hg m, gate_raw hg]
  --> hg : ¬g < NRAW  ⊢ ↑(L.lane a l g) - Numerics.gate V g ∈ Set.Icc 0 ↑(err g)
  have k := not_lt.1 hg
  --> k : NRAW ≤ g
  have z := no_wires m.1 (fact.sizes.2.2.trans k)
  --> z : nw g = 0
  rw [B.gate m hl (hg ·.2) (f := 0) fun x hx e => by given [(fact.wires x hx).1, fact.sizes] omega, gate_eq k m.1]
  --> ⊢ ↑(combine 0 (L.lane a l) g) - (∑ i ∈ range (nl g), ↑(lco (lfirst g + i)) * Numerics.gate V (lsrc (lfirst g + i))) / 1073741824 ∈ Set.Icc 0 ↑(err g)
  simpa using combine_mem (w := 0) (own := L.lane a l) (a := 0) (z := fun i => Numerics.gate V (lsrc (lfirst g + i))) m.1 (by simp [z])
    fun i hi => by simpa only [k, and_true] using ih _ (local_mem m.1 hi).2.2.1 (m.source hg hi)

end Block
end Log
end Numerics

end
end

section -- U.Sums


/-! The words that add up the costs of items. -/
noncomputable section
namespace Numerics
open Finset RD

def Pays (U : View) (D c : ℝ) (m d j : ℕ) : Prop :=
  c ≤ 64 * d / (larger (m / (d / 64 + 1)) 64 : ℕ) + 2 ^ 25 * j + (U.κ + 2 * D) * d + (U.κ + D) * D * m

def tallied (U : View) (D : ℝ) (S : ℕ) : ℝ := ex (S / 4398046511104) + (U.κ + 2 * D) * ex (third S 2097152) + (U.κ + D) * D * ex (third S 1)

section
variable (s : ℕ) (al : ℕ → ℕ) (e : ℕ) (X : ℕ → ℕ)

def shake : ℕ := larger (apart (X 3 + mulhi (al 0) (X 0 + X 1)) (X 1 + mulhi (al 1) (X 2 + X 3)))
  (apart (X 5 + mulhi (al 0) (X 0 + X 1)) (X 1 + mulhi (al 2) (X 4 + X 5))) + e

def beyond (f m : ℕ) : ℕ := larger f (m / P24 * s) - m / P24 * s

def jolt : ℕ := larger (beyond s (shake al e X) (X 0 + X 1))
  (larger (beyond s (larger (apart (X 2) (X 0)) (apart (X 4) (X 0)) + e) (X 0)) (beyond s (larger (apart (X 3) (X 1)) (apart (X 5) (X 1)) + e) (X 1)))

def miss0 : ℕ := apart (X 1) (mulhi (al 0) (X 0 + X 1)) + e
def miss1 : ℕ := larger (apart (X 1) (mulhi (al 0) (X 0 + X 1))) (smaller (shake al e X) ((X 0 + X 1) / P24 * s) * (P24 / s + 1)) + e

end

structure Approx (τ : Fin 3) (z : Lanes ℝ) (a : Fin 3 → ℝ) (al X : ℕ → ℕ) (e : ℕ) (E : ℝ) : Prop where
  nonneg : ∀ y, 0 ≤ z 0 y
  slack : 6 + 4 * E ≤ e
  centre : ∀ t ≤ τ, a t = al t / 2 ^ 64 ∧ a t ≤ 1
  lanes : ∀ t ≤ τ, ∀ y : Bool, X (2 * t + y) - z t y ∈ Set.Icc 0 E

def gathered (k : ℕ) (X : ℕ → ℕ → ℕ) (d j : ℕ → (ℕ → ℕ) → ℕ) (unit S q n : ℕ) : ℕ :=
  let sum (f : ℕ → ℕ → ℕ → ℕ → ℕ) := ∑ i ∈ range k, let w := rom (q % 131072 + i)
    if i < n then f (w / 68719476736) (X w 0 + X w 1) (d (w / 65536 % 65536) (X w)) (j (w / 65536 % 65536) (X w)) else 0
  collect (waste S unit (sum fun ρ _ _ j => times ρ (256 * j) + smaller j 1)) unit (sum fun ρ m _ _ => ρ * (m / P32 + 1))
    (sum fun ρ _ d _ => times ρ d) (sum fun ρ m d _ => times ρ d / larger (m / (d / 64 + 1)) 64)

variable {run start stop : ℕ} {L : Log run start stop} {c : Cx run start stop} {U : View} {D E x : ℝ} {z : Lanes ℝ} {al X : ℕ → ℕ}
  {a e s m d j k n q p r u v own fin fin' s' unit back S : ℕ} {V : Lanes (ℕ → ℕ)}

def Cx.cells (c : Cx run start stop) (back w l : ℕ) : ℕ := c.look ((back + w % 65536) % P32 + l) 0

theorem Cx.sums0_eq : c.sums0_some unit back (al 0) = gathered 16 (c.cells back) (miss0 al) (fun _ _ => 0) unit := by
  ext S q n
  --> S q n : ℕ
  --> ⊢ c.sums0_some unit back (al 0) S q n = gathered 16 (c.cells back) (miss0 al) (fun x x_1 => 0) unit S q n
  have z (ρ) : times ρ (256 * 0) + smaller 0 1 = 0 := by simp [times.eq]
  rewrite [sums0_some.eq]
  simp only [ite_more]
  simp +contextual only [if_true, gathered, z, ite_self, waste.eq, sum_range_succ, sum_range_zero, cells, miss0, add_zero]

theorem Cx.sums1_eq : c.sums1_some unit back (al 0) (al 1) (al 2) s (P24 / s + 1) = gathered 6 (c.cells back) (miss1 s al) (jolt s al) unit := by
  ext S q n
  --> S q n : ℕ
  --> ⊢ c.sums1_some unit back (al 0) (al 1) (al 2) s (16777216 / s + 1) S q n = gathered 6 (c.cells back) (miss1 s al) (jolt s al) unit S q n
  rewrite [sums1_some.eq]
  simp only [ite_more, add_assoc _ (times _ _)]
  simp +contextual only [if_true, gathered, sum_range_succ, sum_range_zero, cells, miss1, jolt, shake, beyond, add_zero]

namespace Approx
variable {a : Fin 3 → ℝ} (h : Approx U.τ z a al X e E)
include h

theorem off (t) (ht : t ≤ U.τ) : |X (2 * t + 1) - mulhi (al t) (X (2 * t) + X (2 * t + 1)) - z.off a t| ≤ E + 3 := by
  have ⟨a0, a1⟩ := h.centre t ht
  --> a0 : a t = ↑(al ↑t) / 2 ^ 64;  a1 : a t ≤ 1
  have ⟨x0, x1⟩ := h.lanes t ht false
  --> x0 : 0 ≤ ↑(X (2 * ↑t + false.toNat)) - z t false;  x1 : ↑(X (2 * ↑t + false.toNat)) - z t false ≤ E
  have ⟨y0, y1⟩ := h.lanes t ht true
  --> y0 : 0 ≤ ↑(X (2 * ↑t + true.toNat)) - z t true;  y1 : ↑(X (2 * ↑t + true.toNat)) - z t true ≤ E
  have ⟨m0, m1⟩ := mulhi_bounds (al t) (X (2 * t) + X (2 * t + 1))
  --> m0 : ↑(mulhi (al ↑t) (X (2 * ↑t) + X (2 * ↑t + 1))) ≤ ↑(al ↑t) * ↑(X (2 * ↑t) + X (2 * ↑t + 1)) / 2 ^ 64
  --> m1 : ↑(al ↑t) * ↑(X (2 * ↑t) + X (2 * ↑t + 1)) / 2 ^ 64 ≤ ↑(mulhi (al ↑t) (X (2 * ↑t) + X (2 * ↑t + 1))) + 3
  simp only [mul_div_right_comm, ← a0, Nat.cast_add, Bool.toNat_false, Bool.toNat_true, add_zero] at x0 x1 y0 y1 m0 m1
  --> y0 : 0 ≤ ↑(X (2 * ↑t + 1)) - z t true;  y1 : ↑(X (2 * ↑t + 1)) - z t true ≤ E
  --> x0 : 0 ≤ ↑(X (2 * ↑t)) - z t false;  x1 : ↑(X (2 * ↑t)) - z t false ≤ E
  --> m0 : ↑(mulhi (al ↑t) (X (2 * ↑t) + X (2 * ↑t + 1))) ≤ a t * (↑(X (2 * ↑t)) + ↑(X (2 * ↑t + 1)))
  --> m1 : a t * (↑(X (2 * ↑t)) + ↑(X (2 * ↑t + 1))) ≤ ↑(mulhi (al ↑t) (X (2 * ↑t) + X (2 * ↑t + 1))) + 3
  replace a0 : 0 ≤ a t := by rw [a0]; /-> ⊢ 0 ≤ ↑(al ↑t) / 2 ^ 64 -/ positivity
  rw [← sub_nonneg] at a1
  --> a1 : 0 ≤ 1 - a t
  rw [abs_le, Lanes.off, Lanes.both]
  --> ⊢ -(E + 3) ≤ … - (z t true - a t * (z t false + z t true)) ∧ ↑(X (2 * ↑t + 1)) - ↑(mulhi (al ↑t) (X (2 * ↑t) + X (2 * ↑t + 1))) - (z t true - a t * (z t false + z t true)) ≤ E + 3
  exact ⟨by linear_combination m0 + x1 + (1 - a t) * (y0 + x0), by linear_combination m1 + y1 + a t * (y0 + x0)⟩

theorem base : X 0 - z 0 false ∈ Set.Icc 0 E ∧ X 1 - z 0 true ∈ Set.Icc 0 E ∧ |z.off a 0| + 2 * E ≤ miss0 al e X := by
  refine ⟨h.lanes 0 bot_le false, h.lanes 0 bot_le true, ?_⟩
  --> ⊢ |z.off a 0| + 2 * E ≤ ↑(miss0 al e X)
  have := (abs_sub_abs_le_abs_sub ..).trans ((abs_sub_comm ..).trans_le (h.off 0 bot_le))
  --> this : |z.off a 0| - |↑(X (2 * ↑0 + 1)) - ↑(mulhi (al ↑0) (X (2 * ↑0) + X (2 * ↑0 + 1)))| ≤ E + 3
  simp [miss0] at this ⊢
  --> this : |z.off a 0| ≤ E + 3 + |↑(X 1) - ↑(mulhi (al 0) (X 0 + X 1))|
  --> ⊢ |z.off a 0| + 2 * E ≤ |↑(X 1) - ↑(mulhi (al 0) (X 0 + X 1))| + ↑e
  linarith [h.slack, (h.lanes 0 bot_le true).out]

theorem pays {ε} (hD : U.Moved a D) (he : ε ≤ U.ε) (h1 : miss0 al e X ≤ d) (h2 : ∀ y, |z U.τ y - z 0 y| ≤ ε * z 0 y + j)
    (h3 : |z.off a U.τ - z.off a 0| ≤ ε * (d - 2 * E) + j) (h4 : |z.off a U.τ - z.off a 0| ≤ ε * z.both 0 + j) : Pays U D (U.cost z) (X 0 + X 1) d j := by
  have ⟨⟨x0, x1⟩, ⟨y0, y1⟩, o⟩ := h.base
  --> x0 : 0 ≤ ↑(X 0) - z 0 false;  x1 : ↑(X 0) - z 0 false ≤ E;  y0 : 0 ≤ ↑(X 1) - z 0 true
  --> y1 : ↑(X 1) - z 0 true ≤ E;  o : |z.off a 0| + 2 * E ≤ ↑(miss0 al e X)
  have ⟨a0, a1⟩ := h.centre 0 bot_le
  --> a0 : a 0 = ↑(al ↑0) / 2 ^ 64;  a1 : a 0 ≤ 1
  replace a0 : 0 ≤ a 0 := by rw [a0]; /-> ⊢ 0 ≤ ↑(al ↑0) / 2 ^ 64 -/ positivity
  grw [h1] at o
  --> o : |z.off a 0| + 2 * E ≤ ↑d
  have E0 := x0.trans x1
  --> E0 : 0 ≤ E
  rw [Pays, larger_eq]
  --> ⊢ U.cost z ≤ 64 * ↑d / ↑(max ((X 0 + X 1) / (d / 64 + 1)) 64) + 2 ^ 25 * ↑j + (U.κ + 2 * D) * ↑d + (U.κ + D) * D * ↑(X 0 + X 1)
  have Q : (0 : ℝ) < (max ((X 0 + X 1) / (d / 64 + 1)) 64 : ℕ) := by positivity
  have k : (max ((X 0 + X 1) / (d / 64 + 1)) 64 : ℕ) * min (d - 2 * E) (z.both 0) ≤ 64 * z.both 0 := by
    rw [max_def']
    --> ⊢ ↑(if 64 ≤ (X 0 + X 1) / (d / 64 + 1) then (X 0 + X 1) / (d / 64 + 1) else 64) * min (↑d - 2 * E) (z.both 0) ≤ 64 * z.both 0
    split_ifs with c
    swap; /-> c : ¬64 ≤ (X 0 + X 1) / (d / 64 + 1)  ⊢ ↑64 * min (↑d - 2 * E) (z.both 0) ≤ 64 * z.both 0 -/ simp
    --> c : 64 ≤ (X 0 + X 1) / (d / 64 + 1)
    --> ⊢ ↑((X 0 + X 1) / (d / 64 + 1)) * min (↑d - 2 * E) (z.both 0) ≤ 64 * z.both 0
    have a := (div_bounds (X 0 + X 1) (d / 64 + 1)).1
    --> h : Approx U.τ z a✝ al X e E;  hD : U.Moved a✝ D
    --> h3 : |z.off a✝ U.τ - z.off a✝ 0| ≤ ε * (↑d - 2 * E) + ↑j
    --> h4 : |z.off a✝ U.τ - z.off a✝ 0| ≤ ε * z.both 0 + ↑j;  o : |z.off a✝ 0| + 2 * E ≤ ↑d;  a1 : a✝ 0 ≤ 1
    --> a0 : 0 ≤ a✝ 0;  a : ↑(d / 64 + 1) * ↑((X 0 + X 1) / (d / 64 + 1)) ≤ ↑(X 0 + X 1)
    generalize (X 0 + X 1) / (d / 64 + 1) = Q at a c
    --> Q : ℕ;  a : ↑(d / 64 + 1) * ↑Q ≤ ↑(X 0 + X 1);  c : 64 ≤ Q
    --> ⊢ ↑Q * min (↑d - 2 * E) (z.both 0) ≤ 64 * z.both 0
    grw [min_le_left, Lanes.both]
    --> ⊢ ↑Q * (↑d - 2 * E) ≤ 64 * (z 0 false + z 0 true)
    push_cast at a
    --> a : (↑(d / 64) + 1) * ↑Q ≤ ↑(X 0) + ↑(X 1)
    rify at c
    --> c : 64 ≤ ↑Q
    linear_combination 64 * a + (Q : ℝ) * (div_bounds d 64).2 + (2 * E + 1) * c + 64 * (x1 + y1)
  generalize ((max _ 64 : ℕ) : ℝ) = R at Q k
  --> R : ℝ;  Q : 0 < R;  k : R * min (↑d - 2 * E) (z.both 0) ≤ 64 * z.both 0
  --> ⊢ U.cost z ≤ 64 * ↑d / R + 2 ^ 25 * ↑j + (U.κ + 2 * D) * ↑d + (U.κ + D) * D * ↑(X 0 + X 1)
  have := U.κ_pos
  --> this : 0 < U.κ
  have := hD.nonneg
  --> this : 0 ≤ D
  grw [Item.cost_le (d := min (d - 2 * E) (z.both 0)) (χ := 64 * min (d - 2 * E) (z.both 0) / R)
    ⟨h.1, j.cast_nonneg, le_min (by linarith only [o]) ?_, fun s => ?_, h2, min_rec' (_ ≤ ε * · + _) h3 h4⟩ he hD]
  --> ⊢ 64 * min (↑d - 2 * E) (z.both 0) / R + 2 ^ 25 * ↑j + (U.κ + 2 * D) * min (↑d - 2 * E) (z.both 0) + (U.κ + D) * D * z.both 0 ≤ …
  · grw [min_le_left, ← E0, Nat.cast_add, Lanes.both, sub_nonneg.1 x0, sub_nonneg.1 y0, mul_zero, sub_zero]
  --> ⊢ |z.off a 0| ≤ z.both 0
  · rw [abs_le, Lanes.off, Lanes.both]
    --> ⊢ -(z 0 false + z 0 true) ≤ z 0 true - a 0 * (z 0 false + z 0 true) ∧ z 0 true - a 0 * (z 0 false + z 0 true) ≤ z 0 false + z 0 true
    constructor <;> nlinarith only [a0, a1, h.1 false, h.1 true]
  --> s : ℝ
  --> ⊢ 2 * s * min (↑d - 2 * E) (z.both 0) ≤ 64 * min (↑d - 2 * E) (z.both 0) / R + s ^ 2 * z.both 0
  · have : 0 ≤ min (d - 2 * E) (z.both 0) := le_min (by linarith only [o, abs_nonneg (z.off a 0)]) (add_nonneg (h.1 _) (h.1 _))
    field_simp
    --> ⊢ 2 * s * min (↑d - 2 * E) (z.both 0) * R ≤ min (↑d - 2 * E) (z.both 0) * 64 + s ^ 2 * R * z.both 0
    linear_combination s ^ 2 * R / 64 * k + mul_nonneg (sq_nonneg (s * R - 64)) this / 64

theorem pays0 (hD : U.Moved a D) (ht : U.τ = 0) : Pays U D (U.cost z) (X 0 + X 1) (miss0 al e X) 0 := by
  apply h.pays hD U.ε_pos.le <;> simp [ht]

theorem pays1 (hD : U.Moved a D) (he : s / 16777216 ≤ U.ε) (s0 : 0 < s) (s1 : s ≤ P24) :
    Pays U D (U.cost z) (X 0 + X 1) (miss1 s al e X) (jolt s al e X) := by
  have ⟨⟨x0, x1⟩, ⟨y0, y1⟩, _⟩ := h.base
  --> x0 : 0 ≤ ↑(X 0) - z 0 false;  x1 : ↑(X 0) - z 0 false ≤ E;  y0 : 0 ≤ ↑(X 1) - z 0 true
  --> y1 : ↑(X 1) - z 0 true ≤ E;  right✝ : |z.off a 0| + 2 * E ≤ ↑(miss0 al e X)
  have E0 := x0.trans x1
  --> E0 : 0 ≤ E
  have sE : s * E ≤ 16777216 * E := by gcongr; /-> ⊢ ↑s ≤ 16777216 -/ norm_cast
  have k (f m : ℕ) : f ≤ ((smaller f (m / P24 * s) : ℕ) + beyond s f m : ℝ) ∧ (smaller f (m / P24 * s) : ℝ) ≤ m / 16777216 * s := by
    rewrite [beyond, smaller_eq, larger_eq]
    --> ⊢ ↑f ≤ ↑(min f (m / 16777216 * s)) + ↑(max f (m / 16777216 * s) - m / 16777216 * s) ∧ ↑(min f (m / 16777216 * s)) ≤ ↑m / 16777216 * ↑s
    exact ⟨by norm_cast; omega, by grw [min_le_right, Nat.cast_mul, Nat.cast_div_le, Nat.cast_ofNat]⟩
  have J := le_refl (jolt s al e X : ℝ)
  --> J : ↑(jolt s al e X) ≤ ↑(jolt s al e X)
  conv_lhs at J => rw [jolt, larger_eq, larger_eq]
  --> J : ↑(max (beyond s (shake al e X) (X 0 + X 1)) (max (beyond s (larger (apart (X 2) (X 0)) (apart (X 4) (X 0)) + e) (X 0)) (beyond s (larger (apart (X 3) (X 1)) (apart (X 5) (X 1)) + e) (X 1)))) ≤ ↑(jolt s al e X)
  simp only [Nat.cast_max, max_le_iff] at J
  --> J : ↑… ≤ ↑(jolt s al e X) ∧ ↑… ≤ ↑(jolt s al e X) ∧ ↑… ≤ ↑(jolt s al e X)
  have pick (f : ℕ → ℕ) (h : f 0 = 0) : (f U.τ : ℝ) ≤ larger (f 1) (f 2) := by generalize U.τ = t; /-> t : Fin 3  ⊢ ↑(f ↑t) ≤ ↑(larger (f 1) (f 2)) -/ fin_cases t <;> simp [h]
  have f : |z.off a U.τ - z.off a 0| ≤ shake al e X - 2 * E := by
    have := And.intro (pick (fun t => apart (X (2 * t + 1) + mulhi (al 0) (X 0 + X 1)) (X 1 + mulhi (al t) (X (2 * t) + X (2 * t + 1)))) (by simp [apart.eq]))
      (And.intro (h.off 0 bot_le) (h.off _ le_rfl))
    simp only [apart_eq, abs_le, shake, Nat.cast_add, Fin.val_zero, mul_zero, zero_add] at this ⊢
    --> ⊢ -(↑(larger (apart (X 3 + mulhi (al 0) (X 0 + X 1)) (X 1 + mulhi (al 1) (X 2 + X 3))) (apart (X 5 + mulhi (al 0) (X 0 + X 1)) (X 1 + mulhi (al 2) (X 4 + X 5)))) + ↑e - 2 * E) ≤ z.off a U.τ - z.off a 0 ∧ z.off a U.τ - z.off a 0 ≤ ↑(larger (apart (X 3 + mulhi (al 0) (X 0 + X 1)) (X 1 + mulhi (al 1) (X 2 + X 3))) (apart (X 5 + mulhi (al 0) (X 0 + X 1)) (X 1 + mulhi (al 2) (X 4 + X 5)))) + ↑e - 2 * E
    constructor <;> linarith only [this, h.slack]
  have ⟨k1, k2⟩ := k (shake al e X) (X 0 + X 1)
  --> k1 : ↑(shake al e X) ≤ ↑(smaller (shake al e X) ((X 0 + X 1) / 16777216 * s)) + ↑(beyond s (shake al e X) (X 0 + X 1))
  --> k2 : ↑(smaller (shake al e X) ((X 0 + X 1) / 16777216 * s)) ≤ ↑(X 0 + X 1) / 16777216 * ↑s
  refine h.pays hD he (by simp [miss0, miss1]) (fun y => ?_) ?_ ?_
  --> y : Bool  ⊢ |z U.τ y - z 0 y| ≤ ↑s / 16777216 * z 0 y + ↑(jolt s al e X)
  · have := And.intro (And.intro (pick (fun t => apart (X (2 * t + y)) (X y)) (by simp [apart.eq])) (h.lanes _ le_rfl y).out)
      (k (larger (apart (X (2 + y)) (X y)) (apart (X (4 + y)) (X y)) + e) (X y))
    cases y <;> simp only [apart_eq, abs_le, Nat.cast_add, Bool.toNat_false, Bool.toNat_true, Nat.reduceMul, Nat.reduceAdd] at this ⊢ <;> constructor <;>
      linarith only [this, J, h.slack, x0, x1, y0, y1, sE, mul_le_mul_of_nonneg_left x1 s.cast_nonneg, mul_le_mul_of_nonneg_left y1 s.cast_nonneg]
  --> ⊢ |z.off a U.τ - z.off a 0| ≤ ↑s / 16777216 * (↑(miss1 s al e X) - 2 * E) + ↑(jolt s al e X)
  · grw [miss1, larger_eq, ← le_max_right]
    --> ⊢ |z.off a U.τ - z.off a 0| ≤ ↑s / 16777216 * (↑(smaller (shake al e X) ((X 0 + X 1) / 16777216 * s) * (16777216 / s + 1) + e) - 2 * E) + ↑(jolt s al e X)
    have := (div_bounds P24 s s0).2
    --> this : ↑16777216 + 1 ≤ ↑s * (↑(16777216 / s) + 1)
    push_cast at this ⊢
    --> this : 16777216 + 1 ≤ ↑s * (↑(16777216 / s) + 1)
    --> ⊢ |z.off a U.τ - z.off a 0| ≤ ↑s / 16777216 * (↑(smaller (shake al e X) ((X 0 + X 1) / 16777216 * s)) * (↑(16777216 / s) + 1) + ↑e - 2 * E) + ↑(jolt s al e X)
    linear_combination f + k1 + J.1 + 2 * E0 + ((smaller (shake al e X) ((X 0 + X 1) / P24 * s) : ℝ) * (this + zero_le_one (α := ℝ)) +
      (s : ℝ) * (h.slack + 2 * E0 + 6 * zero_le_one (α := ℝ))) / 16777216
  --> ⊢ |z.off a U.τ - z.off a 0| ≤ ↑s / 16777216 * z.both 0 + ↑(jolt s al e X)
  · rw [Nat.cast_add] at k2
    --> k2 : ↑(smaller (shake al e X) ((X 0 + X 1) / 16777216 * s)) ≤ (↑(X 0) + ↑(X 1)) / 16777216 * ↑s
    rw [Lanes.both]
    --> ⊢ |z.off a U.τ - z.off a 0| ≤ ↑s / 16777216 * (z 0 false + z 0 true) + ↑(jolt s al e X)
    linear_combination f + k1 + k2 + J.1 + ((s : ℝ) * (x1 + y1) + 2 * sE) / 16777216

end Approx

theorem Pays.scale (h : Pays U D x m d j) (hD : 0 ≤ D) (ρ : ℕ) : ρ * x / 2 ^ 32 ≤ 64 * ((times ρ d / larger (m / (d / 64 + 1)) 64 : ℕ) + 1) +
    2 ^ 17 * (times ρ (256 * j) + smaller j 1 : ℕ) + (U.κ + 2 * D) * (times ρ d + 1) + (U.κ + D) * D * (ρ * (m / P32 + 1) : ℕ) := by
  have Q : 0 < larger (m / (d / 64 + 1)) 64 := by simp
  rw [Pays] at h
  --> h : x ≤ 64 * ↑d / ↑(larger (m / (d / 64 + 1)) 64) + 2 ^ 25 * ↑j + (U.κ + 2 * D) * ↑d + (U.κ + D) * D * ↑m
  generalize larger _ 64 = R at h Q
  --> R : ℕ;  h : x ≤ 64 * ↑d / ↑R + 2 ^ 25 * ↑j + (U.κ + 2 * D) * ↑d + (U.κ + D) * D * ↑m;  Q : 0 < R
  --> ⊢ ↑ρ * x / 2 ^ 32 ≤ 64 * (↑(times ρ d / R) + 1) + … + (U.κ + 2 * D) * (↑(times ρ d) + 1) + …
  have := U.κ_pos
  --> this : 0 < U.κ
  have a := (times_bounds ρ d).2
  --> a : ↑ρ * ↑d / 2 ^ 32 ≤ ↑(times ρ d) + 1
  have b := (div_le_iff₀' (by positivity)).2 (a.trans (div_bounds _ R Q).2)
  --> b : ↑ρ * ↑d / 2 ^ 32 / ↑R ≤ ↑(times ρ d / R) + 1
  have c : (ρ * (256 * j) / 2 ^ 32 : ℝ) ≤ (times ρ (256 * j) + smaller j 1 : ℕ) := by
    rcases j with _ | j
    --> h : x ≤ 64 * ↑d / ↑R + 2 ^ 25 * ↑0 + (U.κ + 2 * D) * ↑d + (U.κ + D) * D * ↑m
    --> ⊢ ↑ρ * (256 * ↑0) / 2 ^ 32 ≤ ↑(times ρ (256 * 0) + smaller 0 1)
    exacts [by simp, by simpa using (times_bounds ρ (256 * (j + 1))).2]
  have e := le_of_add_le_of_nonneg_left (div_bounds m P32).2 zero_le_one
  --> e : ↑m ≤ ↑4294967296 * (↑(m / 4294967296) + 1)
  push_cast at c e ⊢
  --> e : ↑m ≤ 4294967296 * (↑(m / 4294967296) + 1)
  --> c : ↑ρ * (256 * ↑j) / 2 ^ 32 ≤ ↑(times ρ (256 * j)) + ↑(smaller j 1)
  --> ⊢ ↑ρ * x / 2 ^ 32 ≤ 64 * (↑(times ρ d / R) + 1) + 2 ^ 17 * (↑(times ρ (256 * j)) + ↑(smaller j 1)) + (U.κ + 2 * D) * (↑(times ρ d) + 1) + (U.κ + D) * D * (↑ρ * (↑(m / 4294967296) + 1))
  linear_combination ρ / 2 ^ 32 * (h + (U.κ + D) * D * e) + 64 * b + 2 ^ 17 * c + (U.κ + 2 * D) * a

theorem tallied_nonneg (hD : 0 ≤ D) : 0 ≤ tallied U D S := by unfold tallied; /-> ⊢ 0 ≤ ex (S / 4398046511104) + (U.κ + 2 * D) * ex (third S 2097152) + (U.κ + D) * D * ex (third S 1) -/ given [U.κ_pos] positivity

variable [Fact Facts]

theorem le_collect (hD : 0 ≤ D) (J M A C : ℕ) :
    tallied U D S + ex unit * (64 * (C + 16) + 2 ^ 17 * J + (U.κ + 2 * D) * (A + 16) + (U.κ + D) * D * M) ≤ tallied U D (collect (waste S unit J) unit M A C) := by
  have := U.κ_pos
  --> this : 0 < U.κ
  have t (a b c) : ex c + (U.κ + 2 * D) * ex b + (U.κ + D) * D * ex a ≤ tallied U D (triple a b c) := by
    have ⟨x, y, z⟩ := le_triple a b c
    --> x : a ≤ third (triple a b c) 1;  y : b ≤ third (triple a b c) 2097152
    --> z : c ≤ triple a b c / 4398046511104
    grw [tallied, ← x, ← y, ← z]
  have w : tallied U D S + ex unit * J * ex 139264 ≤ tallied U D (waste S unit J) := by
    rewrite [waste.eq]
    --> ⊢ … ≤ tallied U D (if J = 0 then S else triple (third S 1) (third S 2097152) (plus (S / 4398046511104) (unit + lg J + 139264)))
    split
    --> h✝ : J = 0  ⊢ tallied U D S + ex unit * ↑J * ex 139264 ≤ tallied U D S
    · simp [‹J = 0›]
    --> h✝ : ¬J = 0  ⊢ … ≤ tallied U D (triple (third S 1) (third S 2097152) …)
    · grw [← t, ← le_plus, ex_add, ex_add, ← le_lg, tallied]
      --> ⊢ ex (S / 4398046511104) + (U.κ + 2 * D) * ex (third S 2097152) + (U.κ + D) * D * ex (third S 1) + ex unit * ↑J * ex 139264 ≤ ex (S / 4398046511104) + ex unit * ↑J * ex 139264 + (U.κ + 2 * D) * ex (third S 2097152) + (U.κ + D) * D * ex (third S 1)
      linarith only
  grw [collect.eq, ← t, ← le_plus, ← le_plus, ← le_plus]
  --> ⊢ … ≤ ex (waste S unit J / 4398046511104) + ex (unit + 49152 + lg (C + 16)) + (U.κ + 2 * D) * (ex (third (waste S unit J) 2097152) + ex (unit + lg (A + 16))) + (U.κ + D) * D * (ex (third (waste S unit J) 1) + ex (unit + lg M))
  simp only [ex_add]
  --> ⊢ … ≤ ex (waste S unit J / 4398046511104) + ex unit * ex 49152 * ex (lg (C + 16)) + (U.κ + 2 * D) * (ex (third (waste S unit J) 2097152) + ex unit * ex (lg (A + 16))) + (U.κ + D) * D * (ex (third (waste S unit J) 1) + ex unit * ex (lg M))
  grw [← le_lg, ← le_lg, ← le_lg]
  --> ⊢ … ≤ ex (waste S unit J / 4398046511104) + ex unit * ex 49152 * ↑(C + 16) + (U.κ + 2 * D) * (ex (third (waste S unit J) 2097152) + ex unit * ↑(A + 16)) + (U.κ + D) * D * (ex (third (waste S unit J) 1) + ex unit * ↑M)
  norm_num [tallied, ex_lit] at w ⊢
  --> w : ex (S / 4398046511104) + (U.κ + 2 * D) * ex (third S 2097152) + (U.κ + D) * D * ex (third S 1) + ex unit * ↑J * 131072 ≤ ex (waste S unit J / 4398046511104) + (U.κ + 2 * D) * ex (third (waste S unit J) 2097152) + (U.κ + D) * D * ex (third (waste S unit J) 1)
  --> ⊢ ex (S / 4398046511104) + (U.κ + 2 * D) * ex (third S 2097152) + (U.κ + D) * D * ex (third S 1) + ex unit * (64 * (↑C + 16) + 131072 * ↑J + (U.κ + 2 * D) * (↑A + 16) + (U.κ + D) * D * ↑M) ≤ ex (waste S unit J / 4398046511104) + ex unit * 64 * (↑C + 16) + (U.κ + 2 * D) * (ex (third (waste S unit J) 2097152) + ex unit * (↑A + 16)) + …
  linarith only [w]

theorem le_gathered {X d j} {G ρ : ℕ → ℕ} {f : ℕ → ℝ} (hD : 0 ≤ D) (hk : 0 < k ∧ k ≤ 16 ∧ q < 65536 ∧ 0 < n ∧ n ≤ 96)
    (hG : ∀ i, G i = gathered k X d j unit (if i = 0 then S else G (i - 1)) (add (add q (k * i)) 1) (n - k * i))
    (H : ∀ i < n, ∀ w, w = rom (q + 1 + i) → w / 68719476736 = ρ i ∧ Pays U D (f i) (X w 0 + X w 1) (d (w / 65536 % 65536) (X w)) (j (w / 65536 % 65536) (X w))) :
    tallied U D S + ∑ i ∈ range n, ex unit * ρ i * f i / 2 ^ 32 ≤ tallied U D (if n ≤ k then gathered k X d j unit S (q + 1) n else G ((n - 1) / k)) := by
  have := U.κ_pos
  --> this : 0 < U.κ
  have one (S a) (ha : a < n) : tallied U D S + ∑ i ∈ Ico a n, ex unit * ρ i * f i / 2 ^ 32 ≤
      tallied U D (gathered k X d j unit S (q + 1 + a) (n - a)) + ∑ i ∈ Ico (a + k) n, ex unit * ρ i * f i / 2 ^ 32 := by
    grw [sum_first _ a k, ← add_assoc, gathered, ← le_collect hD, ← show ∑ i ∈ range k, (1 : ℝ) ≤ 16 by simp [hk]]
    simp only [Nat.cast_sum, ← sum_add_distrib, mul_sum, Nat.mod_eq_of_lt (show q + 1 + a < 131072 by omega)]
    gcongr _ + ∑ i ∈ _, ?_ + _ with i
    --> i : ℕ;  a✝ : i ∈ range k  ⊢ (long)
    split_ifs with hi
    swap; /-> hi : ¬i < n - a  ⊢ 0 ≤ ex unit * (64 * (↑0 + 1) + 2 ^ 17 * ↑0 + (U.κ + 2 * D) * (↑0 + 1) + (U.κ + D) * D * ↑0) -/ positivity
    --> hi : i < n - a  ⊢ (long)
    have ⟨e, h⟩ := H (a + i) (by omega) _ congr(rom $(add_assoc ..))
    --> e : rom (q + 1 + a + i) / 68719476736 = ρ (a + i)
    --> h : Pays U D (f (a + i)) (X (rom (q + 1 + a + i)) 0 + X (rom (q + 1 + a + i)) 1) (d (rom (q + 1 + a + i) / 65536 % 65536) (X (rom (q + 1 + a + i)))) (j (rom (q + 1 + a + i) / 65536 % 65536) (X (rom (q + 1 + a + i))))
    --> ⊢ (long)
    grw [← h.scale hD, e, mul_div, mul_assoc]
  have all (i) (hi : k * i < n) : tallied U D S + ∑ i ∈ range n, ex unit * ρ i * f i / 2 ^ 32 ≤
      tallied U D (G i) + ∑ i ∈ Ico (k * i + k) n, ex unit * ρ i * f i / 2 ^ 32 := by
    induction i with grw [hG, add.eq, add.eq, add_right_comm q, ← one _ _ hi]
    --> hi : k * 0 < n
    --> ⊢ … ≤ tallied U D (if 0 = 0 then S else G (0 - 1)) + ∑ i ∈ Ico (k * 0) n, ex unit * ↑(ρ i) * f i / 2 ^ 32
    | zero => simp
    --> ih : k * i < n → tallied U D S + ∑ i ∈ range n, ex unit * ↑(ρ i) * f i / 2 ^ 32 ≤ tallied U D (G i) + ∑ i ∈ Ico (k * i + k) n, ex unit * ↑(ρ i) * f i / 2 ^ 32
    --> hi : k * (i + 1) < n
    --> ⊢ … ≤ tallied U D (if i + 1 = 0 then S else G (i + 1 - 1)) + ∑ i ∈ Ico (k * (i + 1)) n, ex unit * ↑(ρ i) * f i / 2 ^ 32
    | succ i ih => exact ih (by linarith only [hi, hk.1])
  split_ifs with c
  --> c : n ≤ k  ⊢ … ≤ tallied U D (gathered k X d j unit S (q + 1) n)
  · simpa [c] using one S 0 (by omega)
  --> c : ¬n ≤ k
  --> ⊢ tallied U D S + ∑ i ∈ range n, ex unit * ↑(ρ i) * f i / 2 ^ 32 ≤ tallied U D (G ((n - 1) / k))
  · have := Nat.div_add_mod (n - 1) k
    --> this : k * ((n - 1) / k) + (n - 1) % k = n - 1
    have := Nat.mod_lt (n - 1) hk.1
    --> this : (n - 1) % k < k
    grw [all ((n - 1) / k) (by omega), Ico_eq_empty (by omega), sum_empty, add_zero]

namespace Log

def centres (L : Log run start stop) (a : ℕ) (t : Fin 3) : ℝ := (L.tape (a + t) % UNIT : ℕ) / 2 ^ 63

theorem centres_mem (L : Log run start stop) (a t) : L.centres a t ∈ Set.Icc 0 1 :=
  unitInterval.div_mem (by simp) (by simp) (by norm_cast; /-> ⊢ L.tape (a + ↑t) % 9223372036854775808 ≤ 2 ^ 63 -/ omega)

def Has (L : Log run start stop) (a g : ℕ) (V : Lanes (ℕ → ℕ)) (fin : ℕ) : Prop :=
  ∀ t : Fin 3, t ≤ 2 * run → ∀ y : Bool, a + (goff run g + (2 * t + y)) < fin ∧ L.lane a (2 * t + y) g = V t y g

/-- The row at `a` has the gates `V` and their sums for spread `s`, as far as they are needed at port `p`, and before `fin`. -/
structure Row (L : Log run start stop) (a p : ℕ) (V : Lanes (ℕ → ℕ)) (s fin : ℕ) : Prop where
  gates : ∀ g < NRAW, Live p (kind g) (life g) → L.Has a g V fin
  sums : ∀ B < NB, Live p (bkind B) (blife B) → a + boff run B < fin ∧ coff run B + 2 * run < boff run B ∧
    ∀ (U : View) D, U.τ ≤ 2 * run → (s + 1 : ℕ) / 16777216 ≤ U.ε → U.Moved (L.centres (a + coff run B)) D →
    pile (fun g => U.cost (lanes V g)) B / 2 ^ 32 ≤ tallied U D (L.tape (a + boff run B))

theorem Row.mono (R : L.Row a p V s fin) (h : p ≤ q ∧ (p < 11 → q < 11) ∧ s ≤ s' ∧ fin ≤ fin' := by omega) : L.Row a q V s' fin' := by
  refine ⟨fun g hg l t ht y => (R.gates g hg ?_ t ht y).imp_left (by omega), fun B hB l => (R.sums B hB ?_).imp (by omega)
    (And.imp_right fun k U D a b => k U D a (by grw [← b, h.2.2.1]))⟩ <;> unfold Live at *
  --> g : ℕ;  hg : g < NRAW;  l : 11 * kind g ≤ q ∧ q < 11 * kind g + life g;  t : Fin 3;  ht : ↑t ≤ 2 * run
  --> y : Bool  ⊢ 11 * kind g ≤ p ∧ p < 11 * kind g + life g
  · given [(fact.gates g (hg.trans_le NRAW_le)).1] omega
  --> B : ℕ;  hB : B < NB;  l : 11 * bkind B ≤ q ∧ q < 11 * bkind B + blife B
  --> ⊢ 11 * bkind B ≤ p ∧ p < 11 * bkind B + blife B
  · have ⟨a, _, _, b⟩ := fact.bundles B hB
    --> R : L.Row a✝ p V s fin;  a : 0 < bcount B;  left✝¹ : bcount B ≤ 96
    --> left✝ : bhead B = B ∨ 0 < B ∧ bhead B = bhead (B - 1) ∧ bfirst B = bfirst (B - 1) + bcount (B - 1) ∧ bkind B = bkind (B - 1) ∧ blife B ≤ blife (B - 1)
    --> b : ∀ i < bcount B, holds B (bfirst B + i) = 1
    obtain ⟨a, b, -⟩ := yes (holds.eq ..) (b 0 a)
    --> R : L.Row a✝¹ p V s fin;  a : igate (bfirst B + 0) < NG;  b : kind (igate (bfirst B + 0)) = bkind B
    given [(fact.gates _ a).1] omega

theorem lane_lt {t : ℕ} (h : t ≤ 2 * run) (y : Bool) : 2 * t + y < width run := by given [width.eq run, bit_lt y] omega

theorem made {g} (hg : g < NG) (hv : v < 55) (h : Live (home v) (kind g) (life g)) : Made v g := by
  have := (fact.gates g hg).imp_right (·.1)
  --> this : kind g < 2 ∧ life g ≤ 10 + 31 * kind g
  grind [Made, Live, home.eq]

theorem Block.row (K : L.Block a v own e fin) (hv : v < 55) (hs : L.tape (own / 64 * 64 + 56) ≤ s)
    (hV : ∀ t : Fin 3, t ≤ 2 * run → ∀ y : Bool, ∀ g < NRAW, Made v g → L.lane a (2 * t + y) g = V t y g) : L.Row a (home v) V s fin := by
  refine ⟨fun g hg l t ht y => ?_, fun B hB l => ?_⟩
  --> g : ℕ;  hg : g < NRAW;  l : Live (home v) (kind g) (life g);  t : Fin 3;  ht : ↑t ≤ 2 * run;  y : Bool
  --> ⊢ a + (goff run g + (2 * ↑t + y.toNat)) < fin ∧ L.lane a (2 * ↑t + y.toNat) g = V t y g
  · have m := made (hg.trans_le NRAW_le) hv l
    --> m : Made v g
    exact ⟨(K.inside (K.code m (lane_lt ht y)).1).1, hV t ht y g hg m⟩
  --> B : ℕ;  hB : B < NB;  l : Live (home v) (bkind B) (blife B)
  --> ⊢ a + boff run B < fin ∧ coff run B + 2 * run < boff run B ∧ ∀ (U : View) (D : ℝ), ↑U.τ ≤ 2 * run → ↑(s + 1) / 16777216 ≤ U.ε → U.Moved (L.centres (a + coff run B)) D → pile (fun g => U.cost (lanes V g)) B / 2 ^ 32 ≤ tallied U D (L.tape (a + boff run B))
  induction B using Nat.strong_induction_on with | _ B ih
  --> ih : ∀ m < B, m < NB → Live (home v) (bkind m) (blife m) → a + boff run m < fin ∧ coff run m + 2 * run < boff run m ∧ ∀ (U : View) (D : ℝ), ↑U.τ ≤ 2 * run → ↑(s + 1) / 16777216 ≤ U.ε → U.Moved (L.centres (a + coff run m)) D → pile (fun g => U.cost (lanes V g)) m / 2 ^ 32 ≤ tallied U D (L.tape (a + boff run m))
  have hr := K.1.1
  --> hr : run < 2
  have ⟨hi, k⟩ := (fact.adds B hB run hr v hv).neg_resolve_left l
  --> hi : Numerics.inside run v (boff run B) = 1;  k : adds run B (order run v (boff run B)) = 1
  obtain ⟨c, h, w, o, -⟩ := K.word hi
  --> c : Cx run start stop;  h : ℕ;  w : L.Word c (a + boff run B) h (order run v (boff run B))
  --> o : owner h = own
  have ⟨a1, a2, a3, hq⟩ := K.inside hi
  --> a1 : a + boff run B < fin;  a2 : fin ≤ 16777216;  a3 : boff run B < 65536
  --> hq : order run v (boff run B) / 281474976710656 < 65536
  have ⟨d, b1, b2, r0, r1⟩ := yes (adds.eq ..) k
  --> d : order run v (boff run B) % 4294967296 = 129 + run + 256 * bcount B + 65536 * if bhead B = B then 0 else boff run B - boff run (B - 1)
  --> b1 : bhead B = B ∨ boff run (B - 1) < boff run B ∧ coff run (B - 1) = coff run B
  --> b2 : coff run B + 2 * run < boff run B
  --> r0 : rom (order run v (boff run B) / 281474976710656) = 65536 * bscale B + (65536 + coff run B - boff run B)
  --> r1 : ∀ i < bcount B, rom (order run v (boff run B) / 281474976710656 + 1 + i) = irho (bfirst B + i) * 68719476736 + islack (bfirst B + i) * 65536 + (65536 + goff run (igate (bfirst B + i)) - boff run B) ∧ goff run (igate (bfirst B + i)) + width run ≤ boff run B
  have ⟨n0, n1, b3, H⟩ := fact.bundles B hB
  --> n0 : 0 < bcount B;  n1 : bcount B ≤ 96
  --> b3 : bhead B = B ∨ 0 < B ∧ bhead B = bhead (B - 1) ∧ bfirst B = bfirst (B - 1) + bcount (B - 1) ∧ bkind B = bkind (B - 1) ∧ blife B ≤ blife (B - 1)
  --> H : ∀ i < bcount B, holds B (bfirst B + i) = 1
  refine ⟨a1, b2, fun U D ht he hD => ?_⟩
  --> U : View;  D : ℝ;  ht : ↑U.τ ≤ 2 * run;  he : ↑(s + 1) / 16777216 ≤ U.ε
  --> hD : U.Moved (L.centres (a + coff run B)) D
  clear k hi
  generalize order .. = O at *
  --> O : ℕ;  w : L.Word c (a + boff run B) h O;  hq : O / 281474976710656 < 65536
  --> d : O % 4294967296 = 129 + run + 256 * bcount B + 65536 * if bhead B = B then 0 else boff run B - boff run (B - 1)
  --> r0 : rom (O / 281474976710656) = 65536 * bscale B + (65536 + coff run B - boff run B)
  --> r1 : ∀ i < bcount B, rom (O / 281474976710656 + 1 + i) = … ∧ …
  generalize Q : O / P48 = q at *
  --> q : ℕ;  Q : O / 281474976710656 = q;  hq : q < 65536
  --> r0 : rom q = 65536 * bscale B + (65536 + coff run B - boff run B)
  --> r1 : ∀ i < bcount B, rom (q + 1 + i) = … ∧ …
  replace d : O % 256 = 129 + run ∧ O / 256 % 256 = bcount B ∧ O / 65536 % 65536 = if bhead B = B then 0 else boff run B - boff run (B - 1) := by
    clear * - d hr n1; omega
  have back {z x y} (e : z = 65536 * y + (65536 + x - boff run B)) (h : x < boff run B) :
      z / 65536 = y ∧ (c.pos % P32 + 4294901760 + z % 65536) % P32 = a + x := by
    rewrite [w.pos_eq, Nat.mod_eq_of_lt (a := a + _) (by clear * - a1 a2; /-> e : ℕ  ⊢ a + boff run B < 4294967296 -/ omega)]
    --> ⊢ z / 65536 = y ∧ (a + boff run B + 4294901760 + z % 65536) % 4294967296 = a + x
    clear * - e h a1 a2 a3; omega
  have centre (t : Fin 3) (h : t ≤ U.τ) : L.centres (a + coff run B) t = (c.look (a + coff run B + t) 0 % UNIT * 2 : ℕ) / 2 ^ 64 := by
    rw [w.look _ (by clear * - h ht b2; omega), centres, Nat.cast_mul]; /-> ⊢ ↑(L.tape (a + coff run B + ↑t) % 9223372036854775808) / 2 ^ 63 = ↑(L.tape (a + coff run B + ↑t) % 9223372036854775808) * ↑2 / 2 ^ 64 -/ ring
  have A (i) (hi : i < bcount B) (x) (hx : x = rom (q + 1 + i)) : x / 68719476736 = irho (bfirst B + i) ∧ ∃ E, Approx U.τ (lanes V (igate (bfirst B + i)))
      (L.centres (a + coff run B)) (fun t => c.look (a + coff run B + t) 0 % UNIT * 2) (c.cells (c.pos % P32 + 4294901760) x) (x / 65536 % 65536) E := by
    obtain ⟨g0, g1, g2, g3, g4, -⟩ := yes (holds.eq ..) (H i hi)
    --> g0 : igate (bfirst B + i) < NG;  g1 : kind (igate (bfirst B + i)) = bkind B
    --> g2 : blife B ≤ life (igate (bfirst B + i))
    --> g3 : (if igate (bfirst B + i) < NRAW then 6 else 6 + 4 * err (igate (bfirst B + i))) ≤ islack (bfirst B + i)
    --> g4 : islack (bfirst B + i) < 65536
    have ⟨r, g5⟩ := hx ▸ r1 i hi
    --> r : x = irho (bfirst B + i) * 68719476736 + islack (bfirst B + i) * 65536 + (65536 + goff run (igate (bfirst B + i)) - boff run B)
    --> g5 : goff run (igate (bfirst B + i)) + width run ≤ boff run B
    generalize bfirst B + i = i at g0 g1 g2 g3 g4 g5 r
    --> hi : i✝ < bcount B;  hx : x = rom (q + 1 + i✝);  g0 : igate i < NG;  g1 : kind (igate i) = bkind B
    --> g2 : blife B ≤ life (igate i);  g3 : (if igate i < NRAW then 6 else 6 + 4 * err (igate i)) ≤ islack i
    --> g4 : islack i < 65536;  g5 : goff run (igate i) + width run ≤ boff run B
    --> r : x = irho i * 68719476736 + islack i * 65536 + (65536 + goff run (igate i) - boff run B)
    --> ⊢ x / 68719476736 = irho i ∧ ∃ E, Approx U.τ (lanes V (igate i)) (L.centres (a + coff run B)) … … (x / 65536 % 65536) E
    have ⟨x1, x2⟩ := @back x (goff run (igate i)) (irho i * 1048576 + islack i) (by linarith only [r]) (by have := width.eq run; clear * - this g5; /-> this : width run = 2 + 4 * run  ⊢ goff run (igate i) < boff run B -/ omega)
    --> x1 : x / 65536 = irho i * 1048576 + islack i
    --> x2 : (c.pos % 4294967296 + 4294901760 + x % 65536) % 4294967296 = a + goff run (igate i)
    refine ⟨by clear * - x1 g4; omega, (if igate i < NRAW then 0 else err (igate i)), fun _ => gate_nonneg .., ?_,
      fun t h => ⟨centre t h, (centres_mem ..).2⟩, fun t h y => ?_⟩
    --> ⊢ (6 + 4 * if igate i < NRAW then 0 else ↑(err (igate i))) ≤ ↑(x / 65536 % 65536)
    · norm_cast
      --> ⊢ (6 + 4 * if igate i < NRAW then 0 else err (igate i)) ≤ x / 65536 % 65536
      clear * - x1 g3 g4
      split_ifs at * <;> omega
    --> o : owner h✝ = own;  w : L.Word c (a + boff run B) h✝ O;  t : Fin 3;  h : t ≤ U.τ;  y : Bool
    --> ⊢ ↑(c.cells (c.pos % 4294967296 + 4294901760) x (2 * ↑t + y.toNat)) - lanes V (igate i) t y ∈ Set.Icc 0 (if igate i < NRAW then 0 else ↑(err (igate i)))
    · replace h := le_trans (α := ℕ) h ht
      --> h : ↑t ≤ 2 * run
      have := lane_lt h y
      --> this : 2 * ↑t + y.toNat < width run
      rewrite [Cx.cells, x2, w.look _ (by clear * - this g5; omega), add_assoc]
      --> ⊢ ↑(L.tape (a + (goff run (igate i) + (2 * ↑t + y.toNat)))) - lanes V (igate i) t y ∈ …
      exact K.rounded this (hV t h y) (made g0 hv (g1 ▸ l.imp_right fun h => by grw [← g2]; /-> o : owner h✝¹ = own;  w : L.Word c (a + boff run B) h✝¹ O;  h : home v < 11 * bkind B + blife B  ⊢ home v < 11 * bkind B + blife B -/ exact h))
  have prev : (if 0 < B ∧ bhead B ≠ B then pile (fun g => U.cost (lanes V g)) (B - 1) else 0) / 2 ^ 32 ≤
      tallied U D (if O / 65536 % 65536 = 0 then 0 else c.look (c.pos - O / 65536 % 65536) 0) := by
    rewrite [d.2.2, w.pos_eq]
    --> ⊢ … ≤ tallied U D (if (if bhead B = B then 0 else boff run B - boff run (B - 1)) = 0 then 0 else c.look (a + boff run B - if bhead B = B then 0 else boff run B - boff run (B - 1)) 0)
    clear d Q r0
    by_cases h : bhead B = B
    --> o : owner h✝ = own;  w : L.Word c (a + boff run B) h✝ O;  h : bhead B = B
    · simpa [h] using tallied_nonneg hD.nonneg
    --> o : owner h✝ = own;  w : L.Word c (a + boff run B) h✝ O;  h : ¬bhead B = B
    simp only [h, false_or, Live] at b1 b3 l
    --> l : 11 * bkind B ≤ home v ∧ home v < 11 * bkind B + blife B
    --> b1 : boff run (B - 1) < boff run B ∧ coff run (B - 1) = coff run B
    --> b3 : 0 < B ∧ bhead B = bhead (B - 1) ∧ bfirst B = bfirst (B - 1) + bcount (B - 1) ∧ bkind B = bkind (B - 1) ∧ blife B ≤ blife (B - 1)
    rewrite [if_pos ⟨b3.1, h⟩, if_neg h, if_neg (by omega), w.look _ (by omega), show a + _ - _ = a + boff run (B - 1) by omega]
    --> ⊢ pile (fun g => U.cost (lanes V g)) (B - 1) / 2 ^ 32 ≤ tallied U D (L.tape (a + boff run (B - 1)))
    exact (ih _ (by omega) (by omega) (by unfold Live; omega)).2.2 U D ht he (b1.2 ▸ hD)
  grw [pile, add_div, sum_div, prev]
  --> ⊢ tallied U D (if O / 65536 % 65536 = 0 then 0 else c.look (c.pos - O / 65536 % 65536) 0) + ∑ i ∈ range (bcount B), ex (bscale B) * ↑(irho (bfirst B + i)) * U.cost (lanes V (igate (bfirst B + i))) / 2 ^ 32 ≤ …
  rewrite [w.plain _ d.1 (by clear * -; omega), Cx.other_some.eq]
  simp only [d.1, d.2.1, Q, Cx.sums0.eq, Cx.sums1.eq, Cx.sums0_many.eq, Cx.sums1_many.eq, back r0 (Nat.lt_of_add_right_lt b2), o]
  generalize c.pos % P32 + 4294901760 = back at A
  --> back : ℕ
  --> A : ∀ i < bcount B, ∀ (x : ℕ), x = rom (q + 1 + i) → … ∧ ∃ E, Approx U.τ (lanes V (igate (bfirst B + i))) (L.centres (a + coff run B)) … (c.cells back x) (x / 65536 % 65536) E
  --> ⊢ (long)
  have S0 := c.sums0_eq (unit := bscale B) (back := back) (al := fun t => c.look (a + coff run B + t) 0 % UNIT * 2)
  --> S0 : c.sums0_some (bscale B) back (c.look (a + coff run B + 0) 0 % 9223372036854775808 * 2) = gathered 16 (c.cells back) (miss0 fun t => c.look (a + coff run B + t) 0 % 9223372036854775808 * 2) (fun x x_1 => 0) (bscale B)
  --> ⊢ (long)
  have S1 (s) := c.sums1_eq (unit := bscale B) (back := back) (s := s) (al := fun t => c.look (a + coff run B + t) 0 % UNIT * 2)
  simp only [add_zero] at S0 S1
  --> S0 : c.sums0_some (bscale B) back (c.look (a + coff run B) 0 % 9223372036854775808 * 2) = …
  --> S1 : ∀ (s : ℕ), c.sums1_some (bscale B) back (c.look (a + coff run B) 0 % 9223372036854775808 * 2) (c.look (a + coff run B + 1) 0 % 9223372036854775808 * 2) (c.look (a + coff run B + 2) 0 % 9223372036854775808 * 2) s (16777216 / s + 1) = gathered 6 (c.cells back) (miss1 s fun t => c.look (a + coff run B + t) 0 % 9223372036854775808 * 2) (jolt s fun t => c.look (a + coff run B + t) 0 % 9223372036854775808 * 2) (bscale B)
  --> ⊢ (long)
  interval_cases run <;> simp only [Nat.reduceAdd, Nat.reduceEqDiff, Nat.reduceLT, ↓reduceIte, S0, S1]
  --> L : Log 0 start stop
  --> hV : ∀ (t : Fin 3), ↑t ≤ 2 * 0 → ∀ (y : Bool), ∀ g < NRAW, Made v g → L.lane a (2 * ↑t + y.toNat) g = V t y g
  --> ih : ∀ m < B, m < NB → Live (home v) (bkind m) (blife m) → a + boff 0 m < fin ∧ coff 0 m + 2 * 0 < boff 0 m ∧ ∀ (U : View) (D : ℝ), ↑U.τ ≤ 2 * 0 → ↑(s + 1) / 16777216 ≤ U.ε → U.Moved (L.centres (a + coff 0 m)) D → … ≤ tallied U D (L.tape (a + boff 0 m))
  --> hr : 0 < 2;  c : Cx 0 start stop;  a1 : a + boff 0 B < fin;  a3 : boff 0 B < 65536
  --> b1 : bhead B = B ∨ boff 0 (B - 1) < boff 0 B ∧ coff 0 (B - 1) = coff 0 B
  --> b2 : coff 0 B + 2 * 0 < boff 0 B;  ht : ↑U.τ ≤ 2 * 0;  hD : U.Moved (L.centres (a + coff 0 B)) D
  --> w : L.Word c (a + boff 0 B) h O;  r0 : rom q = 65536 * bscale B + (65536 + coff 0 B - boff 0 B)
  --> r1 : ∀ i < bcount B, rom (q + 1 + i) = … + (65536 + goff 0 (igate (bfirst B + i)) - boff 0 B) ∧ goff 0 (igate (bfirst B + i)) + width 0 ≤ boff 0 B
  --> d : O % 256 = 129 + 0 ∧ O / 256 % 256 = bcount B ∧ O / 65536 % 65536 = if bhead B = B then 0 else boff 0 B - boff 0 (B - 1)
  --> back : ∀ {z x y : ℕ}, z = 65536 * y + (65536 + x - boff 0 B) → x < boff 0 B → z / 65536 = y ∧ (c.pos % 4294967296 + 4294901760 + z % 65536) % 4294967296 = a + x
  --> centre : ∀ t ≤ U.τ, L.centres (a + coff 0 B) t = ↑(c.look (a + coff 0 B + ↑t) 0 % 9223372036854775808 * 2) / 2 ^ 64
  --> A : ∀ i < bcount B, ∀ (x : ℕ), x = rom (q + 1 + i) → … ∧ ∃ E, Approx U.τ (lanes V (igate (bfirst B + i))) (L.centres (a + coff 0 B)) (fun t => c.look (a + coff 0 B + t) 0 % 9223372036854775808 * 2) (c.cells back✝ x) (x / 65536 % 65536) E
  --> S0 : c.sums0_some (bscale B) back✝ (c.look (a + coff 0 B) 0 % 9223372036854775808 * 2) = gathered 16 (c.cells back✝) (miss0 fun t => c.look (a + coff 0 B + t) 0 % 9223372036854775808 * 2) (fun x x_1 => 0) (bscale B)
  --> S1 : ∀ (s : ℕ), c.sums1_some (bscale B) back✝ (c.look (a + coff 0 B) 0 % 9223372036854775808 * 2) (c.look (a + coff 0 B + 1) 0 % 9223372036854775808 * 2) (c.look (a + coff 0 B + 2) 0 % 9223372036854775808 * 2) s (16777216 / s + 1) = gathered 6 (c.cells back✝) (miss1 s fun t => c.look (a + coff 0 B + t) 0 % 9223372036854775808 * 2) (jolt s fun t => c.look (a + coff 0 B + t) 0 % 9223372036854775808 * 2) (bscale B)
  --> ⊢ (long)
  · exact le_gathered hD.nonneg ⟨by simp, le_rfl, hq, n0, n1⟩ (play.tape.group0.eq_def _ _ _ _) fun i hi x hx =>
      (A i hi x hx).imp_right fun ⟨_, h⟩ => h.pays0 hD (by simpa using ht)
  --> L : Log 1 start stop
  --> hV : ∀ (t : Fin 3), ↑t ≤ 2 * 1 → ∀ (y : Bool), ∀ g < NRAW, Made v g → L.lane a (2 * ↑t + y.toNat) g = V t y g
  --> ih : ∀ m < B, m < NB → Live (home v) (bkind m) (blife m) → a + boff 1 m < fin ∧ coff 1 m + 2 * 1 < boff 1 m ∧ ∀ (U : View) (D : ℝ), ↑U.τ ≤ 2 * 1 → ↑(s + 1) / 16777216 ≤ U.ε → U.Moved (L.centres (a + coff 1 m)) D → … ≤ tallied U D (L.tape (a + boff 1 m))
  --> hr : 1 < 2;  c : Cx 1 start stop;  a1 : a + boff 1 B < fin;  a3 : boff 1 B < 65536
  --> b1 : bhead B = B ∨ boff 1 (B - 1) < boff 1 B ∧ coff 1 (B - 1) = coff 1 B
  --> b2 : coff 1 B + 2 * 1 < boff 1 B;  ht : ↑U.τ ≤ 2 * 1;  hD : U.Moved (L.centres (a + coff 1 B)) D
  --> w : L.Word c (a + boff 1 B) h O;  r0 : rom q = 65536 * bscale B + (65536 + coff 1 B - boff 1 B)
  --> r1 : ∀ i < bcount B, rom (q + 1 + i) = … + (65536 + goff 1 (igate (bfirst B + i)) - boff 1 B) ∧ goff 1 (igate (bfirst B + i)) + width 1 ≤ boff 1 B
  --> d : O % 256 = 129 + 1 ∧ O / 256 % 256 = bcount B ∧ O / 65536 % 65536 = if bhead B = B then 0 else boff 1 B - boff 1 (B - 1)
  --> back : ∀ {z x y : ℕ}, z = 65536 * y + (65536 + x - boff 1 B) → x < boff 1 B → z / 65536 = y ∧ (c.pos % 4294967296 + 4294901760 + z % 65536) % 4294967296 = a + x
  --> centre : ∀ t ≤ U.τ, L.centres (a + coff 1 B) t = ↑(c.look (a + coff 1 B + ↑t) 0 % 9223372036854775808 * 2) / 2 ^ 64
  --> A : ∀ i < bcount B, ∀ (x : ℕ), x = rom (q + 1 + i) → … ∧ ∃ E, Approx U.τ (lanes V (igate (bfirst B + i))) (L.centres (a + coff 1 B)) (fun t => c.look (a + coff 1 B + t) 0 % 9223372036854775808 * 2) (c.cells back✝ x) (x / 65536 % 65536) E
  --> S0 : c.sums0_some (bscale B) back✝ (c.look (a + coff 1 B) 0 % 9223372036854775808 * 2) = gathered 16 (c.cells back✝) (miss0 fun t => c.look (a + coff 1 B + t) 0 % 9223372036854775808 * 2) (fun x x_1 => 0) (bscale B)
  --> S1 : ∀ (s : ℕ), c.sums1_some (bscale B) back✝ (c.look (a + coff 1 B) 0 % 9223372036854775808 * 2) (c.look (a + coff 1 B + 1) 0 % 9223372036854775808 * 2) (c.look (a + coff 1 B + 2) 0 % 9223372036854775808 * 2) s (16777216 / s + 1) = gathered 6 (c.cells back✝) (miss1 s fun t => c.look (a + coff 1 B + t) 0 % 9223372036854775808 * 2) (jolt s fun t => c.look (a + coff 1 B + t) 0 % 9223372036854775808 * 2) (bscale B)
  --> ⊢ (long)
  · refine le_gathered hD.nonneg ⟨by simp, by simp, hq, n0, n1⟩ (play.tape.group1.eq_def _ _ _ _) fun i hi x hx =>
      (A i hi x hx).imp_right fun ⟨_, h⟩ => h.pays1 hD ?_ (by simp) (by clear * -; /-> ⊢ c.look (own / 64 * 64 + 56) 0 % 65536 + 1 ≤ 16777216 -/ omega)
    --> o : owner h✝ = own;  w : L.Word c (a + boff 1 B) h✝ O;  i : ℕ;  hi : i < bcount B;  x : ℕ
    --> hx : x = rom (q + 1 + i)
    --> x✝ : ∃ E, Approx U.τ (lanes V (igate (bfirst B + i))) (L.centres (a + coff 1 B)) (fun t => c.look (a + coff 1 B + t) 0 % 9223372036854775808 * 2) (c.cells back✝ x) (x / 65536 % 65536) E
    --> h : Approx U.τ (lanes V (igate (bfirst B + i))) (L.centres (a + coff 1 B)) (fun t => c.look (a + coff 1 B + t) 0 % 9223372036854775808 * 2) (c.cells back✝ x) (x / 65536 % 65536) w✝
    --> ⊢ ↑(c.look (own / 64 * 64 + 56) 0 % 65536 + 1) / 16777216 ≤ U.ε
    grw [← he, Nat.mod_le, ← hs, w.look _ (by have := K.1; clear * - this; /-> this : 1 < 2 ∧ v < 59 ∧ a % 64 = 0 ∧ e < 16384 ∧ own < a ∧ a + extent 1 v ≤ fin ∧ fin ≤ 16777216 ∧ 64 ≤ extent 1 v  ⊢ own / 64 * 64 + 56 < a + boff 1 B -/ omega)]

structure Views (L : Log run start stop) (r : ℕ) (U : View) : Prop where
  τ : U.τ ≤ 2 * run
  a : ∀ t, U.a t = L.tape (r + AL + t) / 2 ^ 63
  le : U.a U.τ ≤ 1
  ε : U.ε = (L.tape (r + SPREAD) + 1 : ℕ) / 16777216
  κ : U.κ = ex (L.tape (r + KAPPA)) / 2 ^ 64

theorem Views.moved (h : L.Views r U) (k : ∀ i < n, c.look i 0 = L.tape i) (hn : r + 128 ≤ n ∧ a + 2 * run < n) :
    U.Moved (L.centres a) (ex (lg (apart (c.look (r + AL) 0) (c.look a 0 % UNIT) + if run = 0 then 0 else
      larger (apart (c.look (r + (AL + 1)) 0 + c.look a 0 % UNIT) (c.look (r + AL) 0 + c.look (a + 1) 0 % UNIT))
        (apart (c.look (r + (AL + 2)) 0 + c.look a 0 % UNIT) (c.look (r + AL) 0 + c.look (a + 2) 0 % UNIT)) * (P24 / (c.look (r + SPREAD) 0 + 1) + 2)) + 8192) / 2 ^ 64) := by
  refine ⟨abs_sub_le_of_nonneg_of_le (by rw [h.a]; positivity) h.le (centres_mem ..).1 (centres_mem ..).2, ?_⟩
  --> ⊢ |U.a 0 - L.centres a 0| + |U.a U.τ + L.centres a 0 - (U.a 0 + L.centres a U.τ)| * (1 / U.ε + 1) ≤ … / 2 ^ 64
  have e : 1 / U.ε + 1 ≤ (P24 / (L.tape (r + SPREAD) + 1) + 2 : ℕ) := by
    have := (div_bounds P24 (L.tape (r + SPREAD) + 1)).2
    --> this : ↑16777216 + 1 ≤ ↑(L.tape (r + 85) + 1) * (↑(16777216 / (L.tape (r + 85) + 1)) + 1)
    push_cast [h.ε] at this ⊢
    --> this : 16777216 + 1 ≤ (↑(L.tape (r + 85)) + 1) * (↑(16777216 / (L.tape (r + 85) + 1)) + 1)
    --> ⊢ 1 / ((↑(L.tape (r + 85)) + 1) / 16777216) + 1 ≤ ↑(16777216 / (L.tape (r + 85) + 1)) + 2
    field_simp
    --> ⊢ 16777216 + (↑(L.tape (r + 85)) + 1) ≤ (↑(L.tape (r + 85)) + 1) * (↑(16777216 / (L.tape (r + 85) + 1)) + 2)
    linarith
  grw [ex_add, ← le_lg, e, ex_lit 8192 rfl]
  --> ⊢ |U.a 0 - L.centres a 0| + … * ↑(16777216 / (L.tape (r + 85) + 1) + 2) ≤ ↑… * 2 ^ (8192 / 8192) / 2 ^ 64
  simp only [h.a, centres, ← add_div, ← sub_div, abs_div, abs_pow, abs_two, ← Nat.cast_add, ← apart_eq, Fin.val_zero, add_zero, Nat.reduceDiv]
  --> ⊢ ↑(apart (L.tape (r + 81)) (L.tape a % 9223372036854775808)) / 2 ^ 63 + ↑(apart (L.tape (r + 81 + ↑U.τ) + L.tape a % 9223372036854775808) (L.tape (r + 81) + L.tape (a + ↑U.τ) % 9223372036854775808)) / 2 ^ 63 * … ≤ … * 2 ^ 1 / 2 ^ 64
  field_simp
  norm_cast
  --> ⊢ apart (L.tape (r + 81)) (L.tape a % 9223372036854775808) + apart … … * … ≤ … + …
  have := h.τ
  --> this : ↑U.τ ≤ 2 * run
  split
  --> h✝ : run = 0
  --> ⊢ apart (L.tape (r + 81)) (L.tape a % 9223372036854775808) + apart (L.tape (r + 81 + ↑U.τ) + L.tape a % 9223372036854775808) (L.tape (r + 81) + L.tape (a + ↑U.τ) % 9223372036854775808) * (16777216 / (L.tape (r + 85) + 1) + 2) ≤ apart (c.look (r + 81) 0) (c.look a 0 % 9223372036854775808) + 0
  · simp (disch := omega) [k, show U.τ = 0 by omega, apart.eq]
  --> h✝ : ¬run = 0  ⊢ (long)
  · simp (disch := omega) only [k]
    --> ⊢ … ≤ apart (L.tape (r + 81)) (L.tape a % 9223372036854775808) + larger (apart (L.tape (r + (81 + 1)) + L.tape a % 9223372036854775808) (L.tape (r + 81) + L.tape (a + 1) % 9223372036854775808)) (apart (L.tape (r + (81 + 2)) + L.tape a % 9223372036854775808) (L.tape (r + 81) + L.tape (a + 2) % 9223372036854775808)) * (16777216 / (L.tape (r + 85) + 1) + 2)
    gcongr
    --> ⊢ apart (L.tape (r + 81 + ↑U.τ) + L.tape a % 9223372036854775808) (L.tape (r + 81) + L.tape (a + ↑U.τ) % 9223372036854775808) ≤ larger (apart (L.tape (r + (81 + 1)) + L.tape a % 9223372036854775808) (L.tape (r + 81) + L.tape (a + 1) % 9223372036854775808)) (apart (L.tape (r + (81 + 2)) + L.tape a % 9223372036854775808) (L.tape (r + 81) + L.tape (a + 2) % 9223372036854775808))
    generalize U.τ = t
    --> t : Fin 3
    --> ⊢ apart (L.tape (r + 81 + ↑t) + L.tape a % 9223372036854775808) (L.tape (r + 81) + L.tape (a + ↑t) % 9223372036854775808) ≤ …
    fin_cases t <;> simp [add_assoc, show ∀ x, apart x x = 0 by simp [apart.eq]]

end Log

def halfOf (b T : ℕ) : ℕ := if b = 0 then left T else T / P32

theorem le_half (b : Bool) (f : Bool → ℕ) : f b ≤ halfOf b (pair (f false) (f true)) := by cases b <;> simp [halfOf, le_pair]

theorem Cx.le_section {E T w : ℕ} (b : Bool) (hk : U.κ = ex k / 2 ^ 64) :
    ex (halfOf b T) + 2 ^ 128 * tallied U (ex m / 2 ^ 64) (c.look (E % P32 + w % 65536) 0) * ex (w / P32) * ex unit * ex (halfOf b (leafweights (a + w / 65536 % 65536))) ≤
      ex (halfOf b (c.section E (plus (plus k m) m + 524288) (plus k m + m) unit a T w)) := by
  have p (v W) : plus (halfOf b T) (v + halfOf b W) ≤ halfOf b (pair (plus (left T) (v + left W)) (plus (T / P32) (v + W / P32))) := by
    cases b <;> simp [halfOf, le_pair]
  simp only [section.eq]
  grw [← p, ← le_plus, ex_add, ex_add, ex_add, ← le_plus, ← le_plus, ex_add, ex_add, ex_add, ex_add, ex_add, ← le_plus, ← le_plus,
    ex_lit 524288 rfl, ex_lit 1048576 rfl, tallied, hk]
  exact le_of_eq (by ring)

theorem Log.Block.total {o : Bool} {N : Node} {t} (K : L.Block a (55 + o) r 0 fin) (hU : L.Views r U) (ht : L.tape (r + TABLE) + 64 * o = t)
    (hr : r + 128 ≤ a ∧ t + 53 ≤ r) (hw : L.tape (r + WEIGHTS + o) = (2 * u + o) * NL)
    (hN : ∀ p < 53, L.Row (L.tape (t + p) % EXP) p (N.v o p) (L.tape (r + SPREAD)) r ∧ L.scaling t p = N.e o p + 4096) (b : Bool) :
    (∑ n ∈ range NE, tab N.e (fun o p g => U.cost (lanes (N.v o p) g)) (nx (2 * u + b)) b o n) * (ex 2621440 * ex (LT * (4097 + L.tape (t + COUNT)))) ≤
      ex (halfOf b (L.tape (a + poff (NP - 1)))) := by
  have ⟨p0, p1, p2, P, Q⟩ := fact.entries
  --> p0 : 0 < NP;  p1 : pfirst 0 = 0;  p2 : pfirst NP = NE
  --> P : ∀ a < NP, pport a < 53 ∧ pfirst a < pfirst (a + 1) ∧ pfirst (a + 1) ≤ pfirst a + 2 ∧ ∀ i < pfirst (a + 1) - pfirst a, eword (pfirst a + i) = a
  --> Q : ∀ e < NE, ebundle e < NB ∧ ecell e < NL ∧ NL < 65536 ∧ 11 * bkind (ebundle e) ≤ pport (eword e) ∧ pport (eword e) < 11 * bkind (ebundle e) + blife (ebundle e)
  rewrite [sum_mul]
  --> ⊢ ∑ i ∈ range NE, tab N.e … (nx (2 * u + b.toNat)) b o i * … ≤ …
  generalize hf : (fun n => tab _ _ _ b o n * _) = f
  --> f : ℕ → ℝ
  --> hf : (fun n => tab N.e (fun o p g => U.cost (lanes (N.v o p) g)) (nx (2 * u + b.toNat)) b o n * (ex 2621440 * ex (LT * (4097 + L.tape (t + 54))))) = f
  --> ⊢ (range NE).sum f ≤ ex (halfOf b.toNat (L.tape (a + poff (NP - 1))))
  suffices ∀ i < NP, pfirst (i + 1) ≤ NE → (range (pfirst (i + 1))).sum f ≤ ex (halfOf b (L.tape (a + poff i))) by
    --> this : ∀ i < NP, pfirst (i + 1) ≤ NE → (range (pfirst (i + 1))).sum f ≤ ex (halfOf b.toNat (L.tape (a + poff i)))
    simpa [Nat.sub_add_cancel p0, p2, p0] using this (NP - 1)
  intro i hi hn
  --> i : ℕ;  hi : i < NP;  hn : pfirst (i + 1) ≤ NE
  induction i using Nat.strong_induction_on with | _ i ih
  --> ih : ∀ m < i, m < NP → pfirst (m + 1) ≤ NE → (range (pfirst (m + 1))).sum f ≤ ex (halfOf b.toNat (L.tape (a + poff m)))
  have ⟨I, k⟩ := (fact.totals run K.1.1 o (bit_lt o)).1 i hi
  --> I : Numerics.inside run (55 + o.toNat) (poff i) = 1
  --> k : totals run o.toNat i (order run (55 + o.toNat) (poff i)) = 1
  obtain ⟨c, h, w, ow, -⟩ := K.word I
  --> c : Cx run start stop;  h : ℕ;  w : L.Word c (a + poff i) h (order run (55 + o.toNat) (poff i))
  --> ow : owner h = r
  obtain ⟨a1, a2, -⟩ := K.inside I
  --> a1 : a + poff i < fin;  a2 : fin ≤ 16777216
  have ⟨d, d1, d2⟩ := yes (totals.eq ..) k
  --> d : order run (55 + o.toNat) (poff i) % 4294967296 = 131 + 256 * (pfirst (i + 1) - pfirst i) + 65536 * (64 * o.toNat + pport i) + 16777216 * (poff i - poff (i - 1))
  --> d1 : i = 0 ∨ poff (i - 1) < poff i
  --> d2 : ∀ i_1 < pfirst (i + 1) - pfirst i, order run (55 + o.toNat) (poff i) / 4294967296 % 65536 = coff run (ebundle (pfirst i + i_1)) ∧ rom (order run (55 + o.toNat) (poff i) / 281474976710656 + i_1) = boff run (ebundle (pfirst i + i_1)) + 65536 * ecell (pfirst i + i_1) + 4294967296 * efactor (pfirst i + i_1)
  have ⟨q0, q1, q2, q3⟩ := P i hi
  --> q0 : pport i < 53;  q1 : pfirst i < pfirst (i + 1);  q2 : pfirst (i + 1) ≤ pfirst i + 2
  --> q3 : ∀ i_1 < pfirst (i + 1) - pfirst i, eword (pfirst i + i_1) = i
  have ⟨R, s⟩ := hN _ q0
  --> R : L.Row (L.tape (t + pport i) % 17179869184) (pport i) (N.v o (pport i)) (L.tape (r + 85)) r
  --> s : L.scaling t (pport i) = N.e o (pport i) + 4096
  have o1 := bit_lt o
  --> o1 : o.toNat < 2
  generalize order .. = O at w d d2
  --> O : ℕ;  w : L.Word c (a + poff i) h O;  d : O % 4294967296 = …
  --> d2 : ∀ i_1 < pfirst (i + 1) - pfirst i, O / 4294967296 % 65536 = coff run (ebundle (pfirst i + i_1)) ∧ rom (O / 281474976710656 + i_1) = …
  replace d : PLift (O % 256 = 131 ∧ O / 256 % 256 = pfirst (i + 1) - pfirst i ∧ O / 65536 % 256 = 64 * o + pport i ∧
      O / 4194304 % 2 = o ∧ O / P24 % 256 = poff i - poff (i - 1)) := ⟨by clear * - d q0 q2 o1; /-> ⊢ O % 256 = 131 ∧ O / 256 % 256 = pfirst (i + 1) - pfirst i ∧ O / 65536 % 256 = 64 * o.toNat + pport i ∧ O / 4194304 % 2 = o.toNat ∧ O / 16777216 % 256 = poff i - poff (i - 1) -/ omega⟩
  have l (x) (h : x < a := by omega) := w.look x (Nat.lt_add_right _ h)
  --> l : ∀ (x : ℕ), autoParam (x < a) total._auto_5 → c.look x 0 = L.tape x
  have prev : (range (pfirst i)).sum f ≤ ex (halfOf b (if poff i - poff (i - 1) = 0 then 0 else c.look (c.pos - (poff i - poff (i - 1))) 0)) := by
    obtain rfl | _ := eq_or_ne i 0
    --> ih : ∀ m < 0, m < NP → pfirst (m + 1) ≤ NE → (range (pfirst (m + 1))).sum f ≤ ex (halfOf b.toNat (L.tape (a + poff m)))
    --> hi : 0 < NP;  hn : pfirst (0 + 1) ≤ NE;  I : Numerics.inside run (55 + o.toNat) (poff 0) = 1
    --> k : totals run o.toNat 0 (order run (55 + o.toNat) (poff 0)) = 1;  a1 : a + poff 0 < fin
    --> d1 : 0 = 0 ∨ poff (0 - 1) < poff 0;  q0 : pport 0 < 53;  q1 : pfirst 0 < pfirst (0 + 1)
    --> q2 : pfirst (0 + 1) ≤ pfirst 0 + 2;  q3 : ∀ i < pfirst (0 + 1) - pfirst 0, eword (pfirst 0 + i) = 0
    --> R : L.Row (L.tape (t + pport 0) % 17179869184) (pport 0) (N.v o (pport 0)) (L.tape (r + 85)) r
    --> s : L.scaling t (pport 0) = N.e o (pport 0) + 4096;  w : L.Word c (a + poff 0) h O
    --> d2 : ∀ i < pfirst (0 + 1) - pfirst 0, O / 4294967296 % 65536 = coff run (ebundle (pfirst 0 + i)) ∧ rom (O / 281474976710656 + i) = boff run (ebundle (pfirst 0 + i)) + 65536 * ecell (pfirst 0 + i) + 4294967296 * efactor (pfirst 0 + i)
    --> d : PLift (O % 256 = 131 ∧ O / 256 % 256 = pfirst (0 + 1) - pfirst 0 ∧ O / 65536 % 256 = 64 * o.toNat + pport 0 ∧ O / 4194304 % 2 = o.toNat ∧ O / 16777216 % 256 = poff 0 - poff (0 - 1))
    --> ⊢ (range (pfirst 0)).sum f ≤ ex (halfOf b.toNat (if poff 0 - poff (0 - 1) = 0 then 0 else c.look (c.pos - (poff 0 - poff (0 - 1))) 0))
    · simp [p1, (ex_pos _).le]
    --> h✝ : i ≠ 0
    rewrite [w.pos_eq, if_neg (by omega), w.look _ (by omega), show a + _ - _ = a + poff (i - 1) by omega]
    --> ⊢ (range (pfirst i)).sum f ≤ ex (halfOf b.toNat (L.tape (a + poff (i - 1))))
    cases i; contradiction
    --> ih : ∀ m < n✝ + 1, …;  hi : n✝ + 1 < NP;  hn : pfirst (n✝ + 1 + 1) ≤ NE
    --> I : Numerics.inside run (55 + o.toNat) (poff (n✝ + 1)) = 1
    --> k : totals run o.toNat (n✝ + 1) (order run (55 + o.toNat) (poff (n✝ + 1))) = 1
    --> a1 : a + poff (n✝ + 1) < fin;  d1 : n✝ + 1 = 0 ∨ poff (n✝ + 1 - 1) < poff (n✝ + 1)
    --> q0 : pport (n✝ + 1) < 53;  q1 : pfirst (n✝ + 1) < pfirst (n✝ + 1 + 1)
    --> q2 : pfirst (n✝ + 1 + 1) ≤ pfirst (n✝ + 1) + 2
    --> q3 : ∀ i < pfirst (n✝ + 1 + 1) - pfirst (n✝ + 1), eword (pfirst (n✝ + 1) + i) = n✝ + 1
    --> R : L.Row (L.tape (t + pport (n✝ + 1)) % 17179869184) (pport (n✝ + 1)) (N.v o (pport (n✝ + 1))) (L.tape (r + 85)) r
    --> s : L.scaling t (pport (n✝ + 1)) = N.e o (pport (n✝ + 1)) + 4096
    --> w : L.Word c (a + poff (n✝ + 1)) h O
    --> d2 : ∀ i < pfirst (n✝ + 1 + 1) - pfirst (n✝ + 1), O / 4294967296 % 65536 = coff run (ebundle (pfirst (n✝ + 1) + i)) ∧ rom (O / 281474976710656 + i) = boff run (ebundle (pfirst (n✝ + 1) + i)) + 65536 * ecell (pfirst (n✝ + 1) + i) + 4294967296 * efactor (pfirst (n✝ + 1) + i)
    --> d : PLift (O % 256 = 131 ∧ O / 256 % 256 = pfirst (n✝ + 1 + 1) - pfirst (n✝ + 1) ∧ O / 65536 % 256 = 64 * o.toNat + pport (n✝ + 1) ∧ O / 4194304 % 2 = o.toNat ∧ O / 16777216 % 256 = poff (n✝ + 1) - poff (n✝ + 1 - 1))
    --> h✝ : n✝ + 1 ≠ 0
    --> ⊢ (range (pfirst (n✝ + 1))).sum f ≤ ex (halfOf b.toNat (L.tape (a + poff (n✝ + 1 - 1))))
    exact ih _ (by omega) (by omega) (by omega)
  rewrite [w.plain _ d.down.1 (by simp), Cx.other_some.eq]
  simp only [d.down, Nat.reduceEqDiff, Nat.reduceLT, ↓reduceIte, Cx.entries.eq, Cx.entries_some.eq, ow, l (r + TABLE), ← add_assoc _ (64 * _), ht,
    l (t + pport i), l (r + KAPPA), l (r + WEIGHTS + o), hw]
  rewrite [scaling.eq] at s
  --> s : L.tape (t + pport i) / 17179869184 + L.tape (t + 54) = N.e o (pport i) + 4096  ⊢ (long)
  generalize L.tape (t + pport i) = E at R s
  --> E : ℕ;  R : L.Row (E % 17179869184) (pport i) (N.v o (pport i)) (L.tape (r + 85)) r
  --> s : E / 17179869184 + L.tape (t + 54) = N.e o (pport i) + 4096  ⊢ (long)
  have M := hU.moved (a := E % P32 + O / P32 % 65536) @l
  rewrite [add_comm _ 8192] at M ⊢
  generalize 8192 + lg _ = m at M
  --> m : ℕ
  --> M : r + 128 ≤ a ∧ E % 4294967296 + O / 4294967296 % 65536 + 2 * run < a → U.Moved (L.centres (E % 4294967296 + O / 4294967296 % 65536)) (ex m / 2 ^ 64)
  --> ⊢ (long)
  generalize hS : c.section E _ _ _ _ = S
  --> S : ℕ → ℕ → ℕ
  --> hS : c.section E (plus (plus (L.tape (r + 87)) m) m + 524288) (plus (L.tape (r + 87)) m + m) (LT * (8192 - E / 17179869184)) ((2 * u + o.toNat) * NL) = S
  --> ⊢ (range (pfirst (i + 1))).sum f ≤ ex (halfOf b.toNat (if pfirst (i + 1) - pfirst i < 2 then S (if poff i - poff (i - 1) = 0 then 0 else c.look (c.pos - (poff i - poff (i - 1))) 0) (rom (O / 281474976710656)) else S (S (if poff i - poff (i - 1) = 0 then 0 else c.look (c.pos - (poff i - poff (i - 1))) 0) (rom (O / 281474976710656))) (rom (O / 281474976710656 + 1))))
  have one (j T) (hj : j < pfirst (i + 1) - pfirst i) : ex (halfOf b T) + f (pfirst i + j) ≤ ex (halfOf b (S T (rom (O / P48 + j)))) := by
    have ⟨e0, e1, e2, e3⟩ := Q (pfirst i + j) (by omega)
    --> e0 : ebundle (pfirst i + j) < NB;  e1 : ecell (pfirst i + j) < NL;  e2 : NL < 65536
    --> e3 : 11 * bkind (ebundle (pfirst i + j)) ≤ pport (eword (pfirst i + j)) ∧ pport (eword (pfirst i + j)) < 11 * bkind (ebundle (pfirst i + j)) + blife (ebundle (pfirst i + j))
    have e4 := q3 j hj
    --> e4 : eword (pfirst i + j) = i
    rw [e4] at e3
    --> e3 : 11 * bkind (ebundle (pfirst i + j)) ≤ pport i ∧ pport i < …
    have ⟨r1, r2, r3⟩ := R.sums _ e0 e3
    --> r1 : E % 17179869184 + boff run (ebundle (pfirst i + j)) < r
    --> r2 : coff run (ebundle (pfirst i + j)) + 2 * run < boff run (ebundle (pfirst i + j))
    --> r3 : ∀ (U : View) (D : ℝ), ↑U.τ ≤ 2 * run → ↑(L.tape (r + 85) + 1) / 16777216 ≤ U.ε → U.Moved (L.centres (E % 17179869184 + coff run (ebundle (pfirst i + j)))) D → pile (fun g => U.cost (lanes (N.v o (pport i)) g)) (ebundle (pfirst i + j)) / 2 ^ 32 ≤ tallied U D (L.tape (E % 17179869184 + boff run (ebundle (pfirst i + j))))
    have e5 : E % P32 = E % EXP := by omega
    have e6 := (yes (inside.eq ..) ((fact.adds _ e0 run K.1.1 (pport i) (by omega)).neg_resolve_left (by rwa [home.eq, if_pos q0])).1).2.1.trans
      (fact.heads run K.1.1 _ (by omega)).2.1
    --> e6 : boff run (ebundle (pfirst i + j)) < 65536
    rewrite [e5, (d2 j hj).1] at M
    --> M : r + 128 ≤ a ∧ E % 17179869184 + coff run (ebundle (pfirst i + j)) + 2 * run < a → U.Moved (L.centres (E % 17179869184 + coff run (ebundle (pfirst i + j)))) (ex m / 2 ^ 64)
    replace r3 := (div_le_iff₀' (by simp)).1 (r3 U _ hU.τ hU.ε.ge (M (by omega)))
    --> r3 : … ≤ 2 ^ 32 * tallied U (ex m / 2 ^ 64) …
    have x := (d2 j hj).2
    --> x : rom (O / 281474976710656 + j) = boff run (ebundle (pfirst i + j)) + 65536 * ecell (pfirst i + j) + 4294967296 * efactor (pfirst i + j)
    generalize pfirst i + j = n, rom (O / P48 + j) = y at *
    --> n y : ℕ
    --> M : r + 128 ≤ a ∧ E % 17179869184 + coff run (ebundle n) + 2 * run < a → U.Moved (L.centres (E % 17179869184 + coff run (ebundle n))) (ex m / 2 ^ 64)
    --> e0 : ebundle n < NB;  e1 : ecell n < NL
    --> e3 : 11 * bkind (ebundle n) ≤ pport i ∧ pport i < 11 * bkind (ebundle n) + blife (ebundle n)
    --> e4 : eword n = i;  r1 : E % 17179869184 + boff run (ebundle n) < r
    --> r2 : coff run (ebundle n) + 2 * run < boff run (ebundle n);  e6 : boff run (ebundle n) < 65536
    --> r3 : pile … (ebundle n) ≤ 2 ^ 32 * tallied U (ex m / 2 ^ 64) (L.tape (E % 17179869184 + boff run (ebundle n)))
    --> x : y = boff run (ebundle n) + 65536 * ecell n + 4294967296 * efactor n
    --> ⊢ ex (halfOf b.toNat T) + f n ≤ ex (halfOf b.toNat (S T y))
    have ⟨x1, x2, x3⟩ : y % 65536 = boff run (ebundle n) ∧ y / 65536 % 65536 = ecell n ∧ y / P32 = efactor n := by clear * - x e1 e2 e6; omega
    have W : leafweight u b (o ^^ b) (ecell n) ≤ halfOf b (leafweights ((2 * u + o) * NL + ecell n)) := by
      simpa [leafweights.eq, digits ((2 * u + o) * NL + ecell n) NL (ecell n) (2 * u + o) ⟨by ring, e1⟩, -Nat.mul_add_mod_self_left]
        using le_half b fun b => leafweight u b (o ^^ b) (ecell n)
    have T := @tallied_nonneg U (ex m / 2 ^ 64) (L.tape (E % EXP + boff run (ebundle n))) (by positivity)
    --> T : 0 ≤ tallied U (ex m / 2 ^ 64) (L.tape (E % 17179869184 + boff run (ebundle n)))
    --> ⊢ ex (halfOf b.toNat T✝) + f n ≤ ex (halfOf b.toNat (S T✝ y))
    grw [← hS, ← Cx.le_section b hU.κ, x1, x2, x3, e5, l _ (by clear * - r1 hr; omega), ← W, ← hf]
    --> ⊢ ex (halfOf b.toNat T✝) + (fun n => tab N.e (fun o p g => U.cost (lanes (N.v o p) g)) (nx (2 * u + b.toNat)) b o n * (ex 2621440 * ex (LT * (4097 + L.tape (t + 54))))) n ≤ ex (halfOf b.toNat T✝) + 2 ^ 128 * tallied U (ex m / 2 ^ 64) (L.tape (E % 17179869184 + boff run (ebundle n))) * ex (efactor n) * ex (LT * (8192 - E / 17179869184)) * ex (leafweight u b.toNat (o ^^ b).toNat (ecell n))
    beta_reduce
    --> ⊢ ex (halfOf b.toNat T✝) + … ≤ …
    grw [tab, e4, r3, leafweight.eq, show 4097 + L.tape (t + COUNT) ≤ 8192 - E / EXP + N.e o (pport i) + (o ^^ b) + (1 - (o ^^ b)) by clear * - s; omega,
      show 2621440 = 8192 * 224 + 8192 * 96 by norm_num]
    simp only [ex_add, ← octave_eq, octave.eq 96, ex_mul LT, pow_add]
    exact le_of_eq (by field)
  have first : _ ≤ ex (halfOf b (S _ (rom (O / P48)))) := (add_le_add_left prev _).trans (one 0 _ (by omega))
  --> first : (range (pfirst i)).sum f + f (pfirst i + 0) ≤ ex (halfOf b.toNat (S (if poff i - poff (i - 1) = 0 then 0 else c.look (c.pos - (poff i - poff (i - 1))) 0) (rom (O / 281474976710656))))
  by_cases e : pfirst (i + 1) - pfirst i < 2
  --> e : pfirst (i + 1) - pfirst i < 2
  · rwa [if_pos e, show pfirst (i + 1) = pfirst i + 1 by omega, sum_range_succ]
  --> e : ¬pfirst (i + 1) - pfirst i < 2
  · grw [if_neg e, show pfirst (i + 1) = pfirst i + 1 + 1 by omega, sum_range_succ, sum_range_succ, ← one 1 _ (by omega), ← first, add_zero]

end Numerics

end
end

section -- U.Tables


/-! The tables of a record point to the rows of a node of the tree. -/
noncomputable section
namespace Numerics.Log
open Finset RD

variable {run start stop : ℕ} (L : Log run start stop)

/-- The table that made the row of the entry `O` has the entry `E` at `d`. -/
structure Sees (O E d p : ℕ) (V : Lanes (ℕ → ℕ)) (s : ℕ) : Prop where
  row : L.Row (E % EXP) p V s (L.finish (O % EXP))
  entry : L.tape (owner (L.tape (O % EXP)) + d) = E
  fits : least p + O / EXP ≤ E / EXP + 4 ∧ E / EXP < 32768
  owner : let t := owner (L.tape (O % EXP)); t % 64 = 1 ∧ t + 63 ≤ L.finish (O % EXP) ∧ L.tape (t + WIDTH) ≤ s

structure Track (t : ℕ) (e : ℕ → ℕ) (V : ℕ → Lanes (ℕ → ℕ)) (n s r : ℕ) : Prop where
  scaling : ∀ p < 53, L.scaling t p = e p + 4096
  sees : ∀ l p, l ≤ 10 ∧ l ≤ p ∧ p < 53 ∧ (p < 11 ∨ 11 + l ≤ p) → L.Sees (L.tape (t + l)) (L.tape (t + p)) (p - min l n) p (V p) s
  fin : t + 53 ≤ r ∧ L.finish (L.tape (t + 0) % EXP) ≤ r ∧ L.tape (t + COUNT) < 1024

variable {L} [Fact Facts] {a v own fin fin' x C s s' t r n p g j O E d : ℕ} {N : Node} {b o : Bool} {V : Lanes (ℕ → ℕ)}

theorem Track.row {e V} (h : L.Track t e V n s r) (p) (hp : p < 53) : L.Row (L.tape (t + p) % EXP) p (V p) s r :=
  (h.sees 0 p (by omega)).row.mono ⟨le_rfl, id, le_rfl, h.fin.2.1⟩

theorem Track.fits {t : Bool → ℕ} (h : ∀ o, L.Track (t o) ((N.next b).e o) ((N.next b).v o) n s r) : (N.next b).Fits := fun o k p hp c => by
  --> ⊢ least p + (N.next b).e (o ^^ k) (11 * k.toNat) ≤ (N.next b).e o p + 4
  have k1 := bit_lt k
  --> k1 : k.toNat < 2
  have a := ((h o).sees (9 * k) p (by cases k <;> simp [Old] at c ⊢ <;> omega)).fits.1
  --> a : least p + L.tape (t o + 9 * k.toNat) / 17179869184 ≤ L.tape (t o + p) / 17179869184 + 4
  have x := (h o).scaling p hp
  --> x : L.scaling (t o) p = (N.next b).e o p + 4096
  have y := (h o).scaling (9 * k) (by omega)
  --> y : L.scaling (t o) (9 * k.toNat) = (N.next b).e o (9 * k.toNat) + 4096
  rewrite [scaling.eq] at x y
  --> x : L.tape (t o + p) / 17179869184 + L.tape (t o + 54) = (N.next b).e o p + 4096
  --> y : L.tape (t o + 9 * k.toNat) / 17179869184 + L.tape (t o + 54) = (N.next b).e o (9 * k.toNat) + 4096
  rewrite [show (N.next b).e (o ^^ k) (11 * k) = (N.next b).e o (9 * k) by cases k <;> simp [N.next_lazy]]
  --> ⊢ least p + (N.next b).e o (9 * k.toNat) ≤ (N.next b).e o p + 4
  omega

theorem Has.mono (h : L.Has a g V fin) (k : fin ≤ fin') : L.Has a g V fin' := fun t ht y => (h t ht y).imp_left (·.trans_le k)

theorem Row.prev (h : L.Row a p V s fin) (hp : p ≠ 10) (hg : g < NRAW) (l : Live (p + 1) (kind g) (life g + 1)) : L.Has a g V fin :=
  h.gates g hg (by unfold Live at *; /-> l : 11 * kind g ≤ p + 1 ∧ p + 1 < 11 * kind g + (life g + 1)  ⊢ 11 * kind g ≤ p ∧ p < 11 * kind g + life g -/ given [(fact.gates g (hg.trans_le NRAW_le)).1] omega)

theorem Sees.succ (h : L.Sees O E d p V s) (hp : p ≠ 10) : L.Sees O E d (p + 1) V s :=
  ⟨h.1.mono, h.2, (show least p = least (p + 1) by grind only [least.eq]) ▸ h.3, h.4⟩

theorem Block.sees (K : L.Block (O % EXP) v t x fin) (ht : t % 64 = 1) (hs : L.tape (t + WIDTH) ≤ s) (hd : d = p)
    (R : L.Row (L.tape (t + p) % EXP) p V s (L.finish (O % EXP))) (f : least p + O / EXP ≤ L.tape (t + p) / EXP + 4 ∧ L.tape (t + p) / EXP < 32768) :
    L.Sees O (L.tape (t + p)) d p V s :=
  ⟨R, by rw [K.header.1, hd], f, by rewrite [K.header.1]; clear f; /-> ⊢ let t := t; t % 64 = 1 ∧ t + 63 ≤ L.finish (O % 17179869184) ∧ L.tape (t + 55) ≤ s -/ exact ⟨ht, by given [K.tight.1] omega, hs⟩⟩

theorem Block.fresh (o k : Bool) (K : L.Block a (53 + k) own (x - 4) fin) (hs : L.tape (own / 64 * 64 + 56) ≤ s)
    (hC : C < 1024) (hx : x + C = (N.next b).e (o ^^ k) (11 * k) + 4096)
    (H : ∀ p < 52, (k → Old (p + 1)) → ∀ E, L.tape (own + (p + 1 - 9 * k)) = E → own + (p + 1 - 9 * k) < a ∧ E / EXP + C = (N.next b).e o (p + 1) + 4096 ∧
      x ≤ E / EXP + 4 ∧ E / EXP < 32768 ∧ ∀ g < NRAW, Live (p + 1) (kind g) (life g + 1) → L.Has (E % EXP) g ((N.next b).v o (p + 1)) a) :
    L.Row a (11 * k) ((N.next b).v (o ^^ k) (11 * k)) s fin ∧ ∀ g < NRAW, kind g = k → L.Has a g ((N.next b).v (o ^^ k) (11 * k)) fin := by
  have k1 := bit_lt k
  --> k1 : k.toNat < 2
  have h : home (53 + k) = 11 * k := by simp [home.eq]
  have m {g} (hg : g < NRAW) : Made (53 + k) g ↔ kind g = k := by simp [Made, Live, h, hg.trans_le NRAW_le]; /-> ⊢ 53 + k.toNat < 55 ∧ kind g ≤ k.toNat ∧ k.toNat ≤ kind g ↔ kind g = k.toNat -/ omega
  suffices G : _ from ⟨h ▸ K.row (V := (N.next b).v (o ^^ k) (11 * k)) (by omega) hs G, fun g hg e t ht y =>
    ⟨(K.inside (K.code ((m hg).2 e) (lane_lt ht y)).1).1, G t ht y g hg ((m hg).2 e)⟩⟩
  --> ⊢ ∀ (t : Fin 3), ↑t ≤ 2 * run → ∀ (y : Bool), ∀ g < NRAW, Made (53 + k.toNat) g → L.lane a (2 * ↑t + y.toNat) g = (N.next b).v (o ^^ k) (11 * k.toNat) t y g
  intro t ht y g hg e
  --> t : Fin 3;  ht : ↑t ≤ 2 * run;  y : Bool;  g : ℕ;  hg : g < NRAW;  e : Made (53 + k.toNat) g
  induction g using Nat.strong_induction_on with | _ g ih
  --> ih : ∀ m < g, m < NRAW → Made (53 + k.toNat) m → L.lane a (2 * ↑t + y.toNat) m = (N.next b).v (o ^^ k) (11 * k.toNat) t y m
  have c := (m hg).1 e
  --> c : kind g = k.toNat
  rewrite [N.next_gate b t y o k hg c]
  --> ⊢ L.lane a (2 * ↑t + y.toNat) g = combine (((N.next b).lane t y).wire t o ((N.next b).e (o ^^ k) (11 * k.toNat))) ((N.next b).v (o ^^ k) (11 * k.toNat) t y) g
  refine (K.gate e (lane_lt ht y) (by omega) fun w hw d => ?_).trans
    (combine_congr e.1 (fun _ _ _ => rfl) fun i hi d => ih i hi (hi.trans hg) ((m (hi.trans hg)).2 (d.trans c)))
  --> w : ℕ;  hw : w < NW;  d : wdst w = g
  --> ⊢ L.Reads a (own + (wport w - 9 * kind g)) (x - 4) (2 * ↑t + y.toNat) w (((N.next b).lane t y).wire t o … w)
  obtain ⟨-, -, -, w1, -, -, -, w2, w3, -⟩ := fact.wires w hw
  --> w1 : wsrc w < NRAW;  w2 : 0 < wport w
  --> w3 : kind (wdst w) = 0 ∨ wport w = 9 ∨ wport w = 10 ∨ 20 ≤ wport w
  obtain ⟨p, q⟩ := Nat.exists_eq_add_one.2 w2
  --> p : ℕ;  q : wport w = p + 1
  have ⟨h1, h2, h3, h4, h5⟩ := H p (by given [wport_lt hw] omega) (fun e => q ▸ w3.resolve_left (by simp [d, c, e])) _ rfl
  --> h1 : own + (p + 1 - 9 * k.toNat) < a
  --> h2 : L.tape (own + (p + 1 - 9 * k.toNat)) / 17179869184 + C = (N.next b).e o (p + 1) + 4096
  --> h3 : x ≤ L.tape (own + (p + 1 - 9 * k.toNat)) / 17179869184 + 4
  --> h4 : L.tape (own + (p + 1 - 9 * k.toNat)) / 17179869184 < 32768
  --> h5 : ∀ g < NRAW, Live (p + 1) (kind g) (life g + 1) → L.Has (L.tape (own + (p + 1 - 9 * k.toNat)) % 17179869184) g ((N.next b).v o (p + 1)) a
  replace h5 := h5 _ w1 (by given [wport.eq w, port.eq (wsrc w) (wlag w), fact.lags.1 w (hw.trans_le NW_le)] (unfold Live; omega)) t ht y
  --> h5 : … % 17179869184 + (goff run (wsrc w) + (2 * ↑t + y.toNat)) < a ∧ L.lane (L.tape (own + (p + 1 - 9 * k.toNat)) % 17179869184) (2 * ↑t + y.toNat) (wsrc w) = (N.next b).v o (p + 1) t y (wsrc w)
  rewrite [State.wire, q, c]
  --> ⊢ L.Reads a (own + (p + 1 - 9 * k.toNat)) (x - 4) (2 * ↑t + y.toNat) w (wired (3 * wid w + (↑t + 1024 * (((N.next b).lane t y).e o (p + 1) + 4 - (N.next b).e (o ^^ k) (11 * k.toNat)))) (((N.next b).lane t y).v o (p + 1) (wsrc w)))
  refine ⟨h1, h5.1, by omega, h4, congrArg₂ _ ?_ h5.2.symm⟩
  --> ⊢ 3 * wid w + … = 3 * wid w + ((2 * ↑t + y.toNat) / 2 + 1024 * (L.tape (own + (p + 1 - 9 * k.toNat)) / 17179869184 - (x - 4)))
  dsimp only [Node.lane]
  --> ⊢ 3 * wid w + (↑t + 1024 * ((N.next b).e o (p + 1) + 4 - …)) = …
  rewrite [bit_div]
  --> ⊢ … = 3 * wid w + (↑t + …)
  clear * - hx hC h2
  omega

theorem track_step {mine its : Bool → ℕ} (hr : run < 2 ∧ r ≤ P24) (hN : ∀ o, L.Track (its o) (N.e o) (N.v o) n s fin) (hf : fin ≤ L.tape (r + TABLE))
    (hm : ∀ o, L.tape (r + TABLE) ≤ mine o ∧ mine o % 64 = 1) (hs : s ≤ L.tape (r + SPREAD)) (hn : sites (L.tape (r + TALLY)) = n + 1)
    (h : ∀ o : Bool, L.steps r o (mine o) (its (o ^^ b)) (mine !o) = 1) (o) :
    L.Track (mine o) ((N.next b).e o) ((N.next b).v o) (n + 1) (L.tape (r + SPREAD)) r := by
  replace h (o) := yes (steps.eq ..) (h o)
  have copy (o p) (hp : p < 52) (c : p ≠ 10) : L.tape (mine o + (p + 1)) = L.tape (its (o ^^ b) + p) :=
    (congrArg _ (by given [hm o] omega)).trans ((Block.of (h o).1 (by given [bit_lt o] omega)).copy rfl hp c)
  have old (o p) (hp : p < 52) (c : p ≠ 10) : L.scaling (mine o) (p + 1) = (N.next b).e o (p + 1) + 4096 := by
    have := (hN (o ^^ b)).scaling p (by omega)
    --> this : L.scaling (its (o ^^ b)) p = N.e (o ^^ b) p + 4096
    rewrite [scaling.eq] at this ⊢
    --> this : L.tape (its (o ^^ b) + p) / 17179869184 + L.tape (its (o ^^ b) + 54) = N.e (o ^^ b) p + 4096
    --> ⊢ L.tape (mine o + (p + 1)) / 17179869184 + L.tape (mine o + 54) = (N.next b).e o (p + 1) + 4096
    rewrite [copy o p hp c, (N.next_copy b o c).1, (h o).2.1]
    --> ⊢ L.tape (its (o ^^ b) + p) / 17179869184 + (L.tape (its (o ^^ b) + 54) + o.toNat) = N.e (o ^^ b) p + o.toNat + 4096
    omega
  have sees (o l p) (k : l < 10 ∧ l ≤ p ∧ p < 52 ∧ (p < 10 ∨ 11 + l ≤ p)) :
      L.Sees (L.tape (mine o + (l + 1))) (L.tape (mine o + (p + 1))) (p - min l n) p ((N.next b).v o (p + 1)) (L.tape (r + SPREAD)) := by
    simp (disch := omega) only [copy, N.next_copy]
    --> ⊢ L.Sees (L.tape (its (o ^^ b) + l)) (L.tape (its (o ^^ b) + p)) (p - min l n) p (N.v (o ^^ b) p) (L.tape (r + 85))
    have h := (hN (o ^^ b)).sees l p (by omega)
    --> h : L.Sees (L.tape (its (o ^^ b) + l)) (L.tape (its (o ^^ b) + p)) (p - min l n) p (N.v (o ^^ b) p) s
    exact ⟨h.1.mono, h.2, h.3, h.4.1, h.4.2.1, h.4.2.2.trans hs⟩
  have lazy (o) : L.Row (L.tape (mine (!o) + 11) % EXP) 11 ((N.next b).v (o ^^ true) 11) (L.tape (r + SPREAD)) (L.tape (r + TABLE)) ∧
      ∀ g < NRAW, kind g = 1 → L.Has (L.tape (mine (!o) + 11) % EXP) g ((N.next b).v (o ^^ true) 11) (L.tape (r + TABLE)) := by
    obtain ⟨-, -, c, -, E, K, f, -⟩ := h o
    --> c : L.tape (mine o + 54) < 1024
    --> E : L.block (L.tape (mine o) % 17179869184) 53 (mine o) (L.tape (mine o) / 17179869184 - 4) r = 1
    --> K : L.block (L.tape ((mine !o) + 11) % 17179869184) 54 (owner (L.tape (L.tape (mine o + 9) % 17179869184)) + (9 - sites (L.tape (r + 8)))) (L.tape (mine o + 9) / 17179869184 - 4) (L.tape (r + 3)) = 1
    --> f : L.tape (mine o + 9) % 17179869184 + 64 * (L.tape (L.tape (mine o + 9) % 17179869184) / 18014398509481984 + 1) ≤ L.tape ((mine !o) + 11) % 17179869184
    have ⟨o1, o2, o3⟩ := (sees o 8 8 (by simp)).4
    --> o1 : owner (L.tape (L.tape (mine o + (8 + 1)) % 17179869184)) % 64 = 1
    --> o2 : owner (L.tape (L.tape (mine o + (8 + 1)) % 17179869184)) + 63 ≤ L.finish (L.tape (mine o + (8 + 1)) % 17179869184)
    --> o3 : L.tape (owner (L.tape (L.tape (mine o + (8 + 1)) % 17179869184)) + 55) ≤ L.tape (r + 85)
    have one := Bool.toNat_true
    --> one : true.toNat = 1
    rewrite [hn] at K
    --> K : L.block … 54 (… + (9 - (n + 1))) … (L.tape (r + 3)) = 1
    rewrite [← finish] at f
    --> f : L.finish (L.tape (mine o + 9) % 17179869184) ≤ L.tape ((mine !o) + 11) % 17179869184
    simp only [Nat.reduceAdd] at o1 o2 o3
    --> o1 : owner (L.tape (L.tape (mine o + 9) % 17179869184)) % 64 = 1
    --> o2 : owner (L.tape (L.tape (mine o + 9) % 17179869184)) + 63 ≤ L.finish (L.tape (mine o + 9) % 17179869184)
    --> o3 : L.tape (owner (L.tape (L.tape (mine o + 9) % 17179869184)) + 55) ≤ L.tape (r + 85)
    refine Block.fresh o true (.of K (by given [(Block.of E).1, hm o] omega)) (o3.trans_eq' (congrArg _ (by omega))) c ?_ fun p hp k E e => ?_
    --> ⊢ L.tape (mine o + 9) / 17179869184 + L.tape (mine o + 54) = (N.next b).e (o ^^ true) (11 * true.toNat) + 4096
    · simpa [scaling.eq, N.next_lazy] using old o 8
    --> p : ℕ;  hp : p < 52;  k : true = true → Old (p + 1);  E : ℕ
    --> e : L.tape (owner (L.tape (L.tape (mine o + 9) % 17179869184)) + (9 - (n + 1)) + (p + 1 - 9 * true.toNat)) = E
    --> ⊢ owner (L.tape (L.tape (mine o + 9) % 17179869184)) + (9 - (n + 1)) + (p + 1 - 9 * true.toNat) < L.tape ((mine !o) + 11) % 17179869184 ∧ E / 17179869184 + L.tape (mine o + 54) = (N.next b).e o (p + 1) + 4096 ∧ L.tape (mine o + 9) / 17179869184 ≤ E / 17179869184 + 4 ∧ E / 17179869184 < 32768 ∧ ∀ g < NRAW, Live (p + 1) (kind g) (life g + 1) → L.Has (E % 17179869184) g ((N.next b).v o (p + 1)) …
    replace k : _ ∨ _ := k rfl
    --> k : p + 1 = 9 ∨ p + 1 = 10 ∨ 20 ≤ p + 1
    have ⟨s1, s2, s3, _⟩ := sees o 8 p (by omega)
    --> s1 : L.Row (L.tape (mine o + (p + 1)) % 17179869184) p ((N.next b).v o (p + 1)) (L.tape (r + 85)) (L.finish (L.tape (mine o + (8 + 1)) % 17179869184))
    --> s2 : L.tape (owner (L.tape (L.tape (mine o + (8 + 1)) % 17179869184)) + (p - min 8 n)) = L.tape (mine o + (p + 1))
    --> s3 : least p + L.tape (mine o + (8 + 1)) / 17179869184 ≤ L.tape (mine o + (p + 1)) / 17179869184 + 4 ∧ L.tape (mine o + (p + 1)) / 17179869184 < 32768
    --> owner✝ : let t := owner (L.tape (L.tape (mine o + (8 + 1)) % 17179869184)); t % 64 = 1 ∧ t + 63 ≤ L.finish (L.tape (mine o + (8 + 1)) % 17179869184) ∧ L.tape (t + 55) ≤ L.tape (r + 85)
    simp only [Nat.reduceAdd] at s1 s2 s3
    --> s1 : L.Row … p ((N.next b).v o (p + 1)) (L.tape (r + 85)) (L.finish (L.tape (mine o + 9) % 17179869184))
    --> s2 : L.tape (owner (L.tape (L.tape (mine o + 9) % 17179869184)) + (p - min 8 n)) = L.tape (mine o + (p + 1))
    --> s3 : least p + L.tape (mine o + 9) / 17179869184 ≤ … ∧ …
    obtain rfl := (s2.symm.trans (congrArg _ (by omega))).trans e
    --> E : L.block (L.tape (mine o) % 17179869184) 53 (mine o) (L.tape (mine o) / 17179869184 - 4) r = 1
    --> e : … = L.tape (mine o + (p + 1))
    --> ⊢ … ∧ L.tape (mine o + (p + 1)) / 17179869184 + L.tape (mine o + 54) = (N.next b).e o (p + 1) + 4096 ∧ L.tape (mine o + 9) / 17179869184 ≤ L.tape (mine o + (p + 1)) / 17179869184 + 4 ∧ L.tape (mine o + (p + 1)) / 17179869184 < 32768 ∧ ∀ g < NRAW, Live (p + 1) (kind g) (life g + 1) → L.Has (L.tape (mine o + (p + 1)) % 17179869184) g ((N.next b).v o (p + 1)) …
    exact ⟨by omega, (scaling.eq ..).symm.trans (old o p hp (by omega)), le_of_add_le_right s3.1, s3.2, fun g hg l => (s1.prev (by omega) hg l).mono f⟩
  have ⟨l1, l2⟩ := lazy (!o)
  --> l1 : L.Row (L.tape ((mine !!o) + 11) % 17179869184) 11 ((N.next b).v (!o ^^ true) 11) (L.tape (r + 85)) (L.tape (r + 3))
  --> l2 : ∀ g < NRAW, kind g = 1 → L.Has (L.tape ((mine !!o) + 11) % 17179869184) g ((N.next b).v (!o ^^ true) 11) (L.tape (r + 3))
  obtain ⟨-, -, c', -, -, K', -, l3, -⟩ := h (!o)
  --> c' : L.tape ((mine !o) + 54) < 1024
  --> K' : L.block (L.tape ((mine !!o) + 11) % 17179869184) 54 (owner (L.tape (L.tape ((mine !o) + 9) % 17179869184)) + (9 - sites (L.tape (r + 8)))) (L.tape ((mine !o) + 9) / 17179869184 - 4) (L.tape (r + 3)) = 1
  --> l3 : L.scaling (mine !!o) 11 = L.scaling (mine !o) 9
  obtain ⟨-, -, c, w, K, -, -, -, e0, e1, f1, f2⟩ := h o
  --> c : L.tape (mine o + 54) < 1024;  w : L.tape (mine o + 55) ≤ L.tape (r + 85)
  --> K : L.block (L.tape (mine o) % 17179869184) 53 (mine o) (L.tape (mine o) / 17179869184 - 4) r = 1
  --> e0 : L.scaling (mine o) 0 = regauge (L.scaling (mine o) 1) (L.scaling (mine o) 11) (L.largest (L.tape (mine o + 1)) 0) (L.largest (L.tape (mine o + 11)) 1)
  --> e1 : 4096 ≤ L.scaling (mine o) 0
  --> f1 : L.tape (mine o) / 17179869184 ≤ L.tape (mine o + 1) / 17179869184
  --> f2 : L.tape (mine o) / 17179869184 ≤ L.tape (mine o + 11) / 17179869184 + 4
  replace K := Block.of K
  --> K : L.Block (L.tape (mine o) % 17179869184) 53 (mine o) (L.tape (mine o) / 17179869184 - 4) r
  replace K' := (yes (block.eq ..) K').2.2.1
  --> K' : L.tape ((mine !o) + 9) / 17179869184 - 4 < 16384
  clear h lazy
  simp only [Bool.not_not, Bool.xor_true] at l1 l2 l3
  --> l1 : L.Row (L.tape (mine o + 11) % 17179869184) 11 ((N.next b).v o 11) (L.tape (r + 85)) (L.tape (r + 3))
  --> l2 : ∀ g < NRAW, kind g = 1 → L.Has (L.tape (mine o + 11) % 17179869184) g ((N.next b).v o 11) (L.tape (r + 3))
  --> l3 : L.scaling (mine o) 11 = L.scaling (mine !o) 9
  have ⟨m1, m2⟩ := hm o
  --> m1 : L.tape (r + 3) ≤ mine o;  m2 : mine o % 64 = 1
  have ⟨t1, t2, t3⟩ : L.tape (r + TABLE) ≤ L.finish (L.tape (mine o) % EXP) ∧ mine o + 63 ≤ L.tape (mine o) % EXP ∧
    mine o + 53 ≤ r ∧ L.finish (L.tape (mine o) % EXP) ≤ r := by clear f1 f2 K'; given [K.1, K.header.2] omega
  have sc (p) (hp : p < 52) : L.scaling (mine o) (p + 1) = (N.next b).e o (p + 1) + 4096 := by
    obtain rfl | c := eq_or_ne p 10
    --> hp : 10 < 52  ⊢ L.scaling (mine o) (10 + 1) = (N.next b).e o (10 + 1) + 4096
    exacts [by rewrite [l3, N.next_lazy]; exact old _ 8 (by simp) (by simp), old o p hp c]
  have all (p) (hp : p < 52) : let E := L.tape (mine o + (p + 1))
      L.Row (E % EXP) (p + 1) ((N.next b).v o (p + 1)) (L.tape (r + SPREAD)) (L.tape (r + TABLE)) ∧
      (least (p + 1) + L.tape (mine o) / EXP ≤ E / EXP + 4 ∧ E / EXP < 32768) ∧
      ∀ g < NRAW, Live (p + 1) (kind g) (life g + 1) → L.Has (E % EXP) g ((N.next b).v o (p + 1)) (L.tape (r + TABLE)) := by
    obtain rfl | c := eq_or_ne p 10
    --> hp : 10 < 52
    --> ⊢ let E := L.tape (mine o + (10 + 1)); L.Row (E % 17179869184) (10 + 1) ((N.next b).v o (10 + 1)) (L.tape (r + 85)) (L.tape (r + 3)) ∧ (least (10 + 1) + L.tape (mine o) / 17179869184 ≤ E / 17179869184 + 4 ∧ E / 17179869184 < 32768) ∧ ∀ g < NRAW, Live (10 + 1) (kind g) (life g + 1) → L.Has (E % 17179869184) g ((N.next b).v o (10 + 1)) (L.tape (r + 3))
    · refine ⟨l1, ?_, fun g hg (l : _ ∧ _) => l2 g hg ?_⟩
      --> ⊢ … ≤ L.tape (mine o + (10 + 1)) / 17179869184 + 4 ∧ L.tape (mine o + (10 + 1)) / 17179869184 < 32768
      · simp only [scaling.eq, least.eq, Nat.reduceAdd, lt_irrefl, if_false] at l3 ⊢
        --> l3 : L.tape (mine o + 11) / 17179869184 + L.tape (mine o + 54) = L.tape ((mine !o) + 9) / 17179869184 + L.tape ((mine !o) + 54)
        --> ⊢ 0 + L.tape (mine o) / 17179869184 ≤ L.tape (mine o + 11) / 17179869184 + 4 ∧ L.tape (mine o + 11) / 17179869184 < 32768
        clear * - l3 f2 c' K'; omega
      --> g : ℕ;  hg : g < NRAW;  l : 11 * kind g ≤ 10 + 1 ∧ 10 + 1 < 11 * kind g + (life g + 1)  ⊢ kind g = 1
      · have := (fact.gates g (hg.trans_le NRAW_le)).imp_right (·.1)
        --> this : kind g < 2 ∧ life g ≤ 10 + 31 * kind g
        clear * - this l; omega
    --> c : p ≠ 10
    have R : L.Row (L.tape (mine o + (p + 1)) % EXP) p ((N.next b).v o (p + 1)) (L.tape (r + SPREAD)) (L.tape (r + TABLE)) := by
      rewrite [copy o p hp c, (N.next_copy b o c).2]
      --> ⊢ L.Row (L.tape (its (o ^^ b) + p) % 17179869184) p (N.v (o ^^ b) p) (L.tape (r + 85)) (L.tape (r + 3))
      exact ((hN _).row p (by omega)).mono
    have := ((sees o 0 p (by omega)).succ c).fits
    --> this : least (p + 1) + L.tape (mine o + (0 + 1)) / 17179869184 ≤ L.tape (mine o + (p + 1)) / 17179869184 + 4 ∧ L.tape (mine o + (p + 1)) / 17179869184 < 32768
    exact ⟨R.mono, ⟨by grw [f1, ← this.1], this.2⟩, fun g => R.prev c⟩
  have peak (p k) (hk : k < 2 ∧ p + 1 = 1 + 10 * k) : L.largest (L.tape (mine o + (p + 1))) k = (N.next b).peak o (p + 1) k := by
    have ⟨g1, g2, g3, _⟩ := fact.rules.1 k hk.1
    --> g1 : gauge k < NRAW;  g2 : kind (gauge k) = k;  g3 : 0 < life (gauge k);  right✝ : 0 < budget k
    have := Bool.forall_bool.1 ((all p (by omega)).2.2 _ g1 (by unfold Live; omega) 0 (by simp))
    simp [lane, ← add_assoc _ (goff ..)] at this
    --> this : (L.tape (mine o + (p + 1)) % 17179869184 + goff run (gauge k) < L.tape (r + 3) ∧ L.tape (L.tape (mine o + (p + 1)) % 17179869184 + goff run (gauge k)) = (N.next b).v o (p + 1) 0 false (gauge k)) ∧ L.tape (mine o + (p + 1)) % 17179869184 + goff run (gauge k) + 1 < L.tape (r + 3) ∧ L.tape (L.tape (mine o + (p + 1)) % 17179869184 + goff run (gauge k) + 1) = (N.next b).v o (p + 1) 0 true (gauge k)
    rw [largest.eq, Node.peak, ← this.1.2, ← this.2.2, show _ % P32 = L.tape (mine o + (p + 1)) % EXP by clear * - this hr t1 t3; omega]
  have sc0 : L.scaling (mine o) 0 = (N.next b).e o 0 + 4096 := by
    rw [N.next_eager, Node.choice, ← sc 0, ← sc 10, ← peak 0 0, ← peak 10 1, ← e0, Nat.sub_add_cancel e1] <;> simp
  refine ⟨fun | 0, _ => sc0 | p + 1, _ => sc p (by omega), fun l p k => ?_, t3.1, t3.2, c⟩
  --> l p : ℕ;  k : l ≤ 10 ∧ l ≤ p ∧ p < 53 ∧ (p < 11 ∨ 11 + l ≤ p)
  --> ⊢ L.Sees (L.tape (mine o + l)) (L.tape (mine o + p)) (p - min l (n + 1)) p ((N.next b).v o p) (L.tape (r + 85))
  clear K' f1 f2
  rcases p with _ | p <;> rcases l with _ | l
  --> k : 0 ≤ 10 ∧ 0 ≤ 0 ∧ 0 < 53 ∧ (0 < 11 ∨ 11 + 0 ≤ 0)
  --> ⊢ L.Sees (L.tape (mine o + 0)) (L.tape (mine o + 0)) (0 - min 0 (n + 1)) 0 ((N.next b).v o 0) (L.tape (r + 85))
  · have F := Block.fresh (N := N) (b := b) o false K.tight (w.trans_eq' (congrArg _ (by omega))) c
    rewrite [o.xor_false] at F
    refine K.sees m2 w (by simp) (F ?_ ?_).1 ?_
    --> ⊢ L.tape (mine o) / 17179869184 + L.tape (mine o + 54) = (N.next b).e o (11 * false.toNat) + 4096
    · simpa [scaling.eq] using sc0
    · rintro p hp - _ rfl
      --> hp : p < 52  ⊢ (long)
      have ⟨_, a, b⟩ := all p hp
      --> copy : ∀ (o : Bool), ∀ p < 52, p ≠ 10 → L.tape (mine o + (p + 1)) = L.tape (its (o ^^ b✝) + p)
      --> old : ∀ (o : Bool), ∀ p < 52, p ≠ 10 → L.scaling (mine o) (p + 1) = (N.next b✝).e o (p + 1) + 4096
      --> sees : ∀ (o : Bool) (l p : ℕ), … → L.Sees (L.tape (mine o + (l + 1))) (L.tape (mine o + (p + 1))) (p - min l n) p ((N.next b✝).v o (p + 1)) (L.tape (r + 85))
      --> l1 : L.Row (L.tape (mine o + 11) % 17179869184) 11 ((N.next b✝).v o 11) (L.tape (r + 85)) (L.tape (r + 3))
      --> l2 : ∀ g < NRAW, kind g = 1 → L.Has (L.tape (mine o + 11) % 17179869184) g ((N.next b✝).v o 11) (L.tape (r + 3))
      --> sc : ∀ p < 52, L.scaling (mine o) (p + 1) = (N.next b✝).e o (p + 1) + 4096
      --> all : ∀ p < 52, let E := L.tape (mine o + (p + 1)); L.Row (E % 17179869184) (p + 1) ((N.next b✝).v o (p + 1)) (L.tape (r + 85)) (L.tape (r + 3)) ∧ … ∧ ∀ g < NRAW, Live (p + 1) (kind g) (life g + 1) → L.Has (E % 17179869184) g ((N.next b✝).v o (p + 1)) (L.tape (r + 3))
      --> peak : ∀ (p k : ℕ), k < 2 ∧ p + 1 = 1 + 10 * k → … = (N.next b✝).peak o (p + 1) k
      --> sc0 : L.scaling (mine o) 0 = (N.next b✝).e o 0 + 4096
      --> left✝ : L.Row (L.tape (mine o + (p + 1)) % 17179869184) (p + 1) ((N.next b✝).v o (p + 1)) (L.tape (r + 85)) (L.tape (r + 3))
      --> a : least (p + 1) + L.tape (mine o) / 17179869184 ≤ L.tape (mine o + (p + 1)) / 17179869184 + 4 ∧ L.tape (mine o + (p + 1)) / 17179869184 < 32768
      --> b : ∀ g < NRAW, Live (p + 1) (kind g) (life g + 1) → L.Has (L.tape (mine o + (p + 1)) % 17179869184) g ((N.next b✝).v o (p + 1)) (L.tape (r + 3))
      --> ⊢ (long)
      exact ⟨by omega, (scaling.eq ..).symm.trans (sc p hp), le_of_add_le_right a.1, a.2, fun g hg l => (b g hg l).mono (by omega)⟩
    --> ⊢ least 0 + L.tape (mine o) / 17179869184 ≤ L.tape (mine o + 0) / 17179869184 + 4 ∧ L.tape (mine o + 0) / 17179869184 < 32768
    · simp [least.eq]
      --> ⊢ 4 + L.tape (mine o) / 17179869184 ≤ L.tape (mine o) / 17179869184 + 4 ∧ L.tape (mine o) / 17179869184 < 32768
      given [K.1] omega
  --> k : l + 1 ≤ 10 ∧ l + 1 ≤ 0 ∧ 0 < 53 ∧ (0 < 11 ∨ 11 + (l + 1) ≤ 0)
  --> ⊢ L.Sees (L.tape (mine o + (l + 1))) (L.tape (mine o + 0)) (0 - min (l + 1) (n + 1)) 0 ((N.next b).v o 0) (L.tape (r + 85))
  · omega
  --> k : 0 ≤ 10 ∧ 0 ≤ p + 1 ∧ p + 1 < 53 ∧ (p + 1 < 11 ∨ 11 + 0 ≤ p + 1)
  --> ⊢ L.Sees (L.tape (mine o + 0)) (L.tape (mine o + (p + 1))) (p + 1 - min 0 (n + 1)) (p + 1) ((N.next b).v o (p + 1)) (L.tape (r + 85))
  · exact K.sees m2 w (by simp) (all p (by omega)).1.mono (all p (by omega)).2.1
  --> k : l + 1 ≤ 10 ∧ l + 1 ≤ p + 1 ∧ p + 1 < 53 ∧ (p + 1 < 11 ∨ 11 + (l + 1) ≤ p + 1)
  --> ⊢ L.Sees (L.tape (mine o + (l + 1))) (L.tape (mine o + (p + 1))) (p + 1 - min (l + 1) (n + 1)) (p + 1) ((N.next b).v o (p + 1)) (L.tape (r + 85))
  · simpa using (sees o l p (by omega)).succ (by omega)

theorem track_root (hr : run < 2 ∧ r ≤ P24) (ht : t % 64 = 1) (hj : j < NR) (h : L.planted r j o t = 1) :
    L.Track t ((rootNode j).e o) ((rootNode j).v o) 0 (L.tape (r + SPREAD)) r := by
  obtain ⟨s, c, w, -, h⟩ := yes (planted.eq ..) h
  --> s : L.tape (t + 53) = j;  c : L.tape (t + 54) = 0;  w : L.tape (t + 55) ≤ L.tape (r + 85)
  --> h : ∀ p < 53, L.block (L.tape (t + p) % 17179869184) p t (64 * o.toNat + p) (if p = 0 then r else L.tape (t + p - 1) % 17179869184) = 1 ∧ L.scaling t p = rexp j o.toNat p + 4096
  have K (p) (hp : p < 53) : L.Block (L.tape (t + p) % EXP) p t (64 * o + p) (L.finish (L.tape (t + p) % EXP)) ∧
      ∀ l ≤ p, L.finish (L.tape (t + p) % EXP) ≤ L.finish (L.tape (t + l) % EXP) := by
    induction p with
    --> hp : 0 < 53
    --> ⊢ L.Block (L.tape (t + 0) % 17179869184) 0 t (64 * o.toNat + 0) (L.finish (L.tape (t + 0) % 17179869184)) ∧ ∀ l ≤ 0, L.finish (L.tape (t + 0) % 17179869184) ≤ …
    | zero => exact ⟨(Block.of (fin := r) (h 0 hp).1).tight, by simp⟩
    | succ p ih =>
      --> ih : p < 53 → L.Block (L.tape (t + p) % 17179869184) p t (64 * o.toNat + p) (L.finish (L.tape (t + p) % 17179869184)) ∧ ∀ l ≤ p, L.finish (L.tape (t + p) % 17179869184) ≤ L.finish (L.tape (t + l) % 17179869184)
      --> hp : p + 1 < 53
      --> ⊢ L.Block (L.tape (t + (p + 1)) % 17179869184) (p + 1) t (64 * o.toNat + (p + 1)) (L.finish (L.tape (t + (p + 1)) % 17179869184)) ∧ ∀ l ≤ p + 1, L.finish (L.tape (t + (p + 1)) % 17179869184) ≤ …
      have ⟨a, b⟩ := ih (by omega)
      --> a : L.Block (L.tape (t + p) % 17179869184) p t (64 * o.toNat + p) (L.finish (L.tape (t + p) % 17179869184))
      --> b : ∀ l ≤ p, L.finish (L.tape (t + p) % 17179869184) ≤ L.finish (L.tape (t + l) % 17179869184)
      have K := (h _ hp).1
      --> K : L.block (L.tape (t + (p + 1)) % 17179869184) (p + 1) t (64 * o.toNat + (p + 1)) (if p + 1 = 0 then r else L.tape (t + (p + 1) - 1) % 17179869184) = 1
      rewrite [if_neg (by simp), show t + (p + 1) - 1 = t + p from rfl] at K
      --> K : L.block … (p + 1) t (64 * o.toNat + (p + 1)) (L.tape (t + p) % 17179869184) = 1
      have := a.header.2
      --> this : L.finish (L.tape (t + p) % 17179869184) = L.tape (t + p) % 17179869184 + extent run p
      replace K := Block.of K (by given [a.1] omega)
      --> K : L.Block (L.tape (t + (p + 1)) % 17179869184) (p + 1) t (64 * o.toNat + (p + 1)) (L.tape (t + p) % 17179869184)
      exact ⟨K.tight, fun l hl => (Nat.of_le_succ hl).elim (by given [b l, K.1, K.header.2] omega) (· ▸ le_rfl)⟩
  have C := fact.cooks j hj 0 two_pos 0 three_pos o (bit_lt o)
  --> C : ∀ p < 53, count (side j 0) ≤ 20 ∧ lowest j o.toNat (min (p / 11) 1) ≤ rexp j o.toNat p ∧ (if p < 11 then rexp j o.toNat (p - 1) ≤ rexp j o.toNat p else rexp j o.toNat (min (p - 11) 10) ≤ rexp j o.toNat p + 4) ∧ cooks j (side j 0) 0 o.toNat p (dish (sides (2 * j + 0)) 0 (64 * o.toNat + p)) = 1
  have mono (l p) (h : l ≤ p) (hp : p < 11) : rexp j o l ≤ rexp j o p := by
    induction h with
    --> h : ∀ p < 53, L.block (L.tape (t + p) % 17179869184) p t (64 * o.toNat + p) (if p = 0 then r else L.tape (t + p - 1) % 17179869184) = 1 ∧ L.scaling t p = rexp j o.toNat p + 4096
    --> hp : l < 11  ⊢ rexp j o.toNat l ≤ rexp j o.toNat l
    | refl => rfl
    --> h : ∀ p < 53, L.block (L.tape (t + p) % 17179869184) p t (64 * o.toNat + p) (if p = 0 then r else L.tape (t + p - 1) % 17179869184) = 1 ∧ L.scaling t p = rexp j o.toNat p + 4096
    --> a✝ : l.le m✝;  ih : m✝ < 11 → rexp j o.toNat l ≤ rexp j o.toNat m✝;  hp : m✝.succ < 11
    --> ⊢ rexp j o.toNat l ≤ rexp j o.toNat m✝.succ
    | step _ ih => exact (ih (by omega)).trans (cast (if_pos hp) (C _ (by omega)).2.2.1)
  refine ⟨(h · · |>.2), fun l p ⟨k, hl, hp, _⟩ => (K l (by omega)).1.sees ht w (by simp) ?_ ?_, ?_⟩
  --> l p : ℕ;  x✝ : l ≤ 10 ∧ l ≤ p ∧ p < 53 ∧ (p < 11 ∨ 11 + l ≤ p);  k : l ≤ 10;  hl : l ≤ p;  hp : p < 53
  --> right✝ : p < 11 ∨ 11 + l ≤ p
  --> ⊢ L.Row (L.tape (t + p) % 17179869184) p ((rootNode j).v o p) (L.tape (r + 85)) (L.finish (L.tape (t + l) % 17179869184))
  · have ⟨a, b⟩ := K p hp
    --> a : L.Block (L.tape (t + p) % 17179869184) p t (64 * o.toNat + p) (L.finish (L.tape (t + p) % 17179869184))
    --> b : ∀ l ≤ p, L.finish (L.tape (t + p) % 17179869184) ≤ L.finish (L.tape (t + l) % 17179869184)
    refine (a.row (by omega) (w.trans_eq' (congrArg _ (by omega))) fun _ ht y g hg m =>
      a.imported m (lane_lt ht y) ⟨hp, hg⟩ rfl (by given [a.1] omega) s hj).mono ?_
    --> ⊢ home p ≤ p ∧ (home p < 11 → p < 11) ∧ L.tape (r + 85) ≤ L.tape (r + 85) ∧ L.finish (L.tape (t + p) % 17179869184) ≤ L.finish (L.tape (t + l) % 17179869184)
    simpa [home.eq, hp] using b l hl
  --> l p : ℕ;  x✝ : l ≤ 10 ∧ l ≤ p ∧ p < 53 ∧ (p < 11 ∨ 11 + l ≤ p);  k : l ≤ 10;  hl : l ≤ p;  hp : p < 53
  --> right✝ : p < 11 ∨ 11 + l ≤ p
  --> ⊢ least p + L.tape (t + l) / 17179869184 ≤ L.tape (t + p) / 17179869184 + 4 ∧ L.tape (t + p) / 17179869184 < 32768
  · have e (p) (hp : p < 53) : L.tape (t + p) / EXP = rexp j o p + 4096 := by simpa [scaling.eq, c] using (h p hp).2
    obtain ⟨-, -, -, a, b, -⟩ := fact.combos _ (side_lt hj 0)
    --> a : 0 < count (side j 0);  b : begin (side j 0) + count (side j 0) ≤ NS + NR
    have := And.intro ((yes (cooks.eq ..) (C p hp).2.2.2).2 0 a).1 (fact.expos (begin (side j 0) + 0) (by omega) o (bit_lt o) p hp)
    --> this : rexp j o.toNat p ≤ expo (begin (side j 0) + 0) o.toNat p + 32 ∧ expo (begin (side j 0) + 0) o.toNat p ≤ 90
    have f := (C p hp).2.2.1
    --> f : if p < 11 then rexp j o.toNat (p - 1) ≤ rexp j o.toNat p else rexp j o.toNat (min (p - 11) 10) ≤ rexp j o.toNat p + 4
    rewrite [e p hp, e l (by omega), least.eq]
    --> ⊢ (if p < 11 then 4 else 0) + (rexp j o.toNat l + 4096) ≤ rexp j o.toNat p + 4096 + 4 ∧ rexp j o.toNat p + 4096 < 32768
    split_ifs at f ⊢ <;> given [mono l p, mono l (min (p - 11) 10)] omega
  --> ⊢ t + 53 ≤ r ∧ L.finish (L.tape (t + 0) % 17179869184) ≤ r ∧ L.tape (t + 54) < 1024
  · have K := Block.of (fin := r) (h 0 (by simp)).1
    --> K : L.Block (L.tape (t + 0) % 17179869184) 0 t (64 * o.toNat + 0) r
    given [K.1, K.header.2] omega

end Numerics.Log

end
end

section -- U.Records


/-! The records of a log that passes are sound, and the intervals of their leaves measure the truth. -/
noncomputable section
namespace Numerics
open Finset RD

variable {run start stop : ℕ} {L : Log run start stop} {U : View} {al j k n s dev x y ch : ℕ}

theorem centre_eq {t} (hm : U.m = decide (j < NS)) (ha : U.a t = al / 2 ^ 63) (h : al ≤ UNIT) : U.centre t = merit j al := by
  have : U.r t = al / (UNIT - al : ℕ) := by rw [View.r, ha, div_div, Nat.cast_sub h]; /-> ⊢ ↑al / (2 ^ 63 * (1 - ↑al / 2 ^ 63)) = ↑al / (↑9223372036854775808 - ↑al) -/ exact congrArg _ (by push_cast; /-> ⊢ 2 ^ 63 * (1 - ↑al / 2 ^ 63) = 9223372036854775808 - ↑al -/ ring)
  simp only [View.centre, score, merit.eq, hm, this, log25.eq, pb.eq, one_ne_zero, if_false, decide_eq_true_eq]

def cum (Y : W → ℝ) (s : ℝ) (v : W) (n x : ℕ) : ℝ := if x = 0 then 0 else if n ≤ x then s * Y v else
  cum Y (s * RD.pb false) (false :: v) (n - 1 - n / 8) x + cum Y (s * RD.pb true) (true :: v) (n / 8 + 1) (x - (n - 1 - n / 8))
termination_by n

theorem cum_zero {Y s v} : cum Y s v n 0 = 0 := by rw [cum, if_pos rfl]
theorem cum_full {Y s v} (h : 0 < n ∧ n ≤ x) : cum Y s v n x = s * Y v := by rw [cum, if_neg (by omega), if_pos h.2]

/-- The truth of the leaves before a position. -/
@[irreducible] def Truth.before (T : Truth run ch) (x : ℕ) : ℝ := ∑ j ∈ range NR, cum (T.Y j) (purse run j) [] P48 (x - j * P48)

theorem Truth.cum_eq (T : Truth run ch) {s v} (h : 1 < n) : cum (T.Y j) s v n x =
    cum (T.Y j) (s * RD.pb false) (false :: v) (n - 1 - n / 8) x + cum (T.Y j) (s * RD.pb true) (true :: v) (n / 8 + 1) (x - (n - 1 - n / 8)) := by
  rw [cum]
  --> ⊢ (if x = 0 then 0 else if n ≤ x then s * T.Y j v else …) = cum (T.Y j) (s * RD.pb false) (false :: v) (n - 1 - n / 8) x + cum (T.Y j) (s * RD.pb true) (true :: v) (n / 8 + 1) (x - (n - 1 - n / 8))
  split_ifs with a
  --> a : x = 0
  --> ⊢ 0 = cum (T.Y j) (s * RD.pb false) (false :: v) (n - 1 - n / 8) x + cum (T.Y j) (s * RD.pb true) (true :: v) (n / 8 + 1) (x - (n - 1 - n / 8))
  · simp [a, cum_zero]
  --> a : ¬x = 0;  h✝ : n ≤ x  ⊢ s * T.Y j v = …
  · rw [cum_full (by omega), cum_full (by omega), T.mean j v, Fintype.sum_bool]
    --> ⊢ s * (RD.pb true * T.Y j (true :: v) + RD.pb false * T.Y j (false :: v)) = s * RD.pb false * T.Y j (false :: v) + s * RD.pb true * T.Y j (true :: v)
    ring
  --> a : ¬x = 0;  h✝ : ¬n ≤ x
  --> ⊢ cum (T.Y j) (s * RD.pb false) (false :: v) (n - 1 - n / 8) x + cum (T.Y j) (s * RD.pb true) (true :: v) (n / 8 + 1) (x - (n - 1 - n / 8)) = cum (T.Y j) (s * RD.pb false) (false :: v) (n - 1 - n / 8) x + cum (T.Y j) (s * RD.pb true) (true :: v) (n / 8 + 1) (x - (n - 1 - n / 8))
  · rfl

theorem Truth.before_ends (T : Truth run ch) : T.before (NR * P48) - T.before 0 = overall (T.Y · []) / budget run := by
  rewrite [before, before, overall, sum_div, ← sum_sub_distrib]
  --> ⊢ ∑ x ∈ range NR, (cum (T.Y x) (purse run x) [] 281474976710656 (NR * 281474976710656 - x * 281474976710656) - cum (T.Y x) (purse run x) [] 281474976710656 (0 - x * 281474976710656)) = ∑ i ∈ range NR, likely (tally (2 * NS + i)) * T.Y i [] / budget run
  exact sum_same fun j hj => by rewrite [Nat.zero_sub, cum_zero, cum_full (by omega), purse.eq]; /-> j : ℕ;  hj : j < NR  ⊢ likely (tally (2 * NS + j)) / budget run * T.Y j [] - 0 = likely (tally (2 * NS + j)) * T.Y j [] / budget run -/ ring

namespace Log
variable (L)

def spelling (l : ℕ) : W := if l < 2 then [] else (l % 2 == 1) :: spelling (L.stem (l / 2))
decreasing_by rw [stem.eq]; /-> ⊢ min (L.tape (L.record (l / 2) + 4)) (2 * (l / 2) - 1) < l -/ omega

def data (k : ℕ) : Record where
  j := L.tape (L.record k + ROOT)
  u := L.tape (L.record k + CLASS)
  ic := L.tape (L.record k + IC)
  acc := L.tape (L.record k + ACC)
  bend := L.tape (L.record k + BEND)
  v := L.spelling (L.stem k)
  raw b := L.tape (L.place k + RAW + b)
  c := L.value (L.record k)

structure Good : Prop where
  run_lt : run < 2
  last : L.place (L.frames + 1) = 0
  leaf : L.leaf L.frames = 0
  cursor : start ≤ L.cursor L.frames
  legal : ∀ k < L.frames, L.legal (k + 1) (L.place (k + 1)) (L.node (k + 1)) (L.mode (k + 1)) = 1

structure IsNode (k : ℕ) : Prop where
  good : L.Good
  mem : 0 < k ∧ k ≤ L.frames
  node : L.node k = k

variable {L}

theorem spelling_bit (h : 0 < n) (b : Bool) : L.spelling (2 * n + b) = b :: L.spelling (L.stem n) := by
  rw [spelling, if_neg (by omega), bit_div, bit_mod]
  --> ⊢ (b.toNat == 1) :: L.spelling (L.stem n) = b :: L.spelling (L.stem n)
  cases b <;> rfl

theorem IsNode.check (h : L.IsNode k) : L.place k < P24 ∧ L.sound (L.place k) (L.record k) (L.stem k) = 1 := by
  obtain ⟨k, rfl⟩ := Nat.exists_eq_add_one.2 h.2.1
  --> h : L.IsNode (k + 1)
  --> ⊢ L.place (k + 1) < 16777216 ∧ L.sound (L.place (k + 1)) (L.record (k + 1)) (L.stem (k + 1)) = 1
  have ⟨_, a, _, _, b, _⟩ := yes (legal.eq ..) (h.1.legal k h.2.2)
  --> left✝² : L.place (k + 1 - 1) + 64 ≤ L.place (k + 1);  a : L.place (k + 1) < 16777216
  --> left✝¹ : 0 < L.node (k + 1);  left✝ : L.node (L.node (k + 1)) = L.node (k + 1)
  --> b : L.node (k + 1) ≠ k + 1 ∨ L.sound (L.place (k + 1)) (L.tape (L.place (k + 1) + 4)) (L.stem (k + 1)) = 1
  exact ⟨a, record.eq .. ▸ b.neg_resolve_left h.3⟩

theorem IsNode.record_le (h : L.IsNode k) : L.record k + 128 ≤ L.place k := by
  have ⟨a, b, _⟩ := yes (summed.eq ..) (yes (sound.eq ..) h.check.2).2.2.2.1
  --> a : L.record k + 128 ≤ L.tape (L.record k + 91 + 0)
  --> b : L.block (L.tape (L.record k + 91 + 0)) (55 + 0) (L.record k) 0 (L.place k) = 1
  --> right✝ : L.tape (L.record k + 88 + 0) = (2 * L.tape (L.record k + 6) + 0) * NL ∧ rawbound 0 (L.tape (L.tape (L.record k + 91) + poff (NP - 1))) (L.tape (L.tape (L.record k + 91 + 1) + poff (NP - 1))) (L.tape (L.tape (L.record k + 3) + 54)) (L.tape (L.tape (L.record k + 3) + 54 + 64)) (L.tape (L.record k + 86) + after (L.tape (L.record k + 6)) 0 (L.tape (L.record k + 7))) ≤ L.tape (L.place k + 5 + 0)
  exact a.trans (le_of_add_le_left (yes (block.eq ..) b).2.2.2.2)

@[elab_as_elim] theorem IsNode.induction {P : ℕ → Prop} (h : L.IsNode k)
    (root : ∀ k, L.IsNode k → L.stem k < 2 → L.root (L.record k) (L.tape (L.record k + ROOT)) (L.tape (L.record k + TABLE)) = 1 → P k)
    (child : ∀ k n (b : Bool), L.IsNode k → L.IsNode n → n < k → L.stem k = 2 * n + b →
      L.child (L.record k) (L.tape (L.record k + CLASS)) (L.tape (L.record k + TABLE)) (L.place n) (L.record n) b = 1 → P n → P k) : P k := by
  induction k using Nat.strong_induction_on with | _ k ih
  --> ih : ∀ m < k, L.IsNode m → P m
  have c := (yes (sound.eq ..) h.check.2).2.2.1
  --> c : if L.stem k < 2 then L.root (L.record k) (L.tape (L.record k + 5)) (L.tape (L.record k + 3)) = 1 else L.node (L.stem k / 2) = L.stem k / 2 ∧ L.child (L.record k) (L.tape (L.record k + 6)) (L.tape (L.record k + 3)) (L.place (L.stem k / 2)) (L.record (L.stem k / 2)) (L.stem k % 2) = 1
  split_ifs at c with e
  --> e : L.stem k < 2;  c : L.root (L.record k) (L.tape (L.record k + 5)) (L.tape (L.record k + 3)) = 1
  · exact root k h e c
  --> e : ¬L.stem k < 2
  --> c : L.node (L.stem k / 2) = L.stem k / 2 ∧ L.child (L.record k) (L.tape (L.record k + 6)) (L.tape (L.record k + 3)) (L.place (L.stem k / 2)) (L.record (L.stem k / 2)) (L.stem k % 2) = 1
  have l : L.stem k / 2 < k := by given [stem.eq L k] omega
  have n : L.IsNode _ := ⟨h.1, by given [h.2] omega, c.1⟩
  --> n : L.IsNode (L.stem k / 2)
  obtain ⟨b, e⟩ := exists_bit ((L.stem k).mod_lt two_pos)
  --> b : Bool;  e : L.stem k % 2 = b.toNat
  exact child k _ b h n l (by omega) (e ▸ c.2) (ih _ l n)

theorem IsNode.interval (h : L.IsNode k) (T : Truth run ch) : ∀ x ≤ L.tape (L.record k + LEN), T.before (L.tape (L.record k + LO) + x) =
    T.before (L.tape (L.record k + LO)) + cum (T.Y (L.tape (L.record k + ROOT))) (L.stake (L.record k)) (L.spelling (L.stem k)) (L.tape (L.record k + LEN)) x := by
  refine h.induction (fun k _ e c x => ?_) fun k n b _ h _ e c ih x => ?_
  --> h : L.IsNode k✝;  e : L.stem k < 2
  --> c : L.root (L.record k) (L.tape (L.record k + 5)) (L.tape (L.record k + 3)) = 1;  x : ℕ
  --> ⊢ x ≤ L.tape (L.record k + 10) → …
  · obtain ⟨j, -, a, b, c, -⟩ := yes (root.eq ..) c
    --> j : L.tape (L.record k + 5) < NR;  a : L.tape (L.record k + 8) = 0
    --> b : L.tape (L.record k + 9) = L.tape (L.record k + 5) * 281474976710656
    --> c : L.tape (L.record k + 10) = 281474976710656
    rewrite [stake.eq, spelling, if_pos e, a, b, c, ← sub_eq_iff_eq_add', Truth.before, Truth.before, ← sum_sub_distrib]
    --> ⊢ x ≤ 281474976710656 → ∑ x_1 ∈ range NR, (cum (T.Y x_1) (purse run x_1) [] 281474976710656 (L.tape (L.record k + 5) * 281474976710656 + x - x_1 * 281474976710656) - cum (T.Y x_1) (purse run x_1) [] 281474976710656 (L.tape (L.record k + 5) * 281474976710656 - x_1 * 281474976710656)) = cum (T.Y (L.tape (L.record k + 5))) (purse run (L.tape (L.record k + 5)) * likely 0) [] 281474976710656 x
    generalize L.tape _ = n at j
    --> n : ℕ;  j : n < NR
    --> ⊢ x ≤ 281474976710656 → ∑ x_1 ∈ range NR, (cum (T.Y x_1) (purse run x_1) [] 281474976710656 (n * 281474976710656 + x - x_1 * 281474976710656) - cum (T.Y x_1) (purse run x_1) [] 281474976710656 (n * 281474976710656 - x_1 * 281474976710656)) = cum (T.Y n) (purse run n * likely 0) [] 281474976710656 x
    refine fun hx => (sum_eq_single_of_mem _ (mem_range.2 j) fun i _ e => ?_).trans (by simp [cum_zero, likely.eq])
    --> hx : x ≤ 281474976710656;  i : ℕ;  x✝ : i ∈ range NR;  e : i ≠ n
    --> ⊢ cum (T.Y i) (purse run i) [] 281474976710656 (n * 281474976710656 + x - i * 281474976710656) - cum (T.Y i) (purse run i) [] 281474976710656 (n * 281474976710656 - i * 281474976710656) = 0
    rcases e.lt_or_gt with e | e
    --> e : i < n
    · rw [cum_full (by omega), cum_full (by omega), sub_self]
    --> e : n < i
    · rw [Nat.sub_eq_zero_of_le (by omega), Nat.sub_eq_zero_of_le (by omega), sub_self]
  --> h✝ : L.IsNode k✝;  n : ℕ;  b : Bool;  h : L.IsNode n;  x✝ : n < k;  e : L.stem k = 2 * n + b.toNat
  --> c : L.child (L.record k) (L.tape (L.record k + 6)) (L.tape (L.record k + 3)) (L.place n) (L.record n) b.toNat = 1
  --> ih : ∀ x ≤ L.tape (L.record n + 10), T.before (L.tape (L.record n + 9) + x) = T.before (L.tape (L.record n + 9)) + cum (T.Y (L.tape (L.record n + 5))) (L.stake (L.record n)) (L.spelling (L.stem n)) (L.tape (L.record n + 10)) x
  --> x : ℕ  ⊢ x ≤ L.tape (L.record k + 10) → …
  obtain ⟨-, j, -, a, lo, len, -⟩ := yes (child.eq ..) c
  --> j : L.tape (L.record k + 5) = L.tape (L.record n + 5)
  --> a : L.tape (L.record k + 8) = L.tape (L.record n + 8) + 1 + 1023 * b.toNat
  --> lo : L.tape (L.record k + 9) = edge (L.tape (L.record n + 9)) (L.tape (L.record n + 10)) b.toNat
  --> len : L.tape (L.record k + 10) = if L.tape (L.record n + 10) < 2 then 0 else edge (L.tape (L.record n + 9)) (L.tape (L.record n + 10)) (b.toNat + 1) - L.tape (L.record k + 9)
  rewrite [stake.eq, j, a, likely_step b (yes (sound.eq ..) h.check.2).2.1, mul_comm (RD.pb b), ← mul_assoc, ← stake.eq, e, spelling_bit h.2.1, len, lo]
  generalize L.tape (L.record n + LO) = lo, L.tape (L.record n + LEN) = len at ih
  --> lo len : ℕ
  --> ih : ∀ x ≤ len, T.before (lo + x) = T.before lo + cum (T.Y (L.tape (L.record n + 5))) (L.stake (L.record n)) (L.spelling (L.stem n)) len x
  --> ⊢ (x ≤ if len < 2 then 0 else edge lo len (b.toNat + 1) - edge lo len b.toNat) → T.before (edge lo len b.toNat + x) = T.before (edge lo len b.toNat) + cum (T.Y (L.tape (L.record n + 5))) (L.stake (L.record n) * RD.pb b) (b :: L.spelling (L.stem n)) (if len < 2 then 0 else edge lo len (b.toNat + 1) - edge lo len b.toNat) x
  clear * - ih
  split_ifs with c
  --> c : len < 2
  --> ⊢ x ≤ 0 → T.before (edge lo len b.toNat + x) = T.before (edge lo len b.toNat) + cum (T.Y (L.tape (L.record n + 5))) (L.stake (L.record n) * RD.pb b) (b :: L.spelling (L.stem n)) 0 x
  · simp +contextual [cum_zero]
  --> c : ¬len < 2
  --> ⊢ x ≤ … → T.before (edge lo len b.toNat + x) = T.before (edge lo len b.toNat) + cum (T.Y (L.tape (L.record n + 5))) (L.stake (L.record n) * RD.pb b) (b :: L.spelling (L.stem n)) (edge lo len (b.toNat + 1) - edge lo len b.toNat) x
  simp only [T.cum_eq (not_lt.1 c)] at ih
  --> ih : ∀ x ≤ len, T.before (lo + x) = T.before lo + (cum (T.Y (L.tape (L.record n + 5))) (L.stake (L.record n) * RD.pb false) (false :: L.spelling (L.stem n)) (len - 1 - len / 8) x + cum (T.Y (L.tape (L.record n + 5))) (L.stake (L.record n) * RD.pb true) (true :: L.spelling (L.stem n)) (len / 8 + 1) (x - (len - 1 - len / 8)))
  cases b <;> simp +decide only [edge.eq, ↓reduceIte] <;> intro hx
  --> hx : x ≤ lo + (len - 1 - len / 8) - lo
  --> ⊢ T.before (lo + x) = T.before lo + cum (T.Y (L.tape (L.record n + 5))) (L.stake (L.record n) * RD.pb false) (false :: L.spelling (L.stem n)) (lo + (len - 1 - len / 8) - lo) x
  · rw [ih x (by omega), Nat.sub_eq_zero_of_le (n := x) (by omega), cum_zero, add_zero, Nat.add_sub_cancel_left]
  --> hx : x ≤ lo + len - (lo + (len - 1 - len / 8))
  --> ⊢ T.before (lo + (len - 1 - len / 8) + x) = T.before (lo + (len - 1 - len / 8)) + cum (T.Y (L.tape (L.record n + 5))) (L.stake (L.record n) * RD.pb true) (true :: L.spelling (L.stem n)) (lo + len - (lo + (len - 1 - len / 8))) x
  · rw [add_assoc, ih _ (by omega), ih _ (by omega), cum_full (n := _ - _) (by omega), cum_full (n := _ - _) (by omega)]
    simp [cum_zero, add_assoc, show lo + len - (lo + (len - 1 - len / 8)) = len / 8 + 1 by omega]

theorem IsNode.border (h : L.IsNode k) (T : Truth run ch) (l : 1 < L.tape (L.record k + LEN)) (b : Bool) : T.before (L.border (L.record k) (b + 1)) =
    T.before (L.border (L.record k) b) + L.stake (L.record k) * RD.pb b * T.Y (L.tape (L.record k + ROOT)) (b :: L.spelling (L.stem k)) := by
  cases b <;> simp +decide (disch := omega) only [border.eq, edge.eq, ↓reduceIte, h.interval T, ↓T.cum_eq l, cum_full, Nat.sub_self, cum_zero] <;> ring

end Log

variable [Fact Facts]

theorem rates (hm : U.m = decide (j < NS)) (ha : U.a 0 = al / 2 ^ 63) {i} (hi : al / 9007199254740992 = i) (h0 : 0 < i) (h1 : i < 1023) :
    Rates U (min (U.a 0) (1 - U.a 0)) (amount (straight 0 j al 0 0 0) / 2 ^ 64) (amount (curve i)) ∧ (min (U.a 0) (1 - U.a 0))⁻¹ ≤ ex (narrowness i) := by
  have ⟨n, c, s⟩ := yes (steep.eq ..) ((fact.steep i h1).resolve_left h0.ne')
  --> n : 1 ≤ ex (narrowness i) * min (↑i / 1024) (1 - ↑(i + 1) / 1024)
  --> c : 24 * (↑(i + 1) / 1024) * (1 - ↑i / 1024) ≤ amount (curve i) * (min (↑i / 1024) (1 - ↑(i + 1) / 1024) * (24 - 23 * (↑(i + 1) / 1024))) ^ 2
  --> s : 3.84 ≤ amount (slope i) * (min (↑i / 1024) (1 - ↑(i + 1) / 1024) * (24 - 23 * (↑(i + 1) / 1024)))
  have ⟨l0, l, u, u1⟩ : 0 < (i / 1024 : ℝ) ∧ i / 1024 ≤ U.a 0 ∧ U.a 0 ≤ (i + 1 : ℕ) / 1024 ∧ 0 < (1 - (i + 1 : ℕ) / 1024 : ℝ) := by
    have := hi ▸ div_bounds al 9007199254740992
    --> this : ↑9007199254740992 * ↑i ≤ ↑al ∧ ↑al + 1 ≤ ↑9007199254740992 * (↑i + 1)
    rify at h0 h1 this ⊢
    --> this : 9007199254740992 * ↑i ≤ ↑al ∧ ↑al + 1 ≤ 9007199254740992 * (↑i + 1);  h0 : 0 < ↑i
    --> h1 : ↑i < 1023
    --> ⊢ 0 < ↑i / 1024 ∧ ↑i / 1024 ≤ U.a 0 ∧ U.a 0 ≤ (↑i + 1) / 1024 ∧ 0 < 1 - (↑i + 1) / 1024
    and_intros <;> linarith only [h0, h1, this, ha]
  generalize (i / 1024 : ℝ) = lo, ((i + 1 : ℕ) / 1024 : ℝ) = up at *
  --> lo up : ℝ;  n : 1 ≤ ex (narrowness i) * min lo (1 - up)
  --> c : 24 * up * (1 - lo) ≤ amount (curve i) * (min lo (1 - up) * (24 - 23 * up)) ^ 2
  --> s : 3.84 ≤ amount (slope i) * (min lo (1 - up) * (24 - 23 * up));  l0 : 0 < lo;  l : lo ≤ U.a 0
  --> u : U.a 0 ≤ up;  u1 : 0 < 1 - up
  have ⟨_, _, _, p⟩ : 0 < U.a 0 ∧ 0 < 1 - U.a 0 ∧ 0 < 24 - 23 * up ∧ 0 < 24 - U.a 0 * 23 := by and_intros <;> linarith only [l0, l, u, u1]
  grw [show min lo (1 - up) ≤ min (U.a 0) (1 - U.a 0) by gcongr] at n c s
  --> n : 1 ≤ ex (narrowness i) * min (U.a 0) (1 - U.a 0)
  --> c : 24 * up * (1 - lo) ≤ amount (curve i) * (min (U.a 0) (1 - U.a 0) * (24 - 23 * up)) ^ 2
  --> s : 3.84 ≤ amount (slope i) * (min (U.a 0) (1 - U.a 0) * (24 - 23 * up))
  grw [show 24 - 23 * up ≤ 24 - U.a 0 * 23 by linarith only [u]] at c s
  --> c : 24 * up * (1 - lo) ≤ amount (curve i) * (min (U.a 0) (1 - U.a 0) * (24 - U.a 0 * 23)) ^ 2
  --> s : 3.84 ≤ amount (slope i) * (min (U.a 0) (1 - U.a 0) * (24 - U.a 0 * 23))
  grw [← mul_le_mul (mul_le_mul_of_nonneg_left u (by simp)) (sub_le_sub_left l 1) (by positivity) (by linarith)] at c
  --> c : 24 * U.a 0 * (1 - U.a 0) ≤ amount (curve i) * (min (U.a 0) (1 - U.a 0) * (24 - U.a 0 * 23)) ^ 2
  have e : 24 + U.r 0 = (24 - U.a 0 * 23) / (1 - U.a 0) := by unfold View.r; /-> ⊢ 24 + U.a 0 / (1 - U.a 0) = (24 - U.a 0 * 23) / (1 - U.a 0) -/ field
  refine ⟨⟨by positivity, min_le_left .., min_le_right .., ?_, ?_⟩, (inv_le_iff_one_le_mul₀ (by positivity)).2 n⟩
  --> ⊢ |dscore U.m (U.r 0)| ≤ amount (straight 0 j al 0 0 0) / 2 ^ 64 * min (U.a 0) (1 - U.a 0)
  · simp only [dscore, hm, straight.eq, if_true, decide_eq_true_eq, hi, amount_eq] at s ⊢
    --> s : 3.84 ≤ ex (slope i) / 2 ^ 128 * (min (U.a 0) (1 - U.a 0) * (24 - U.a 0 * 23))
    --> ⊢ |if j < NS then U.r 0 / (24 + U.r 0) - 4e-2 else 1| ≤ ex (if j < NS then slope i + lg (apart al 4611686018427387904) else narrowness i + 1572864) / 2 ^ 128 / 2 ^ 64 * min (U.a 0) (1 - U.a 0)
    split <;> rewrite [ex_add]
    --> h✝ : j < NS
    --> ⊢ |U.r 0 / (24 + U.r 0) - 4e-2| ≤ ex (slope i) * ex (lg (apart al 4611686018427387904)) / 2 ^ 128 / 2 ^ 64 * min (U.a 0) (1 - U.a 0)
    · grw [← le_lg, apart_eq, show _ - (0.04 : ℝ) = (al - (4611686018427387904 : ℕ)) * (3.84 / (24 - U.a 0 * 23) / 2 ^ 64) by
        rw [e, View.r]; field_simp; rw [ha]; ring, abs_mul, abs_of_pos (a := _ / _) (by positivity), s]
      --> ⊢ |↑al - ↑4611686018427387904| * (ex (slope i) / 2 ^ 128 * (min (U.a 0) (1 - U.a 0) * (24 - U.a 0 * 23)) / (24 - U.a 0 * 23) / 2 ^ 64) ≤ ex (slope i) * |↑al - ↑4611686018427387904| / 2 ^ 128 / 2 ^ 64 * min (U.a 0) (1 - U.a 0)
      exact le_of_eq (by field)
    --> h✝ : ¬j < NS  ⊢ |1| ≤ ex (narrowness i) * ex 1572864 / 2 ^ 128 / 2 ^ 64 * min (U.a 0) (1 - U.a 0)
    · rewrite [ex_lit 1572864 rfl, abs_one]
      --> ⊢ 1 ≤ ex (narrowness i) * 2 ^ (1572864 / 8192) / 2 ^ 128 / 2 ^ 64 * min (U.a 0) (1 - U.a 0)
      linear_combination n
  --> ⊢ bow (U.r 0) ≤ amount (curve i) * min (U.a 0) (1 - U.a 0) ^ 2
  · rw [bow, e, View.r]
    --> ⊢ 24 * (U.a 0 / (1 - U.a 0)) / ((24 - U.a 0 * 23) / (1 - U.a 0)) ^ 2 ≤ …
    field_simp
    --> ⊢ 24 * U.a 0 * (1 - U.a 0) ≤ (24 - U.a 0 * 23) ^ 2 * amount (curve i) * min (U.a 0) (1 - U.a 0) ^ 2
    linarith only [c]

theorem rates_plain (hm : U.m = decide (j < NS)) (ha : U.a 0 = al / 2 ^ 63) (hk : U.κ = ex y / 2 ^ 64) (h0 : 0 < al / 9007199254740992)
    (h1 : al / 9007199254740992 < 1023) (q : quadratic 0 al s n ≤ x) (l : straight 0 j al dev s n ≤ x + y) : Plain U (amount x) := by
  have R := (rates hm ha rfl h0 h1).1
  --> R : Rates U (min (U.a 0) (1 - U.a 0)) (amount (straight 0 j al 0 0 0) / 2 ^ 64) (amount (curve (al / 9007199254740992)))
  simp only [quadratic.eq, straight.eq, if_true] at q l R
  --> q : curve (al / 9007199254740992) ≤ x
  --> l : (if j < NS then slope (al / 9007199254740992) + lg (apart al 4611686018427387904) else narrowness (al / 9007199254740992) + 1572864) ≤ x + y
  --> R : Rates U (min (U.a 0) (1 - U.a 0)) (amount (if j < NS then slope (al / 9007199254740992) + lg (apart al 4611686018427387904) else narrowness (al / 9007199254740992) + 1572864) / 2 ^ 64) …
  exact ⟨_, R.1, R.2, R.3, by have := R.1; grw [R.4, l, amount_eq, amount_eq, ex_add, hk]; linarith only, by grw [R.5, q]⟩

theorem rates_fancy (hm : U.m = decide (j < NS)) (ha : U.a 0 = al / 2 ^ 63) (hk : U.κ = ex y / 2 ^ 64) (h0 : 0 < al / 9007199254740992)
    (h1 : al / 9007199254740992 < 1023) (q : quadratic 1 al s n ≤ x) (l : straight 1 j al dev s n ≤ x + y) (he : U.ε = s / 16777216)
    (hd : |U.a U.τ - U.a 0| ≤ dev / 2 ^ 63) (hs : s ≤ 16384) (d : 8 * dev ≤ min al (UNIT - al) / P24 * s) :
    Fancy U ((90 + (K1 - sites n) : ℕ) * (STEP / 16777216)) (amount x) := by
  have ⟨R, g⟩ := rates hm ha rfl h0 h1
  --> R : Rates U (min (U.a 0) (1 - U.a 0)) (amount (straight 0 j al 0 0 0) / 2 ^ 64) (amount (curve (al / 9007199254740992)))
  --> g : (min (U.a 0) (1 - U.a 0))⁻¹ ≤ ex (narrowness (al / 9007199254740992))
  have := R.1
  --> this : 0 < min (U.a 0) (1 - U.a 0)
  simp only [quadratic.eq, straight.eq, one_ne_zero, ↓reduceIte, stretch.eq] at q l R
  --> q : plus (curve (al / 9007199254740992) + lg (72 * s + 19 * (STEP * (90 + (K1 - sites n)))) - 229376) (narrowness (al / 9007199254740992) + 876544) ≤ x
  --> l : plus ((if j < NS then slope (al / 9007199254740992) + lg (apart al 4611686018427387904) else narrowness (al / 9007199254740992) + 1572864) + lg (36 * s + 17 * (STEP * (90 + (K1 - sites n)))) - 229376) (curve (al / 9007199254740992) + narrowness (al / 9007199254740992) + lg dev + 9000) ≤ x + y
  --> R : Rates U (min (U.a 0) (1 - U.a 0)) (amount (if j < NS then slope (al / 9007199254740992) + lg (apart al 4611686018427387904) else narrowness (al / 9007199254740992) + 1572864) / 2 ^ 64) …
  refine ⟨_, _, _, R, by grw [he, hs]; norm_num, ?_, ?_, ?_⟩
  --> ⊢ 8 * |U.a U.τ - U.a 0| ≤ U.ε * min (U.a 0) (1 - U.a 0)
  · rewrite [← Nat.cast_le (α := ℝ), Nat.cast_mul, Nat.cast_mul] at d
    --> d : ↑8 * ↑dev ≤ ↑(min al (9223372036854775808 - al) / 16777216) * ↑s
    grw [Nat.cast_div_le, Nat.cast_min, Nat.cast_sub (by omega)] at d
    --> d : ↑8 * ↑dev ≤ min (↑al) (↑9223372036854775808 - ↑al) / ↑16777216 * ↑s
    grw [hd, he, ha, one_sub_div (by simp), min_div_div_right (by simp)]
    --> ⊢ 8 * (↑dev / 2 ^ 63) ≤ ↑s / 16777216 * (min (↑al) (2 ^ 63 - ↑al) / 2 ^ 63)
    norm_num at d ⊢
    --> d : 8 * ↑dev ≤ min (↑al) (9223372036854775808 - ↑al) / 16777216 * ↑s
    --> ⊢ 8 * (↑dev / 9223372036854775808) ≤ ↑s / 16777216 * (min (↑al) (9223372036854775808 - ↑al) / 9223372036854775808)
    linarith only [d]
  --> ⊢ amount (curve (al / 9007199254740992)) * (4.5 * U.ε + 19 / 16 * …) + 1 / min (U.a 0) (1 - U.a 0) / 2 ^ 21 ≤ amount x
  · grw [← q, ← amount_plus, one_div, g, he, amount_eq, amount_eq, amount_eq, ← ex_sub, ex_add, ex_add, ← le_lg]
    --> ⊢ ex (curve (al / 9007199254740992)) / 2 ^ 128 * (4.5 * (↑s / 16777216) + …) + ex (narrowness (al / 9007199254740992)) / 2 ^ 21 ≤ ex (curve (al / 9007199254740992)) * ↑(72 * s + 19 * (STEP * (90 + (K1 - sites n)))) / ex 229376 / 2 ^ 128 + ex (narrowness (al / 9007199254740992)) * ex 876544 / 2 ^ 128
    norm_num [ex_lit]
    --> ⊢ ex (curve (al / 9007199254740992)) / 340282366920938463463374607431768211456 * (9 / 2 * (↑s / 16777216) + 19 / 16 * ((90 + ↑(K1 - sites n)) * (↑STEP / 16777216))) + … / 2097152 ≤ ex (curve (al / 9007199254740992)) * (72 * ↑s + 19 * (↑STEP * (90 + ↑(K1 - sites n)))) / 268435456 / 340282366920938463463374607431768211456 + … * 162259276829213363391578010288128 / 340282366920938463463374607431768211456
    linarith only
  --> ⊢ amount (if j < NS then slope (al / 9007199254740992) + lg (apart al 4611686018427387904) else narrowness (al / 9007199254740992) + 1572864) / 2 ^ 64 * (2.25 * U.ε + 17 / 16 * …) + 1.07 * amount (curve (al / 9007199254740992)) * |U.a U.τ - U.a 0| / min (U.a 0) (1 - U.a 0) ≤ amount x * U.κ
  have e : 2.14 ≤ ex 9000 := by
    grw [ex_add 8192 808, ex_lit 8192 rfl, ex_eq, ← Real.quadratic_le_exp_of_nonneg (by positivity), ← Real.log_two_gt_d9]
    --> ⊢ 2.14 ≤ 2 ^ (8192 / 8192) * (1 + ↑808 * (0.6931471803 / 8192) + (↑808 * (0.6931471803 / 8192)) ^ 2 / 2)
    norm_num
  grw [hk, amount_eq x, div_mul_div_comm, ← ex_add, ← l, ← le_plus, ← ex_sub, ex_add, ex_add, ex_add, ex_add, ← le_lg, ← le_lg, ← e, ← g, hd, he, amount_eq, amount_eq]
  exact le_of_eq (by push_cast [ex_lit 229376 rfl]; ring)

namespace Log

def Tracks (L : Log run start stop) (k : ℕ) : Prop := sites (L.tape (L.record k + TALLY)) = (L.data k).v.length ∧ ∀ o : Bool,
  L.Track (L.tape (L.record k + TABLE) + 64 * o) ((L.data k).node.e o) ((L.data k).node.v o) (L.data k).v.length (L.tape (L.record k + SPREAD)) (L.record k)

theorem IsNode.priced (h : L.IsNode k) (S : (L.data k).Sane) (T : L.Tracks k) : (L.data k).Sound run := fun τ ht => by
  --> ⊢ ∃ V S, V.τ = τ ∧ (L.data k).Priced run V S
  obtain ⟨-, -, -, s0, s1, a0, a1, q, l, tw⟩ := yes (sound.eq ..) h.check.2
  --> s0 : L.summed (L.place k) (L.record k) (L.tape (L.record k + 6)) (L.tape (L.record k + 3)) 0 = 1
  --> s1 : L.summed (L.place k) (L.record k) (L.tape (L.record k + 6)) (L.tape (L.record k + 3)) 1 = 1
  --> a0 : 0 < L.tape (L.record k + 81) / 9007199254740992
  --> a1 : L.tape (L.record k + 81) / 9007199254740992 < 1023
  --> q : quadratic run (L.tape (L.record k + 81)) (L.tape (L.record k + 85) + 1) (L.tape (L.record k + 8)) ≤ L.tape (L.record k + 86)
  --> l : straight run (L.tape (L.record k + 5)) (L.tape (L.record k + 81)) (if run = 0 then 0 else max (apart (L.tape (L.record k + 81 + 1)) (L.tape (L.record k + 81))) (apart (L.tape (L.record k + 81 + 2)) (L.tape (L.record k + 81)))) (L.tape (L.record k + 85) + 1) (L.tape (L.record k + 8)) ≤ L.tape (L.record k + 86) + L.tape (L.record k + 87)
  --> tw : run = 0 ∨ L.twins (L.record k) (L.tape (L.record k + 3)) (L.tape (L.record k + 81)) (if run = 0 then 0 else max (apart (L.tape (L.record k + 81 + 1)) (L.tape (L.record k + 81))) (apart (L.tape (L.record k + 81 + 2)) (L.tape (L.record k + 81)))) (L.tape (L.record k + 85) + 1) = 1
  have s (o : Bool) := yes (summed.eq ..) (Bool.rec (motive := fun o => L.summed _ _ _ _ o.toNat = 1) s0 s1 o)
  obtain ⟨U, m, rfl, a, ε, κ⟩ : ∃ U : View, U.m = decide (L.tape (L.record k + ROOT) < NS) ∧ U.τ = τ ∧ (∀ t, U.a t = L.tape (L.record k + AL + t) / 2 ^ 63) ∧
      U.ε = (L.tape (L.record k + SPREAD) + 1 : ℕ) / 16777216 ∧ U.κ = ex (L.tape (L.record k + KAPPA)) / 2 ^ 64 := by
    refine ⟨⟨_, _, _, _, _, ?_, ?_⟩, rfl, rfl, fun _ => rfl, rfl, rfl⟩ <;> positivity
  --> ⊢ ∃ V S, V.τ = U.τ ∧ (L.data k).Priced run V S
  have hr := h.1.1
  --> hr : run < 2
  have d : apart (L.tape (L.record k + AL + U.τ)) (L.tape (L.record k + AL)) ≤
      max (apart (L.tape (L.record k + AL + 1)) (L.tape (L.record k + AL))) (apart (L.tape (L.record k + AL + 2)) (L.tape (L.record k + AL))) := by
    generalize U.τ = t
    --> t : Fin 3  ⊢ apart (L.tape (L.record k + 81 + ↑t)) (L.tape (L.record k + 81)) ≤ …
    fin_cases t <;> simp [show ∀ x, apart x x = 0 by simp [apart.eq]]
  have u0 : L.tape (L.record k + AL) ≤ UNIT := by clear * - a1; omega
  have u1 : L.tape (L.record k + AL + U.τ) ≤ UNIT := by
    interval_cases run
    --> L : Log 0 start stop
    --> q : quadratic 0 (L.tape (L.record k + 81)) (L.tape (L.record k + 85) + 1) (L.tape (L.record k + 8)) ≤ L.tape (L.record k + 86)
    --> l : straight 0 (L.tape (L.record k + 5)) (L.tape (L.record k + 81)) (if 0 = 0 then 0 else …) (L.tape (L.record k + 85) + 1) (L.tape (L.record k + 8)) ≤ …
    --> tw : 0 = 0 ∨ L.twins (L.record k) (L.tape (L.record k + 3)) (L.tape (L.record k + 81)) (if 0 = 0 then 0 else …) (L.tape (L.record k + 85) + 1) = 1
    --> ht : ↑U.τ ≤ 2 * 0;  hr : 0 < 2
    · rwa [Nat.le_zero.1 ht]
    --> L : Log 1 start stop
    --> q : quadratic 1 (L.tape (L.record k + 81)) (L.tape (L.record k + 85) + 1) (L.tape (L.record k + 8)) ≤ L.tape (L.record k + 86)
    --> l : straight 1 (L.tape (L.record k + 5)) (L.tape (L.record k + 81)) (if 1 = 0 then 0 else …) (L.tape (L.record k + 85) + 1) (L.tape (L.record k + 8)) ≤ …
    --> tw : 1 = 0 ∨ L.twins (L.record k) (L.tape (L.record k + 3)) (L.tape (L.record k + 81)) (if 1 = 0 then 0 else …) (L.tape (L.record k + 85) + 1) = 1
    --> ht : ↑U.τ ≤ 2 * 1;  hr : 1 < 2
    obtain ⟨x, -, y, -⟩ := yes (twins.eq ..) (tw.resolve_left one_ne_zero)
    --> x : L.tape (L.record k + 85) + 1 ≤ 16384
    --> y : (8 * if 1 = 0 then 0 else max (apart (L.tape (L.record k + 81 + 1)) (L.tape (L.record k + 81))) (apart (L.tape (L.record k + 81 + 2)) (L.tape (L.record k + 81)))) ≤ min (L.tape (L.record k + 81)) (9223372036854775808 - L.tape (L.record k + 81)) / 16777216 * (L.tape (L.record k + 85) + 1)
    grw [if_neg one_ne_zero, ← d, x, apart.eq, larger_eq, smaller_eq] at y
    --> y : 8 * (max (L.tape (L.record k + 81 + ↑U.τ)) (L.tape (L.record k + 81)) - min (L.tape (L.record k + 81 + ↑U.τ)) (L.tape (L.record k + 81))) ≤ … * 16384
    clear * - y u0; omega
  refine ⟨U, amount (L.tape (L.record k + SCALE)), rfl, S, m, amount_pos _,
    ⟨(centre_eq m (a 0) u0).trans (value.eq ..).symm, (centre_eq m (a _) u1).trans (value.eq ..).symm⟩, ?_, ?_, fun b => ?_⟩
  --> ⊢ run = 0 → Plain U (amount (L.tape (L.record k + 86)))
  · rintro rfl
    --> L : Log 0 start stop
    --> q : quadratic 0 (L.tape (L.record k + 81)) (L.tape (L.record k + 85) + 1) (L.tape (L.record k + 8)) ≤ L.tape (L.record k + 86)
    --> l : straight 0 (L.tape (L.record k + 5)) (L.tape (L.record k + 81)) (if 0 = 0 then 0 else …) (L.tape (L.record k + 85) + 1) (L.tape (L.record k + 8)) ≤ …
    --> tw : 0 = 0 ∨ L.twins (L.record k) (L.tape (L.record k + 3)) (L.tape (L.record k + 81)) (if 0 = 0 then 0 else …) (L.tape (L.record k + 85) + 1) = 1
    --> ht : ↑U.τ ≤ 2 * 0;  hr : 0 < 2
    exact rates_plain m (a 0) κ a0 a1 q l
  --> ⊢ run = 1 → Fancy U (↑(90 + (K1 - List.length (L.data k).v)) * (↑STEP / 16777216)) (amount (L.tape (L.record k + 86))) ∧ (L.data k).node.Ranged ∧ |(L.data k).c 1 + (L.data k).c 2 - 2 * (L.data k).c 0| ≤ amount (L.data k).bend
  · rintro rfl
    --> L : Log 1 start stop
    --> q : quadratic 1 (L.tape (L.record k + 81)) (L.tape (L.record k + 85) + 1) (L.tape (L.record k + 8)) ≤ L.tape (L.record k + 86)
    --> l : straight 1 (L.tape (L.record k + 5)) (L.tape (L.record k + 81)) (if 1 = 0 then 0 else …) (L.tape (L.record k + 85) + 1) (L.tape (L.record k + 8)) ≤ …
    --> tw : 1 = 0 ∨ L.twins (L.record k) (L.tape (L.record k + 3)) (L.tape (L.record k + 81)) (if 1 = 0 then 0 else …) (L.tape (L.record k + 85) + 1) = 1
    --> ht : ↑U.τ ≤ 2 * 1;  hr : 1 < 2
    have ⟨x, lo, y, r0, r1, b⟩ := yes (twins.eq ..) (tw.resolve_left one_ne_zero)
    --> x : L.tape (L.record k + 85) + 1 ≤ 16384;  lo : L.tape (L.record k + 13) < 900
    --> y : (8 * if 1 = 0 then 0 else max (apart (L.tape (L.record k + 81 + 1)) (L.tape (L.record k + 81))) (apart (L.tape (L.record k + 81 + 2)) (L.tape (L.record k + 81)))) ≤ min (L.tape (L.record k + 81)) (9223372036854775808 - L.tape (L.record k + 81)) / 16777216 * (L.tape (L.record k + 85) + 1)
    --> r0 : L.ranged (L.tape (L.record k + 3)) (L.tape (L.record k + 13) + 4096 - L.tape (L.tape (L.record k + 3) + 54)) = 1
    --> r1 : L.ranged (L.tape (L.record k + 3) + 64) (L.tape (L.record k + 13) + 4096 - L.tape (L.tape (L.record k + 3) + 54 + 64)) = 1
    --> b : |L.value (L.record k) 1 + L.value (L.record k) 2 - 2 * L.value (L.record k) 0| ≤ amount (L.tape (L.record k + 90))
    refine ⟨T.1 ▸ rates_fancy m (a 0) κ a0 a1 q l ε ?_ x y, ⟨_, lo, fun o p hp => ?_⟩, b⟩
    --> ⊢ |U.a U.τ - U.a 0| ≤ ↑(if 1 = 0 then 0 else max (apart (L.tape (L.record k + 81 + 1)) (L.tape (L.record k + 81))) (apart (L.tape (L.record k + 81 + 2)) (L.tape (L.record k + 81)))) / 2 ^ 63
    · grw [if_neg one_ne_zero, ← d]
      --> ⊢ |U.a U.τ - U.a 0| ≤ ↑(apart (L.tape (L.record k + 81 + ↑U.τ)) (L.tape (L.record k + 81))) / 2 ^ 63
      simp [a, ← sub_div, abs_div]
    --> o : Bool;  p : ℕ;  hp : p < 53
    --> ⊢ L.tape (L.record k + 13) ≤ (L.data k).node.e o p ∧ (L.data k).node.e o p ≤ L.tape (L.record k + 13) + 90
    · have := And.intro ((T.2 o).scaling p hp) (And.intro (yes (ranged.eq ..) r0 p hp) (yes (ranged.eq ..) r1 p hp))
      --> this : L.scaling (L.tape (L.record k + 3) + 64 * o.toNat) p = (L.data k).node.e o p + 4096 ∧ apart (L.tape (L.tape (L.record k + 3) + p) / 17179869184) (L.tape (L.record k + 13) + 4096 - L.tape (L.tape (L.record k + 3) + 54) + 45) ≤ 45 ∧ apart (L.tape (L.tape (L.record k + 3) + 64 + p) / 17179869184) (L.tape (L.record k + 13) + 4096 - L.tape (L.tape (L.record k + 3) + 54 + 64) + 45) ≤ 45
      have c := (T.2 o).fin.2.2
      --> c : L.tape (L.tape (L.record k + 3) + 64 * o.toNat + 54) < 1024
      clear * - this c
      cases o <;> simp only [scaling.eq, apart.eq, larger_eq, smaller_eq, Bool.toNat_false, Bool.toNat_true, Nat.reduceMul, add_zero, add_right_comm _ 54] at this c <;> omega
  --> b : Bool
  --> ⊢ amount (L.tape (L.record k + 86)) * ex (after (L.data k).u b.toNat (L.data k).ic) * ∑ o, ∑ n ∈ range NE, tab (L.data k).node.e (fun o p g => U.cost (lanes ((L.data k).node.v o p) g)) (nx (2 * (L.data k).u + b.toNat)) b o n ≤ amount ((L.data k).raw b.toNat)
  have t (o : Bool) := (Block.of (s o).2.1 ⟨hr, by cases o <;> simp, h.check.1.le⟩).total (N := (L.data k).node) ⟨ht, a,
    by grw [a, u1]; norm_num, ε, κ⟩ rfl ⟨(s o).1, (T.2 o).fin.1⟩ (s o).2.2.1 (fun p hp => ⟨(T.2 o).row p hp, (T.2 o).scaling p hp⟩) b
  --> t : ∀ (o : Bool), (∑ n ∈ range NE, tab (L.data k).node.e (fun o p g => U.cost (lanes ((L.data k).node.v o p) g)) (nx (2 * L.tape (L.record k + 6) + b.toNat)) b o n) * (ex 2621440 * ex (LT * (4097 + L.tape (L.tape (L.record k + 3) + 64 * o.toNat + 54)))) ≤ ex (halfOf b.toNat (L.tape (L.tape (L.record k + 91 + o.toNat) + poff (NP - 1))))
  have ⟨t0, t1⟩ := Bool.forall_bool.1 t
  --> t0 : (∑ n ∈ range NE, tab (L.data k).node.e (fun o p g => U.cost (lanes ((L.data k).node.v o p) g)) (nx (2 * L.tape (L.record k + 6) + b.toNat)) b false n) * (ex 2621440 * ex (LT * (4097 + L.tape (L.tape (L.record k + 3) + 64 * false.toNat + 54)))) ≤ ex (halfOf b.toNat (L.tape (L.tape (L.record k + 91 + false.toNat) + poff (NP - 1))))
  --> t1 : (∑ n ∈ range NE, tab (L.data k).node.e (fun o p g => U.cost (lanes ((L.data k).node.v o p) g)) (nx (2 * L.tape (L.record k + 6) + b.toNat)) b true n) * (ex 2621440 * ex (LT * (4097 + L.tape (L.tape (L.record k + 3) + 64 * true.toNat + 54)))) ≤ ex (halfOf b.toNat (L.tape (L.tape (L.record k + 91 + true.toNat) + poff (NP - 1))))
  refine le_trans ?_ (amount_mono (s b).2.2.2)
  --> ⊢ … ≤ amount (rawbound b.toNat (L.tape (L.tape (L.record k + 91) + poff (NP - 1))) (L.tape (L.tape (L.record k + 91 + 1) + poff (NP - 1))) (L.tape (L.tape (L.record k + 3) + 54)) (L.tape (L.tape (L.record k + 3) + 54 + 64)) (L.tape (L.record k + 86) + after (L.tape (L.record k + 6)) b.toNat (L.tape (L.record k + 7))))
  simp only [Bool.toNat_false, Bool.toNat_true, Nat.reduceMul, add_zero, add_right_comm (L.tape _) 64, halfOf] at t0 t1
  --> t0 : … * (ex 2621440 * ex (LT * (4097 + L.tape (L.tape (L.record k + 3) + 54)))) ≤ ex (if b.toNat = 0 then left (L.tape (L.tape (L.record k + 91) + poff (NP - 1))) else L.tape (L.tape (L.record k + 91) + poff (NP - 1)) / 4294967296)
  --> t1 : … * (ex 2621440 * ex (LT * (4097 + L.tape (L.tape (L.record k + 3) + 54 + 64)))) ≤ ex (if b.toNat = 0 then left (L.tape (L.tape (L.record k + 91 + 1) + poff (NP - 1))) else L.tape (L.tape (L.record k + 91 + 1) + poff (NP - 1)) / 4294967296)
  rewrite [Fintype.sum_bool, amount_eq, amount_eq, rawbound.eq]
  generalize (L.data k).node = N at t0 t1
  --> N : Node
  --> t0 : (∑ n ∈ range NE, tab N.e (fun o p g => U.cost (lanes (N.v o p) g)) … b false n) * … ≤ …
  --> t1 : (∑ n ∈ range NE, tab N.e (fun o p g => U.cost (lanes (N.v o p) g)) … b true n) * … ≤ …  ⊢ (long)
  grw [← ex_sub, ex_add, ← le_plus, ex_add (ite ..), ex_add (ite ..), ← t0, ← t1]
  simp only [mul_add LT, ex_add, data]
  exact le_of_eq (by field)

theorem IsNode.sound (h : L.IsNode k) : (L.data k).Sound run := by
  suffices (L.data k).Sane ∧ L.Tracks k from this.elim h.priced
  have lt {k} (h : L.IsNode k) : run < 2 ∧ L.record k ≤ P24 := by given [h.1.1, h.check.1, h.record_le] omega
  have tm {k} (h : L.IsNode k) (o) := (Nat.add_mul_mod_self_left _ 64 o).trans (yes (sound.eq ..) h.check.2).1
  --> tm : ∀ {k : ℕ}, L.IsNode k → ∀ (o : ℕ), (L.tape (L.record k + 3) + 64 * o) % 64 = 1
  refine h.induction (fun k h e c => ?_) fun k n b h hn _ e c ⟨S, T⟩ => ?_
  --> h✝ : L.IsNode k✝;  e : L.stem k < 2
  --> c : L.root (L.record k) (L.tape (L.record k + 5)) (L.tape (L.record k + 3)) = 1
  · have v : (L.data k).v = [] := (spelling.eq_1 ..).trans (if_pos e)
    obtain ⟨j, u, t, -, -, p0, p1, a⟩ := yes (root.eq ..) c
    --> j : L.tape (L.record k + 5) < NR
    --> u : L.tape (L.record k + 6) = cls (side (L.tape (L.record k + 5)) 0);  t : L.tape (L.record k + 8) = 0
    --> p0 : L.planted (L.record k) (L.tape (L.record k + 5)) 0 (L.tape (L.record k + 3)) = 1
    --> p1 : L.planted (L.record k) (L.tape (L.record k + 5)) 1 (L.tape (L.record k + 3) + 64) = 1
    --> a : L.accrues (L.record k) (blur (L.tape (L.record k + 5)) 0) (blur (L.tape (L.record k + 5)) 1) 0 = 1
    have p (o) := Bool.rec (motive := fun o => L.planted _ _ o.toNat (L.tape (L.record k + TABLE) + 64 * o.toNat) = 1) p0 p1 o
    --> p : ∀ (o : Bool), L.planted (L.record k) (L.tape (L.record k + 5)) o.toNat (L.tape (L.record k + 3) + 64 * o.toNat) = 1
    refine ⟨sane_root j v u (fun y => (yes (planted.eq ..) (p y)).2.2.2.1) (yes (accrues.eq ..) a), ?_⟩
    --> ⊢ L.Tracks k
    rewrite [Tracks, Record.node, v, t]
    --> ⊢ sites 0 = [].length ∧ ∀ (o : Bool), L.Track (L.tape (L.record k + 3) + 64 * o.toNat) ((tree (L.data k).j []).e o) ((tree (L.data k).j []).v o) [].length (L.tape (L.record k + 85)) (L.record k)
    exact ⟨sites.eq 0, fun o => track_root (lt h) (tm h _) j (p o)⟩
  --> h✝ : L.IsNode k✝;  n : ℕ;  b : Bool;  hn : L.IsNode n;  x✝¹ : n < k;  e : L.stem k = 2 * n + b.toNat
  --> c : L.child (L.record k) (L.tape (L.record k + 6)) (L.tape (L.record k + 3)) (L.place n) (L.record n) b.toNat = 1
  --> x✝ : (L.data n).Sane ∧ L.Tracks n;  S : (L.data n).Sane;  T : L.Tracks n
  have v : (L.data k).v = b :: (L.data n).v := (congrArg _ e).trans (spelling_bit hn.2.1 b)
  obtain ⟨f, j, u, t, -, -, i, s, s0, s1, a⟩ := yes (child.eq ..) c
  --> f : L.place n < L.tape (L.record k + 3);  j : L.tape (L.record k + 5) = L.tape (L.record n + 5)
  --> u : L.tape (L.record k + 6) = nx (2 * L.tape (L.record n + 6) + b.toNat)
  --> t : L.tape (L.record k + 8) = L.tape (L.record n + 8) + 1 + 1023 * b.toNat
  --> i : after (L.tape (L.record n + 6)) b.toNat (L.tape (L.record n + 7)) ≤ L.tape (L.record k + 7)
  --> s : L.tape (L.record n + 85) ≤ L.tape (L.record k + 85)
  --> s0 : L.steps (L.record k) 0 (L.tape (L.record k + 3)) (L.tape (L.record n + 3) + 64 * b.toNat) (L.tape (L.record k + 3) + 64) = 1
  --> s1 : L.steps (L.record k) 1 (L.tape (L.record k + 3) + 64) (L.tape (L.record n + 3) + 64 * (1 - b.toNat)) (L.tape (L.record k + 3)) = 1
  --> a : L.accrues (L.record k) (L.noise (L.tape (L.record k + 6)) (L.tape (L.record k + 3)) 0) (L.noise (L.tape (L.record k + 6)) (L.tape (L.record k + 3)) 1) (if sites (L.tape (L.record n + 8)) < K1 then L.tape (L.record n + 16) else plus (L.tape (L.record n + 16)) (L.tape (L.place n + 5 + b.toNat) - spare run)) = 1
  have N : (L.data k).node = (L.data n).node.next b := congrArg₂ tree j v
  replace t : sites (L.tape (L.record k + TALLY)) = (L.data n).v.length + 1 := by rw [t, sites_step b (yes (sound.eq ..) hn.check.2).2.1, T.1]
  have K := track_step (b := b) (lt h) T.2 (by given [hn.record_le] omega) (fun o => ⟨le_self_add, tm h o⟩) s t (Bool.forall_bool.2 ⟨by simpa using s0, by cases b <;> simpa using s1⟩)
  --> K : ∀ (o : Bool), L.Track (L.tape (L.record k + 3) + 64 * o.toNat) (((L.data n).node.next b).e o) (((L.data n).node.next b).v o) (List.length (L.data n).v + 1) (L.tape (L.record k + 85)) (L.record k)
  refine ⟨(hn.priced S T).next h.1.1 j v u i (N ▸ Track.fits K) ?_, by rewrite [Tracks, N, v]; /-> ⊢ sites (L.tape (L.record k + 8)) = (b :: (L.data n).v).length ∧ ∀ (o : Bool), L.Track (L.tape (L.record k + 3) + 64 * o.toNat) (((L.data n).node.next b).e o) (((L.data n).node.next b).v o) (b :: (L.data n).v).length (L.tape (L.record k + 85)) (L.record k) -/ exact ⟨t, K⟩⟩
  --> ⊢ plus (plus (fuzz (L.data k).u 0 ((L.data k).node.e false 0) ((L.data k).node.e false 11)) (fuzz (L.data k).u 1 ((L.data k).node.e true 0) ((L.data k).node.e true 11)) + (L.data k).ic - 8388608) (if List.length (L.data n).v < K1 then (L.data n).acc else plus (L.data n).acc ((L.data n).raw b.toNat - spare run)) ≤ (L.data k).acc
  have z (o : Bool) (u) : L.noise u (L.tape (L.record k + TABLE)) o = fuzz u o ((L.data k).node.e o 0) ((L.data k).node.e o 11) := by
    simp [noise.eq, (K o).scaling, N]
  simp only [Bool.forall_bool, Bool.toNat_false, Bool.toNat_true] at z
  --> z : (∀ (u : ℕ), L.noise u (L.tape (L.record k + 3)) 0 = fuzz u 0 ((L.data k).node.e false 0) ((L.data k).node.e false 11)) ∧ ∀ (u : ℕ), L.noise u (L.tape (L.record k + 3)) 1 = fuzz u 1 ((L.data k).node.e true 0) ((L.data k).node.e true 11)
  rewrite [z.1, z.2, T.1] at a
  --> a : L.accrues (L.record k) (fuzz (L.tape (L.record k + 6)) 0 ((L.data k).node.e false 0) ((L.data k).node.e false 11)) (fuzz (L.tape (L.record k + 6)) 1 ((L.data k).node.e true 0) ((L.data k).node.e true 11)) (if List.length (L.data n).v < K1 then L.tape (L.record n + 16) else …) = 1
  exact yes (accrues.eq ..) a

end Log
end Numerics

end
end

section -- U.Bets


/-! The bets of a log are fair, and are placed before their coins are seen. -/
noncomputable section
namespace Numerics
open Finset RD

variable {run start stop ch k n p i N : ℕ} {f : ℕ → ℝ} {c u v z : ℝ}

def Fair (N : ℕ) (f : ℕ → ℝ) (c : ℝ) : Prop := (∀ x, 0 ≤ f x) ∧ ∑ x ∈ range N, f x ≤ N * c

theorem Fair.const (h : 0 ≤ c) : Fair N (fun _ => c) c := by simp [Fair, h]

theorem Fair.mul (h : Fair N f c) (hu : 0 ≤ u) (hv : u * c ≤ v) : Fair N (fun x => u * f x) v :=
  ⟨fun x => mul_nonneg hu (h.1 x), by grw [← mul_sum, h.2, ← hv, mul_left_comm]⟩

theorem Fair.gamble (h : k + n ≤ N) (hz : 0 ≤ z) (hu : u ≤ z) (hv : v ≤ z) (hc : N * (z - c) ≤ k * u + n * v) :
    Fair N (fun x => z - if x < k then u else if x < k + n then v else 0) c := by
  refine ⟨fun x => by dsimp only; split_ifs <;> linarith, ?_⟩
  --> ⊢ ∑ x ∈ range N, (fun x => z - if x < k then u else if x < k + n then v else 0) x ≤ ↑N * c
  obtain ⟨r, rfl⟩ := exists_add_of_le h
  --> r : ℕ;  h : k + n ≤ k + n + r;  hc : ↑(k + n + r) * (z - c) ≤ ↑k * u + ↑n * v
  --> ⊢ ∑ x ∈ range (k + n + r), (fun x => z - if x < k then u else if x < k + n then v else 0) x ≤ ↑(k + n + r) * c
  rw [sum_sub_distrib, sum_const, sum_range_add, sum_range_add, sum_same fun _ h => if_pos h, sum_same (n := n) (g := fun _ => v) (by simp +contextual)]
  --> ⊢ #(range (k + n + r)) • z - (∑ i ∈ range k, u + ∑ i ∈ range n, v + ∑ x ∈ range r, if k + n + x < k then u else if k + n + x < k + n then v else 0) ≤ ↑(k + n + r) * c
  simp [add_assoc] at hc ⊢
  --> hc : (↑k + (↑n + ↑r)) * (z - c) ≤ ↑k * u + ↑n * v
  --> ⊢ (↑k + (↑n + ↑r)) * z ≤ (↑k + (↑n + ↑r)) * c + (↑k * u + ↑n * v)
  linarith

theorem abs_sigma (h : run < 2) : |sigma run ch| ≤ 1 := by unfold sigma; split <;> simp; /-> h✝ : ¬ch = 0  ⊢ run ≤ 1 -/ omega

namespace Log
variable (L : Log run start stop) {M : Log run start stop} (T : Truth run ch)

def gap (l : ℕ) : ℝ := T.Y (L.tape (L.record (l / 2) + ROOT)) (L.spelling l) - sigma run ch * L.est (l / 2) (l % 2)

def bought (n : ℕ) : ℝ := ∑ k ∈ range n,
  if L.mode (k + 1) < 2 then L.stake (L.record (L.node (k + 1))) * pb (L.mode (k + 1)) * L.est (L.node (k + 1)) (L.mode (k + 1)) else 0

def saved (n ch : ℕ) : ℝ := ∏ k ∈ range n, if L.mode (k + 1) / 2 = 1 ∧ L.leaf (k + 1) = 0 then L.kept (k + 1) ch else 1
def prize (k : ℕ) : ℝ := Real.exp (T.before (L.cursor k) - sigma run ch * L.bought k)
def hand (k : ℕ) : ℝ := if L.leaf k = 0 then 1 else 1 - sigma run ch * L.debt k - L.omega k * L.gap T (L.leaf k)
def wealth (k : ℕ) : ℝ := L.prize T k * L.saved k ch * L.hand T k

def wager (k b : ℕ) (om : ℝ) : ℝ := om * odds b / L.tape (L.place k + ODDS + b) * L.gap T (2 * L.node k + b)

def lottery (k x : ℕ) (om : ℝ) : ℝ := L.kept k ch - if x < L.tape (L.place k + ODDS) then L.wager T k 0 om
  else if x < L.tape (L.place k + ODDS) + L.tape (L.place k + ODDS + 1) then L.wager T k 1 om else 0

/-- The wealth after frame `k + 1`, if its coin shows `x`. -/
def prospect (k x : ℕ) : ℝ := if L.mode (k + 1) = 4 then L.wealth T k else
  L.prize T (k + 1) * L.saved k ch * L.lottery T (k + 1) x (if L.mode (k + 1) < 2 then L.stake (L.record (L.node (k + 1))) else L.omega k)

theorem kept_eq (h : run < 2) (k ch) : L.kept (k + 1) ch = 1 - sigma run ch * L.debt (k + 1) -
    if L.mode (k + 1) = 3 then L.omega k * ∑ b, RD.pb b * amount (L.bound (L.place (L.node (k + 1))) b ch) else 0 := by
  rewrite [kept.eq, sigma, Fintype.sum_bool, add_comm (_ * _), ← pb_eq, ← pb_eq]
  interval_cases run <;> split_ifs <;> simp_all

theorem wealth_zero : L.wealth T 0 = Real.exp (T.before start) := by simp [wealth, hand, prize, saved, bought, leaf.eq _ 0, cursor.eq _ 0]

theorem leaf_succ : L.leaf (k + 1) =
    if L.mode (k + 1) = 4 then L.leaf k else L.toss (L.node (k + 1)) (L.place (k + 1)) (coin L.dice (L.place (k + 1) + COIN)) := by
  rw [leaf.eq, if_neg (by simp), coin, Nat.add_sub_cancel]

variable {L}

theorem IsNode.parent (h : L.IsNode k) (e : ¬L.stem k < 2) :
    L.IsNode (L.stem k / 2) ∧ L.stem k / 2 < k ∧ L.tape (L.record k + ROOT) = L.tape (L.record (L.stem k / 2) + ROOT) := by
  have ⟨a, b⟩ := cast (if_neg e) (yes (sound.eq ..) h.check.2).2.2.1
  --> a : L.node (L.stem k / 2) = L.stem k / 2
  --> b : L.child (L.record k) (L.tape (L.record k + 6)) (L.tape (L.record k + 3)) (L.place (L.stem k / 2)) (L.record (L.stem k / 2)) (L.stem k % 2) = 1
  have l : L.stem k / 2 < k := by given [stem.eq L k] omega
  exact ⟨⟨h.1, by given [h.2] omega, a⟩, l, (yes (child.eq ..) b).2.1⟩

theorem IsNode.gap_stem (h : L.IsNode k) (e : ¬L.stem k < 2) :
    L.gap T (L.stem k) = sigma run ch * L.change k + (0.96 * L.gap T (2 * k + 0) + 0.04 * L.gap T (2 * k + 1)) := by
  have (b : Bool) : L.gap T (2 * k + b) = T.Y (L.tape (L.record k + ROOT)) (b :: L.spelling (L.stem k)) - sigma run ch * L.est k b := by
    rw [gap, spelling_bit h.2.1, bit_div, bit_mod]
  simp only [Bool.forall_bool, Bool.toNat_false, Bool.toNat_true] at this
  --> this : L.gap T (2 * k + 0) = T.Y (L.tape (L.record k + 5)) (false :: L.spelling (L.stem k)) - sigma run ch * L.est k 0 ∧ L.gap T (2 * k + 1) = T.Y (L.tape (L.record k + 5)) (true :: L.spelling (L.stem k)) - sigma run ch * L.est k 1
  rewrite [this.1, this.2, gap, T.mean, (h.parent e).2.2]
  --> ⊢ ∑ b, RD.pb b * T.Y (L.tape (L.record (L.stem k / 2) + 5)) (b :: L.spelling (L.stem k)) - sigma run ch * L.est (L.stem k / 2) (L.stem k % 2) = sigma run ch * L.change k + (0.96 * (T.Y (L.tape (L.record (L.stem k / 2) + 5)) (false :: L.spelling (L.stem k)) - sigma run ch * L.est k 0) + 4e-2 * (T.Y (L.tape (L.record (L.stem k / 2) + 5)) (true :: L.spelling (L.stem k)) - sigma run ch * L.est k 1))
  norm_num [change.eq, est.eq, pb.eq, RD.pb]
  ring

namespace Good

theorem place_succ (G : L.Good) (h : k < L.frames) : L.place k + 64 ≤ L.place (k + 1) ∧ L.place (k + 1) < P24 :=
  (yes (legal.eq ..) (G.legal k h)).imp_right (·.1)

theorem place_mono (G : L.Good) (h : i ≤ k) (hk : k ≤ L.frames) : L.place i ≤ L.place k := by
  induction k, h using Nat.le_induction with
  --> hk : i ≤ L.frames  ⊢ L.place i ≤ L.place i
  | base => rfl
  --> ih : k ≤ L.frames → L.place i ≤ L.place k;  hk : k + 1 ≤ L.frames  ⊢ L.place i ≤ L.place (k + 1)
  | succ k _ ih => given [G.place_succ hk] omega

theorem isNode (G : L.Good) (h : k < L.frames) : L.IsNode (L.node (k + 1)) :=
  have ⟨_, _, a, b, _⟩ := yes (legal.eq ..) (G.legal k h)
  ⟨G, ⟨a, by rewrite [node.eq]; exact min_le_of_right_le h⟩, b⟩

theorem leaf_ne (G : L.Good) (h : k ≤ L.frames) : L.leaf k ≠ 1 := by
  induction k with
  --> h : 0 ≤ L.frames  ⊢ L.leaf 0 ≠ 1
  | zero => simp [leaf.eq L 0]
  --> ih : k ≤ L.frames → L.leaf k ≠ 1;  h : k + 1 ≤ L.frames  ⊢ L.leaf (k + 1) ≠ 1
  | succ k ih => rewrite [leaf_succ, toss.eq]; /-> ⊢ (if L.mode (k + 1) = 4 then L.leaf k else if coin L.dice (L.place (k + 1) + 34) < L.tape (L.place (k + 1) + 32) then 2 * L.node (k + 1) else if coin L.dice (L.place (k + 1) + 34) < L.tape (L.place (k + 1) + 32) + L.tape (L.place (k + 1) + 32 + 1) then 2 * L.node (k + 1) + 1 else 0) ≠ 1 -/ split_ifs <;> given [(G.isNode h).2] omega

end Good

structure Same (L M : Log run start stop) (p : ℕ) : Prop where
  good : L.Good
  other : M.Good
  coins : ∀ i < p, coin M.dice i = coin L.dice i

/-- Frame `k` is settled, but for its coin, by the coins before `p`. -/
def Due (L : Log run start stop) (p k : ℕ) : Prop := k ≤ L.frames ∧ (k = 0 ∨ L.place k + COIN ≤ p)

theorem Due.mono (h : L.Due p k) (G : L.Good) (hi : i ≤ k) : L.Due p i := by unfold Due at *; /-> h : k ≤ L.frames ∧ (k = 0 ∨ L.place k + 34 ≤ p)  ⊢ i ≤ L.frames ∧ (i = 0 ∨ L.place i + 34 ≤ p) -/ given [G.place_mono hi h.1] omega

namespace Same
variable (S : L.Same M p)
include S

theorem symm : M.Same L p := ⟨S.2, S.1, fun i h => (S.3 i h).symm⟩

theorem place (h : L.Due p k) : M.place k = L.place k ∧ k ≤ M.frames := by
  induction k with
  --> h : L.Due p 0  ⊢ M.place 0 = L.place 0 ∧ 0 ≤ M.frames
  | zero => simp [place.eq _ 0]
  | succ k ih =>
    --> ih : L.Due p k → M.place k = L.place k ∧ k ≤ M.frames;  h : L.Due p (k + 1)
    --> ⊢ M.place (k + 1) = L.place (k + 1) ∧ k + 1 ≤ M.frames
    have ⟨a, b⟩ := ih (h.mono S.1 k.le_succ)
    --> a : M.place k = L.place k;  b : k ≤ M.frames
    have l := (S.1.place_succ h.1).1
    --> l : L.place k + 64 ≤ L.place (k + 1)
    have e : M.place (k + 1) = L.place (k + 1) := by
      rw [place.eq, place.eq L, Nat.add_sub_cancel, a, causal S.3 _ (by given [h.2] omega)]
    exact ⟨e, b.lt_of_ne (by rintro rfl; /-> ih : L.Due p M.frames → M.place M.frames = L.place M.frames ∧ M.frames ≤ M.frames;  h : L.Due p (M.frames + 1);  a : M.place M.frames = L.place M.frames;  b : M.frames ≤ M.frames;  l : L.place M.frames + 64 ≤ L.place (M.frames + 1);  e : M.place (M.frames + 1) = L.place (M.frames + 1)  ⊢ False -/ given [S.2.last] omega)⟩

theorem due (h : L.Due p k) : M.Due p k := ⟨(S.place h).2, (S.place h).1 ▸ h.2⟩

theorem frame (h : L.Due p k) (k0 : 0 < k) : M.place k = L.place k ∧ M.node k = L.node k ∧ M.record k = L.record k ∧ M.mode k = L.mode k := by
  given [h.2] simp (disch := omega) only [node.eq, record.eq, mode.eq, (S.place h).1, causal S.3, and_self]

theorem node (h : L.Due p k) (N : L.IsNode k) : M.stem k = L.stem k ∧ M.middle k = L.middle k ∧ M.stake (M.record k) = L.stake (L.record k) ∧
    M.tape (M.record k + ROOT) = L.tape (L.record k + ROOT) ∧ (∀ i, M.border (M.record k) i = L.border (L.record k) i) ∧
    ∀ b < 2, M.est k b = L.est k b ∧ ∀ ch, M.bound (M.place k) b ch = L.bound (L.place k) b ch := by
  have := And.intro (h.2.resolve_left N.2.1.ne') N.record_le
  --> this : L.place k + 34 ≤ p ∧ L.record k + 128 ≤ L.place k
  refine ⟨?_, ?_, ?_, ?_, ?_, fun b hb => ⟨?_, ?_⟩⟩ <;> intros <;>
    simp (disch := omega) only [stem.eq, middle.eq, value.eq, stake.eq, border.eq, est.eq, bound.eq, ← record.eq, S.frame h N.2.1, causal S.3]

theorem spelling (h : L.Due p k) (N : L.IsNode k) : M.spelling (L.stem k) = L.spelling (L.stem k) := by
  induction k using Nat.strong_induction_on with | _ k ih
  --> ih : ∀ m < k, L.Due p m → L.IsNode m → M.spelling (L.stem m) = L.spelling (L.stem m)
  rewrite [spelling.eq_1, spelling.eq_1 L]
  --> ⊢ (if L.stem k < 2 then [] else (L.stem k % 2 == 1) :: M.spelling (M.stem (L.stem k / 2))) = if L.stem k < 2 then [] else (L.stem k % 2 == 1) :: L.spelling (L.stem (L.stem k / 2))
  refine ite_congr rfl (fun _ => rfl) fun e => ?_
  --> e : ¬L.stem k < 2
  --> ⊢ (L.stem k % 2 == 1) :: M.spelling (M.stem (L.stem k / 2)) = (L.stem k % 2 == 1) :: L.spelling (L.stem (L.stem k / 2))
  have ⟨P, l, _⟩ := N.parent e
  --> P : L.IsNode (L.stem k / 2);  l : L.stem k / 2 < k
  --> right✝ : L.tape (L.record k + 5) = L.tape (L.record (L.stem k / 2) + 5)
  replace h := h.mono S.1 l.le
  --> h : L.Due p (L.stem k / 2)
  rw [(S.node h P).1, ih _ l h P]

theorem gap (h : L.Due p k) (N : L.IsNode k) (b) (hb : b < 2) : M.gap T (2 * k + b) = L.gap T (2 * k + b) := by
  obtain ⟨b, rfl⟩ := exists_bit hb
  --> b : Bool;  hb : b.toNat < 2  ⊢ M.gap T (2 * k + b.toNat) = L.gap T (2 * k + b.toNat)
  simp only [Log.gap, spelling_bit N.2.1, bit_div, bit_mod, S.node h N, hb, S.spelling h N]

theorem change (h : L.Due p k) (N : L.IsNode k) : M.change k = L.change k := by
  have l : L.stem k / 2 ≤ k := by given [stem.eq L k] omega
  have h' := h.mono S.1 l
  --> h' : L.Due p (L.stem k / 2)
  have m : M.middle (L.stem k / 2) = L.middle (L.stem k / 2) := by
    by_cases e : L.stem k < 2
    --> e : L.stem k < 2
    exacts [by simp [Nat.div_eq_of_lt e, middle.eq], (S.node h' (N.parent e).1).2.1]
  given [h.2, N.2, S.1.place_mono l h.1] simp (disch := omega) only [change.eq, S.node h N, m, S.place h, S.place h', causal S.3]

theorem books (h : L.Due p k) : M.cursor k = L.cursor k ∧ M.bought k = L.bought k := by
  induction k with
  --> h : L.Due p 0  ⊢ M.cursor 0 = L.cursor 0 ∧ M.bought 0 = L.bought 0
  | zero => simp [cursor.eq _ 0, bought]
  | succ k ih =>
    --> ih : L.Due p k → M.cursor k = L.cursor k ∧ M.bought k = L.bought k;  h : L.Due p (k + 1)
    --> ⊢ M.cursor (k + 1) = L.cursor (k + 1) ∧ M.bought (k + 1) = L.bought (k + 1)
    have n := S.node (h.mono S.1 (by simp [node.eq])) (S.1.isNode h.1)
    replace ih := ih (h.mono S.1 k.le_succ)
    --> ih : M.cursor k = L.cursor k ∧ M.bought k = L.bought k
    simp only [bought] at ih
    --> ih : M.cursor k = L.cursor k ∧ (∑ k ∈ range k, if M.mode (k + 1) < 2 then M.stake (M.record (M.node (k + 1))) * pb (M.mode (k + 1)) * M.est (M.node (k + 1)) (M.mode (k + 1)) else 0) = ∑ k ∈ range k, if L.mode (k + 1) < 2 then L.stake (L.record (L.node (k + 1))) * pb (L.mode (k + 1)) * L.est (L.node (k + 1)) (L.mode (k + 1)) else 0
    simp +contextual only [cursor.eq _ (k + 1), bought, sum_range_succ, Nat.add_sub_cancel, S.frame h k.succ_pos, ih, n, and_self]

end Same

def state (L : Log run start stop) (k : ℕ) := (L.leaf k, L.omega k, L.debt k, L.saved k ch, L.wealth T k)

theorem Good.wealth_succ (G : L.Good) (h : k < L.frames) : L.wealth T (k + 1) = L.prospect T k (coin L.dice (L.place (k + 1) + COIN)) := by
  obtain ⟨-, -, n, -, -, -, -, -, m⟩ := yes (legal.eq ..) (G.legal k h)
  --> n : 0 < L.node (k + 1)
  rewrite [prospect, wealth, saved, prod_range_succ, ← saved, hand, omega.eq, leaf_succ]
  by_cases e : L.mode (k + 1) = 4
  --> e : L.mode (k + 1) = 4  ⊢ (long)
  · simp +contextual [e, wealth, hand, prize, bought, sum_range_succ, cursor.eq L (k + 1), debt.eq L (k + 1)]
  --> e : ¬L.mode (k + 1) = 4  ⊢ (long)
  replace m : L.mode (k + 1) < 2 ∨ L.mode (k + 1) = 2 ∨
    L.mode (k + 1) = 3 ∧ L.tape (L.place (k + 1) + ODDS) = 0 ∧ L.tape (L.place (k + 1) + ODDS + 1) = 0 := by split_ifs at m <;> omega
  simp only [if_neg e, toss.eq, lottery, wager, mul_assoc (L.prize ..), mul_assoc (L.saved ..)]
  refine congrArg _ (congrArg _ ?_)
  have K := L.kept_eq G.1 k ch
  --> K : L.kept (k + 1) ch = 1 - sigma run ch * L.debt (k + 1) - if L.mode (k + 1) = 3 then L.omega k * ∑ b, RD.pb b * amount (L.bound (L.place (L.node (k + 1))) b.toNat ch) else 0
  --> ⊢ (long)
  rcases m with m | m | m
  --> m : L.mode (k + 1) < 2  ⊢ (long)
  · simp only [K, debt.eq L (k + 1), m, show L.mode (k + 1) ≠ 3 by omega, Nat.div_eq_of_lt m]
    split <;> [skip; split] <;> simp [n.ne']
  --> m : L.mode (k + 1) = 2  ⊢ (long)
  · simp only [K, m]
    split <;> [skip; split] <;> simp [n.ne']
  --> m : L.mode (k + 1) = 3 ∧ L.tape (L.place (k + 1) + 32) = 0 ∧ L.tape (L.place (k + 1) + 32 + 1) = 0
  --> ⊢ (long)
  · simp [m]

theorem Same.prospect (S : L.Same M p) (h : L.Due p (k + 1)) (e : M.state T k = L.state T k) :
    M.debt (k + 1) = L.debt (k + 1) ∧ M.kept (k + 1) ch = L.kept (k + 1) ch ∧ ∀ x, M.prospect T k x = L.prospect T k x := by
  have N := S.1.isNode h.1
  --> N : L.IsNode (L.node (k + 1))
  have h' : L.Due p (L.node (k + 1)) := h.mono S.1 (by simp [node.eq])
  simp only [state, Prod.mk.injEq] at e
  --> e : M.leaf k = L.leaf k ∧ M.omega k = L.omega k ∧ M.debt k = L.debt k ∧ M.saved k ch = L.saved k ch ∧ M.wealth T k = L.wealth T k
  have d : M.debt (k + 1) = L.debt (k + 1) := by simp only [debt.eq _ (k + 1), Nat.add_sub_cancel, e, S.frame h k.succ_pos, S.change h' N]
  given [h.2] simp (disch := omega) only [Log.prospect, lottery, wager, prize, kept.eq, Nat.add_sub_cancel, e, d, S.frame h k.succ_pos, S.node h' N,
    S.gap T h' N, S.books h, causal S.3, implies_true, and_self]

theorem Same.state (S : L.Same M p) (h : L.Due (p - 1) k) : M.state T k = L.state T k := by
  induction k with
  --> h : L.Due (p - 1) 0  ⊢ Log.state T M 0 = Log.state T L 0
  | zero => simp [Log.state, wealth_zero, saved, leaf.eq _ 0, omega.eq _ 0, debt.eq _ 0]
  | succ k ih =>
    --> ih : L.Due (p - 1) k → Log.state T M k = Log.state T L k;  h : L.Due (p - 1) (k + 1)
    --> ⊢ Log.state T M (k + 1) = Log.state T L (k + 1)
    replace ih := ih (h.mono S.1 k.le_succ)
    --> ih : Log.state T M k = Log.state T L k
    have l := h.2
    --> l : k + 1 = 0 ∨ L.place (k + 1) + 34 ≤ p - 1
    replace h : L.Due p (k + 1) := ⟨h.1, by omega⟩
    have P := S.prospect T h ih
    --> P : M.debt (k + 1) = L.debt (k + 1) ∧ M.kept (k + 1) ch = L.kept (k + 1) ch ∧ ∀ (x : ℕ), M.prospect T k x = L.prospect T k x
    have n := S.node (h.mono S.1 (by simp [node.eq])) (S.1.isNode h.1)
    simp only [Log.state, Prod.mk.injEq] at ih
    --> ih : M.leaf k = L.leaf k ∧ M.omega k = L.omega k ∧ M.debt k = L.debt k ∧ M.saved k ch = L.saved k ch ∧ M.wealth T k = L.wealth T k
    simp (disch := omega) only [Log.state, S.1.wealth_succ T h.1, S.2.wealth_succ T (S.due h).1, omega.eq _ (k + 1), leaf_succ, toss.eq, Nat.add_sub_cancel,
      show ∀ L : Log run start stop, L.saved (k + 1) ch = L.saved k ch * _ from fun _ => prod_range_succ .., ih, P, n, S.frame h k.succ_pos, S.3, causal S.3]

theorem Same.wealth (S : L.Same M p) (h : L.Due (p - 1) k) : M.wealth T k = L.wealth T k := congrArg (·.2.2.2.2) (S.state T h)

variable [Fact Facts]

theorem stake_pos (h : run < 2) : 0 < L.stake i := by rewrite [stake.eq, purse.eq]; /-> ⊢ 0 < likely (tally (2 * NS + L.tape (i + 5))) / budget run * likely (L.tape (i + 8)) -/ given [(fact.rules.1 run h).2.2.2] positivity

theorem odds_pos : 0 < odds i := by rewrite [odds.eq, pb.eq]; /-> ⊢ 0 < (if i = 0 then 0.96 else 4e-2) * 4294967296 -/ split <;> norm_num
positive odds _, odds_pos

theorem omega_nonneg (h : run < 2) : 0 ≤ L.omega k := by
  induction k with
  --> ⊢ 0 ≤ L.omega 0
  | zero => simp [omega.eq L 0]
  --> ih : 0 ≤ L.omega k  ⊢ 0 ≤ L.omega (k + 1)
  | succ k ih => rewrite [omega.eq, Nat.add_sub_cancel]; /-> ⊢ 0 ≤ if k + 1 = 0 ∨ L.leaf (k + 1) = 0 then 0 else if L.mode (k + 1) = 4 then L.omega k else (if L.mode (k + 1) < 2 then L.stake (L.record (L.node (k + 1))) else L.omega k) * odds (L.leaf (k + 1) % 2) / ↑(L.tape (L.place (k + 1) + 32 + L.leaf (k + 1) % 2)) -/ given [L.stake_pos (i := L.record (L.node (k + 1))) h] positivity

theorem IsNode.gap_le (h : L.IsNode k) (b : Bool) (s : stress run ch ≤ stress run i) : |L.gap T (2 * k + b)| ≤ amount (L.bound (L.place k) b i) := by
  have a := T.near _ h.sound b
  --> a : |T.Y (L.data k).j (b :: (L.data k).v) - sigma run ch * if run = 0 then (L.data k).c 0 else (L.data k).c 1 - (L.data k).c 0| ≤ amount ((L.data k).raw b.toNat) + (amount (L.data k).acc * ex (stress run ch) + amount (L.data k).bend)
  have g (x : ℕ) : |sigma run ch * ((x - 4611686018427387904) * tiny 68)| ≤ amount (lg (apart x 4611686018427387904) + 557056) := by
    grw [abs_mul, abs_sigma h.1.1, amount_eq, ex_add, ← le_lg]
    --> ⊢ 1 * |(↑x - 4611686018427387904) * tiny 68| ≤ ↑(apart x 4611686018427387904) * ex 557056 / 2 ^ 128
    norm_num [ex_lit, tiny.eq, octave.eq, mul_div_assoc]
  grw [bound.eq, limit.eq, ← record.eq, ← amount_plus, ← amount_plus, ← amount_plus, ← g, amount_eq (_ + _), ex_add, mul_div_right_comm, ← amount_eq,
    add_right_comm (amount _), ← s]
  --> ⊢ |L.gap T (2 * k + b.toNat)| ≤ amount (L.tape (L.place k + 5 + b.toNat)) + (amount (L.tape (L.record k + 16)) * ex (stress run ch) + amount (L.tape (L.record k + 90))) + |sigma run ch * ((↑(L.tape (L.place k + 7 + b.toNat)) - 4611686018427387904) * tiny 68)|
  refine le_trans (le_of_eq (congrArg _ ?_)) ((abs_sub ..).trans (add_le_add a le_rfl))
  --> ⊢ L.gap T (2 * k + b.toNat) = (T.Y (L.data k).j (b :: (L.data k).v) - sigma run ch * if run = 0 then (L.data k).c 0 else (L.data k).c 1 - (L.data k).c 0) - …
  rewrite [gap, spelling_bit h.2.1, bit_div, bit_mod, est.eq, middle.eq, if_neg (by simp [h.3, h.2.1.ne']), mul_add]
  --> ⊢ T.Y (L.tape (L.record k + 5)) (b :: L.spelling (L.stem k)) - ((sigma run ch * if run = 0 then L.value (L.record k) 0 else L.value (L.record k) 1 - L.value (L.record k) 0) + …) = (T.Y (L.data k).j (b :: (L.data k).v) - sigma run ch * if run = 0 then (L.data k).c 0 else (L.data k).c 1 - (L.data k).c 0) - sigma run ch * ((↑(L.tape (L.place k + 7 + b.toNat)) - 4611686018427387904) * tiny 68)
  exact sub_add_eq_sub_sub ..

namespace Good

theorem gap_le (G : L.Good) (hc : ch < 2) (h : k < L.frames) (b : Bool) :
    |L.gap T (2 * L.node (k + 1) + b)| ≤ amount (L.tape (L.place (k + 1) + VV + b)) := by
  induction k using Nat.strong_induction_on generalizing b with | _ k ih
  --> ih : ∀ m < k, m < L.frames → ∀ (b : Bool), |L.gap T (2 * L.node (m + 1) + b.toNat)| ≤ amount (L.tape (L.place (m + 1) + 19 + b.toNat))
  obtain ⟨-, -, n, -, -, b0, b1, -⟩ := yes (legal.eq ..) (G.legal k h)
  --> n : 0 < L.node (k + 1)
  --> b0 : L.backed (k + 1) 0 (L.tape (L.place (k + 1) + 17) / 4294967296) (L.tape (L.place (k + 1) + 19)) = 1
  --> b1 : L.backed (k + 1) 1 (L.tape (L.place (k + 1) + 17 + 1) / 4294967296) (L.tape (L.place (k + 1) + 19 + 1)) = 1
  obtain ⟨i, B⟩ : ∃ i, L.backed (k + 1) b i (L.tape (L.place (k + 1) + VV + b)) = 1 := by cases b; /-> ⊢ ∃ i, L.backed (k + 1) false.toNat i (L.tape (L.place (k + 1) + 19 + false.toNat)) = 1 -/ exacts [⟨_, b0⟩, ⟨_, b1⟩]
  obtain B | ⟨i0, l, e, c, B⟩ := yes (backed.eq ..) B
  --> B : L.bound (L.place (L.node (k + 1))) b.toNat 1 ≤ L.tape (L.place (k + 1) + 19 + b.toNat)
  · grw [← B, (G.isNode h).gap_le T b (i := 1)]
    --> ⊢ stress run ch ≤ stress run 1
    given [G.1] interval_cases run <;> interval_cases ch <;> simp [fact.rules]
  --> i0 : 0 < i;  l : i < k + 1;  e : L.stem (L.node i) = 2 * L.node (k + 1) + b.toNat
  --> c : |L.change (L.node i)| ≤ amount (L.tape (L.place i + 9))
  --> B : onward (L.tape (L.place i + 9)) (L.tape (L.place i + 19)) (L.tape (L.place i + 19 + 1)) ≤ L.tape (L.place (k + 1) + 19 + b.toNat)
  obtain ⟨i, rfl⟩ := Nat.exists_eq_add_one.2 i0
  --> B✝ : L.backed (k + 1) b.toNat (i + 1) (L.tape (L.place (k + 1) + 19 + b.toNat)) = 1;  i0 : 0 < i + 1
  --> l : i + 1 < k + 1;  e : L.stem (L.node (i + 1)) = 2 * L.node (k + 1) + b.toNat
  --> c : |L.change (L.node (i + 1))| ≤ amount (L.tape (L.place (i + 1) + 9))
  --> B : onward (L.tape (L.place (i + 1) + 9)) (L.tape (L.place (i + 1) + 19)) (L.tape (L.place (i + 1) + 19 + 1)) ≤ …
  replace ih := ih i (by omega) (by omega)
  --> ih : ∀ (b : Bool), |L.gap T (2 * L.node (i + 1) + b.toNat)| ≤ amount (L.tape (L.place (i + 1) + 19 + b.toNat))
  simp only [Bool.forall_bool, Bool.toNat_false, Bool.toNat_true] at ih
  --> ih : |L.gap T (2 * L.node (i + 1) + 0)| ≤ amount (L.tape (L.place (i + 1) + 19 + 0)) ∧ |L.gap T (2 * L.node (i + 1) + 1)| ≤ amount (L.tape (L.place (i + 1) + 19 + 1))
  have s {x : ℝ} {a b} (h : x * ex b ≤ 1) : x * amount a ≤ amount (a - b) := by
    grw [amount_eq, amount_eq, ← ex_sub, (le_div_iff₀ (ex_pos b)).2 h]
    --> ⊢ 1 / ex b * (ex a / 2 ^ 128) ≤ ex a / ex b / 2 ^ 128
    exact le_of_eq (by ring)
  grw [← B, ← e, (G.isNode (by omega)).gap_stem T (by omega), abs_add_le, abs_add_le, abs_mul, abs_mul, abs_mul, abs_sigma G.1, c, ih.1, ih.2,
    onward.eq, ← amount_plus, ← amount_plus, ← s fact.costs.1, ← s fact.costs.2]
  --> ⊢ 1 * amount (L.tape (L.place (i + 1) + 9)) + (|0.96| * amount (L.tape (L.place (i + 1) + 19 + 0)) + |4e-2| * amount (L.tape (L.place (i + 1) + 19 + 1))) ≤ amount (L.tape (L.place (i + 1) + 9)) + (0.96 * amount (L.tape (L.place (i + 1) + 19)) + 4e-2 * amount (L.tape (L.place (i + 1) + 19 + 1)))
  norm_num

theorem safe (G : L.Good) (hc : ch < 2) (h : k < L.frames) (b : Bool) (hu : 0 ≤ u) (s : L.safe (L.place (k + 1)) b u z = 1) (hz : z ≤ c) :
    0 < c ∧ L.wager T (k + 1) b u ≤ c ∧
      L.tape (L.place (k + 1) + ODDS + b) * L.wager T (k + 1) b u = P32 * (u * RD.pb b * L.gap T (2 * L.node (k + 1) + b)) := by
  replace s := yes (safe.eq ..) s
  --> s : u * odds b.toNat * amount (L.tape (L.place (k + 1) + 19 + b.toNat)) < z * ↑(L.tape (L.place (k + 1) + 32 + b.toNat))
  grw [hz] at s
  --> s : u * odds b.toNat * amount (L.tape (L.place (k + 1) + 19 + b.toNat)) < c * ↑(L.tape (L.place (k + 1) + 32 + b.toNat))
  have ⟨c0, o⟩ := (mul_pos_iff.1 (s.trans_le' (by positivity))).resolve_right (by simp)
  --> c0 : 0 < c;  o : 0 < ↑(L.tape (L.place (k + 1) + 32 + b.toNat))
  refine ⟨c0, ?_, by rewrite [wager, odds.eq, pb_eq]; push_cast; /-> ⊢ … * (u * (RD.pb b * 4294967296) / ↑(L.tape (L.place (k + 1) + 32 + b.toNat)) * …) = 4294967296 * (u * RD.pb b * L.gap T (2 * L.node (k + 1) + b.toNat)) -/ field⟩
  --> ⊢ L.wager T (k + 1) b.toNat u ≤ c
  grw [wager, le_abs_self (L.gap ..), G.gap_le T hc h, div_mul_eq_mul_div, s, mul_div_cancel_right₀ _ o.ne']

theorem going (G : L.Good) (hc : ch < 2) (h : k < L.frames) (e : L.mode (k + 1) ≠ 4) (e' : ¬L.mode (k + 1) < 2) :
    0 < L.kept (k + 1) ch ∧ Fair P32 (L.lottery T (k + 1) · (L.omega k)) (L.hand T k) := by
  obtain ⟨-, -, -, -, -, -, -, o, m⟩ := yes (legal.eq ..) (G.legal k h)
  --> o : L.tape (L.place (k + 1) + 32) + L.tape (L.place (k + 1) + 32 + 1) ≤ 4294967296
  rewrite [or_iff_right e, if_neg e', Nat.add_sub_cancel] at m
  --> m : 0 < L.leaf k ∧ L.leaf k = L.stem (L.node (k + 1)) ∧ if L.mode (k + 1) = 2 then L.goes (L.place (k + 1)) (L.omega k) (1 - |L.debt (k + 1)|) = 1 else L.mode (k + 1) = 3 ∧ L.tape (L.place (k + 1) + 32) + L.tape (L.place (k + 1) + 32 + 1) = 0 ∧ 0 < L.kept (k + 1) 0 ∧ 0 < L.kept (k + 1) 1
  obtain ⟨l0, l, m⟩ := m
  --> l0 : 0 < L.leaf k;  l : L.leaf k = L.stem (L.node (k + 1))
  --> m : if L.mode (k + 1) = 2 then L.goes (L.place (k + 1)) (L.omega k) (1 - |L.debt (k + 1)|) = 1 else L.mode (k + 1) = 3 ∧ L.tape (L.place (k + 1) + 32) + L.tape (L.place (k + 1) + 32 + 1) = 0 ∧ 0 < L.kept (k + 1) 0 ∧ 0 < L.kept (k + 1) 1
  have K := L.kept_eq G.1 k ch
  --> K : L.kept (k + 1) ch = 1 - sigma run ch * L.debt (k + 1) - if L.mode (k + 1) = 3 then L.omega k * ∑ b, RD.pb b * amount (L.bound (L.place (L.node (k + 1))) b.toNat ch) else 0
  have om := L.omega_nonneg (k := k) G.1
  --> om : 0 ≤ L.omega k
  have H : L.hand T k = 1 - sigma run ch * L.debt (k + 1) - L.omega k * ∑ b, RD.pb b * L.gap T (2 * L.node (k + 1) + b) := by
    rewrite [hand, if_neg l0.ne', l, (G.isNode h).gap_stem T (by given [G.leaf_ne h.le] omega), debt.eq L (k + 1), if_neg (by omega), if_neg e]
    --> ⊢ 1 - sigma run ch * L.debt k - L.omega k * (sigma run ch * L.change (L.node (k + 1)) + (0.96 * L.gap T (2 * L.node (k + 1) + 0) + 4e-2 * L.gap T (2 * L.node (k + 1) + 1))) = 1 - sigma run ch * (L.debt (k + 1 - 1) + L.omega (k + 1 - 1) * L.change (L.node (k + 1))) - …
    norm_num [RD.pb]
    --> ⊢ 1 - sigma run ch * L.debt k - L.omega k * (… + (24 / 25 * L.gap T (2 * L.node (k + 1)) + 1 / 25 * L.gap T (2 * L.node (k + 1) + 1))) = 1 - sigma run ch * (L.debt k + L.omega k * L.change (L.node (k + 1))) - L.omega k * (1 / 25 * L.gap T (2 * L.node (k + 1) + 1) + 24 / 25 * L.gap T (2 * L.node (k + 1)))
    ring
  split_ifs at m with e
  --> e : L.mode (k + 1) = 2;  m : L.goes (L.place (k + 1)) (L.omega k) (1 - |L.debt (k + 1)|) = 1
  · rewrite [goes.eq, mul_eq_one] at m
    --> m : L.safe (L.place (k + 1)) 0 (L.omega k) (1 - |L.debt (k + 1)|) = 1 ∧ L.safe (L.place (k + 1)) 1 (L.omega k) (1 - |L.debt (k + 1)|) = 1
    rewrite [if_neg (by omega), sub_zero] at K
    --> K : L.kept (k + 1) ch = 1 - sigma run ch * L.debt (k + 1)
    have z : 1 - |L.debt (k + 1)| ≤ L.kept (k + 1) ch := by grw [K, le_abs_self (_ * _), abs_mul, abs_sigma G.1, one_mul]
    have ⟨z0, a, a'⟩ := G.safe T hc h false om m.1 z
    --> z0 : 0 < L.kept (k + 1) ch;  a : L.wager T (k + 1) false.toNat (L.omega k) ≤ L.kept (k + 1) ch
    --> a' : ↑(L.tape (L.place (k + 1) + 32 + false.toNat)) * L.wager T (k + 1) false.toNat (L.omega k) = ↑4294967296 * (L.omega k * RD.pb false * L.gap T (2 * L.node (k + 1) + false.toNat))
    have ⟨_, b, b'⟩ := G.safe T hc h true om m.2 z
    --> b : L.wager T (k + 1) true.toNat (L.omega k) ≤ L.kept (k + 1) ch
    --> b' : ↑(L.tape (L.place (k + 1) + 32 + true.toNat)) * L.wager T (k + 1) true.toNat (L.omega k) = ↑4294967296 * (L.omega k * RD.pb true * L.gap T (2 * L.node (k + 1) + true.toNat))
    exact ⟨z0, .gamble o z0.le a b (le_of_le_of_eq (by rewrite [H, K, Fintype.sum_bool]; linarith only) (congrArg₂ (· + ·) a' b').symm)⟩
  --> e : ¬L.mode (k + 1) = 2
  --> m : L.mode (k + 1) = 3 ∧ L.tape (L.place (k + 1) + 32) + L.tape (L.place (k + 1) + 32 + 1) = 0 ∧ 0 < L.kept (k + 1) 0 ∧ 0 < L.kept (k + 1) 1
  have z : 0 < L.kept (k + 1) ch := by interval_cases ch <;> simp only [m]
  have ⟨a, b⟩ := Nat.add_eq_zero_iff.1 m.2.1
  --> a : L.tape (L.place (k + 1) + 32) = 0;  b : L.tape (L.place (k + 1) + 32 + 1) = 0
  refine ⟨z, .gamble o z.le (by simp [wager, a, z.le]) (by simp [wager, b, z.le]) ?_⟩
  --> ⊢ ↑4294967296 * (L.kept (k + 1) ch - L.hand T k) ≤ ↑(L.tape (L.place (k + 1) + 32)) * L.wager T (k + 1) 0 (L.omega k) + ↑(L.tape (L.place (k + 1) + 32 + 1)) * L.wager T (k + 1) 1 (L.omega k)
  have : L.kept (k + 1) ch ≤ L.hand T k := by
    rewrite [K, H, if_pos m.1]
    --> ⊢ 1 - sigma run ch * L.debt (k + 1) - L.omega k * ∑ b, RD.pb b * amount (L.bound (L.place (L.node (k + 1))) b.toNat ch) ≤ 1 - sigma run ch * L.debt (k + 1) - L.omega k * ∑ b, RD.pb b * L.gap T (2 * L.node (k + 1) + b.toNat)
    gcongr
    --> b : Bool;  a✝ : b ∈ univ
    --> ⊢ L.gap T (2 * L.node (k + 1) + b.toNat) ≤ amount (L.bound (L.place (L.node (k + 1))) b.toNat ch)
    exact le_of_abs_le ((G.isNode h).gap_le T _ le_rfl)
  grw [a, b, this]
  --> ⊢ ↑4294967296 * (L.hand T k - L.hand T k) ≤ ↑0 * L.wager T (k + 1) 0 (L.omega k) + ↑0 * L.wager T (k + 1) 1 (L.omega k)
  simp

include T in
theorem saved_pos (G : L.Good) (hc : ch < 2) (h : k ≤ L.frames) : 0 < L.saved k ch := prod_pos fun i hi => by
  --> ⊢ 0 < if L.mode (i + 1) / 2 = 1 ∧ L.leaf (i + 1) = 0 then L.kept (i + 1) ch else 1
  split
  --> h✝ : L.mode (i + 1) / 2 = 1 ∧ L.leaf (i + 1) = 0  ⊢ 0 < L.kept (i + 1) ch
  exacts [(G.going T hc ((mem_range.1 hi).trans_le h) (by omega) (by omega)).1, one_pos]

theorem fair (G : L.Good) (hc : ch < 2) (h : k < L.frames) (w : 0 ≤ L.wealth T k) : Fair P32 (L.prospect T k) (L.wealth T k) := by
  have s := G.saved_pos T hc h.le
  --> s : 0 < L.saved k ch
  have p : 0 ≤ L.prize T (k + 1) * L.saved k ch := by unfold prize; /-> ⊢ 0 ≤ Real.exp (T.before (L.cursor (k + 1)) - sigma run ch * L.bought (k + 1)) * L.saved k ch -/ positivity
  unfold prospect
  --> ⊢ Fair 4294967296 (fun x => if L.mode (k + 1) = 4 then L.wealth T k else L.prize T (k + 1) * L.saved k ch * L.lottery T (k + 1) x (if L.mode (k + 1) < 2 then L.stake (L.record (L.node (k + 1))) else L.omega k)) (L.wealth T k)
  split_ifs with e e'
  --> e : L.mode (k + 1) = 4  ⊢ Fair 4294967296 (fun x => L.wealth T k) (L.wealth T k)
  · exact .const w
  swap
  --> e : ¬L.mode (k + 1) = 4;  e' : ¬L.mode (k + 1) < 2
  --> ⊢ Fair 4294967296 (fun x => L.prize T (k + 1) * L.saved k ch * L.lottery T (k + 1) x (L.omega k)) (L.wealth T k)
  · refine (G.going T hc h e e').2.mul p (le_of_eq ?_)
    --> ⊢ L.prize T (k + 1) * L.saved k ch * L.hand T k = L.wealth T k
    simp only [wealth, prize, bought, sum_range_succ, cursor.eq L (k + 1), e', k.succ_ne_zero, if_false, Nat.add_sub_cancel, add_zero]
  --> e : ¬L.mode (k + 1) = 4;  e' : L.mode (k + 1) < 2
  --> ⊢ Fair 4294967296 (fun x => L.prize T (k + 1) * L.saved k ch * L.lottery T (k + 1) x (L.stake (L.record (L.node (k + 1))))) (L.wealth T k)
  obtain ⟨-, -, -, -, -, -, -, o, m⟩ := yes (legal.eq ..) (G.legal k h)
  --> o : L.tape (L.place (k + 1) + 32) + L.tape (L.place (k + 1) + 32 + 1) ≤ 4294967296
  rewrite [or_iff_right e, if_pos e'] at m
  --> m : L.opens (k + 1) (L.place (k + 1)) (L.record (L.node (k + 1))) (L.mode (k + 1)) = 1
  obtain ⟨b, e⟩ := exists_bit e'
  --> b : Bool;  e : L.mode (k + 1) = b.toNat
  replace m := yes (opens.eq ..) m
  --> m : L.leaf (k + 1 - 1) = 0 ∧ 1 < L.tape (L.record (L.node (k + 1)) + 10) ∧ L.cursor (k + 1 - 1) = L.border (L.record (L.node (k + 1))) (L.mode (k + 1)) ∧ L.tape (L.place (k + 1) + 32 + (1 - L.mode (k + 1))) = 0 ∧ L.safe (L.place (k + 1)) (L.mode (k + 1)) (L.stake (L.record (L.node (k + 1)))) 1 = 1
  rewrite [e, Nat.add_sub_cancel] at m
  --> m : L.leaf k = 0 ∧ … ∧ L.cursor k = L.border (L.record (L.node (k + 1))) b.toNat ∧ L.tape (L.place (k + 1) + 32 + (1 - b.toNat)) = 0 ∧ L.safe (L.place (k + 1)) b.toNat … 1 = 1
  obtain ⟨l, len, c, z, m⟩ := m
  --> l : L.leaf k = 0;  len : 1 < L.tape (L.record (L.node (k + 1)) + 10)
  --> c : L.cursor k = L.border (L.record (L.node (k + 1))) b.toNat
  --> z : L.tape (L.place (k + 1) + 32 + (1 - b.toNat)) = 0
  --> m : L.safe (L.place (k + 1)) b.toNat (L.stake (L.record (L.node (k + 1)))) 1 = 1
  have K : L.kept (k + 1) ch = 1 := by rewrite [L.kept_eq G.1, debt.eq, if_pos (.inr e'), if_neg (by omega)]; /-> ⊢ 1 - sigma run ch * 0 - 0 = 1 -/ simp
  have ⟨z0, a, a'⟩ := G.safe T hc h b (stake_pos G.1).le m K.ge
  --> z0 : 0 < L.kept (k + 1) ch
  --> a : L.wager T (k + 1) b.toNat (L.stake (L.record (L.node (k + 1)))) ≤ L.kept (k + 1) ch
  --> a' : ↑(L.tape (L.place (k + 1) + 32 + b.toNat)) * L.wager T (k + 1) b.toNat (L.stake (L.record (L.node (k + 1)))) = ↑4294967296 * (L.stake (L.record (L.node (k + 1))) * RD.pb b * L.gap T (2 * L.node (k + 1) + b.toNat))
  generalize hg : _ * RD.pb b * _ = g at a'
  --> g : ℝ
  --> hg : L.stake (L.record (L.node (k + 1))) * RD.pb b * L.gap T (2 * L.node (k + 1) + b.toNat) = g
  --> a' : … = ↑4294967296 * g
  refine Fair.mul (c := 1 - g) (.gamble o z0.le ?_ ?_ ?_) p ?_
  --> ⊢ L.wager T (k + 1) 0 (L.stake (L.record (L.node (k + 1)))) ≤ L.kept (k + 1) ch
  iterate 2 cases b <;> simp at z a <;> first | with_reducible exact a | simp [wager, z, K]
  --> ⊢ ↑4294967296 * (L.kept (k + 1) ch - (1 - g)) ≤ ↑(L.tape (L.place (k + 1) + 32)) * L.wager T (k + 1) 0 … + ↑(L.tape (L.place (k + 1) + 32 + 1)) * L.wager T (k + 1) 1 (L.stake (L.record (L.node (k + 1))))
  · cases b <;> simp at z a' <;> simp [z, a', K]
  --> ⊢ L.prize T (k + 1) * L.saved k ch * (1 - g) ≤ L.wealth T k
  have : L.prize T (k + 1) * Real.exp (-g) = L.prize T k := by
    rewrite [prize, prize, ← Real.exp_add, bought, sum_range_succ, ← bought, cursor.eq, if_neg k.succ_ne_zero, if_pos e', if_pos e', e,
      (G.isNode h).border T len, c, ← hg, gap, spelling_bit (G.isNode h).2.1, bit_div, bit_mod, pb_eq]
    exact congrArg _ (by ring)
  grw [Real.one_sub_le_exp_neg, mul_right_comm, this, wealth, hand, if_pos l, mul_one]

theorem wealth_nonneg (G : L.Good) (hc : ch < 2) (h : k ≤ L.frames) : 0 ≤ L.wealth T k := by
  induction k with
  --> h : 0 ≤ L.frames  ⊢ 0 ≤ L.wealth T 0
  | zero => rewrite [wealth_zero]; /-> ⊢ 0 ≤ Real.exp (T.before start) -/ positivity
  --> ih : k ≤ L.frames → 0 ≤ L.wealth T k;  h : k + 1 ≤ L.frames  ⊢ 0 ≤ L.wealth T (k + 1)
  | succ k ih => exact G.wealth_succ T h ▸ (G.fair T hc h (ih (by omega))).1 _

-- Left out here: 11 repetitive declarations (Mean, const, mono, …, chernoff).
end Good
end Log
end Numerics
namespace Numerics
open Finset RD Chance
variable {run start stop ch n p q : ℕ} {a c x : ℝ} {f g : Draw → ℝ}

abbrev Packed (x : ℝ) : Prop := surplus x < P24 ∧ |residue x| < 17179869184

theorem not_packed : ¬Packed (-1099511627776) := fun h => by
  --> ⊢ False
  have := (abs_lt.1 h.2).1
  --> this : -17179869184 < residue (-1099511627776)
  grw [residue.eq, sub_le_self _ (by positivity)] at this
  --> this : -17179869184 < -1099511627776
  norm_num at this

theorem Packed.ite {P : Prop} {_ : Decidable P} (h : Packed a) (e : a = if P then x else -1099511627776) : P ∧ a = x := by
  split at e
  --> h✝ : P;  e : a = x
  exacts [⟨‹_›, e⟩, (not_packed (e ▸ h)).elim]

theorem Packed.unpack (h : Packed a) (e : a = pack n q x) : advance a = n ∧ surplus a = q ∧ residue a = x := by
  obtain ⟨⟨A, B⟩, rfl⟩ := h.ite (e.trans (pack.eq ..))
  --> A : advance ((↑n * 16777216 + ↑q) * 68719476736 + x) = n
  --> B : surplus ((↑n * 16777216 + ↑q) * 68719476736 + x) = q
  --> h : Packed ((↑n * 16777216 + ↑q) * 68719476736 + x)
  --> e : (↑n * 16777216 + ↑q) * 68719476736 + x = pack n q x
  --> ⊢ advance ((↑n * 16777216 + ↑q) * 68719476736 + x) = n ∧ surplus ((↑n * 16777216 + ↑q) * 68719476736 + x) = q ∧ residue ((↑n * 16777216 + ↑q) * 68719476736 + x) = x
  exact ⟨A, B, by rw [residue.eq, A, B, add_sub_cancel_left]⟩

def favour (run ch : ℕ) (x : ℝ) : ℝ := if Packed x then Real.exp (-(ch * (surplus x / 262144) + sigma run ch * residue x)) else 0

theorem favour_nonneg : 0 ≤ favour run ch x := by unfold favour; /-> ⊢ 0 ≤ if Packed x then Real.exp (-(↑ch * (↑(surplus x) / 262144) + sigma run ch * residue x)) else 0 -/ positivity

theorem favour_zero : favour run ch (pack 0 0 0) ≤ 1 := by
  unfold favour
  --> ⊢ (if Packed (pack 0 0 0) then Real.exp (-(↑ch * (↑(surplus (pack 0 0 0)) / 262144) + sigma run ch * residue (pack 0 0 0))) else 0) ≤ 1
  split_ifs with h
  --> h : Packed (pack 0 0 0)
  --> ⊢ Real.exp (-(↑ch * (↑(surplus (pack 0 0 0)) / 262144) + sigma run ch * residue (pack 0 0 0))) ≤ 1
  exacts [by simp [h.unpack rfl], zero_le_one]

theorem mean_pair (hf : Mean f a) (hg : Mean g c) (f0 : ∀ d, 0 ≤ f d) (g0 : ∀ d, 0 ≤ g d) : Mean (fun d => f (part d 0) * g (part d 1)) (a * c) := by
  simpa using Mean.prod (s := {0, 1}) (f := fun i => if i = 0 then f else g) (c := fun i => if i = 0 then a else c) (by simp [*]) (by simp [*])

def shows (d : Draw) (i n : ℕ) : ℝ := P32 * if coin d i = n then 1 else 0
def alike (p : ℕ) (e d : Draw) : ℝ := ∏ i ∈ range p, shows d i (coin e i)

theorem alike_nonneg {e} (d) : 0 ≤ alike p e d := by unfold alike shows; /-> ⊢ 0 ≤ ∏ i ∈ range p, ↑4294967296 * if coin d i = coin e i then 1 else 0 -/ positivity

theorem mean_alike (p e) : Mean (alike p e) 1 := by
  have {n N} (h : n < N) : Mean (fun d => N * if randint d 0 N = n then 1 else 0) 1 := by
    have m : MeasurableSet {d | randint d 0 N = n} := measurable_randint 0 N (.singleton n)
    refine (Mean.mul (a := 1 / N) N.cast_nonneg ⟨by positivity, _, measurable_one.indicator m, ?_, fun d => ?_⟩).mono (fun _ => le_rfl) (by simp [mul_inv_le_one])
    --> ⊢ ∫⁻ (d : Draw), {d | randint d 0 N = n}.indicator 1 d ∂law ≤ ENNReal.ofReal (1 / ↑N)
    · rw [MeasureTheory.lintegral_indicator_one m, ← law_randint 0 h, MeasureTheory.ofReal_measureReal]
    --> d : Draw
    --> ⊢ ENNReal.ofReal (if randint d 0 N = n then 1 else 0) ≤ {d | randint d 0 N = n}.indicator 1 d
    · split <;> simp [*]
  exact (Mean.prod (s := range p) (fun _ _ _ => by positivity) fun i _ => this (n := coin e i) (N := P32) (randint_lt _ _ (by simp))).mono
    (fun _ => le_rfl) prod_const_one.le

theorem mean_or_zero {P : Prop} (hc : 0 ≤ c) (h : P → Mean f c) (k : ∀ d, f d ≠ 0 → P) : Mean f c :=
  (em P).elim h fun p => (Mean.const le_rfl).mono (fun d => (of_not_not (mt (k d) p)).le) hc

variable [Fact Facts]

theorem Log.packed (L : Log run start stop) (T : Truth run ch) (hr : run < 2) (hc : ch < 2) (h : Packed L.play) : L.Good ∧
    start + advance L.play = L.cursor L.frames ∧ favour run ch L.play ≤ L.wealth T L.frames * Real.exp (-T.before (L.cursor L.frames)) := by
  have ⟨⟨a, b, c, d⟩, e⟩ := h.ite (Log.play.eq L)
  --> a : L.place (L.frames + 1) = 0;  b : L.leaf L.frames = 0;  c : start ≤ L.cursor L.frames
  --> d : ∀ k < L.frames, L.legal (k + 1) (L.place (k + 1)) (L.node (k + 1)) (L.mode (k + 1)) = 1
  --> e : L.play = L.result (L.owed 0) (L.owed 1)
  have ⟨q, e⟩ := h.ite (e.trans (result.eq ..))
  --> q : (L.owed 1 + ↑run * L.owed 0) * 262144 ≤ ↑(whole ((L.owed 1 + ↑run * L.owed 0) * 262144 + 1e-6) + 1)
  --> e : L.play = pack (L.cursor L.frames - start) (whole ((L.owed 1 + ↑run * L.owed 0) * 262144 + 1e-6) + 1) (L.owed 0 + ∑ k ∈ range L.frames, if L.mode (k + 1) < 2 then L.stake (L.record (L.node (k + 1))) * pb (L.mode (k + 1)) * L.est (L.node (k + 1)) (L.mode (k + 1)) else 0)
  have ⟨A, B, C⟩ := h.unpack e
  --> A : advance L.play = L.cursor L.frames - start
  --> B : surplus L.play = whole ((L.owed 1 + ↑run * L.owed 0) * 262144 + 1e-6) + 1
  --> C : residue L.play = L.owed 0 + ∑ k ∈ range L.frames, if L.mode (k + 1) < 2 then L.stake (L.record (L.node (k + 1))) * pb (L.mode (k + 1)) * L.est (L.node (k + 1)) (L.mode (k + 1)) else 0
  have G : L.Good := ⟨hr, a, b, c, d⟩
  refine ⟨G, by rw [A, Nat.add_sub_cancel' c], ?_⟩
  --> ⊢ favour run ch L.play ≤ L.wealth T L.frames * Real.exp (-T.before (L.cursor L.frames))
  have o : L.saved L.frames ch = Real.exp (-L.owed ch) := by rw [owed.eq, neg_neg, ← saved, Real.exp_log (G.saved_pos T hc le_rfl)]
  rewrite [← B] at q
  --> q : (L.owed 1 + ↑run * L.owed 0) * 262144 ≤ ↑(surplus L.play)
  rewrite [favour, if_pos h, wealth, hand, if_pos b, mul_one, prize, o, ← Real.exp_add, ← Real.exp_add, Real.exp_le_exp, C, ← bought, sigma]
  --> ⊢ -(↑ch * (↑(surplus L.play) / 262144) + (if ch = 0 then 1 else -↑run) * (L.owed 0 + L.bought L.frames)) ≤ T.before (L.cursor L.frames) - (if ch = 0 then 1 else -↑run) * L.bought L.frames + -L.owed ch + -T.before (L.cursor L.frames)
  clear * - q hc
  interval_cases ch <;> norm_num <;> linarith only [q]

namespace Truth
variable (T : Truth run ch) (hr : run < 2) (hc : ch < 2)
include hc

theorem mean_log {H : ℕ → Draw → ℝ} (H0 : ∀ s d, 0 ≤ H s d) (H1 : ∀ s, Mean (H s) c) (hf : ∀ d, f d ≠ 0 →
    ∃ L : Log run start stop, L.Good ∧ L.dice = part d 0 ∧ f d ≤ L.wealth T L.frames * H (L.cursor L.frames) (part d 1)) :
    Mean f (Real.exp (T.before start) * c) := by
  have c0 := (H1 0).1
  --> c0 : 0 ≤ c
  have same {L M : Log run start stop} {p} (G : L.Good) (G' : M.Good) (h : alike p L.dice M.dice ≠ 0) : L.Same M p :=
    ⟨G, G', fun i hi => by simpa [shows] using prod_ne_zero_iff.1 h i (mem_range.2 hi)⟩
  suffices ∀ p (L : Log run start stop) k, L.Good → L.Due (p - 1) k → ¬L.Due (p - 1) (k + 1) →
      Mean (fun d => alike p L.dice (part d 0) * f d) (L.wealth T k * c) from
    mean_or_zero (by positivity) (fun ⟨L, G⟩ => by simpa [alike, L.wealth_zero, Log.Due] using this 0 L 0 G) fun d h => (hf d h).imp fun _ => (·.1)
  refine Nat.strong_decreasing_induction ⟨20000000, fun p hp L k G a b => ?_⟩ fun p ih L k G a b => ?_
  --> p : ℕ;  hp : p > 20000000;  L : Log run start stop;  k : ℕ;  G : L.Good;  a : L.Due (p - 1) k
  --> b : ¬L.Due (p - 1) (k + 1)
  · have all {M : Log run start stop} (G : M.Good) {k} (h : k < M.frames) : M.Due (p - 1) (k + 1) := ⟨h, by given [G.place_succ h] omega⟩
    have w := G.wealth_nonneg T hc a.1
    --> w : 0 ≤ L.wealth T k
    refine ((mean_pair (mean_alike p L.dice) (H1 (L.cursor k)) alike_nonneg (H0 _)).mul w).mono (fun d => ?_) (by rw [one_mul])
    --> d : Draw
    --> ⊢ alike p L.dice (part d 0) * f d ≤ L.wealth T k * (alike p L.dice (part d 0) * H (L.cursor k) (part d 1))
    obtain z | z := eq_or_ne (alike p L.dice (part d 0)) 0
    --> z : alike p L.dice (part d 0) = 0
    · simp [z]
    --> z : alike p L.dice (part d 0) ≠ 0
    rewrite [mul_left_comm]
    --> ⊢ alike p L.dice (part d 0) * f d ≤ alike p L.dice (part d 0) * (L.wealth T k * H (L.cursor k) (part d 1))
    refine mul_le_mul_of_nonneg_left ((eq_or_ne (f d) 0).elim (·.trans_le (mul_nonneg w (H0 _ _))) fun h => ?_) (alike_nonneg _)
    --> h : f d ≠ 0  ⊢ f d ≤ L.wealth T k * H (L.cursor k) (part d 1)
    have ⟨M, G', e, h⟩ := hf d h
    --> M : Log run start stop;  G' : M.Good;  e : M.dice = part d 0
    --> h : f d ≤ M.wealth T M.frames * H (M.cursor M.frames) (part d 1)
    have S := same G G' (e ▸ z)
    --> S : L.Same M p
    have S' : L.Same M (p - 1) := ⟨G, G', fun i hi => S.3 i (by omega)⟩
    obtain rfl : k = M.frames := (S'.due a).1.eq_of_not_lt fun h => b (S'.symm.due (all G' h))
    --> ⊢ f d ≤ L.wealth T M.frames * H (L.cursor M.frames) (part d 1)
    rwa [(S'.books a).1, S.wealth T a] at h
  --> p : ℕ
  --> ih : ∀ m > p, ∀ (L : Log run start stop) (k : ℕ), L.Good → L.Due (m - 1) k → ¬L.Due (m - 1) (k + 1) → Mean (fun d => alike m L.dice (part d 0) * f d) (L.wealth T k * c)
  --> L : Log run start stop;  k : ℕ;  G : L.Good;  a : L.Due (p - 1) k;  b : ¬L.Due (p - 1) (k + 1)
  obtain ⟨g, F, hg⟩ : ∃ g, Fair P32 g (L.wealth T k) ∧ ∀ M, L.Same M p → ∃ k, M.Due p k ∧ ¬M.Due p (k + 1) ∧ M.wealth T k = g (coin M.dice p) := by
    have w := G.wealth_nonneg T hc a.1
    --> w : 0 ≤ L.wealth T k
    by_cases h : L.Due p (k + 1)
    --> h : L.Due p (k + 1)
    · have e : L.place (k + 1) + COIN = p := by unfold Log.Due at h b; /-> b : ¬(k + 1 ≤ L.frames ∧ (k + 1 = 0 ∨ L.place (k + 1) + 34 ≤ p - 1));  h : k + 1 ≤ L.frames ∧ (k + 1 = 0 ∨ L.place (k + 1) + 34 ≤ p) -/ omega
      refine ⟨_, G.fair T hc h.1 w, fun M S => ⟨_, S.due h, fun k => ?_, ?_⟩⟩
      --> a : L.Due (p - 1) k✝;  b : ¬L.Due (p - 1) (k✝ + 1);  w : 0 ≤ L.wealth T k✝;  h : L.Due p (k✝ + 1)
      --> e : L.place (k✝ + 1) + 34 = p;  M : Log run start stop;  S : L.Same M p;  k : M.Due p (k✝ + 1 + 1)
      --> ⊢ False
      · given [k.2, S.2.place_succ k.1, S.place h] omega
      --> M : Log run start stop;  S : L.Same M p  ⊢ M.wealth T (k + 1) = L.prospect T k (coin M.dice p)
      · rw [S.2.wealth_succ T (S.due h).1, (S.prospect T h (S.state T a)).2.2, (S.place h).1, e]
    --> h : ¬L.Due p (k + 1)
    · exact ⟨_, .const w, fun M S => ⟨k, S.due ⟨a.1, by given [a.2] omega⟩, mt S.symm.due h, S.wealth T a⟩⟩
  have this (x) : Mean (fun d => alike p L.dice (part d 0) * shows (part d 0) p x * f d) (g x * c) := by
    refine mean_or_zero (P := ∃ M, L.Same M p ∧ coin M.dice p = x) (mul_nonneg (F.1 x) c0) ?_ fun d h => ?_
    --> ⊢ (∃ M, L.Same M p ∧ coin M.dice p = x) → …
    · rintro ⟨M, S, rfl⟩
      --> M : Log run start stop;  S : L.Same M p
      --> ⊢ Mean (fun d => alike p L.dice (part d 0) * shows (part d 0) p (coin M.dice p) * f d) (g (coin M.dice p) * c)
      have ⟨k, a, b, e⟩ := hg M S
      --> a✝ : L.Due (p - 1) k✝;  b✝ : ¬L.Due (p - 1) (k✝ + 1);  F : Fair 4294967296 g (L.wealth T k✝)
      --> a : M.Due p k;  b : ¬M.Due p (k + 1);  e : M.wealth T k = g (coin M.dice p)
      refine (ih _ p.lt_add_one M k S.2 a b).mono (fun d => ?_) (by rw [e])
      --> d : Draw
      --> ⊢ alike p L.dice (part d 0) * shows (part d 0) p (coin M.dice p) * f d ≤ alike (p + 1) M.dice (part d 0) * f d
      rw [alike, alike, prod_range_succ, prod_congr rfl fun i hi => congrArg (shows _ i) (S.3 i (mem_range.1 hi))]
    --> d : Draw;  h : alike p L.dice (part d 0) * shows (part d 0) p x * f d ≠ 0
    --> ⊢ ∃ M, L.Same M p ∧ coin M.dice p = x
    · simp only [mul_ne_zero_iff] at h
      --> h : (alike p L.dice (part d 0) ≠ 0 ∧ shows (part d 0) p x ≠ 0) ∧ f d ≠ 0
      have ⟨M, G', e, _⟩ := hf d h.2
      --> M : Log run start stop;  G' : M.Good;  e : M.dice = part d 0
      --> right✝ : f d ≤ M.wealth T M.frames * H (M.cursor M.frames) (part d 1)
      exact ⟨M, same G G' (e ▸ h.1.1), by simpa [shows, e] using h.1.2⟩
  have lt (d) : coin d p < P32 := randint_lt _ _ (by simp)
  unfold shows at this
  --> this : ∀ (x : ℕ), Mean (fun d => alike p L.dice (part d 0) * (↑4294967296 * if coin (part d 0) p = x then 1 else 0) * f d) (g x * c)
  generalize P32 = N at F this lt
  --> N : ℕ;  F : Fair N g (L.wealth T k)
  --> this : ∀ (x : ℕ), Mean (fun d => alike p L.dice (part d 0) * (↑N * …) * f d) (g x * c)
  --> lt : ∀ (d : Draw), coin d p < N
  have N0 := (lt L.dice).pos
  --> N0 : 0 < N
  refine ((Mean.sum (s := range N) fun x _ => this x).mul (inv_nonneg.2 N.cast_nonneg)).mono (fun d => ?_) ?_
  --> d : Draw
  --> ⊢ alike p L.dice (part d 0) * f d ≤ (↑N)⁻¹ * ∑ i ∈ range N, alike p L.dice (part d 0) * (↑N * if coin (part d 0) p = i then 1 else 0) * f d
  · simp [lt, field]
  --> ⊢ (↑N)⁻¹ * ∑ i ∈ range N, g i * c ≤ L.wealth T k * c
  · grw [← sum_mul, F.2]
    --> ⊢ (↑N)⁻¹ * (↑N * L.wealth T k * c) ≤ L.wealth T k * c
    simp [field]

include hr

theorem mean_chain (n start stop) : Mean (fun d => favour run ch (chain run n start stop d)) (Real.exp (T.before start) * Real.exp (-T.before stop)) := by
  induction n generalizing start with
  | zero =>
    --> ⊢ Mean (fun d => favour run ch (chain run 0 start stop d)) …
    refine (Mean.const le_rfl).mono (fun d => (if_neg fun h => ?_).le) (by positivity)
    --> d : Draw;  h : Packed (chain run 0 start stop d)  ⊢ False
    have p := (Packed.ite h (chain.eq ..)).1
    rewrite [if_pos (.inl rfl)] at p
    --> p : surplus (-1099511627776) < 16777216 ∧ |residue (-1099511627776)| < 17179869184
    exact not_packed p
  | succ n ih =>
    --> ih : ∀ (start : ℕ), Mean (fun d => favour run ch (chain run n start stop d)) (Real.exp (T.before start) * Real.exp (-T.before stop))
    --> ⊢ Mean (fun d => favour run ch (chain run (n + 1) start stop d)) …
    let X (s d) : ℝ := if s = stop then pack 0 0 0 else chain run n s stop d
    refine T.mean_log (stop := stop) hc (H := fun s d => Real.exp (-T.before s) * favour run ch (X s d))
      (fun _ _ => mul_nonneg (by positivity) favour_nonneg) (fun s => ?_) fun d h => ?_
    --> s : ℕ  ⊢ Mean (fun d => Real.exp (-T.before s) * favour run ch (X s d)) (Real.exp (-T.before stop))
    · by_cases e : s = stop <;> simp only [X, e, if_true, if_false]
      --> e : s = stop
      --> ⊢ Mean (fun d => Real.exp (-T.before stop) * favour run ch (pack 0 0 0)) (Real.exp (-T.before stop))
      exacts [(Mean.const (by positivity)).mono (fun _ => mul_le_of_le_one_right (by positivity) favour_zero) le_rfl,
        ((ih s).mul (by positivity)).mono (fun _ => le_rfl) (by simp [Real.exp_neg])]
    --> d : Draw;  h : favour run ch (chain run (n + 1) start stop d) ≠ 0
    --> ⊢ ∃ L, L.Good ∧ L.dice = part d 0 ∧ … ≤ L.wealth T L.frames * (Real.exp (-T.before (L.cursor L.frames)) * favour run ch (X (L.cursor L.frames) (part d 1)))
    replace h := (ite_ne_right_iff.1 h).1
    --> h : Packed (chain run (n + 1) start stop d)
    have e := chain.eq run (n + 1) start stop d
    obtain ⟨L, hd, hL⟩ : ∃ L : Log run start stop, L.dice = part d 0 ∧ attempt run 2 start stop (part d 0) = L.play := by
      induction 2 using Nat.strong_induction_on with | _ i ih
      --> i : ℕ;  ih : ∀ m < i, ∃ L, L.dice = part d 0 ∧ attempt run m start stop (part d 0) = L.play
      --> ⊢ ∃ L, L.dice = part d 0 ∧ attempt run i start stop (part d 0) = L.play
      rewrite [attempt.eq]
      --> ⊢ ∃ L, L.dice = part d 0 ∧ (have W := play run (room run i) start stop (part d 0); if i = 0 ∨ surplus W < 16777216 ∧ |residue W| < 17179869184 then W else attempt run (i - 1) start stop (part d 0)) = L.play
      dsimp only
      --> ⊢ ∃ L, L.dice = part d 0 ∧ (if i = 0 ∨ surplus (play run (room run i) start stop (part d 0)) < 16777216 ∧ |residue (play run (room run i) start stop (part d 0))| < 17179869184 then … else …) = L.play
      split
      --> h✝ : i = 0 ∨ surplus (play run (room run i) start stop (part d 0)) < 16777216 ∧ |residue (play run (room run i) start stop (part d 0))| < 17179869184
      --> ⊢ ∃ L, L.dice = part d 0 ∧ play run (room run i) start stop (part d 0) = L.play
      exacts [⟨⟨room run i, _⟩, rfl, play.eq ⟨_, _⟩⟩, ih _ (by omega)]
    have ⟨p, e⟩ := h.ite e
    rewrite [hL, Nat.add_sub_cancel] at p e
    have ⟨l, e'⟩ := Packed.ite p (ite_not ..).symm
    --> l : ¬(n + 1 = 0 ∨ ¬(surplus L.play < 16777216 ∧ |residue L.play| < 17179869184))
    --> e' : (if n + 1 = 0 ∨ ¬(surplus L.play < 16777216 ∧ |residue L.play| < 17179869184) then -1099511627776 else if start + advance L.play = stop then pack 0 0 0 else chain run n (start + advance L.play) stop (part d 1)) = if start + advance L.play = stop then pack 0 0 0 else chain run n (start + advance L.play) stop (part d 1)
    rewrite [e'] at p e
    --> p : surplus (if start + advance L.play = stop then pack 0 0 0 else chain run n (start + advance L.play) stop (part d 1)) < 16777216 ∧ |residue (if start + advance L.play = stop then pack 0 0 0 else chain run n (start + advance L.play) stop (part d 1))| < 17179869184
    --> e : chain run (n + 1) start stop d = pack 0 (surplus L.play + surplus (if start + advance L.play = stop then pack 0 0 0 else chain run n (start + advance L.play) stop (part d 1))) (residue L.play + residue (if start + advance L.play = stop then pack 0 0 0 else chain run n (start + advance L.play) stop (part d 1)))
    replace l := of_not_not (not_or.1 l).2
    --> l : surplus L.play < 16777216 ∧ |residue L.play| < 17179869184
    have ⟨G, a, b⟩ := L.packed T hr hc l
    --> G : L.Good;  a : start + advance L.play = L.cursor L.frames
    --> b : favour run ch L.play ≤ L.wealth T L.frames * Real.exp (-T.before (L.cursor L.frames))
    have ⟨_, B, C⟩ := h.unpack e
    --> left✝ : advance (chain run (n + 1) start stop d) = 0
    --> B : surplus (chain run (n + 1) start stop d) = surplus L.play + surplus (if start + advance L.play = stop then pack 0 0 0 else chain run n (start + advance L.play) stop (part d 1))
    --> C : residue (chain run (n + 1) start stop d) = residue L.play + residue (if start + advance L.play = stop then pack 0 0 0 else chain run n (start + advance L.play) stop (part d 1))
    refine ⟨L, G, hd, le_trans (le_of_eq ?_) (mul_assoc (G := ℝ) .. ▸ mul_le_mul_of_nonneg_right b favour_nonneg)⟩
    --> ⊢ … = favour run ch L.play * …
    rewrite [← a, favour, favour, favour, if_pos h, if_pos l, if_pos p, B, C, ← Real.exp_add, Nat.cast_add]
    exact congrArg _ (by ring)

theorem mean_passes : Mean (fun d => passes run d) (Real.exp (-(overall (T.Y · []) / budget run - most run ch))) := by
  refine ((Mean.prod (s := range (tasks run)) (fun _ _ _ => favour_nonneg) fun i _ => T.mean_chain hr hc 5000 (bounds run i * P48) (bounds run (i + 1) * P48)).mul
    (Real.exp_nonneg (most run ch))).mono (fun d => ?_) ?_
  --> d : Draw
  --> ⊢ ↑(passes run d) ≤ Real.exp (most run ch) * ∏ i ∈ range (tasks run), favour run ch (chain run 5000 (bounds run i * 281474976710656) (bounds run (i + 1) * 281474976710656) (part d i))
  · rewrite [passes.eq]
    generalize chain run 5000 = f
    --> f : ℕ → ℕ → Draw → ℝ  ⊢ (long)
    dsimp only
    split_ifs with h
    swap; /-> ⊢ ↑0 ≤ Real.exp (most run ch) * ∏ i ∈ range (tasks run), favour run ch (f (bounds run i * 281474976710656) … (part d i)) -/ exact mod_cast mul_nonneg (by positivity) (prod_nonneg fun _ _ => favour_nonneg)
    --> ⊢ ↑1 ≤ Real.exp (most run ch) * ∏ i ∈ range (tasks run), favour run ch (f (bounds run i * 281474976710656) … (part d i))
    unfold favour
    --> ⊢ ↑1 ≤ Real.exp (most run ch) * ∏ i ∈ range (tasks run), if Packed … then Real.exp (-(↑ch * (↑(surplus (f (bounds run i * 281474976710656) (bounds run (i + 1) * 281474976710656) (part d i))) / 262144) + sigma run ch * residue (f (bounds run i * 281474976710656) (bounds run (i + 1) * 281474976710656) (part d i)))) else 0
    rewrite [prod_congr rfl fun i hi => if_pos (h.1 i (mem_range.1 hi)), ← Real.exp_sum, ← Real.exp_add, Nat.cast_one, Real.one_le_exp_iff,
      sum_neg_distrib, sum_add_distrib, ← mul_sum, ← mul_sum, ← sum_div, sigma]
    --> ⊢ 0 ≤ most run ch + -(↑ch * ((∑ i ∈ range (tasks run), …) / 262144) + (if ch = 0 then 1 else -↑run) * ∑ i ∈ range (tasks run), …)
    replace h := h.2
    --> h : ∑ i ∈ range (tasks run), residue (f (bounds run i * 281474976710656) (bounds run (i + 1) * 281474976710656) (part d i)) ≤ most run 0 ∧ ↑(∑ i ∈ range (tasks run), surplus (f (bounds run i * 281474976710656) (bounds run (i + 1) * 281474976710656) (part d i))) / 262144 - ↑run * ∑ i ∈ range (tasks run), residue (f (bounds run i * 281474976710656) (bounds run (i + 1) * 281474976710656) (part d i)) ≤ most run 1
    obtain rfl | rfl : ch = 0 ∨ ch = 1 := by omega
    --> ⊢ 0 ≤ most run 0 + -(↑0 * … + (if 0 = 0 then 1 else -↑run) * …)
    all_goals push_cast at h ⊢ <;> linarith only [h]
  --> ⊢ Real.exp (most run ch) * ∏ i ∈ range (tasks run), Real.exp (T.before (bounds run i * 281474976710656)) * Real.exp (-T.before (bounds run (i + 1) * 281474976710656)) ≤ Real.exp …
  · simp only [← Real.exp_add, ← sub_eq_add_neg]
    --> ⊢ Real.exp (most run ch) * ∏ x ∈ range (tasks run), Real.exp (T.before (bounds run x * 281474976710656) - T.before (bounds run (x + 1) * 281474976710656)) ≤ …
    rewrite [← Real.exp_sum, sum_range_sub' fun i => T.before (bounds run i * P48), (fact.bounds run hr).1, (fact.bounds run hr).2, ← T.before_ends, ← Real.exp_add, zero_mul]
    --> ⊢ Real.exp (most run ch + (T.before 0 - T.before (NR * 281474976710656))) ≤ Real.exp (-(T.before (NR * 281474976710656) - T.before 0 - most run ch))
    exact le_of_eq (congrArg _ (by ring))

end Truth

/-- The runs are independent, so they share their luck. -/
theorem exists_luck : ∃ a ∈ Set.Icc (0 : ℝ) 1, ∀ run < 2, ∀ ch < 2, ∀ T : Truth run ch, overall (T.Y · []) ≤ a * total 0 run ch + (1 - a) * total 1 run ch := by
  let S (run x) := Mean (fun d => passes run d) (Real.exp (-(20.73 * x)))
  have z (run) : S run 0 := (Mean.const zero_le_one).mono (fun d => by rewrite [passes.eq]; exact mod_cast ite_le_one le_rfl zero_le_one) (by simp)
  have z1 : S 1 (1 - 1) := sub_self (1 : ℝ) ▸ z 1
  have ⟨a, h0, h1⟩ := exists_between_of_forall_le (s := {x | S 0 x}) (t := {x | S 1 (1 - x)}) ⟨0, z 0⟩ ⟨1, z1⟩ fun x hx y hy => by
    --> x : ℝ;  hx : x ∈ {x | S 0 x};  y : ℝ;  hy : y ∈ {x | S 1 (1 - x)}  ⊢ x ≤ y
    have := fact.chance.trans_le ((mean_pair hx hy (by simp) (by simp)).markov fun d ⟨a, b, _⟩ => by simp [a, b])
    --> this : 1 / 10 ^ 9 < Real.exp (-(20.73 * x)) * Real.exp (-(20.73 * (1 - y)))
    grw [exp_large, one_div, ← Real.exp_neg, ← Real.exp_add, Real.exp_lt_exp] at this
    --> this : -20.73 < -(20.73 * x) + -(20.73 * (1 - y))
    linarith only [this]
  --> a : ℝ;  h0 : a ∈ upperBounds {x | S 0 x};  h1 : a ∈ lowerBounds {x | S 1 (1 - x)}
  refine ⟨a, ⟨h0 (z 0), h1 z1⟩, fun run hr ch hc T => ?_⟩
  --> run : ℕ;  hr : run < 2;  ch : ℕ;  hc : ch < 2;  T : Truth run ch
  have B := (fact.rules.1 run hr).2.2.2
  --> B : 0 < budget run
  have s : S run ((overall (T.Y · []) / budget run - most run ch) / 20.73) := (T.mean_passes hr hc).mono (fun _ => le_rfl) (by rw [mul_div_cancel₀]; /-> ⊢ 20.73 ≠ 0 -/ norm_num)
  rewrite [total.eq, total.eq, ← mul_assoc, ← mul_assoc, ← add_mul, ← div_le_iff₀ B]
  --> ⊢ (overall fun x => T.Y x []) / budget run ≤ a * (most run ch + if 0 = run then 20.73 else 0) + (1 - a) * (most run ch + if 1 = run then 20.73 else 0)
  generalize overall _ / _ = x at s
  --> x : ℝ;  s : S run ((x - most run ch) / 20.73)
  --> ⊢ x ≤ a * (most run ch + if 0 = run then 20.73 else 0) + (1 - a) * (most run ch + if 1 = run then 20.73 else 0)
  interval_cases run <;> norm_num
  --> hr : 0 < 2;  T : Truth 0 ch;  B : 0 < budget 0;  s : S 0 ((x - most 0 ch) / 20.73)
  --> ⊢ x ≤ a * (most 0 ch + 2073 / 100) + (1 - a) * most 0 ch
  · linarith only [(div_le_iff₀ (by norm_num)).1 (h0 s)]
  --> hr : 1 < 2;  T : Truth 1 ch;  B : 0 < budget 1;  s : S 1 ((x - most 1 ch) / 20.73)
  --> ⊢ x ≤ a * most 1 ch + (1 - a) * (most 1 ch + 2073 / 100)
  · rewrite [← sub_sub_cancel (1 : ℝ) (_ / _)] at s
    --> s : S 1 (1 - (1 - (x - most 1 ch) / 20.73))
    linarith only [(div_le_iff₀ (by norm_num)).1 (le_sub_comm.1 (h1 s))]

end Numerics

end
end

section -- U.Main


/-! The two runs bound the growth rates at three nearby slopes, and convexity does the rest. -/
noncomputable section
namespace Numerics
open Finset RD

variable [Fact Facts]

theorem growth_bounds : ∃ a ∈ Set.Icc (0 : ℝ) 1, -growth 0 ≤ (a * total 0 0 0 + (1 - a) * total 1 0 0 + slack + drift 0 + base) / volume ∧
    ∀ t ≠ 0, ∀ ch < 2, (1 - 2 * (ch : ℕ) : ℝ) * (growth 0 - growth t + tilted t / 16) ≤ a * rise 0 t ch + (1 - a) * rise 1 t ch := by
  have ⟨a, ha, h⟩ := exists_luck
  --> a : ℝ;  ha : a ∈ Set.Icc 0 1
  --> h : ∀ run < 2, ∀ ch < 2, ∀ (T : Truth run ch), (overall fun x => T.Y x []) ≤ a * total 0 run ch + (1 - a) * total 1 run ch
  have v := volume_pos
  --> v : 0 < volume
  have g := fact.mixing.2.2.2.1
  --> g : 0 < gain
  refine ⟨a, ha, (le_div_iff₀ v).2 ?_, fun t ht ch hc => ?_⟩
  --> ⊢ -growth 0 * volume ≤ a * total 0 0 0 + (1 - a) * total 1 0 0 + slack + drift 0 + base
  · have : overall (rootMean 0 0 0) ≤ _ := h 0 two_pos 0 two_pos .value
    --> this : overall (rootMean 0 0 0) ≤ a * total 0 0 0 + (1 - a) * total 1 0 0
    have f := (flow 0).2
    --> f : -(growth 0 * volume + drift ↑0 + base + overall (rootMean 0 0 0)) ≤ slack
    rewrite [Fin.val_zero] at f
    --> f : -(growth 0 * volume + drift 0 + base + overall (rootMean 0 0 0)) ≤ slack
    linarith only [this, f]
  --> t : Fin 3;  ht : t ≠ 0;  ch : ℕ;  hc : ch < 2
  have lin (c) (f g : ℕ → ℝ) : overall (fun j => c * (f j - g j)) = c * (overall f - overall g) := by
    simp only [overall, mul_sub, sum_sub_distrib, mul_sum, mul_left_comm]
  obtain ⟨b, e⟩ := exists_bit ((ch + t + 1).mod_lt two_pos)
  --> b : Bool;  e : (ch + ↑t + 1) % 2 = b.toNat
  have A := h 0 two_pos 1 one_lt_two (.influence t (1 - 2 * ch) (by interval_cases ch <;> norm_num))
  --> A : (overall fun x => (Truth.influence t (1 - 2 * ↑ch) ⋯).Y x []) ≤ a * total 0 0 1 + (1 - a) * total 1 0 1
  have B := h 1 one_lt_two b (bit_lt b) (.twin t ht b)
  --> B : (overall fun x => (Truth.twin t ht b).Y x []) ≤ a * total 0 1 b.toNat + (1 - a) * total 1 1 b.toNat
  have s : sigma 1 b * (3 - 2 * t.val) = 1 - 2 * ch := by
    rewrite [← e]
    --> ⊢ sigma 1 ((ch + ↑t + 1) % 2) * (3 - 2 * ↑↑t) = 1 - 2 * ↑ch
    clear * - ht hc
    fin_cases t <;> interval_cases ch <;> norm_num [sigma] at *
  simp only [Truth.influence, Truth.twin, truth, lin, s] at A B
  --> A : (1 - 2 * ↑ch) * gain * (overall (rootMean 0 t K1) - overall (rootMean 0 0 0)) ≤ …
  --> B : (1 - 2 * ↑ch) * (overall (rootMean t t 0) - overall (rootMean 0 t K1)) ≤ …
  rewrite [mul_right_comm, ← le_div_iff₀ g] at A
  --> A : (1 - 2 * ↑ch) * … ≤ (a * total 0 0 1 + (1 - a) * total 1 0 1) / gain
  have C : (1 - 2 * ch : ℝ) * ((growth 0 - growth t) * volume + drift 0 - drift t + overall (rootMean 0 0 0) - overall (rootMean t t 0)) ≤ slack := by
    have := And.intro (flow 0) (flow t)
    --> this : -(growth 0 * volume + drift ↑0 + base + overall (rootMean 0 0 0)) ∈ Set.Icc 0 slack ∧ -(growth t * volume + drift ↑t + base + overall (rootMean t t 0)) ∈ Set.Icc 0 slack
    simp only [Set.mem_Icc, Fin.val_zero] at this
    --> this : (0 ≤ -(growth 0 * volume + drift 0 + base + overall (rootMean 0 0 0)) ∧ -(growth 0 * volume + drift 0 + base + overall (rootMean 0 0 0)) ≤ slack) ∧ 0 ≤ … ∧ -(growth t * volume + drift ↑t + base + overall (rootMean t t 0)) ≤ slack
    clear * - this hc
    interval_cases ch <;> push_cast <;> linarith only [this]
  rewrite [rise.eq, rise.eq, e, Nat.cast_mul, Nat.cast_ofNat]
  --> ⊢ … ≤ a * ((total 0 1 b.toNat + total 0 0 1 / gain + slack) / volume + (1 - 2 * ↑ch) * ((drift ↑t - drift 0) / volume + tilted ↑t / 16)) + (1 - a) * ((total 1 1 b.toNat + total 1 0 1 / gain + slack) / volume + (1 - 2 * ↑ch) * ((drift ↑t - drift 0) / volume + tilted ↑t / 16))
  linear_combination (norm := exact le_of_eq (by field)) (A + B + C) / volume

theorem upper {U : ℝ} (H : ∀ luck < 2, (Real.log (tt 0) / 16 - Real.log rate + (total luck 0 0 + slack + drift 0 + base) / volume +
    max (excess luck 1) (excess luck 2)) / Real.log 2 ≤ U) : _root_.value ≤ U := by
  have ⟨d, tan, fin⟩ := value_le
  --> d : ℝ → ℝ
  --> tan : ∀ (t t' : Fin 3), growth t + (Real.log (tt ↑t') - Real.log (tt ↑t)) * d (Real.log (tt ↑t)) ≤ growth t'
  --> fin : ∀ (a b : ℝ), d a < 1 / 16 → 1 / 16 < d b → ∃ x ∈ Set.uIcc a b, value * Real.log 2 + growth 0 + (x - Real.log (tt 0)) * d (Real.log (tt 0)) ≤ -Real.log rate + x / 16
  have ⟨a, ⟨a0, a1⟩, g0, g⟩ := growth_bounds
  --> a : ℝ;  a0 : 0 ≤ a;  a1 : a ≤ 1
  --> g0 : -growth 0 ≤ (a * total 0 0 0 + (1 - a) * total 1 0 0 + slack + drift 0 + base) / volume
  --> g : ∀ (t : Fin 3), t ≠ 0 → ∀ ch < 2, (1 - 2 * ↑ch) * (growth 0 - growth t + tilted ↑t / 16) ≤ a * rise 0 (↑t) ch + (1 - a) * rise 1 (↑t) ch
  have l1 := sub_pos.2 (Real.log_lt_log t0_pos fact.slopes.2.2.1)
  --> l1 : 0 < Real.log (tt 1) - Real.log (tt 0)
  have l2 := sub_neg.2 (Real.log_lt_log t2_pos fact.slopes.2.1)
  --> l2 : Real.log (tt 2) - Real.log (tt 0) < 0
  rewrite [← sub_nonneg] at a1
  --> a1 : 0 ≤ 1 - a
  have s (t) (ht : t < 2) : a * rise 0 (t + 1) 0 + (1 - a) * rise 1 (t + 1) 0 < 0 :=
    convex_Iio (0 : ℝ) (fact.rises 0 two_pos t ht) (fact.rises 1 one_lt_two t ht) a0 a1 (by simp)
  have T := And.intro (And.intro (tan 1 0) (tan 2 0)) (And.intro (tan 0 1) (tan 0 2))
  --> T : (growth 1 + (Real.log (tt ↑0) - Real.log (tt ↑1)) * d (Real.log (tt ↑1)) ≤ growth 0 ∧ growth 2 + (Real.log (tt ↑0) - Real.log (tt ↑2)) * d (Real.log (tt ↑2)) ≤ growth 0) ∧ growth 0 + (Real.log (tt ↑1) - Real.log (tt ↑0)) * d (Real.log (tt ↑0)) ≤ growth 1 ∧ growth 0 + (Real.log (tt ↑2) - Real.log (tt ↑0)) * d (Real.log (tt ↑0)) ≤ growth 2
  replace g := And.intro (g 1 (by simp)) (g 2 (by simp))
  --> g : (∀ ch < 2, (1 - 2 * ↑ch) * (growth 0 - growth 1 + tilted ↑1 / 16) ≤ a * rise 0 (↑1) ch + (1 - a) * rise 1 (↑1) ch) ∧ ∀ ch < 2, (1 - 2 * ↑ch) * (growth 0 - growth 2 + tilted ↑2 / 16) ≤ a * rise 0 (↑2) ch + (1 - a) * rise 1 (↑2) ch
  simp only [Nat.forall_lt_succ_right, div_le_iff₀ (Real.log_pos one_lt_two), tilted.eq, Fin.val_zero, Fin.val_one, Fin.val_two] at s g H T
  --> T : (growth 1 + (Real.log (tt 0) - Real.log (tt 1)) * d (Real.log (tt 1)) ≤ growth 0 ∧ growth 2 + (Real.log (tt 0) - Real.log (tt 2)) * d (Real.log (tt 2)) ≤ growth 0) ∧ growth 0 + (Real.log (tt 1) - Real.log (tt 0)) * d (Real.log (tt 0)) ≤ growth 1 ∧ growth 0 + (Real.log (tt 2) - Real.log (tt 0)) * d (Real.log (tt 0)) ≤ growth 2
  --> s : ((∀ m < 0, a * rise 0 (m + 1) 0 + (1 - a) * rise 1 (m + 1) 0 < 0) ∧ a * rise 0 (0 + 1) 0 + (1 - a) * rise 1 (0 + 1) 0 < 0) ∧ a * rise 0 (1 + 1) 0 + (1 - a) * rise 1 (1 + 1) 0 < 0
  --> H : ((∀ m < 0, … + (total m 0 0 + slack + drift 0 + base) / volume + max (excess m 1) (excess m 2) ≤ U * Real.log 2) ∧ Real.log (tt 0) / 16 - Real.log rate + (total 0 0 0 + slack + drift 0 + base) / volume + max (excess 0 1) (excess 0 2) ≤ U * Real.log 2) ∧ Real.log (tt 0) / 16 - Real.log rate + (total 1 0 0 + slack + drift 0 + base) / volume + max (excess 1 1) (excess 1 2) ≤ U * Real.log 2
  push_cast at g s
  --> s : (… ∧ a * rise 0 1 0 + (1 - a) * rise 1 1 0 < 0) ∧ a * rise 0 2 0 + (1 - a) * rise 1 2 0 < 0
  obtain ⟨x, hx, h⟩ := fin (Real.log (tt 2)) (Real.log (tt 1)) (by nlinarith only [T.1.2, s.2, l2, g.2.1.2]) (by nlinarith only [T.1.1, s.1.2, l1, g.1.1.2])
  --> x : ℝ;  hx : x ∈ Set.uIcc (Real.log (tt 2)) (Real.log (tt 1))
  --> h : value * Real.log 2 + growth 0 + (x - Real.log (tt 0)) * d (Real.log (tt 0)) ≤ -Real.log rate + x / 16
  rewrite [Set.uIcc_of_le (by linarith only [l1, l2])] at hx
  --> hx : x ∈ Set.Icc (Real.log (tt 2)) (Real.log (tt 1))
  suffices (Real.log (tt 0) - x) * (d (Real.log (tt 0)) - 1 / 16) ≤ a * max (excess 0 1) (excess 0 2) + (1 - a) * max (excess 1 1) (excess 1 2) from
    le_of_mul_le_mul_right (by linear_combination h + g0 + this + a * H.1.2 + (1 - a) * H.2) (Real.log_pos one_lt_two)
  rcases le_total 0 (d (Real.log (tt 0)) - 1 / 16) with k | k <;> [grw [← le_max_left, ← le_max_left]; grw [← le_max_right, ← le_max_right]]
  --> k : 0 ≤ d (Real.log (tt 0)) - 1 / 16
  --> ⊢ (Real.log (tt 0) - x) * (d (Real.log (tt 0)) - 1 / 16) ≤ a * excess 0 1 + (1 - a) * excess 1 1
  all_goals simp only [excess.eq, tilted.eq, Nat.reduceSub, ← mul_div_assoc, ← add_div, le_div_iff₀ l1, le_div_iff_of_neg l2]
  --> ⊢ … * (Real.log (tt 1) - Real.log (tt 0)) ≤ a * (rise 0 1 1 * -(Real.log (tt 2) - Real.log (tt 0))) + (1 - a) * (rise 1 1 1 * -(Real.log (tt 2) - Real.log (tt 0)))
  · nlinarith only [T.2.1, g.1.2, l2, hx.1, mul_nonneg k l1.le]
  --> k : d (Real.log (tt 0)) - 1 / 16 ≤ 0
  --> ⊢ a * (rise 0 2 1 * -(Real.log (tt 1) - Real.log (tt 0))) + (1 - a) * (rise 1 2 1 * -(Real.log (tt 1) - Real.log (tt 0))) ≤ … * (Real.log (tt 2) - Real.log (tt 0))
  · nlinarith only [T.2.2, g.2.2, l1, hx.2, mul_nonneg_of_nonpos_of_nonpos k l2.le]

end Numerics

theorem main : Facts → Upper (0.08399275663619345) :=
  fun h => have := Fact.mk h; Numerics.upper Numerics.fact.bound

end
end
```
